# Entropy of proper seven-colourings of the cubic lattice: bounds proved in Lean

## Problem

Let N(L) be the number of ways to give each site of an L by L by L cube of the cubic lattice one of seven colours, so that nearest neighbours have different colours. The number is the entropy per site: the limit of log N(L) / L³, with the natural logarithm.

## Result

The exact value is between 1.4983608394284 and 1.4983608448370. The gap is 3.6e-9 of its size. This result is probabilistic: some of the numerical facts use random numbers, and the proof shows that the chance of a false bound passing is at most 10⁻⁹.

## The claim in Lean 4

```lean
import Mathlib

namespace Problem

noncomputable section

abbrev Site := Fin 3 → ℤ

def cube (L : ℕ) : Finset Site := Fintype.piFinset fun _ => Finset.Ico (0 : ℤ) L

/-- `fromRel` makes the relation symmetric. -/
def grid (L : ℕ) : SimpleGraph (cube L) :=
  SimpleGraph.fromRel fun x y => ∃ i : Fin 3, y.val = x.val + Pi.single i 1

def count (L : ℕ) : ℕ := Nat.card {c : cube L → Fin 7 // ∀ x y, (grid L).Adj x y → c x ≠ c y}

end

end Problem

noncomputable def value : ℝ :=
  Filter.limsup (fun L : ℕ => Real.log (Problem.count L) / (L : ℝ) ^ 3) Filter.atTop

def Lower (b : ℝ) : Prop := b ≤ value

def Upper (b : ℝ) : Prop := value ≤ b
```

## Numerical facts for the lower bound

The proof assumes some finite numerical facts, as the proposition `Facts`, with their definitions in the namespace `Numerics`. They were checked in ball arithmetic by a generated program, which isn't shown.

Some assertions are random. `Passes d` says that those hold for a draw `d` of independent uniform numbers, whose law is `Chance.law`. Of them, `Facts` says only that they hold with probability above 10⁻⁹.

## Proof for the lower bound

Comments that start with `-->` or `/->` are Lean's own output: what is new in the first goal and its hypotheses before the next tactic, apart from very long entries. In them, … is a subterm that hasn't changed since that goal or hypothesis was last shown.

```lean
section -- A.NumAcc

/-! Generated by pre.py: a name for each assertion. -/
lemma ite_one {c : Prop} {d : Decidable c} {x : ℕ} (h : @ite _ c d x 0 = 1) : c ∧ x = 1 := by split at h <;> simp_all
def Numerics.mct.out {d t} (hh : mct d t = 1) := (ite_one hh).1
def Facts.mc0 (H : Facts) := H.1
def Facts.mc1 (H : Facts) := H.2.1
def Facts.mc2 (H : Facts) := H.2.2.1
def Facts.mc3 (H : Facts) := H.2.2.2.1
def Facts.mc4 (H : Facts) := H.2.2.2.2.1
def Facts.mc5 (H : Facts) := H.2.2.2.2.2.1
def Facts.mc6 (H : Facts) := H.2.2.2.2.2.2.1
def Facts.grp0 (H : Facts) := H.2.2.2.2.2.2.2.1
def Facts.grp1 (H : Facts) := H.2.2.2.2.2.2.2.2.1
def Facts.grp2 (H : Facts) := H.2.2.2.2.2.2.2.2.2.1
def Facts.grp3 (H : Facts) := H.2.2.2.2.2.2.2.2.2.2.1
def Facts.grp4 (H : Facts) := H.2.2.2.2.2.2.2.2.2.2.2.1
def Facts.grp5 (H : Facts) := H.2.2.2.2.2.2.2.2.2.2.2.2.1
def Facts.grp6 (H : Facts) := H.2.2.2.2.2.2.2.2.2.2.2.2.2.1
def Facts.grp7 (H : Facts) := H.2.2.2.2.2.2.2.2.2.2.2.2.2.2.1
def Facts.grp8 (H : Facts) := H.2.2.2.2.2.2.2.2.2.2.2.2.2.2.2.1
def Facts.grp9 (H : Facts) := H.2.2.2.2.2.2.2.2.2.2.2.2.2.2.2.2.1
def Facts.grp10 (H : Facts) := H.2.2.2.2.2.2.2.2.2.2.2.2.2.2.2.2.2.1
def Numerics.szt.out {m d s o l} (hh : szt m d s o l = 1) := (ite_one hh).1
def Numerics.one.out {m s o i g} (hh : one m s o i g = 1) := And.intro (ite_one hh).1 <| (ite_one (ite_one hh).2).1
def Numerics.szo.out {m d s o} (hh : szo m d s o = 1) := And.intro (ite_one hh).1 <| And.intro (ite_one (ite_one hh).2).1 <| And.intro (ite_one (ite_one (ite_one hh).2).2).1 <| (ite_one (ite_one (ite_one (ite_one hh).2).2).2).1
def Numerics.masks.out {m h s x} (hh : masks m h s x = 1) := And.intro (ite_one hh).1 <| And.intro (ite_one (ite_one hh).2).1 <| (ite_one (ite_one (ite_one hh).2).2).1
def Numerics.szl.out {m d a t s} (hh : szl m d a t s = 1) := And.intro (ite_one hh).1 <| (ite_one (ite_one hh).2).1
def Numerics.wff.out {q s} (hh : wff q s = 1) := And.intro (ite_one hh).1 <| And.intro (ite_one (ite_one hh).2).1 <| And.intro (ite_one (ite_one (ite_one hh).2).2).1 <| And.intro (ite_one (ite_one (ite_one (ite_one hh).2).2).2).1 <| (ite_one (ite_one (ite_one (ite_one (ite_one hh).2).2).2).2).1
def Numerics.wfd.out {w n b} (hh : wfd w n b = 1) := And.intro (ite_one hh).1 <| And.intro (ite_one (ite_one hh).2).1 <| And.intro (ite_one (ite_one (ite_one hh).2).2).1 <| And.intro (ite_one (ite_one (ite_one (ite_one hh).2).2).2).1 <| (ite_one (ite_one (ite_one (ite_one (ite_one hh).2).2).2).2).1
def Numerics.grow.out {z c a b e p q} (hh : grow z c a b e p q = 1) := (ite_one hh).1
def Numerics.wfc.out {c a b e} (hh : wfc c a b e = 1) := (ite_one hh).1
def Numerics.lok.out {m a t s} (hh : lok m a t s = 1) := And.intro (ite_one hh).1 <| And.intro (ite_one (ite_one hh).2).1 <| (ite_one (ite_one (ite_one hh).2).2).1
def Facts.cir0 (H : Facts) := H.2.2.2.2.2.2.2.2.2.2.2.2.2.2.2.2.2.2.1
def Facts.cir1 (H : Facts) := H.2.2.2.2.2.2.2.2.2.2.2.2.2.2.2.2.2.2.2.1
def Facts.cir2 (H : Facts) := H.2.2.2.2.2.2.2.2.2.2.2.2.2.2.2.2.2.2.2.2.1
def Passes.cir3 {d} (H : Passes d) := H.1
def Facts.cir4 (H : Facts) := H.2.2.2.2.2.2.2.2.2.2.2.2.2.2.2.2.2.2.2.2.2.1
def Facts.cir5 (H : Facts) := H.2.2.2.2.2.2.2.2.2.2.2.2.2.2.2.2.2.2.2.2.2.2.1
def Numerics.near.out {y z} (hh : near y z = 1) := And.intro (ite_one hh).1 <| (ite_one (ite_one hh).2).1
def Numerics.mok.out {m k i s} (hh : mok m k i s = 1) := And.intro (ite_one hh).1 <| (ite_one (ite_one hh).2).1
def Numerics.kin.out {m k s l} (hh : kin m k s l = 1) := And.intro (ite_one hh).1 <| And.intro (ite_one (ite_one hh).2).1 <| (ite_one (ite_one (ite_one hh).2).2).1
def Numerics.kout.out {m z p q t l} (hh : kout m z p q t l = 1) := (ite_one hh).1
def Numerics.kdif.out {m k s} (hh : kdif m k s = 1) := And.intro (ite_one hh).1 <| And.intro (ite_one (ite_one hh).2).1 <| (ite_one (ite_one (ite_one hh).2).2).1
def Numerics.kall.out {m k y a t s l} (hh : kall m k y a t s l = 1) := And.intro (ite_one hh).1 <| And.intro (ite_one (ite_one hh).2).1 <| And.intro (ite_one (ite_one (ite_one hh).2).2).1 <| And.intro (ite_one (ite_one (ite_one (ite_one hh).2).2).2).1 <| And.intro (ite_one (ite_one (ite_one (ite_one (ite_one hh).2).2).2).2).1 <| And.intro (ite_one (ite_one (ite_one (ite_one (ite_one (ite_one hh).2).2).2).2).2).1 <| (ite_one (ite_one (ite_one (ite_one (ite_one (ite_one (ite_one hh).2).2).2).2).2).2).1
def Numerics.kok.out {k} (hh : kok k = 1) := And.intro (ite_one hh).1 <| (ite_one (ite_one hh).2).1
def Numerics.seg.out {T j} (hh : seg T j = 1) := And.intro (ite_one hh).1 <| And.intro (ite_one (ite_one hh).2).1 <| And.intro (ite_one (ite_one (ite_one hh).2).2).1 <| And.intro (ite_one (ite_one (ite_one (ite_one hh).2).2).2).1 <| And.intro (ite_one (ite_one (ite_one (ite_one (ite_one hh).2).2).2).2).1 <| (ite_one (ite_one (ite_one (ite_one (ite_one (ite_one hh).2).2).2).2).2).1
def Numerics.flds.out {m T H J y a t s l} (hh : flds m T H J y a t s l = 1) := And.intro (ite_one hh).1 <| And.intro (ite_one (ite_one hh).2).1 <| And.intro (ite_one (ite_one (ite_one hh).2).2).1 <| And.intro (ite_one (ite_one (ite_one (ite_one hh).2).2).2).1 <| (ite_one (ite_one (ite_one (ite_one (ite_one hh).2).2).2).2).1
def Numerics.reads.out {J i I j} (hh : reads J i I j = 1) := And.intro (ite_one hh).1 <| And.intro (ite_one (ite_one hh).2).1 <| (ite_one (ite_one (ite_one hh).2).2).1
def Numerics.stp.out {m T H I J y a t s l f} (hh : stp m T H I J y a t s l f = 1) := And.intro (ite_one hh).1 <| And.intro (ite_one (ite_one hh).2).1 <| And.intro (ite_one (ite_one (ite_one hh).2).2).1 <| And.intro (ite_one (ite_one (ite_one (ite_one hh).2).2).2).1 <| And.intro (ite_one (ite_one (ite_one (ite_one (ite_one hh).2).2).2).2).1 <| And.intro (ite_one (ite_one (ite_one (ite_one (ite_one (ite_one hh).2).2).2).2).2).1 <| And.intro (ite_one (ite_one (ite_one (ite_one (ite_one (ite_one (ite_one hh).2).2).2).2).2).2).1 <| (ite_one (ite_one (ite_one (ite_one (ite_one (ite_one (ite_one (ite_one hh).2).2).2).2).2).2).2).1
def Numerics.rk1.out {m T H J t l y v} (hh : rk1 m T H J t l y v = 1) := And.intro (ite_one hh).1 <| And.intro (ite_one (ite_one hh).2).1 <| And.intro (ite_one (ite_one (ite_one hh).2).2).1 <| And.intro (ite_one (ite_one (ite_one (ite_one hh).2).2).2).1 <| (ite_one (ite_one (ite_one (ite_one (ite_one hh).2).2).2).2).1
def Numerics.fam.out {m T s f H I J k} (hh : fam m T s f H I J k = 1) := And.intro (ite_one hh).1 <| And.intro (ite_one (ite_one hh).2).1 <| And.intro (ite_one (ite_one (ite_one hh).2).2).1 <| And.intro (ite_one (ite_one (ite_one (ite_one hh).2).2).2).1 <| And.intro (ite_one (ite_one (ite_one (ite_one (ite_one hh).2).2).2).2).1 <| (ite_one (ite_one (ite_one (ite_one (ite_one (ite_one hh).2).2).2).2).2).1
def Facts.lay0 (H : Facts) := H.2.2.2.2.2.2.2.2.2.2.2.2.2.2.2.2.2.2.2.2.2.2.2.1
def Numerics.dif.out {m T h I J t f} (hh : dif m T h I J t f = 1) := And.intro (ite_one hh).1 <| And.intro (ite_one (ite_one hh).2).1 <| And.intro (ite_one (ite_one (ite_one hh).2).2).1 <| (ite_one (ite_one (ite_one (ite_one hh).2).2).2).1
def Numerics.app.out {m T h I w t s} (hh : app m T h I w t s = 1) := (ite_one hh).1
def Numerics.probe.out {m T h j w t s k z c} (hh : probe m T h j w t s k z c = 1) := And.intro (ite_one hh).1 <| And.intro (ite_one (ite_one hh).2).1 <| And.intro (ite_one (ite_one (ite_one hh).2).2).1 <| And.intro (ite_one (ite_one (ite_one (ite_one hh).2).2).2).1 <| (ite_one (ite_one (ite_one (ite_one (ite_one hh).2).2).2).2).1
def Numerics.probes.out {m i h w t s k c} (hh : probes m i h w t s k c = 1) := And.intro (ite_one hh).1 <| And.intro (ite_one (ite_one hh).2).1 <| And.intro (ite_one (ite_one (ite_one hh).2).2).1 <| (ite_one (ite_one (ite_one (ite_one hh).2).2).2).1
def Numerics.opn.out {m i h w t s n c a} (hh : opn m i h w t s n c a = 1) := And.intro (ite_one hh).1 <| (ite_one (ite_one hh).2).1

-- Left out here: 6 repetitive declarations (out, out, out, …, top2).
def Numerics.note.out {k v} (hh : note k v = 1) := (ite_one hh).1
def Passes.run0 {d} (H : Passes d) := H.2.1
def Numerics.cond1.out {m i t s j k t0 t1 n y e x} (hh : cond1 m i t s j k t0 t1 n y e x = 1) := And.intro (ite_one hh).1 <| And.intro (ite_one (ite_one hh).2).1 <| And.intro (ite_one (ite_one (ite_one hh).2).2).1 <| And.intro (ite_one (ite_one (ite_one (ite_one hh).2).2).2).1 <| And.intro (ite_one (ite_one (ite_one (ite_one (ite_one hh).2).2).2).2).1 <| And.intro (ite_one (ite_one (ite_one (ite_one (ite_one (ite_one hh).2).2).2).2).2).1 <| And.intro (ite_one (ite_one (ite_one (ite_one (ite_one (ite_one (ite_one hh).2).2).2).2).2).2).1 <| And.intro (ite_one (ite_one (ite_one (ite_one (ite_one (ite_one (ite_one (ite_one hh).2).2).2).2).2).2).2).1 <| (ite_one (ite_one (ite_one (ite_one (ite_one (ite_one (ite_one (ite_one (ite_one hh).2).2).2).2).2).2).2).2).1
def Numerics.low.out {m i s} (hh : low m i s = 1) := And.intro (ite_one hh).1 <| And.intro (ite_one (ite_one hh).2).1 <| And.intro (ite_one (ite_one (ite_one hh).2).2).1 <| And.intro (ite_one (ite_one (ite_one (ite_one hh).2).2).2).1 <| And.intro (ite_one (ite_one (ite_one (ite_one (ite_one hh).2).2).2).2).1 <| And.intro (ite_one (ite_one (ite_one (ite_one (ite_one (ite_one hh).2).2).2).2).2).1 <| And.intro (ite_one (ite_one (ite_one (ite_one (ite_one (ite_one (ite_one hh).2).2).2).2).2).2).1 <| And.intro (ite_one (ite_one (ite_one (ite_one (ite_one (ite_one (ite_one (ite_one hh).2).2).2).2).2).2).2).1 <| And.intro (ite_one (ite_one (ite_one (ite_one (ite_one (ite_one (ite_one (ite_one (ite_one hh).2).2).2).2).2).2).2).2).1 <| And.intro (ite_one (ite_one (ite_one (ite_one (ite_one (ite_one (ite_one (ite_one (ite_one (ite_one hh).2).2).2).2).2).2).2).2).2).1 <| (ite_one (ite_one (ite_one (ite_one (ite_one (ite_one (ite_one (ite_one (ite_one (ite_one (ite_one hh).2).2).2).2).2).2).2).2).2).2).1
def Numerics.high.out {m i s} (hh : high m i s = 1) := And.intro (ite_one hh).1 <| And.intro (ite_one (ite_one hh).2).1 <| And.intro (ite_one (ite_one (ite_one hh).2).2).1 <| And.intro (ite_one (ite_one (ite_one (ite_one hh).2).2).2).1 <| And.intro (ite_one (ite_one (ite_one (ite_one (ite_one hh).2).2).2).2).1 <| (ite_one (ite_one (ite_one (ite_one (ite_one (ite_one hh).2).2).2).2).2).1

-- Left out here: 12 repetitive declarations (out, out, fin0, …, likely).
noncomputable section
namespace Q
open Matrix Finset
open scoped Matrix.Norms.L2Operator
variable {I J K : Type} [Fintype I] [Fintype J] [Fintype K]

def nrm (v : I → ℝ) : ℝ := ‖WithLp.toLp 2 v‖
@[simp, bound] lemma nrm_nonneg (v : I → ℝ) : 0 ≤ nrm v := norm_nonneg _
open Lean Meta Qq Mathlib.Meta.Positivity in
@[positivity nrm _] def evalNrm : PositivityExt where eval {u α} _ pα e :=
  match pα with | none => pure .none | some _ => do
  match u, α, e with
  | 0, ~q(ℝ), ~q(@nrm $I $i $v) => assertInstancesCommute; pure (.nonnegative q(nrm_nonneg $v))
  | _, _, _ => throwError "not nrm"
lemma nrm_sq (v : I → ℝ) : nrm v ^ 2 = ∑ i, v i ^ 2 := by simp [nrm, EuclideanSpace.norm_sq_eq]
lemma dot_self (v : I → ℝ) : v ⬝ᵥ v = nrm v ^ 2 := by rw [nrm_sq]; /-> ⊢ v ⬝ᵥ v = ∑ i, v i ^ 2 -/ simp [dotProduct, sq]
lemma nrm_add (u v : I → ℝ) : nrm (u + v) ≤ nrm u + nrm v := norm_add_le (WithLp.toLp 2 u) (WithLp.toLp 2 v)
lemma nrm_sub (u v : I → ℝ) : nrm (u - v) ≤ nrm u + nrm v := norm_sub_le (WithLp.toLp 2 u) (WithLp.toLp 2 v)
lemma nrm_smul (a : ℝ) (v : I → ℝ) : nrm (a • v) = |a| * nrm v := norm_smul a (WithLp.toLp 2 v)
lemma nrm_comm (u v : I → ℝ) : nrm (u - v) = nrm (v - u) := norm_sub_rev (WithLp.toLp 2 u) (WithLp.toLp 2 v)
lemma nrm_tri (u v : I → ℝ) : nrm u ≤ nrm v + nrm (v - u) := by simpa using nrm_sub v (v - u)
lemma abs_dot (u v : I → ℝ) : |u ⬝ᵥ v| ≤ nrm u * nrm v := by
  rw [dotProduct_comm]; exact abs_real_inner_le_norm (WithLp.toLp 2 u) (WithLp.toLp 2 v)
lemma dot_le (u v : I → ℝ) : u ⬝ᵥ v ≤ nrm u * nrm v := le_of_abs_le (abs_dot u v)
lemma le_of_sq {a b : ℝ} (h : a ^ 2 ≤ b ^ 2) (hb : 0 ≤ b := by positivity) : a ≤ b := le_of_sq_le_sq h hb
lemma nrm_mono {u v : I → ℝ} (h : ∀ i, |u i| ≤ v i) : nrm u ≤ nrm v :=
  le_of_sq (by simp only [nrm_sq]; /-> ⊢ ∑ i, u i ^ 2 ≤ ∑ i, v i ^ 2 -/ exact sum_le_sum fun i _ => sq_le_sq.2 ((h i).trans (le_abs_self _)))

/-- Compares growth rates. -/
lemma le_of_pow {a b c : ℝ} (hb : 0 ≤ b) (h : ∀ n, 0 < n → a ^ n ≤ c * b ^ n) : a ≤ b := by
  by_contra! g
  --> g : b < a  ⊢ False
  have ha := hb.trans_lt g
  --> ha : 0 < a
  have := (tendsto_pow_atTop_nhds_zero_of_lt_one (by positivity) ((div_lt_one ha).2 g)).const_mul c
  --> this : Filter.Tendsto (fun x => c * (b / a) ^ x) Filter.atTop (nhds (c * 0))
  obtain ⟨n, h1, h2⟩ := ((this.eventually_lt_const (u := 1) (by simp)).and (Filter.eventually_gt_atTop 0)).exists
  --> n : ℕ;  h1 : c * (b / a) ^ n < 1;  h2 : 0 < n
  rw [div_pow, ← mul_div_assoc, div_lt_one (by positivity)] at h1
  --> h1 : c * b ^ n < a ^ n
  linarith [h n h2]

variable [DecidableEq I] [DecidableEq J] [DecidableEq K] (T : Matrix I J ℝ)
lemma norm_tr : ‖Tᵀ‖ = ‖T‖ := l2_opNorm_conjTranspose T
lemma nrm_mulVec (v) : nrm (T *ᵥ v) ≤ ‖T‖ * nrm v := l2_opNorm_mulVec T (WithLp.toLp 2 v)
lemma nrm_vecMul (u) : nrm (u ᵥ* T) ≤ ‖T‖ * nrm u := by simpa [norm_tr, mulVec_transpose] using nrm_mulVec Tᵀ u
lemma abs_bil (u v) : |u ⬝ᵥ T *ᵥ v| ≤ ‖T‖ * (nrm u * nrm v) := by
  grw [abs_dot, nrm_mulVec]; /-> ⊢ nrm u * (‖T‖ * nrm v) ≤ ‖T‖ * (nrm u * nrm v) -/ linarith
lemma bil_le (u v) : u ⬝ᵥ T *ᵥ v ≤ ‖T‖ * (nrm u * nrm v) := le_of_abs_le (abs_bil T u v)
lemma norm_le {b : ℝ} (hb : 0 ≤ b) (h : ∀ u, nrm (u ᵥ* T) ≤ b * nrm u) : ‖T‖ ≤ b := by
  rw [← norm_tr, l2_opNorm_def]
  --> ⊢ ‖(toEuclideanLin ≪≫ₗ LinearMap.toContinuousLinearMap) Tᵀ‖ ≤ b
  simp only [← mulVec_transpose] at h
  --> h : ∀ (u : I → ℝ), nrm (Tᵀ *ᵥ u) ≤ b * nrm u
  exact ContinuousLinearMap.opNorm_le_bound _ hb fun u => h u

lemma norm_le_am {b : ℝ} (hb : 0 < b) (h : ∀ u v, 2 * u ⬝ᵥ T *ᵥ v ≤ b * nrm u ^ 2 + b * nrm v ^ 2) : ‖T‖ ≤ b := by
  refine norm_le T hb.le fun u => le_of_sq (le_of_mul_le_mul_left ?_ hb)
  --> u : I → ℝ  ⊢ b * nrm (u ᵥ* T) ^ 2 ≤ b * (b * nrm u) ^ 2
  have := h (b • u) (u ᵥ* T)
  --> this : 2 * b • u ⬝ᵥ T *ᵥ u ᵥ* T ≤ b * nrm (b • u) ^ 2 + b * nrm (u ᵥ* T) ^ 2
  rw [smul_dotProduct, dotProduct_mulVec, dot_self, nrm_smul, abs_of_pos hb, smul_eq_mul] at this
  --> this : 2 * (b * nrm (u ᵥ* T) ^ 2) ≤ b * (b * nrm u) ^ 2 + b * nrm (u ᵥ* T) ^ 2
  linarith
lemma amgm {p q : ℝ} (hp : 0 < p) (hq : 0 < q) (a b : ℝ) : 2 * (a * b) ≤ q * a ^ 2 / p + p * b ^ 2 / q := by
  field_simp; /-> ⊢ 2 * a * b * q * p ≤ a ^ 2 * q ^ 2 + b ^ 2 * p ^ 2 -/ linarith [sq_nonneg (q * a - p * b)]
lemma schur {M : Matrix I I ℝ} (hM : ∀ i j, M i j = M j i) {b : ℝ} (hb : 0 < b) (w : I → ℝ) (hw : ∀ i, 0 < w i)
    (h : ∀ i, ∑ j, |M i j| * w j ≤ b * w i) : ‖M‖ ≤ b := by
  have g (u : I → ℝ) : ∑ i, ∑ j, |M i j| * (w j * u i ^ 2 / w i) ≤ b * nrm u ^ 2 := by
    simp only [nrm_sq, mul_sum, mul_div_assoc, ← mul_assoc, ← sum_mul]
    --> ⊢ ∑ x, (∑ i, |M x i| * w i) * (u x ^ 2 / w x) ≤ ∑ i, b * u i ^ 2
    gcongr 1 with i
    --> i : I;  a✝ : i ∈ univ  ⊢ (∑ i_1, |M i i_1| * w i_1) * (u i ^ 2 / w i) ≤ b * u i ^ 2
    have := hw i
    --> this : 0 < w i
    grw [h]; field_simp; /-> ⊢ u i ^ 2 ≤ u i ^ 2 -/ rfl
  refine norm_le_am M hb fun u v => ?_
  --> u v : I → ℝ  ⊢ 2 * u ⬝ᵥ M *ᵥ v ≤ b * nrm u ^ 2 + b * nrm v ^ 2
  grw [← g, ← g v, sum_comm (f := fun i j => _ * (w j * v i ^ 2 / _))]
  --> ⊢ 2 * u ⬝ᵥ M *ᵥ v ≤ ∑ i, ∑ j, |M i j| * (w j * u i ^ 2 / w i) + ∑ y, ∑ x, |M x y| * (w y * v x ^ 2 / w x)
  simp only [dotProduct, mulVec, mul_sum, ← sum_add_distrib]
  --> ⊢ ∑ x, ∑ i, 2 * (u x * (M x i * v i)) ≤ ∑ x, ∑ x_1, (|M x x_1| * (w x_1 * u x ^ 2 / w x) + |M x_1 x| * (w x * v x_1 ^ 2 / w x_1))
  gcongr with i _ j
  --> i : I;  a✝¹ : i ∈ univ;  j : I;  a✝ : j ∈ univ
  --> ⊢ 2 * (u i * (M i j * v j)) ≤ |M i j| * (w j * u i ^ 2 / w i) + |M j i| * (w i * v j ^ 2 / w j)
  grw [hM j, ← mul_add, ← sq_abs, ← sq_abs (v j), ← amgm (hw i) (hw j), le_abs_self (u i * _), abs_mul, abs_mul]
  --> ⊢ 2 * (|u i| * (|M i j| * |v j|)) ≤ |M i j| * (2 * (|u i| * |v j|))
  linarith

/-- An orthonormal eigenbasis of `T * Tᵀ`. -/
structure Spec where
  μ : I → ℝ
  e : I → I → ℝ
  orth : ∀ i j, e i ⬝ᵥ e j = if i = j then 1 else 0
  full : ∀ u, ∑ i, (e i ⬝ᵥ u) • e i = u
  eig : ∀ i, (T * Tᵀ) *ᵥ e i = μ i • e i

def spec : Spec T :=
  have h := isHermitian_mul_conjTranspose_self T
  ⟨h.eigenvalues, fun i => h.eigenvectorBasis i,
    fun i j => (dotProduct_comm ..).trans (orthonormal_iff_ite.1 h.eigenvectorBasis.orthonormal i j),
    fun u => by simpa [PiLp.inner_apply, dotProduct, mul_comm] using congrArg WithLp.ofLp (h.eigenvectorBasis.sum_repr' (WithLp.toLp 2 u)),
    h.mulVec_eigenvectorBasis⟩

def mom (n : ℕ) : ℝ := ((T * Tᵀ) ^ n).trace
/-- The second singular value is at most `β`. -/
def Gap (β : ℝ) : Prop := ∃ w, ∀ u, u ⬝ᵥ w = 0 → nrm (u ᵥ* T) ≤ β * nrm u

lemma dot_gram (u v) : u ⬝ᵥ (T * Tᵀ) *ᵥ v = u ᵥ* T ⬝ᵥ v ᵥ* T := by
  rw [← mulVec_mulVec, dotProduct_mulVec, mulVec_transpose]

namespace Spec
variable {T} (s : Spec T)
lemma dot (u v) : u ⬝ᵥ v = ∑ i, s.e i ⬝ᵥ u * s.e i ⬝ᵥ v := by
  conv_lhs => rw [← s.full u]
  --> ⊢ (∑ i, (s.e i ⬝ᵥ u) • s.e i) ⬝ᵥ v = ∑ i, s.e i ⬝ᵥ u * s.e i ⬝ᵥ v
  simp [sum_dotProduct]
lemma parseval (u) : nrm u ^ 2 = ∑ i, (s.e i ⬝ᵥ u) ^ 2 := by rw [← dot_self, s.dot]; /-> ⊢ ∑ i, s.e i ⬝ᵥ u * s.e i ⬝ᵥ u = ∑ i, (s.e i ⬝ᵥ u) ^ 2 -/ simp [sq]
lemma left (i u) : s.e i ⬝ᵥ (T * Tᵀ) *ᵥ u = s.μ i * s.e i ⬝ᵥ u := by
  rw [dot_gram, dotProduct_comm, ← dot_gram, s.eig]; /-> ⊢ u ⬝ᵥ s.μ i • s.e i = s.μ i * s.e i ⬝ᵥ u -/ simp [dotProduct_comm]
lemma quad (u) : nrm (u ᵥ* T) ^ 2 = ∑ i, s.μ i * (s.e i ⬝ᵥ u) ^ 2 := by
  rw [← dot_self, ← dot_gram, s.dot]; simp only [s.left]; congr! 1; /-> x✝ : I;  a✝ : x✝ ∈ univ  ⊢ s.e x✝ ⬝ᵥ u * (s.μ x✝ * s.e x✝ ⬝ᵥ u) = s.μ x✝ * (s.e x✝ ⬝ᵥ u) ^ 2 -/ ring
lemma unit (i) : nrm (s.e i) = 1 := by
  rw [← pow_eq_one_iff_of_nonneg (nrm_nonneg _) two_ne_zero, ← dot_self, s.orth]; /-> ⊢ (if i = i then 1 else 0) = 1 -/ simp
lemma val (i) : s.μ i = nrm (s.e i ᵥ* T) ^ 2 := by simp [s.quad, s.orth]
lemma nonneg (i) : 0 ≤ s.μ i := by rw [s.val]; /-> ⊢ 0 ≤ nrm (s.e i ᵥ* T) ^ 2 -/ positivity
lemma le (i) : s.μ i ≤ ‖T‖ ^ 2 := by grw [s.val, nrm_vecMul, s.unit, mul_one]
lemma norm_le {b : ℝ} (hb : 0 ≤ b) (h : ∀ i, s.μ i ≤ b ^ 2) : ‖T‖ ≤ b :=
  Q.norm_le T hb fun u => le_of_sq (by rw [mul_pow, s.quad, s.parseval, mul_sum]; gcongr; /-> i : I;  a✝ : i ∈ univ  ⊢ s.μ i ≤ b ^ 2 -/ apply h)
lemma top [Nonempty I] : ∃ i, s.μ i = ‖T‖ ^ 2 := by
  obtain ⟨i, h⟩ := Finite.exists_max s.μ
  --> i : I;  h : ∀ (x : I), s.μ x ≤ s.μ i
  refine ⟨i, (s.le i).antisymm ((Real.le_sqrt (norm_nonneg _) (s.nonneg i)).1 (s.norm_le (by positivity) ?_))⟩
  --> ⊢ ∀ (i_1 : I), s.μ i_1 ≤ √(s.μ i) ^ 2
  rwa [Real.sq_sqrt (s.nonneg i)]
lemma pow (i n) : (T * Tᵀ) ^ n *ᵥ s.e i = s.μ i ^ n • s.e i := by
  induction n with
  --> ⊢ (T * Tᵀ) ^ 0 *ᵥ s.e i = s.μ i ^ 0 • s.e i
  | zero => simp
  --> h : (T * Tᵀ) ^ n *ᵥ s.e i = s.μ i ^ n • s.e i
  --> ⊢ (T * Tᵀ) ^ (n + 1) *ᵥ s.e i = s.μ i ^ (n + 1) • s.e i
  | succ n h => rw [pow_succ, ← mulVec_mulVec, s.eig, mulVec_smul, h, smul_smul, pow_succ']
lemma tr (M : Matrix I I ℝ) : M.trace = ∑ i, s.e i ⬝ᵥ M *ᵥ s.e i := by
  have h (x) := s.dot (Pi.single x 1) (M x)
  --> h : ∀ (x : I), Pi.single x 1 ⬝ᵥ M x = ∑ i, s.e i ⬝ᵥ Pi.single x 1 * s.e i ⬝ᵥ M x
  simp only [single_dotProduct, dotProduct_single, one_mul, mul_one] at h
  --> h : ∀ (x : I), M x x = ∑ x_1, s.e x_1 x * s.e x_1 ⬝ᵥ M x
  simp only [trace, Matrix.diag, h]; rw [sum_comm]; simp only [← dotProduct_comm (M _)]; /-> ⊢ ∑ x, ∑ x_1, s.e x x_1 * M x_1 ⬝ᵥ s.e x = ∑ i, s.e i ⬝ᵥ M *ᵥ s.e i -/ rfl
lemma trace (P : Matrix I I ℝ) (n) : (P * (T * Tᵀ) ^ n).trace = ∑ i, s.μ i ^ n * s.e i ⬝ᵥ P *ᵥ s.e i := by
  simp only [s.tr, ← mulVec_mulVec, s.pow, mulVec_smul]; /-> ⊢ ∑ x, s.e x ⬝ᵥ s.μ x ^ n • P *ᵥ s.e x = ∑ i, s.μ i ^ n * s.e i ⬝ᵥ P *ᵥ s.e i -/ simp
lemma mom (n) : mom T n = ∑ i, s.μ i ^ n := by simpa [s.orth, Q.mom] using s.trace 1 n
lemma perp {β : ℝ} (hβ : 0 ≤ β) {i} (h : ∀ j ≠ i, s.μ j ≤ β ^ 2) (u) (hu : u ⬝ᵥ s.e i = 0) :
    nrm (u ᵥ* T) ≤ β * nrm u := by
  refine le_of_sq ?_
  --> ⊢ nrm (u ᵥ* T) ^ 2 ≤ (β * nrm u) ^ 2
  rw [mul_pow, s.quad, s.parseval, mul_sum]
  --> ⊢ ∑ i, s.μ i * (s.e i ⬝ᵥ u) ^ 2 ≤ ∑ i, β ^ 2 * (s.e i ⬝ᵥ u) ^ 2
  refine sum_le_sum fun j _ => ?_
  --> j : I;  x✝ : j ∈ univ  ⊢ s.μ j * (s.e j ⬝ᵥ u) ^ 2 ≤ β ^ 2 * (s.e j ⬝ᵥ u) ^ 2
  by_cases e : j = i
  --> e : j = i
  · simp [e, dotProduct_comm _ u, hu]
  --> e : ¬j = i
  · grw [h j e]
lemma rest {β : ℝ} (h : Gap T β) {i} (hi : s.μ i = ‖T‖ ^ 2) (j) (hj : j ≠ i) : s.μ j ≤ β ^ 2 := by
  obtain ⟨w, h⟩ := h
  --> w : I → ℝ;  h : ∀ (u : I → ℝ), u ⬝ᵥ w = 0 → nrm (u ᵥ* T) ≤ β * nrm u
  obtain ⟨a, b, h0, h1⟩ : ∃ a b : ℝ, 0 < a ^ 2 + b ^ 2 ∧ (a • s.e i + b • s.e j) ⬝ᵥ w = 0 := by
    by_cases e : s.e j ⬝ᵥ w = 0
    --> e : s.e j ⬝ᵥ w = 0
    · exact ⟨0, 1, by simp [e]⟩
    --> e : ¬s.e j ⬝ᵥ w = 0
    · exact ⟨s.e j ⬝ᵥ w, -(s.e i ⬝ᵥ w), by positivity, by simp [mul_comm]⟩
  have := pow_le_pow_left₀ (nrm_nonneg _) (h _ h1) 2
  --> this : nrm ((a • s.e i + b • s.e j) ᵥ* T) ^ 2 ≤ (β * nrm (a • s.e i + b • s.e j)) ^ 2
  rw [mul_pow, ← dot_self, ← dot_self, ← dot_gram] at this
  --> this : (a • s.e i + b • s.e j) ⬝ᵥ (T * Tᵀ) *ᵥ (a • s.e i + b • s.e j) ≤ β ^ 2 * (a • s.e i + b • s.e j) ⬝ᵥ (a • s.e i + b • s.e j)
  simp [mulVec_add, mulVec_smul, s.eig, s.orth, hj, hj.symm] at this
  --> this : a * (s.μ i * a) + b * (s.μ j * b) ≤ β ^ 2 * (a * a + b * b)
  exact le_of_mul_le_mul_right (by nlinarith [mul_le_mul_of_nonneg_right (hi ▸ s.le j) (sq_nonneg a)]) h0
end Spec

lemma mom_nonneg (n) : 0 ≤ mom T n := (spec T).mom n ▸ sum_nonneg fun i _ => pow_nonneg ((spec T).nonneg i) _
lemma le_mom [Nonempty I] (n) : (‖T‖ ^ 2) ^ n ≤ mom T n := by
  obtain ⟨i, h⟩ := (spec T).top
  --> i : I;  h : (spec T).μ i = ‖T‖ ^ 2
  rw [← h, (spec T).mom]; /-> ⊢ (spec T).μ i ^ n ≤ ∑ i, (spec T).μ i ^ n -/ exact single_le_sum (fun i _ => pow_nonneg ((spec T).nonneg i) n) (mem_univ i)
lemma mom_le (n) : mom T n ≤ Fintype.card I * (‖T‖ ^ 2) ^ n := by
  grw [(spec T).mom, sum_le_sum fun i _ => pow_le_pow_left₀ ((spec T).nonneg i) ((spec T).le i) n]; /-> ⊢ ∑ i, (‖T‖ ^ 2) ^ n ≤ ↑(Fintype.card I) * (‖T‖ ^ 2) ^ n -/ simp
lemma mom_add (n m) : mom T (n + m) ≤ mom T n * (‖T‖ ^ 2) ^ m := by
  simp only [(spec T).mom, sum_mul, pow_add]
  --> ⊢ ∑ x, (spec T).μ x ^ n * (spec T).μ x ^ m ≤ ∑ i, (spec T).μ i ^ n * (‖T‖ ^ 2) ^ m
  gcongr 1 with i
  --> i : I;  a✝ : i ∈ univ  ⊢ (spec T).μ i ^ n * (spec T).μ i ^ m ≤ (spec T).μ i ^ n * (‖T‖ ^ 2) ^ m
  have := (spec T).nonneg i
  --> this : 0 ≤ (spec T).μ i
  grw [← (spec T).le i]
lemma mom_mul [Nonempty I] (n) {p : ℕ} (h : 0 < p) : mom T (n * p) ≤ mom T n ^ p := by
  have := mom_nonneg T n
  --> this : 0 ≤ mom T n
  induction p, h using Nat.le_induction with
  --> ⊢ mom T (n * Nat.succ 0) ≤ mom T n ^ Nat.succ 0
  | base => simp
  --> hmn✝ : Nat.succ 0 ≤ p;  h : mom T (n * p) ≤ mom T n ^ p  ⊢ mom T (n * (p + 1)) ≤ mom T n ^ (p + 1)
  | succ p _ h => grw [mul_add_one, mom_add, h, le_mom, pow_succ]
lemma mom_symm {M : Matrix I I ℝ} (h : Mᵀ = M) (n) : mom M n = (M ^ (2 * n)).trace := by
  rw [mom, h, pow_mul, sq]
lemma mom_tr {n} (h : 0 < n) : mom Tᵀ n = mom T n := by
  have e (n) : (T * Tᵀ) ^ n * T = T * (Tᵀ * T) ^ n := by
    induction n with
    --> h : 0 < n  ⊢ (T * Tᵀ) ^ 0 * T = T * (Tᵀ * T) ^ 0
    | zero => simp
    --> h : (T * Tᵀ) ^ n * T = T * (Tᵀ * T) ^ n  ⊢ (T * Tᵀ) ^ (n + 1) * T = T * (Tᵀ * T) ^ (n + 1)
    | succ n h => simp only [pow_succ', Matrix.mul_assoc, h]
  obtain ⟨n, rfl⟩ := Nat.exists_eq_add_of_le' h
  --> h : 0 < n + Nat.succ 0  ⊢ mom Tᵀ (n + Nat.succ 0) = mom T (n + Nat.succ 0)
  rw [mom, mom, pow_succ' (Tᵀ * _), pow_succ, ← Matrix.mul_assoc, e, trace_mul_cycle T]; /-> ⊢ (Tᵀ * Tᵀᵀ * (Tᵀ * Tᵀᵀ) ^ n).trace = (Tᵀ * T * (Tᵀ * T) ^ n).trace -/ rfl

variable {T} [Nonempty I] {β σ : ℝ}
lemma gap_of_mom {n} (hn : n ≠ 0) (hβ : 0 ≤ β) (h : mom T n ≤ (‖T‖ ^ 2) ^ n + (β ^ 2) ^ n) : Gap T β := by
  have s := spec T
  --> s : Spec T
  obtain ⟨i, hi⟩ := s.top
  --> i : I;  hi : s.μ i = ‖T‖ ^ 2
  refine ⟨s.e i, s.perp hβ fun j hj => le_of_pow_le_pow_left₀ hn (by positivity) ?_⟩
  --> j : I;  hj : j ≠ i  ⊢ s.μ j ^ n ≤ (β ^ 2) ^ n
  grw [s.mom, ← add_le_sum (fun i _ => pow_nonneg (s.nonneg i) n) (mem_univ _) (mem_univ _) hj, hi] at h
  --> h : s.μ j ^ n + (‖T‖ ^ 2) ^ n ≤ (‖T‖ ^ 2) ^ n + (β ^ 2) ^ n
  linarith

lemma Gap.tail (h : Gap T β) (hβ : 0 ≤ β) (hσ : β ≤ σ) (hT : ‖T‖ ≤ σ) {n m z} (hn : n ≤ m) (hz : mom T n ≤ z) :
    mom T m ≤ (σ ^ 2) ^ m + (z - (σ ^ 2) ^ n) * (β ^ 2) ^ (m - n) := by
  obtain ⟨m, rfl⟩ := Nat.exists_eq_add_of_le hn
  --> hn : n ≤ n + m  ⊢ mom T (n + m) ≤ (σ ^ 2) ^ (n + m) + (z - (σ ^ 2) ^ n) * (β ^ 2) ^ (n + m - n)
  have s := spec T
  --> s : Spec T
  obtain ⟨i, hi⟩ := s.top
  --> i : I;  hi : s.μ i = ‖T‖ ^ 2
  have h1 : mom T (n + m) ≤ (‖T‖ ^ 2) ^ (n + m) + (mom T n - (‖T‖ ^ 2) ^ n) * (β ^ 2) ^ m := by
    simp only [s.mom, ← add_sum_erase _ _ (mem_univ i), hi, add_sub_cancel_left, sum_mul, pow_add]
    --> ⊢ (‖T‖ ^ 2) ^ n * (‖T‖ ^ 2) ^ m + ∑ x ∈ univ.erase i, s.μ x ^ n * s.μ x ^ m ≤ (‖T‖ ^ 2) ^ n * (‖T‖ ^ 2) ^ m + ∑ i ∈ univ.erase i, s.μ i ^ n * (β ^ 2) ^ m
    gcongr 2 with j hj
    --> j : I;  hj : j ∈ univ.erase i  ⊢ s.μ j ^ n * s.μ j ^ m ≤ s.μ j ^ n * (β ^ 2) ^ m
    have := s.nonneg j
    --> this : 0 ≤ s.μ j
    grw [← s.rest h hi j (ne_of_mem_erase hj)]
  have : 0 ≤ (σ ^ 2) ^ m - (β ^ 2) ^ m := sub_nonneg.2 (by gcongr)
  have : (‖T‖ ^ 2) ^ n * ((‖T‖ ^ 2) ^ m - (β ^ 2) ^ m) ≤ (σ ^ 2) ^ n * ((σ ^ 2) ^ m - (β ^ 2) ^ m) := by
    nth_grw 2 [hT]; /-> ⊢ (‖T‖ ^ 2) ^ n * ((σ ^ 2) ^ m - (β ^ 2) ^ m) ≤ (σ ^ 2) ^ n * ((σ ^ 2) ^ m - (β ^ 2) ^ m) -/ gcongr
  grw [h1, hz, Nat.add_sub_cancel_left, pow_add, pow_add]; /-> ⊢ (‖T‖ ^ 2) ^ n * (‖T‖ ^ 2) ^ m + (z - (‖T‖ ^ 2) ^ n) * (β ^ 2) ^ m ≤ (σ ^ 2) ^ n * (σ ^ 2) ^ m + (z - (σ ^ 2) ^ n) * (β ^ 2) ^ m -/ linarith

lemma Gap.temple_poly (h : Gap T β) (hβ : 0 ≤ β) (hT : β < ‖T‖) (u v) :
    2 * (‖T‖ + β) * u ⬝ᵥ T *ᵥ v ≤ nrm (u ᵥ* T) ^ 2 + nrm (T *ᵥ v) ^ 2 + ‖T‖ * β * (nrm u ^ 2 + nrm v ^ 2) := by
  have s := spec T
  --> s : Spec T
  obtain ⟨i, hi⟩ := s.top
  --> i : I;  hi : s.μ i = ‖T‖ ^ 2
  have h0 := (hβ.trans_lt hT).ne'
  --> h0 : ‖T‖ ≠ 0
  obtain ⟨q, h1⟩ : ∃ q, s.e i ᵥ* T = ‖T‖ • q := ⟨_, (smul_inv_smul₀ h0 _).symm⟩
  have h2 : T *ᵥ q = ‖T‖ • s.e i := smul_right_injective _ h0 (by
    --> ⊢ (fun x => ‖T‖ • x) (T *ᵥ q) = (fun x => ‖T‖ • x) (‖T‖ • s.e i)
    simpa only [← mulVec_mulVec, mulVec_transpose, h1, mulVec_smul, hi, sq, mul_smul] using s.eig i)
  have pp : s.e i ⬝ᵥ s.e i = 1 := by simp [s.orth]
  have qq : q ⬝ᵥ q = 1 := by simpa [h1, h2, pp, h0] using dotProduct_mulVec (s.e i) T q
  obtain ⟨a, u, hu, rfl⟩ : ∃ (a : ℝ) (x : _), x ⬝ᵥ s.e i = 0 ∧ a • s.e i + x = u :=
    ⟨u ⬝ᵥ s.e i, _, by simp [pp], add_sub_cancel _ _⟩
  --> a : ℝ;  hu : u ⬝ᵥ s.e i = 0
  --> ⊢ 2 * (‖T‖ + β) * (a • s.e i + u) ⬝ᵥ T *ᵥ v ≤ nrm ((a • s.e i + u) ᵥ* T) ^ 2 + nrm (T *ᵥ v) ^ 2 + ‖T‖ * β * (nrm (a • s.e i + u) ^ 2 + nrm v ^ 2)
  obtain ⟨b, v, hv, rfl⟩ : ∃ (a : ℝ) (x : _), x ⬝ᵥ q = 0 ∧ a • q + x = v :=
    ⟨v ⬝ᵥ q, _, by simp [qq], add_sub_cancel _ _⟩
  --> b : ℝ;  hv : v ⬝ᵥ q = 0
  --> ⊢ 2 * (‖T‖ + β) * (a • s.e i + u) ⬝ᵥ T *ᵥ (b • q + v) ≤ nrm ((a • s.e i + u) ᵥ* T) ^ 2 + nrm (T *ᵥ (b • q + v)) ^ 2 + ‖T‖ * β * (nrm (a • s.e i + u) ^ 2 + nrm (b • q + v) ^ 2)
  have hu' : u ᵥ* T ⬝ᵥ q = 0 := by simp [← dotProduct_mulVec, h2, hu]
  have hv' : T *ᵥ v ⬝ᵥ s.e i = 0 := by rw [dotProduct_comm, dotProduct_mulVec, h1, dotProduct_comm]; /-> ⊢ v ⬝ᵥ ‖T‖ • q = 0 -/ simp [hv]
  have g : 2 * u ᵥ* T ⬝ᵥ v ≤ β * (u ⬝ᵥ u + v ⬝ᵥ v) := by
    grw [dot_self, dot_self, dot_le, s.perp hβ (s.rest h hi) u hu, ← two_mul_le_add_sq]; /-> ⊢ 2 * (β * nrm u * nrm v) ≤ β * (2 * nrm u * nrm v) -/ linarith
  have g1 := sq_nonneg (nrm (u ᵥ* T - β • v))
  --> g1 : 0 ≤ nrm (u ᵥ* T - β • v) ^ 2
  have g2 := sq_nonneg (nrm (T *ᵥ v - β • u))
  --> g2 : 0 ≤ nrm (T *ᵥ v - β • u) ^ 2
  simp only [← dot_self, add_vecMul, smul_vecMul, mulVec_add, mulVec_smul, h1, h2, dotProduct_add, add_dotProduct,
    dotProduct_sub, sub_dotProduct, dotProduct_smul, smul_dotProduct, smul_eq_mul, dotProduct_comm q, dotProduct_comm (s.e i), pp, qq, hu, hv, hu', hv',
    dotProduct_comm (T *ᵥ v) u, dotProduct_comm v (u ᵥ* T), dotProduct_mulVec u] at g1 g2 ⊢
  --> g1 : 0 ≤ u ᵥ* T ⬝ᵥ u ᵥ* T - β * u ᵥ* T ⬝ᵥ v - β * (u ᵥ* T ⬝ᵥ v - β * v ⬝ᵥ v)
  --> g2 : 0 ≤ T *ᵥ v ⬝ᵥ T *ᵥ v - β * u ᵥ* T ⬝ᵥ v - β * (u ᵥ* T ⬝ᵥ v - β * u ⬝ᵥ u)
  --> ⊢ 2 * (‖T‖ + β) * (b * (‖T‖ * (a * 1 + 0)) + (a * 0 + u ᵥ* T ⬝ᵥ v)) ≤ a * (‖T‖ * (a * (‖T‖ * 1) + 0)) + (a * (‖T‖ * 0) + u ᵥ* T ⬝ᵥ u ᵥ* T) + (b * (‖T‖ * (b * (‖T‖ * 1) + 0)) + (b * (‖T‖ * 0) + T *ᵥ v ⬝ᵥ T *ᵥ v)) + ‖T‖ * β * (a * (a * 1 + 0) + (a * 0 + u ⬝ᵥ u) + (b * (b * 1 + 0) + (b * 0 + v ⬝ᵥ v)))
  linarith [mul_le_mul_of_nonneg_left g (sub_nonneg.2 hT.le), (by positivity : 0 ≤ ‖T‖ * (‖T‖ + β) * (a - b) ^ 2)]

lemma Gap.temple (h : Gap T β) (hβ : 0 ≤ β) (hσ : β ≤ σ) (u v)
    (g : nrm (u ᵥ* T) ^ 2 + nrm (T *ᵥ v) ^ 2 + σ * β * (nrm u ^ 2 + nrm v ^ 2) < 2 * (σ + β) * u ⬝ᵥ T *ᵥ v) : ‖T‖ ≤ σ := by
  by_contra! hT
  --> hT : σ < ‖T‖  ⊢ False
  have g1 := h.temple_poly hβ (by linarith) u v
  --> g1 : 2 * (‖T‖ + β) * u ⬝ᵥ T *ᵥ v ≤ nrm (u ᵥ* T) ^ 2 + nrm (T *ᵥ v) ^ 2 + ‖T‖ * β * (nrm u ^ 2 + nrm v ^ 2)
  have g2 := mul_nonneg (sub_nonneg.2 hT.le) (add_nonneg (sq_nonneg (nrm (u ᵥ* T - β • v))) (sq_nonneg (nrm (T *ᵥ v - β • u))))
  --> g2 : 0 ≤ (‖T‖ - σ) * (nrm (u ᵥ* T - β • v) ^ 2 + nrm (T *ᵥ v - β • u) ^ 2)
  simp only [← dot_self, dotProduct_sub, sub_dotProduct, dotProduct_smul, smul_dotProduct, smul_eq_mul,
    dotProduct_comm (T *ᵥ v) u, dotProduct_comm v (u ᵥ* T), dotProduct_mulVec u] at g g1 g2
  --> g : u ᵥ* T ⬝ᵥ u ᵥ* T + T *ᵥ v ⬝ᵥ T *ᵥ v + σ * β * (u ⬝ᵥ u + v ⬝ᵥ v) < 2 * (σ + β) * u ᵥ* T ⬝ᵥ v
  --> g1 : 2 * (‖T‖ + β) * u ᵥ* T ⬝ᵥ v ≤ u ᵥ* T ⬝ᵥ u ᵥ* T + T *ᵥ v ⬝ᵥ T *ᵥ v + ‖T‖ * β * (u ⬝ᵥ u + v ⬝ᵥ v)
  --> g2 : 0 ≤ (‖T‖ - σ) * (u ᵥ* T ⬝ᵥ u ᵥ* T - β * u ᵥ* T ⬝ᵥ v - β * (u ᵥ* T ⬝ᵥ v - β * v ⬝ᵥ v) + (T *ᵥ v ⬝ᵥ T *ᵥ v - β * u ᵥ* T ⬝ᵥ v - β * (u ᵥ* T ⬝ᵥ v - β * u ⬝ᵥ u)))
  linarith [mul_le_mul_of_nonneg_left g1 (sub_nonneg.2 hσ), mul_lt_mul_of_pos_left g (sub_pos.2 (hσ.trans_lt hT))]

end Q
end
end

section -- A.Sym

/-! What symmetry under colour permutations says about a spectrum. -/
noncomputable section
namespace Q
open Matrix Finset
open scoped Matrix.Norms.L2Operator
 set_option autoImplicit false set_option maxHeartbeats 400000
abbrev C := Fin 7
abbrev G := Equiv.Perm C
def τ (t : C) : G := ⟨(· + t), (· - t), fun _ => by simp, fun _ => by simp⟩
def δ : G := ⟨(3 * ·), (5 * ·), by decide, by decide⟩
def Z7 : Finset G := univ.image τ
def Clo (s : Finset G) : Prop := 1 ∈ s ∧ ∀ g ∈ s, ∀ h ∈ s, g * h ∈ s
lemma clo_image {X : Type} [Fintype X] {f : X → G} (a : ∃ i, f i = 1) (b : ∀ i j, ∃ k, f k = f i * f j) : Clo (univ.image f) := by
  simpa [Clo] using ⟨a, b⟩
lemma τ_add (s t) : τ (t + s) = τ s * τ t := Equiv.ext fun _ => (add_assoc ..).symm
lemma τ_comm (s t) : Commute (τ s) (τ t) := by simp [commute_iff_eq, ← τ_add, add_comm]
lemma τ_inj : τ.Injective := fun _ _ h => by simpa [τ] using congr($h 0)
lemma clo7 : Clo Z7 := clo_image ⟨0, by decide⟩ fun _ _ => ⟨_, τ_add ..⟩
@[simp] lemma τ0 : τ 0 = 1 := by decide
lemma τ_smul (t n) : τ t ^ n = τ (n • t) := by induction n <;> simp [pow_succ', succ_nsmul, τ_add, *]
lemma τ_pow (t) : τ t = τ 1 ^ t.1 := τ_smul .. ▸ congrArg τ (by revert t; /-> ⊢ ∀ (t : C), t = ↑t • 1 -/ decide)
lemma sum7 (f : G → ℝ) {n} (h : n = 1 ∨ n = 4 ∨ n = 6) : ∑ g ∈ Z7, f g = ∑ t, f (τ t ^ n) := by
  simp only [τ_smul, Z7, sum_image τ_inj.injOn]
  --> ⊢ ∑ x, f (τ x) = ∑ x, f (τ (n • x))
  exact (Function.Bijective.sum_comp (e := fun t : C => n • t) (by rcases h with rfl | rfl | rfl <;> decide) (f ∘ τ)).symm

open Polynomial in
lemma small_fixed {V : Type} [AddCommGroup V] [Module ℝ V] [FiniteDimensional ℝ V] (c d : Module.End ℝ V)
    (h7 : c ^ 7 = 1) (h6 : d ^ 6 = 1) (h : SemiconjBy d c (c ^ 3)) (hV : Module.finrank ℝ V < 6) : c = 1 := by
  have h1 (p : ℝ[X]) : SemiconjBy d (aeval c p) (aeval (c ^ 3) p) := by
    induction p using Polynomial.induction_on' with
    --> q : ℝ[X];  a : SemiconjBy d ((aeval c) p) ((aeval (c ^ 3)) p)
    --> b : SemiconjBy d ((aeval c) q) ((aeval (c ^ 3)) q)
    --> ⊢ SemiconjBy d ((aeval c) (p + q)) ((aeval (c ^ 3)) (p + q))
    | add p q a b => simpa using a.add_right b
    --> n : ℕ;  a : ℝ  ⊢ SemiconjBy d ((aeval c) ((monomial n) a)) ((aeval (c ^ 3)) ((monomial n) a))
    | monomial n a => simpa [← Algebra.smul_def] using (h.pow_right n).smul_right a
  have h2 (z : ℂ) (hz : aeval z (minpoly ℝ c) = 0) : aeval (z ^ 3) (minpoly ℝ c) = 0 := by
    have := congrArg (· * d ^ 5) (h1 (minpoly ℝ c)).symm
    --> this : (aeval (c ^ 3)) (minpoly ℝ c) * d * d ^ 5 = d * (aeval c) (minpoly ℝ c) * d ^ 5
    rw [← aeval_X_pow (R := ℝ), ← aeval_comp]
    --> ⊢ (aeval z) ((minpoly ℝ c).comp (X ^ 3)) = 0
    exact aeval_eq_zero_of_dvd_aeval_eq_zero (minpoly.dvd ℝ c (by simpa [aeval_comp, mul_assoc, ← pow_succ', h6] using this)) hz
  have : Fact (Nat.Prime 7) := ⟨by decide⟩
  have h3 : IsCoprime (minpoly ℝ c) (cyclotomic 7 ℝ) := by
    refine (isCoprime_iff_aeval_ne_zero_of_isAlgClosed ℝ ℂ _ _).2 fun z => ?_
    --> z : ℂ  ⊢ (aeval z) (minpoly ℝ c) ≠ 0 ∨ (aeval z) (cyclotomic 7 ℝ) ≠ 0
    by_contra! g
    --> g : (aeval z) (minpoly ℝ c) = 0 ∧ (aeval z) (cyclotomic 7 ℝ) = 0  ⊢ False
    have hz : IsPrimitiveRoot z 7 := isRoot_cyclotomic_iff.1 (by simpa [← eval_map_algebraMap] using g.2)
    have h4 (j) : aeval (z ^ 3 ^ j) (minpoly ℝ c) = 0 := by
      induction j with
      --> ⊢ (aeval (z ^ 3 ^ 0)) (minpoly ℝ c) = 0
      | zero => simpa using g.1
      --> e : (aeval (z ^ 3 ^ j)) (minpoly ℝ c) = 0  ⊢ (aeval (z ^ 3 ^ (j + 1))) (minpoly ℝ c) = 0
      | succ j e => rw [pow_succ, pow_mul, h2 _ e]
    refine Polynomial.map_ne_zero (f := algebraMap ℝ ℂ) (minpoly.ne_zero (LinearMap.isIntegral c)) (eq_zero_of_natDegree_lt_card_of_eval_eq_zero _
      (f := fun j : Fin 6 => z ^ 3 ^ j.1) (fun i j e => ?_) (fun _ => by rw [eval_map_algebraMap, h4]) ?_)
    --> i j : Fin 6;  e : (fun j => z ^ 3 ^ ↑j) i = (fun j => z ^ 3 ^ ↑j) j  ⊢ i = j
    · simp only [(hz.isOfFinOrder (by simp)).pow_inj_mod, ← hz.eq_orderOf] at e
      --> e : 3 ^ ↑i % 7 = 3 ^ ↑j % 7
      revert i j; /-> ⊢ ∀ (i j : Fin 6), 3 ^ ↑i % 7 = 3 ^ ↑j % 7 → i = j -/ decide
    --> ⊢ (Polynomial.map (algebraMap ℝ ℂ) (minpoly ℝ c)).natDegree < Fintype.card (Fin 6)
    · simpa using (natDegree_le_of_dvd c.minpoly_dvd_charpoly c.charpoly_monic.ne_zero).trans_lt (c.charpoly_natDegree ▸ hV)
  have : aeval c (X - 1 : ℝ[X]) = 0 := minpoly.dvd_iff.1 (h3.dvd_of_dvd_mul_left
    (minpoly.dvd ℝ c (by simp [cyclotomic_prime_mul_X_sub_one, h7])))
  simpa [sub_eq_zero] using this

variable {I J : Type} [Fintype I] [Fintype J] [DecidableEq I] [DecidableEq J] {T : Matrix I J ℝ} {P : Matrix I I ℝ} {n : ℕ}
def Proj (P : Matrix I I ℝ) : Prop := Pᵀ * P = P
lemma Proj.symm (h : Proj P) : Pᵀ = P := by rw [← h]; /-> ⊢ (Pᵀ * P)ᵀ = Pᵀ * P -/ simp
lemma Proj.idem (h : Proj P) : P * P = P := by simpa [Proj, h.symm] using h
lemma Proj.compl (h : Proj P) : Proj (1 - P) := by simp [Proj, h.symm, sub_mul, mul_sub, h.idem]
lemma Proj.quad (h : Proj P) (u) : u ⬝ᵥ P *ᵥ u = nrm (P *ᵥ u) ^ 2 := by
  rw [← dot_self, dotProduct_mulVec, dotProduct_mulVec, vecMul_mulVec, h]
lemma Proj.le (h : Proj P) (u) : nrm (P *ᵥ u) ≤ nrm u := by nlinarith [h.quad u, dot_le u (P *ᵥ u), nrm_nonneg u]
lemma Proj.pow (h : Proj P) (c : Commute P (T * Tᵀ)) (hn : n ≠ 0) : (P * T * (P * T)ᵀ) ^ n = P * (T * Tᵀ) ^ n := by
  rw [transpose_mul, h.symm, Matrix.mul_assoc, ← Matrix.mul_assoc T, ← c.eq, ← mul_assoc, h.idem, c.mul_pow,
    IsIdempotentElem.pow_eq h.idem hn]

lemma Spec.rank (s : Spec T) (i) : Module.finrank ℝ (Module.End.eigenspace (toLin' (T * Tᵀ)) (s.μ i)) ≤ #{j | s.μ j = s.μ i} := by
  let W := Module.End.eigenspace (toLin' (T * Tᵀ)) (s.μ i)
  have mem (u) : u ∈ W ↔ (T * Tᵀ) *ᵥ u = s.μ i • u := Module.End.mem_eigenspace_iff
  have sp : W ≤ .span ℝ (image s.e {j | s.μ j = s.μ i}) := fun u hu => by
    --> u : I → ℝ;  hu : u ∈ W  ⊢ u ∈ Submodule.span ℝ ↑(image s.e {j | s.μ j = s.μ i})
    refine s.full u ▸ sum_mem fun j _ => ?_
    --> j : I;  x✝ : j ∈ univ  ⊢ (s.e j ⬝ᵥ u) • s.e j ∈ Submodule.span ℝ ↑(image s.e {j | s.μ j = s.μ i})
    obtain e | e : s.μ j = s.μ i ∨ s.e j ⬝ᵥ u = 0 := by simpa [(mem u).1 hu] using (s.left j u).symm
    · exact Submodule.smul_mem _ _ (Submodule.subset_span (mem_image_of_mem _ (by simpa)))
    · simp [e]
  exact (Submodule.finrank_mono sp).trans ((finrank_span_finset_le_card _).trans card_image_le)
lemma Spec.fixed (s : Spec T) {c d : Matrix I I ℝ} (h7 : c ^ 7 = 1) (h6 : d ^ 6 = 1) (h : d * c = c ^ 3 * d)
    (hc : Commute c (T * Tᵀ)) (hd : Commute d (T * Tᵀ)) (i) (hi : #{j | s.μ j = s.μ i} < 6) : c *ᵥ s.e i = s.e i := by
  let W := Module.End.eigenspace (toLin' (T * Tᵀ)) (s.μ i)
  have mem (u) : u ∈ W ↔ (T * Tᵀ) *ᵥ u = s.μ i • u := Module.End.mem_eigenspace_iff
  have inv {c} (hc : Commute c (T * Tᵀ)) (u) (hu : u ∈ W) : toLin' c u ∈ W := by
    rw [mem, toLin'_apply, mulVec_mulVec, ← hc.eq, ← mulVec_mulVec, (mem u).1 hu, mulVec_smul]
  refine congr(($(small_fixed ((toLin' c).restrict (inv hc)) ((toLin' d).restrict (inv hd)) ?_ ?_ ?_ ?_) ⟨_, (mem _).2 (s.eig i)⟩).1)
  --> ⊢ (toLin' c).restrict ⋯ ^ 7 = 1
  · ext u : 2; /-> u : ↥W  ⊢ ↑(((toLin' c).restrict ⋯ ^ 7) u) = ↑(1 u) -/ simpa [pow_succ, mul_assoc] using congr($h7 *ᵥ u.1)
  --> ⊢ (toLin' d).restrict ⋯ ^ 6 = 1
  · ext u : 2; /-> u : ↥W  ⊢ ↑(((toLin' d).restrict ⋯ ^ 6) u) = ↑(1 u) -/ simpa [pow_succ, mul_assoc] using congr($h6 *ᵥ u.1)
  --> ⊢ SemiconjBy ((toLin' d).restrict ⋯) ((toLin' c).restrict ⋯) ((toLin' c).restrict ⋯ ^ 3)
  · ext u : 2; /-> u : ↥W  ⊢ ↑(((toLin' d).restrict ⋯ * (toLin' c).restrict ⋯) u) = ↑(((toLin' c).restrict ⋯ ^ 3 * (toLin' d).restrict ⋯) u) -/ simpa [pow_succ, mul_assoc] using congr($h *ᵥ u.1)
  --> ⊢ Module.finrank ℝ ↥W < 6
  · exact (s.rank i).trans_lt hi

variable [MulAction G I] [MulAction G J] {g : G} {s : Finset G}
lemma sum_act (g : G) (f : I → ℝ) : ∑ i, f (g • i) = ∑ i, f i := (MulAction.toPerm g).sum_comp _ _ (by simp)
def stab (T : Matrix I J ℝ) : Submonoid G where
  carrier := {g | ∀ i j, T (g • i) (g • j) = T i j}
  one_mem' := by simp
  mul_mem' a b i j := by rw [mul_smul, mul_smul, a, b]
def tw (M : Matrix I I ℝ) (g : G) : Matrix I I ℝ := of fun i j => M i (g • j)
@[simp] lemma tw_one : tw P 1 = P := by ext; /-> i✝ j✝ : I  ⊢ tw P 1 i✝ j✝ = P i✝ j✝ -/ simp [tw]
def pm : G →* Matrix I I ℝ := ⟨⟨tw 1, tw_one⟩, fun g h => by ext; /-> i✝ j✝ : I  ⊢ { toFun := tw 1, map_one' := ⋯ }.toFun (g * h) i✝ j✝ = ({ toFun := tw 1, map_one' := ⋯ }.toFun g * { toFun := tw 1, map_one' := ⋯ }.toFun h) i✝ j✝ -/ simp [tw, mul_apply, one_apply, mul_smul]⟩
lemma pm_apply (i j : I) : pm g i j = if i = g • j then 1 else 0 := rfl
lemma pm_tr : (pm g : Matrix I I ℝ)ᵀ = pm g⁻¹ := by ext; /-> i✝ j✝ : I  ⊢ (pm g)ᵀ i✝ j✝ = pm g⁻¹ i✝ j✝ -/ simp [pm_apply, eq_inv_smul_iff, eq_comm]
lemma vec_pm (u : I → ℝ) : u ᵥ* pm g = fun i => u (g • i) := by ext; /-> x✝ : I  ⊢ (u ᵥ* pm g) x✝ = u (g • x✝) -/ simp [vecMul, dotProduct, pm_apply]
lemma pm_comm (h : g ∈ stab P) : Commute (pm g) P := by
  ext i j; obtain ⟨i, rfl⟩ := MulAction.surjective g i; /-> j i : I  ⊢ (pm g * P) ((fun x => g • x) i) j = (P * pm g) ((fun x => g • x) i) j -/ simp [mul_apply, pm_apply, h _ _]
lemma stab_gram (h : g ∈ stab T) : g ∈ stab (T * Tᵀ) := fun i j => by rw [mul_apply, ← sum_act g]; /-> ⊢ ∑ i_1, T (g • i) (g • i_1) * Tᵀ (g • i_1) (g • j) = (T * Tᵀ) i j -/ simp [mul_apply, h _ _]
lemma tw_trace (h : g ∈ stab P) : (tw P g ^ n).trace = (pm (g ^ n) * P ^ n).trace := by
  rw [map_pow, ← (pm_comm h).mul_pow, pm_comm h]; congr; ext; /-> i✝ j✝ : I  ⊢ tw P g i✝ j✝ = (P * pm g) i✝ j✝ -/ simp [tw, mul_apply, pm_apply]

/-- A twisted moment. -/
def tm (T : Matrix I J ℝ) (n : ℕ) (g : G) : ℝ := (pm g * (T * Tᵀ) ^ n).trace
@[simp] lemma tm_one : tm T n 1 = mom T n := by simp [tm, mom]
lemma tm_symm (e : Pᵀ = P) (h : g ∈ stab P) : (tw P g ^ (2 * n)).trace = tm P n (g ^ (2 * n)) := by
  rw [tw_trace h, tm, e, pow_mul P, sq]
lemma tm_le : tm T n g ≤ mom T n := by
  have s := spec T
  --> s : Spec T
  rw [tm, s.trace, s.mom]
  --> ⊢ ∑ i, s.μ i ^ n * s.e i ⬝ᵥ pm g *ᵥ s.e i ≤ ∑ i, s.μ i ^ n
  refine sum_le_sum fun i _ => mul_le_of_le_one_right (pow_nonneg (s.nonneg i) _) ?_
  --> i : I;  x✝ : i ∈ univ  ⊢ s.e i ⬝ᵥ pm g *ᵥ s.e i ≤ 1
  grw [dotProduct_mulVec, dot_le, s.unit, mul_one, vec_pm, ← s.unit i]
  --> ⊢ (nrm fun i_1 => s.e i (g • i_1)) ≤ nrm (s.e i)
  exact le_of_sq (by rw [nrm_sq, nrm_sq, sum_act g (s.e i · ^ 2)])
lemma tm_inv : tm T n g⁻¹ = tm T n g := by rw [tm, tm, ← trace_transpose, trace_mul_comm]; /-> ⊢ (pm g⁻¹ * (T * Tᵀ) ^ n)ᵀ.trace = ((T * Tᵀ) ^ n * pm g).trace -/ simp [pm_tr]
lemma tm_conj {d h} (hd : d ∈ stab T) (e : d⁻¹ * g * d = h) : tm T n h = tm T n g := by
  rw [← e, tm, map_mul, mul_assoc, (pm_comm (stab_gram hd)).pow_right, ← mul_assoc, trace_mul_cycle, ← map_mul]; /-> ⊢ (pm (d * (d⁻¹ * g)) * (T * Tᵀ) ^ n).trace = tm T n g -/ simp [tm]
lemma tm_nonneg (h : ∀ i j, 0 ≤ T i j) : 0 ≤ tm T n g :=
  sum_nonneg fun i _ => sum_nonneg fun j _ => mul_nonneg (by simp only [pm_apply]; /-> ⊢ 0 ≤ if i = g • j then 1 else 0 -/ positivity)
    (pow_apply_nonneg (fun _ _ => sum_nonneg fun _ _ => mul_nonneg (h ..) (h ..)) ..)

def avg (s : Finset G) : Matrix I I ℝ := (#s : ℝ)⁻¹ • ∑ g ∈ s, pm g
lemma Clo.pos (h : Clo s) : (0 : ℝ) < #s := mod_cast card_pos.2 ⟨1, h.1⟩
lemma Clo.proj (h : Clo s) : Proj (avg s : Matrix I I ℝ) := by
  have e (g) (hg : g ∈ s) : (pm g)ᵀ * avg s = (avg s : Matrix I I ℝ) := by
    have : s.map (Equiv.mulLeft g).toEmbedding = s := eq_of_subset_of_card_le (forall_mem_map.2 (h.2 g hg)) (by simp)
    rw [avg, Matrix.mul_smul]; congr 1
    --> ⊢ (pm g)ᵀ * ∑ g ∈ s, pm g = ∑ g ∈ s, pm g
    conv_lhs => rw [← this, sum_map, mul_sum, pm_tr]; simp only [← map_mul]
    --> ⊢ ∑ x ∈ s, pm (g⁻¹ * (Equiv.toEmbedding (Equiv.mulLeft g)) x) = ∑ g ∈ s, pm g
    simp
  rw [Proj]; nth_rw 1 [avg]
  --> ⊢ ((↑(#s))⁻¹ • ∑ g ∈ s, pm g)ᵀ * avg s = avg s
  rw [transpose_smul, transpose_sum, smul_mul, sum_mul, sum_congr rfl e, sum_const, ← Nat.cast_smul_eq_nsmul ℝ, inv_smul_smul₀ h.pos.ne']
lemma Clo.fix (h : Clo s) {u : I → ℝ} (e : ∀ g ∈ s, u ᵥ* pm g = u) : u ᵥ* avg s = u := by
  rw [avg, vecMul_smul, vecMul_sum, sum_congr rfl e, sum_const, ← Nat.cast_smul_eq_nsmul ℝ, inv_smul_smul₀ h.pos.ne']
lemma avg_comm (h : ∀ g ∈ s, g ∈ stab T) : Commute (avg s) (T * Tᵀ) :=
  (Commute.sum_left _ _ _ fun g hg => pm_comm (stab_gram (h g hg))).smul_left _
lemma avg_trace (g) : (pm g * (avg s * (T * Tᵀ) ^ n)).trace = (∑ h ∈ s, tm T n (g * h)) / #s := by
  simp [avg, tm, sum_mul, Matrix.mul_sum, mul_assoc, div_eq_inv_mul]
lemma Clo.tm (h : Clo s) (e : ∀ g ∈ s, g ∈ stab T) (hn : n ≠ 0) (g) :
    tm ((avg s : Matrix I I ℝ) * T) n g = (∑ h ∈ s, tm T n (g * h)) / #s := by
  rw [Q.tm, h.proj.pow (avg_comm e) hn, avg_trace]
lemma Clo.mom (h : Clo s) (e : ∀ g ∈ s, g ∈ stab T) (hn : n ≠ 0) :
    mom ((avg s : Matrix I I ℝ) * T) n = (∑ h ∈ s, Q.tm T n h) / #s := by simpa using h.tm e hn 1
variable [Nonempty I]
lemma Clo.norm (h : Clo s) (e : ∀ g ∈ s, g ∈ stab T) (p : ∀ i j, 0 ≤ T i j) : ‖T‖ ≤ ‖(avg s : Matrix I I ℝ) * T‖ := by
  refine le_of_sq (le_of_pow (c := #s * Fintype.card I) (by positivity) fun n hn => ?_)
  --> n : ℕ;  hn : 0 < n  ⊢ (‖T‖ ^ 2) ^ n ≤ ↑(#s) * ↑(Fintype.card I) * (‖avg s * T‖ ^ 2) ^ n
  grw [mul_assoc, ← mom_le, h.mom e hn.ne', mul_div_cancel₀ _ h.pos.ne', ← single_le_sum (fun _ _ => tm_nonneg p) h.1, tm_one, le_mom]
lemma stab7 (h : τ 1 ∈ stab T) : ∀ g ∈ Z7, g ∈ stab T := forall_mem_image.2 fun t _ => τ_pow t ▸ pow_mem h _
@[simp] lemma card7 : #Z7 = 7 := card_image_of_injective _ τ_inj
lemma tm7 (h : δ ∈ stab T) : ∑ g ∈ Z7, tm T n g = mom T n + 6 * tm T n (τ 1 ^ 4) := by
  have e (t) : tm T n (τ (5 * t)) = tm T n (τ t) := tm_conj h (Equiv.ext (by revert t; /-> ⊢ ∀ (t x : C), (δ⁻¹ * τ t * δ) x = (τ (5 * t)) x -/ decide))
  rw [sum7 _ (.inl rfl)]
  --> ⊢ ∑ t, tm T n (τ t ^ 1) = mom T n + 6 * tm T n (τ 1 ^ 4)
  simp [Fin.forall_fin_succ, Fin.sum_univ_seven, τ_smul, succ_nsmul] at e ⊢
  --> e : tm T n (τ 5) = tm T n (τ 1) ∧ tm T n (τ 3) = tm T n (τ 2) ∧ tm T n (τ 1) = tm T n (τ 3) ∧ tm T n (τ 6) = tm T n (τ 4) ∧ tm T n (τ 4) = tm T n (τ 5) ∧ tm T n (τ 2) = tm T n (τ 6)
  --> ⊢ mom T n + tm T n (τ 1) + tm T n (τ 2) + tm T n (τ 3) + tm T n (τ 4) + tm T n (τ 5) + tm T n (τ 6) = mom T n + 6 * tm T n (τ 4)
  linarith

lemma gap_sym {u : ℕ} (hu : u ≤ 1) (hc : τ 1 ^ u ∈ stab T) (hd : δ ^ u ∈ stab T) (hn : n ≠ 0) {l β z y : ℝ} (hβ : 0 ≤ β)
    (hl : l ≤ (‖T‖ ^ 2) ^ n) (hz : mom T n ≤ z) (hy : tm T n ((τ 1 ^ u) ^ 4) ≤ y)
    (h : z < 2 * l ∧ z ≤ l + 6 * (β ^ 2) ^ n ∧ z + 6 * y ≤ 7 * (l + (β ^ 2) ^ n)) : Gap T β := by
  obtain ⟨h1, h2, h3⟩ := h
  --> h1 : z < 2 * l;  h2 : z ≤ l + 6 * (β ^ 2) ^ n;  h3 : z + 6 * y ≤ 7 * (l + (β ^ 2) ^ n)
  interval_cases u <;> simp at hc hd hy
  --> hu : 0 ≤ 1;  hc hd : True;  hy : mom T n ≤ y
  · exact gap_of_mom hn hβ (by linarith)
  --> hu : 1 ≤ 1;  hc : τ 1 ∈ stab T;  hd : δ ∈ stab T;  hy : tm T n (τ 1 ^ 4) ≤ y
  have s := spec T
  --> s : Spec T
  obtain ⟨i, hi⟩ := s.top
  --> i : I;  hi : s.μ i = ‖T‖ ^ 2
  rw [← hi] at hl
  --> hl : l ≤ s.μ i ^ n
  refine ⟨s.e i, s.perp hβ fun j hj => le_of_pow_le_pow_left₀ hn (by positivity) ?_⟩
  --> j : I;  hj : j ≠ i  ⊢ s.μ j ^ n ≤ (β ^ 2) ^ n
  have p (i) := pow_nonneg (s.nonneg i) n
  --> p : ∀ (i : I), 0 ≤ s.μ i ^ n
  have sub (t : Finset I) : ∑ k ∈ t, s.μ k ^ n ≤ z := (sum_le_univ_sum_of_nonneg p).trans (s.mom n ▸ hz)
  have key (j) : 6 * s.μ j ^ n ≤ ∑ k with s.μ k = s.μ j, s.μ k ^ n ∨ s.e j ⬝ᵥ avg Z7 *ᵥ s.e j = 1 := by
    refine (le_or_gt 6 #{k | s.μ k = s.μ j}).imp (fun e => ?_) fun e => ?_
    --> e : 6 ≤ #{k | s.μ k = s.μ j}  ⊢ 6 * s.μ j ^ n ≤ ∑ k with s.μ k = s.μ j, s.μ k ^ n
    · have := p j
      --> this : 0 ≤ s.μ j ^ n
      grw [← card_nsmul_le_sum _ _ (s.μ j ^ n) (by simp +contextual), ← e]; /-> ⊢ 6 * s.μ j ^ n ≤ 6 • s.μ j ^ n -/ simp
    --> e : #{k | s.μ k = s.μ j} < 6  ⊢ s.e j ⬝ᵥ avg Z7 *ᵥ s.e j = 1
    have := s.fixed (c := pm (τ 1)) (d := pm δ) ?_ ?_ ?_ (pm_comm (stab_gram hc)) (pm_comm (stab_gram hd)) j e
    --> this : pm (τ 1) *ᵥ s.e j = s.e j
    · have k (k : ℕ) : pm (τ 1 ^ k) *ᵥ s.e j = s.e j := by
        induction k with
        --> ⊢ pm (τ 1 ^ 0) *ᵥ s.e j = s.e j
        | zero => simp
        --> e : pm (τ 1 ^ k) *ᵥ s.e j = s.e j  ⊢ pm (τ 1 ^ (k + 1)) *ᵥ s.e j = s.e j
        | succ k e => rw [pow_succ, map_mul, ← mulVec_mulVec, this, e]
      have k (t) := τ_pow t ▸ k t.1
      --> k : ∀ (t : C), pm (τ t) *ᵥ s.e j = s.e j
      simp [avg, smul_mulVec, sum_mulVec, dotProduct_sum, sum7 _ (.inl rfl), k, s.orth]
    --> ⊢ pm (τ 1) ^ 7 = 1
    all_goals simp only [← map_pow, ← map_mul, ← map_one (pm (I := I))]; exact congrArg _ (by decide +kernel)
  have a := sub {j, i}
  --> a : ∑ k ∈ {j, i}, s.μ k ^ n ≤ z
  rw [sum_pair hj] at a
  --> a : s.μ j ^ n + s.μ i ^ n ≤ z
  obtain ki | ki := key i
  --> ki : 6 * s.μ i ^ n ≤ ∑ k with s.μ k = s.μ i, s.μ k ^ n
  · linarith [ki.trans (sub _), p i]
  --> ki : s.e i ⬝ᵥ avg Z7 *ᵥ s.e i = 1
  obtain kj | kj := key j
  --> kj : 6 * s.μ j ^ n ≤ ∑ k with s.μ k = s.μ j, s.μ k ^ n
  · have := sub (insert i ({k | s.μ k = s.μ j} : Finset I))
    --> this : ∑ k ∈ insert i {k | s.μ k = s.μ j}, s.μ k ^ n ≤ z
    rw [sum_insert (by simp; intro e; rw [← e] at a; linarith)] at this; /-> this : s.μ i ^ n + ∑ x with s.μ x = s.μ j, s.μ x ^ n ≤ z -/ linarith
  --> kj : s.e j ⬝ᵥ avg Z7 *ᵥ s.e j = 1
  have b := avg_trace (T := T) (n := n) (s := Z7) 1
  --> b : (pm 1 * (avg Z7 * (T * Tᵀ) ^ n)).trace = (∑ h ∈ Z7, tm T n (1 * h)) / ↑(#Z7)
  simp only [map_one, one_mul, s.trace, tm7 hd, card7] at b
  --> b : ∑ i, s.μ i ^ n * s.e i ⬝ᵥ avg Z7 *ᵥ s.e i = (mom T n + 6 * tm T n (τ 1 ^ 4)) / ↑7
  have c := b ▸ add_le_sum (fun k _ => mul_nonneg (p k) (clo7.proj.quad (s.e k) ▸ sq_nonneg _)) (mem_univ _) (mem_univ _) hj
  --> c : s.μ j ^ n * s.e j ⬝ᵥ avg Z7 *ᵥ s.e j + s.μ i ^ n * s.e i ⬝ᵥ avg Z7 *ᵥ s.e i ≤ (mom T n + 6 * tm T n (τ 1 ^ 4)) / ↑7
  rw [ki, kj] at c; push_cast at c; /-> c : s.μ j ^ n * 1 + s.μ i ^ n * 1 ≤ (mom T n + 6 * tm T n (τ 1 ^ 4)) / 7 -/ linarith

/-- Bounds a high moment by the invariant part of the second or third. -/
lemma extend (hc : τ 1 ∈ stab T) (p : ∀ i j, 0 ≤ T i j) {i r θ : ℝ} (hi : 0 ≤ i) {q} (hq : q = 2 ∨ q = 3) (h1 : ∑ t, tm T q (τ t ^ (2 * q)) ≤ 7 * i ^ q)
    (h2 : mom T 2 ≤ r * i ^ 2) (h : 3 ≤ n ∧ 0 ≤ θ ∧ r * θ ^ (n - 2) ≤ 1) : mom T n ≤ i ^ n * (1 + √(r - θ ^ 2) ^ n) := by
  obtain ⟨n, rfl⟩ := Nat.exists_eq_add_of_le (Nat.le_of_succ_le h.1)
  --> h : 3 ≤ 2 + n ∧ 0 ≤ θ ∧ r * θ ^ (2 + n - 2) ≤ 1
  --> ⊢ mom T (2 + n) ≤ i ^ (2 + n) * (1 + √(r - θ ^ 2) ^ (2 + n))
  rw [Nat.add_sub_cancel_left] at h; obtain ⟨n3, hθ, h⟩ := h
  --> n3 : 3 ≤ 2 + n;  hθ : 0 ≤ θ;  h : r * θ ^ n ≤ 1
  have e (T : Matrix I J ℝ) (k) {x : ℝ} (hk : k ≠ 0 ∧ k ≤ 2 + n) (hx : 0 ≤ x) (h : mom T k ≤ x ^ k) : mom T (2 + n) ≤ x ^ (2 + n) := by
    grw [← Nat.add_sub_cancel' hk.2, mom_add, h, le_of_pow_le_pow_left₀ hk.1 hx ((le_mom T k).trans h), pow_add]
  obtain g | g := le_total (‖T‖ ^ 2) (θ * i)
  --> g : ‖T‖ ^ 2 ≤ θ * i
  · have := mom_nonneg T 2
    --> this : 0 ≤ mom T 2
    grw [mom_add, g, h2, ← pow_nonneg (Real.sqrt_nonneg _), ← h]; /-> ⊢ r * i ^ 2 * (θ * i) ^ n ≤ i ^ (2 + n) * (r * θ ^ n + 0) -/ exact le_of_eq (by ring)
  --> g : θ * i ≤ ‖T‖ ^ 2
  have c := avg_comm (stab7 hc)
  --> c : Commute (avg Z7) (T * Tᵀ)
  have sp {n} (hn : n ≠ 0) : mom T n = mom ((avg Z7 : Matrix I I ℝ) * T) n + mom ((1 - avg Z7 : Matrix I I ℝ) * T) n := by
    unfold mom; rw [clo7.proj.pow c hn, clo7.proj.compl.pow ((Commute.one_left _).sub_left c) hn]; /-> ⊢ ((T * Tᵀ) ^ n).trace = (avg Z7 * (T * Tᵀ) ^ n).trace + ((1 - avg Z7) * (T * Tᵀ) ^ n).trace -/ simp [sub_mul]
  grw [sp (by simp), e (_ * T) q (by omega) hi, e (_ * T) 2 (x := i * √(r - θ ^ 2)) (by omega) (by positivity)]
  --> ⊢ i ^ (2 + n) + (i * √(r - θ ^ 2)) ^ (2 + n) ≤ i ^ (2 + n) * (1 + √(r - θ ^ 2) ^ (2 + n))
  · exact le_of_eq (by ring)
  --> ⊢ mom ((1 - avg Z7) * T) 2 ≤ (i * √(r - θ ^ 2)) ^ 2
  · have := le_mom ((avg Z7 : Matrix I I ℝ) * T) 2
    --> this : (‖avg Z7 * T‖ ^ 2) ^ 2 ≤ mom (avg Z7 * T) 2
    grw [← clo7.norm (stab7 hc) p, ← g] at this
    --> this : (θ * i) ^ 2 ≤ mom (avg Z7 * T) 2
    grw [mul_pow, Real.sq_sqrt', ← le_max_left]; /-> ⊢ mom ((1 - avg Z7) * T) 2 ≤ i ^ 2 * (r - θ ^ 2) -/ linarith [sp two_ne_zero]
  --> ⊢ mom (avg Z7 * T) q ≤ i ^ q
  · rw [clo7.mom (stab7 hc) (by omega), sum7 (n := 2 * q) _ (by omega)]; simp; /-> ⊢ (∑ t, tm T q (τ t ^ (2 * q))) / 7 ≤ i ^ q -/ linarith

lemma Clo.temple (h : Clo s) (e : ∀ g ∈ s, g ∈ stab T) (p : ∀ i j, 0 ≤ T i j) (hn : n ≠ 0) {β σ : ℝ} (hβ : 0 ≤ β) (hσ : β ≤ σ)
    (hz : (∑ h ∈ s, Q.tm T n h) / #s ≤ (σ ^ 2) ^ n + (β ^ 2) ^ n) (u : I → ℝ) (v) (hu : ∀ (g : G) i, u (g • i) = u i)
    (g : nrm (u ᵥ* T) ^ 2 + nrm (T *ᵥ v) ^ 2 + σ * β * (nrm u ^ 2 + nrm v ^ 2) < 2 * (σ + β) * u ⬝ᵥ T *ᵥ v) : ‖T‖ ≤ σ := by
  have := hβ.trans hσ
  --> this : 0 ≤ σ
  refine (h.norm e p).trans ((le_total _ σ).elim id fun k => (gap_of_mom hn hβ ?_).temple hβ hσ u v ?_)
  --> k : σ ≤ ‖avg s * T‖  ⊢ Q.mom (avg s * T) n ≤ (‖avg s * T‖ ^ 2) ^ n + (β ^ 2) ^ n
  · grw [h.mom e hn, hz, k]
  --> k : σ ≤ ‖avg s * T‖
  --> ⊢ nrm (u ᵥ* (avg s * T)) ^ 2 + nrm ((avg s * T) *ᵥ v) ^ 2 + σ * β * (nrm u ^ 2 + nrm v ^ 2) < 2 * (σ + β) * u ⬝ᵥ (avg s * T) *ᵥ v
  · grw [← vecMul_vecMul, ← mulVec_mulVec, dotProduct_mulVec, h.fix (by simp [vec_pm, hu]), h.proj.le]; /-> ⊢ nrm (u ᵥ* T) ^ 2 + nrm (T *ᵥ v) ^ 2 + σ * β * (nrm u ^ 2 + nrm v ^ 2) < 2 * (σ + β) * u ⬝ᵥ T *ᵥ v -/ exact g

end Q
end
end

section -- A.Prob


/-! Markov's inequality for random integers, betting, and sequential importance sampling. -/
noncomputable section
namespace Q
open Matrix Finset
open scoped Matrix.Norms.L2Operator
 set_option autoImplicit false set_option maxHeartbeats 400000
open Chance MeasureTheory ProbabilityTheory
def Likely (P : Draw → Prop) : Prop := (1 : ℝ) / 10 ^ 9 < law.real {d | P d}
lemma Likely.mono {P R : Draw → Prop} (h : Likely P) (g : ∀ d, P d → R d) : Likely R := h.trans_le (measureReal_mono g)
lemma Likely.exists {P} (h : Likely P) : ∃ d, P d := by by_contra! g; norm_num [Likely, g] at h
variable {I J : Type} [Fintype I] [DecidableEq I] [Fintype J] [DecidableEq J] {n : ℕ} [NeZero n]
def rint (d : Draw) (j : ℕ) : Fin n := ⟨randint d j n, randint_lt d j n.pos_of_neZero⟩
lemma Likely.markov {e : I → ℕ} (he : e.Injective) (F : (I → Fin n) → ℝ) (F0 : ∀ u, 0 ≤ F u)
    (h : Likely fun d => 10 ^ 9 ≤ F fun i => rint d (e i)) : n ^ Fintype.card I < ∑ u, F u := by
  have a (u : I → Fin n) : law.real (⋂ i, {d | randint d (e i) n = u i}) = (1 / n) ^ Fintype.card I := by
    rw [Measure.real, ((indep_uniform.precomp he).comp (fun _ x => ⌊(n : ℝ) * x⌋₊ % n) fun _ =>
      (measurable_from_nat (f := … (left out)
    --> ⊢ ∏ i, (law {d | randint d (e i) n = ↑(u i)}).toReal = (1 / ↑n) ^ Fintype.card I
    exacts [prod_eq_pow_card fun i _ => law_randint _ (u i).2, fun i => ⟨{(u i).1}, trivial, rfl⟩]
  have := n.pos_of_neZero
  --> this : 0 < n
  have b := (h.mono (R := (· ∈ ⋃ u ∈ ({u | 10 ^ 9 ≤ F u} : Finset _), ⋂ i, {d | randint d (e i) n = u i}))
    fun d h => Set.mem_biUnion (mem_filter.2 ⟨mem_univ _, h⟩) (by simp [rint])).trans_le (measureReal_biUnion_finset_le ..)
  --> b : 1 / 10 ^ 9 < ∑ p with 10 ^ 9 ≤ F p, law.real (⋂ i, {d | randint d (e i) n = ↑(p i)})
  grw [← sum_le_univ_sum_of_nonneg (s := {u | 10 ^ 9 ≤ F u}) F0, ← card_nsmul_le_sum _ F (10 ^ 9) (by simp)]
  --> ⊢ ↑n ^ Fintype.card I < #{u | 10 ^ 9 ≤ F u} • 10 ^ 9
  simp [a] at b ⊢; field_simp at b; /-> b : ↑n ^ Fintype.card I < 10 ^ 9 * ↑(#{x | 10 ^ 9 ≤ F x})  ⊢ ↑n ^ Fintype.card I < ↑(#{u | 10 ^ 9 ≤ F u}) * 10 ^ 9 -/ linarith
lemma Likely.bet {e : I × J → ℕ} (he : e.Injective) (F : I → (J → Fin n) → ℝ) (F0 : ∀ i u, 0 ≤ F i u)
    (h : Likely fun d => 10 ^ 9 ≤ ∏ i, F i fun j => rint d (e (i, j))) : 0 < ∑ i, ((∑ u, F i u) / n ^ Fintype.card J - 1) := by
  have a := h.markov he (fun u => ∏ i, F i fun j => u (i, j)) fun _ => prod_nonneg fun _ _ => F0 ..
  --> a : ↑n ^ Fintype.card (I × J) < ∑ u, ∏ i, F i fun j => u (i, j)
  have := n.pos_of_neZero
  --> this : 0 < n
  rw [← Real.one_lt_exp_iff, Real.exp_sum]
  --> ⊢ 1 < ∏ x, Real.exp ((∑ u, F x u) / ↑n ^ Fintype.card J - 1)
  refine lt_of_lt_of_le ?_ (prod_le_prod (fun _ _ => ?_) fun _ _ => Real.add_one_le_exp _) <;> simp
  --> ⊢ 1 < (∏ x, ∑ u, F x u) / (↑n ^ Fintype.card J) ^ Fintype.card I
  · rw [one_lt_div (by positivity), Fintype.prod_sum, ← (Equiv.curry ..).bijective.sum_comp, ← pow_mul', ← Fintype.card_prod]; /-> ⊢ ↑n ^ Fintype.card (I × J) < ∑ i, ∏ i_1, F i_1 ((Equiv.curry I J (Fin n)) i i_1) -/ exact a
  --> x✝¹ : I;  x✝ : x✝¹ ∈ univ  ⊢ 0 ≤ (∑ u, F x✝¹ u) / ↑n ^ Fintype.card J
  · exact div_nonneg (sum_nonneg fun _ _ => F0 ..) (by positivity)

lemma seq_le {T : ℕ} (c : Fin T → (Fin T → C) → I → C) (w : Fin T → (Fin T → C) → I → ℝ) (X : (Fin T → I) → Fin T → C) {q : ℝ} (hq : 0 ≤ q)
    (hc : ∀ t x y, (∀ j < t, x j = y j) → c t x = c t y) (hX : ∀ u t, c t (X u) (u t) = X u t)
    (h : ∀ t x, q ≤ ∑ u, if c t x u = x t then w t x u else 0) (W : (Fin T → C) → ℝ) (W0 : ∀ x, 0 ≤ W x) :
    (∑ x, W x) * q ^ T ≤ ∑ u, W (X u) * ∏ t, w t (X u) (u t) := by
  rw [sum_mul, ← Fin.prod_const]
  --> ⊢ ∑ i, W i * ∏ _i, q ≤ ∑ u, W (X u) * ∏ t, w t (X u) (u t)
  refine (sum_le_sum fun x _ => mul_le_mul_of_nonneg_left (prod_le_prod (fun _ _ => hq) fun t _ => h t x) (W0 x)).trans_eq ?_
  --> ⊢ (∑ i, W i * ∏ i_1, ∑ u, if c i_1 i u = i i_1 then w i_1 i u else 0) = ∑ u, W (X u) * ∏ t, w t (X u) (u t)
  have e (u : Fin T → I) (x) : (∀ t, c t x (u t) = x t) ↔ x = X u := ⟨fun e => funext fun t => by
    --> u : Fin T → I;  x : Fin T → C;  e : ∀ (t : Fin T), c t x (u t) = x t;  t : Fin T  ⊢ x t = X u t
    induction t using WellFoundedLT.induction with | _ t i => rw [← e, ← hX, hc t _ _ i], fun e => e ▸ hX u⟩
  simp only [Fintype.prod_sum, mul_sum]; rw [sum_comm]; /-> ⊢ (∑ y, ∑ x, W x * ∏ i, if c i x (y i) = x i then w i x (y i) else 0) = ∑ u, W (X u) * ∏ t, w t (X u) (u t) -/ simp [prod_ite_zero, e]

@[to_additive] lemma prod_runs {R : Type} [CommMonoid R] {s l : ℕ → ℕ} {n} (h0 : s 0 = 0) (h : ∀ t < n, s (t + 1) = s t + l t) (f : ℕ → R) :
    ∏ i ∈ range (s n), f i = ∏ t ∈ range n, ∏ j ∈ range (l t), f (s t + j) := by
  induction n with
  --> h : ∀ t < 0, s (t + 1) = s t + l t
  --> ⊢ ∏ i ∈ range (s 0), f i = ∏ t ∈ range 0, ∏ j ∈ range (l t), f (s t + j)
  | zero => simp [h0]
  --> e : (∀ t < n, s (t + 1) = s t + l t) → ∏ i ∈ range (s n), f i = ∏ t ∈ range n, ∏ j ∈ range (l t), f (s t + j)
  --> h : ∀ t < n + 1, s (t + 1) = s t + l t
  --> ⊢ ∏ i ∈ range (s (n + 1)), f i = ∏ t ∈ range (n + 1), ∏ j ∈ range (l t), f (s t + j)
  | succ n e => rw [prod_range_succ, h n (by simp), prod_range_add, e fun t _ => h t (by omega)]
@[to_additive] lemma prod_grid {R : Type} [CommMonoid R] (n l) (f : ℕ → R) : ∏ i ∈ range (n * l), f i = ∏ t ∈ range n, ∏ j ∈ range l, f (t * l + j) :=
  prod_runs (s := (· * l)) (by simp) (fun _ _ => add_one_mul ..) f
@[to_additive] lemma prod_rg {R : Type} [CommMonoid R] {n} {f g : ℕ → R} (h : ∀ i < n, f i = g i) : ∏ i ∈ range n, f i = ∏ i ∈ range n, g i :=
  prod_congr rfl (by simpa)
lemma sum_rl {R : Type} [AddCommMonoid R] [PartialOrder R] [IsOrderedAddMonoid R] {n} {f g : ℕ → R} (h : ∀ i < n, f i ≤ g i) :
    ∑ i ∈ range n, f i ≤ ∑ i ∈ range n, g i := sum_le_sum (by simpa)

end Q
end
end

section -- A.Gauss

/-! Testing identities at a random point, and sums of squares at a Gaussian point. -/
noncomputable section
namespace Q
open Matrix Finset
open scoped Matrix.Norms.L2Operator
 set_option autoImplicit false set_option maxHeartbeats 400000
open Chance MeasureTheory ProbabilityTheory
def Pol (n : ℕ) (f : (ℕ → ℝ) → ℝ) : Prop := ∃ p : MvPolynomial ℕ ℝ, p.totalDegree ≤ n ∧ ∀ x, f x = p.eval x
section
open MvPolynomial
variable {n : ℕ} {f g : (ℕ → ℝ) → ℝ} {c : ℝ}
lemma Pol.const : Pol n fun _ => c := ⟨.C c, by simp⟩
lemma Pol.var {i} (h : 0 < n) : Pol n (· i) := ⟨X i, by simpa⟩
lemma Pol.add : Pol n f → Pol n g → Pol n fun u => f u + g u | ⟨p, a, b⟩, ⟨q, c, d⟩ => ⟨p + q, (totalDegree_add ..).trans (max_le a c), by simp [*]⟩
lemma Pol.mul {i j} (h : i + j = n) : Pol i f → Pol j g → Pol n fun u => f u * g u
  | ⟨p, a, b⟩, ⟨q, c, d⟩ => ⟨p * q, (totalDegree_mul ..).trans (by omega), by simp [*]⟩
lemma Pol.sum {I : Type} {s : Finset I} {f : I → _} (h : ∀ i, Pol n (f i)) : Pol n fun u => ∑ i ∈ s, f i u := by
  rw [← sum_fn]; /-> ⊢ Pol n (∑ c ∈ s, f c) -/ exact sum_induction _ _ (fun _ _ => Pol.add) .const (by simp [h])
lemma Likely.pol (a : Pol 2 f) (b : Pol 2 g) (h : Likely fun d => let u i : ℝ := randint d i 2147483648; f u = g u) (u) : f u = g u := by
  obtain ⟨p, a, b⟩ := a.add (b.mul rfl (.const (n := 0) (c := -1)))
  --> p : MvPolynomial ℕ ℝ;  a : p.totalDegree ≤ 2
  --> b : ∀ (x : ℕ → ℝ), (fun u => f u + g u * -1) x = (eval x) p
  obtain ⟨n, e, he, p, rfl⟩ := p.exists_fin_rename
  --> n : ℕ;  e : Fin n → ℕ;  he : Function.Injective e;  p : MvPolynomial (Fin n) ℝ
  --> a : ((rename e) p).totalDegree ≤ 2
  --> b : ∀ (x : ℕ → ℝ), (fun u => f u + g u * -1) x = (eval x) ((rename e) p)
  by_cases z : p = 0
  --> z : p = 0
  · simp [z] at b; /-> b : ∀ (x : ℕ → ℝ), f x + -g x = 0 -/ linarith [b u]
  --> z : ¬p = 0
  have s := schwartz_zippel_totalDegree z ((range 2147483648).map Nat.castEmbedding)
  --> s : ↑(#({f ∈ Fintype.piFinset fun x => Finset.map Nat.castEmbedding (range 2147483648) | (eval f) p = 0})) / ↑(#(Finset.map Nat.castEmbedding (range 2147483648))) ^ n ≤ ↑p.totalDegree / ↑(#(Finset.map Nat.castEmbedding (range 2147483648)))
  rw [← weightedTotalDegree_one, weightedTotalDegree_rename_of_injective he, Pi.one_comp, weightedTotalDegree_one] at a
  --> a : p.totalDegree ≤ 2
  generalize hN : 2147483648 = N at h s
  --> N : ℕ;  hN : 2147483648 = N;  h : Likely fun d => let u := fun i => ↑(randint d i N); f u = g u
  --> s : ↑(#({f ∈ Fintype.piFinset fun x => Finset.map Nat.castEmbedding (range N) | (eval f) p = 0})) / ↑(#(Finset.map Nat.castEmbedding (range N))) ^ n ≤ ↑p.totalDegree / ↑(#(Finset.map Nat.castEmbedding (range N)))
  have : NeZero N := ⟨by omega⟩
  have p0 := N.pos_of_neZero
  --> p0 : 0 < N
  have k := Likely.markov (n := N) he (fun u => (if p.eval (fun i => (u i : ℝ)) = 0 then 1 else 0) * 10 ^ 9) (fun _ => by positivity) (h.mono fun d h => by
    --> d : Draw;  h : let u := fun i => ↑(randint d i N); f u = g u
    --> ⊢ 10 ^ 9 ≤ (if (eval fun i => ↑↑((fun i => rint d (e i)) i)) p = 0 then 1 else 0) * 10 ^ 9
    rw [if_pos (by exact (eval_rename e (fun i => (randint d i N : ℝ)) p).symm.trans (by rw [← b]; linarith))]; /-> ⊢ 10 ^ 9 ≤ 1 * 10 ^ 9 -/ simp)
  --> k : ↑N ^ Fintype.card (Fin n) < ∑ u, (if (eval fun i => ↑↑(u i)) p = 0 then 1 else 0) * 10 ^ 9
  simp only [← sum_mul, sum_boole] at k
  --> k : ↑N ^ Fintype.card (Fin n) < ↑(#{x | (eval fun i => ↑↑(x i)) p = 0}) * 10 ^ 9
  grw [a, ← card_le_card_of_injOn (s := {u : Fin n → Fin N | p.eval (fun i => (u i : ℝ)) = 0}) (fun u i => (u i : ℝ)) (fun _ => by simp)
    (fun _ _ _ _ => by simp [_root_.funext_iff, Fin.ext_iff]), card_map, card_range, div_le_div_iff₀ (by positivity) (by positivity)] at s
  --> s : ↑(#{u | (eval fun i => ↑↑(u i)) p = 0}) * ↑N ≤ ↑2 * ↑N ^ n
  have := pow_pos p0 n
  --> this : 0 < N ^ n
  norm_cast at s k; simp at k; subst hN; /-> h : Likely fun d => let u := fun i => ↑(randint d i 2147483648); f u = g u;  this✝ : NeZero 2147483648;  p0 : 0 < 2147483648;  this : 0 < 2147483648 ^ n;  s : #{x | (eval fun i => ↑↑(x i)) p = 0} * 2147483648 ≤ 2 * 2147483648 ^ n;  k : 2147483648 ^ n < #{x | (eval fun i => ↑↑(x i)) p = 0} * 1000000000 -/ omega
end

def gs1 := gaussianReal 0 1
instance : IsProbabilityMeasure gs1 := inferInstanceAs (IsProbabilityMeasure (gaussianReal ..))
abbrev gsn (I : Type) [Fintype I] := Measure.pi fun _ : I => gs1
variable {I J : Type} [Fintype I] [Fintype J] [DecidableEq I] [DecidableEq J] {V : Matrix I J ℝ} {a : I → ℝ}
lemma gs_char (v) : ∫ y, Complex.exp ((y ⬝ᵥ v : ℝ) * .I) ∂gsn I = Real.exp (-nrm v ^ 2 / 2) := by
  have this (t) := (charFun_apply_real t).symm.trans (charFun_gaussianReal (μ := 0) (v := 1) t)
  --> this : ∀ (t : ℝ), ∫ (x : ℝ), Complex.exp (↑t * ↑x * Complex.I) ∂gaussianReal 0 1 = Complex.exp (↑t * ↑0 * Complex.I - ↑↑1 * ↑t ^ 2 / 2)
  simpa [nrm_sq, dotProduct_comm _ v, dotProduct.eq_1 v, sum_mul, Complex.exp_sum, gs1, gsn, this, neg_div, Complex.exp_neg, sum_div] using
    integral_fintype_prod_eq_prod (μ := fun _ => gs1) fun i (y : ℝ) => Complex.exp (v i * y * .I)
lemma gs_lap (hV : V * Vᵀ = diagonal a) (ha : ∀ i, 0 ≤ a i) : ∫ x, Real.exp (-nrm (V *ᵥ x) ^ 2 / 2) ∂gsn J = .exp (-(∑ i, .log (1 + a i)) / 2) := by
  trans ∫ y, Real.exp (-nrm (y ᵥ* V) ^ 2 / 2) ∂gsn I
  --> ⊢ … = ∫ (y : I → ℝ), Real.exp (-nrm (y ᵥ* V) ^ 2 / 2) ∂gsn I
  · simp only [← Complex.ofReal_inj, ← integral_complex_ofReal, ← gs_char, dotProduct_mulVec, dotProduct_comm (_ ᵥ* V)]
    --> ⊢ ∫ (x : J → ℝ), ∫ (y : I → ℝ), Complex.exp (↑(x ⬝ᵥ y ᵥ* V) * Complex.I) ∂gsn I ∂gsn J = ∫ (x : I → ℝ), ∫ (y : J → ℝ), Complex.exp (↑(y ⬝ᵥ x ᵥ* V) * Complex.I) ∂gsn J ∂gsn I
    exact integral_integral_swap (.of_bound (by fun_prop) 1 (by simp [Function.uncurry]))
  --> ⊢ ∫ (y : I → ℝ), Real.exp (-nrm (y ᵥ* V) ^ 2 / 2) ∂gsn I = Real.exp ((-∑ i, Real.log (1 + a i)) / 2)
  simp only [← dot_self, ← dot_gram, hV]
  --> ⊢ ∫ (y : I → ℝ), Real.exp (-(y ⬝ᵥ diagonal a *ᵥ y) / 2) ∂gsn I = Real.exp ((-∑ i, Real.log (1 + a i)) / 2)
  simp only [dotProduct, mulVec_diagonal, ← sum_neg_distrib, sum_div, Real.exp_sum]
  --> ⊢ ∫ (y : I → ℝ), ∏ x, Real.exp (-(y x * (a x * y x)) / 2) ∂gsn I = ∏ x, Real.exp (-Real.log (1 + a x) / 2)
  refine (integral_fintype_prod_eq_prod fun i y => Real.exp (-(y * (a i * y)) / 2)).trans (prod_congr rfl fun i _ => ?_)
  --> i : I;  x✝ : i ∈ univ
  --> ⊢ ∫ (x : ℝ), Real.exp (-(x * (a i * x)) / 2) ∂gs1 = Real.exp (-Real.log (1 + a i) / 2)
  have := ha i
  --> this : 0 ≤ a i
  trans ∫ y, (√(2 * .pi))⁻¹ * .exp (-((1 + a i) / 2) * y ^ 2)
  --> ⊢ … = ∫ (y : ℝ), (√(2 * Real.pi))⁻¹ * Real.exp (-((1 + a i) / 2) * y ^ 2)
  · rw [gs1, integral_gaussianReal_eq_integral_smul one_ne_zero]; congr! 2; simp [gaussianPDFReal, mul_assoc, ← Real.exp_add]; left; /-> x✝ : ℝ  ⊢ -x✝ ^ 2 / 2 + -(x✝ * (a i * x✝)) / 2 = -((1 + a i) / 2 * x✝ ^ 2) -/ ring
  --> ⊢ ∫ (y : ℝ), (√(2 * Real.pi))⁻¹ * Real.exp (-((1 + a i) / 2) * y ^ 2) = Real.exp (-Real.log (1 + a i) / 2)
  rw [integral_const_mul, integral_gaussian, Real.exp_half, Real.exp_neg, Real.exp_log (by positivity), ← Real.sqrt_inv, ← Real.sqrt_mul (by positivity)]
  --> ⊢ √((2 * Real.pi)⁻¹ * (Real.pi / ((1 + a i) / 2))) = √(1 + a i)⁻¹
  congr 1; /-> ⊢ (2 * Real.pi)⁻¹ * (Real.pi / ((1 + a i) / 2)) = (1 + a i)⁻¹ -/ field_simp
def rd (x : ℝ) : ℝ := (2 * ⌊x * 262144⌋ + 1) / 524288
lemma rd_near (x) : |rd x - x| ≤ 1 / 524288 := by
  rw [rd, abs_le]; /-> ⊢ -(1 / 524288) ≤ (2 * ↑⌊x * 262144⌋ + 1) / 524288 - x ∧ (2 * ↑⌊x * 262144⌋ + 1) / 524288 - x ≤ 1 / 524288 -/ constructor <;> linarith [Int.floor_le (x * 262144), Int.lt_floor_add_one (x * 262144)]
lemma rd_cell {y : ℝ} (k : ℤ) (e : y = (2 * k + 1) / 524288) :
    .exp (-y ^ 2 / 2) * (35184372088832 / √(2 * .pi) * (1 - 1 / 549755813888)) ≤ 2 ^ 63 * gs1.real (rd ⁻¹' {y}) := by
  grw [← show Set.Ico (y - 1 / 524288) (y + 1 / 524288) ⊆ rd ⁻¹' {y} from fun x ⟨a, b⟩ => by simp [e, rd, Int.floor_eq_iff]; /-> x : ℝ;  x✝ : x ∈ Set.Ico (y - 1 / 524288) (y + 1 / 524288);  a : y - 1 / 524288 ≤ x;  b : x < y + 1 / 524288  ⊢ ↑k ≤ x * 262144 ∧ x * 262144 < ↑k + 1 -/ constructor <;> linarith]
  --> ⊢ … ≤ 2 ^ 63 * gs1.real (Set.Ico (y - 1 / 524288) (y + 1 / 524288))
  rw [Measure.real, gs1, gaussianReal_apply_eq_integral _ one_ne_zero, ENNReal.toReal_ofReal', integral_Ico_eq_integral_Ioc, ← intervalIntegral.integral_of_le (by linarith)]
  --> ⊢ … ≤ 2 ^ 63 * max (∫ (x : ℝ) in y - 1 / 524288..y + 1 / 524288, gaussianPDFReal 0 1 x) 0
  grw [← le_max_left, ← intervalIntegral.integral_mono_on (f := fun x => (√(2 * .pi))⁻¹ * (.exp (-y ^ 2 / 2) * (y ^ 2 - 1 / 549755813888 - y * x + 1)))
    (by linarith) (Continuous.intervalIntegrable (by fun_prop) ..) (integrable_gaussianPDFReal ..).intervalIntegrable]
  --> ⊢ … ≤ 2 ^ 63 * ∫ (u : ℝ) in y - 1 / 524288..y + 1 / 524288, (√(2 * Real.pi))⁻¹ * (Real.exp (-y ^ 2 / 2) * (y ^ 2 - 1 / 549755813888 - y * u + 1))
  · simp (disch := apply Continuous.intervalIntegrable; fun_prop) [intervalIntegral.integral_const_mul y]; /-> ⊢ Real.exp (-y ^ 2 / 2) * (35184372088832 / √(2 * Real.pi) * (1 - 549755813888⁻¹)) ≤ 2 ^ 63 * ((√(2 * Real.pi))⁻¹ * (Real.exp (-y ^ 2 / 2) * ((524288⁻¹ + 524288⁻¹) * y ^ 2 - (524288⁻¹ + 524288⁻¹) * 549755813888⁻¹ - y * (((y + 524288⁻¹) ^ 2 - (y - 524288⁻¹) ^ 2) / 2) + (524288⁻¹ + 524288⁻¹)))) -/ exact le_of_eq (by ring)
  --> ⊢ ∀ x ∈ Set.Icc (y - 1 / 524288) (y + 1 / 524288), (√(2 * Real.pi))⁻¹ * (Real.exp (-y ^ 2 / 2) * (y ^ 2 - 1 / 549755813888 - y * x + 1)) ≤ gaussianPDFReal 0 1 x
  · intro x ⟨a, b⟩
    --> x : ℝ;  a : y - 1 / 524288 ≤ x;  b : x ≤ y + 1 / 524288
    grw [Real.add_one_le_exp, ← Real.exp_add, gaussianPDFReal]; gcongr 2 <;> simp; clear e; /-> ⊢ -y ^ 2 / 2 + (y ^ 2 - 549755813888⁻¹ - y * x) ≤ -x ^ 2 / 2 -/ nlinarith
  --> ⊢ autoParam (gs1 (rd ⁻¹' {y}) ≠ ⊤) measureReal_mono._auto_1
  · simp

variable {n N : ℕ} [NeZero n] {R : ℕ → ℝ → Prop} {A y : ℝ}
open Classical in
theorem Likely.lap (S : ∀ y, #{u : Fin n | R u y} ≤ n * gs1.real (rd ⁻¹' {y})) {e : Fin N × J → ℕ} (he : e.Injective) (hN : 0 < N)
    (hV : V * Vᵀ = diagonal a) (ha : ∀ i, 0 ≤ a i ∧ a i ≤ A) (hA : 0 ≤ A)
    (h : Likely fun d => ∀ j, ∃ g, nrm (V *ᵥ g) ^ 2 ≤ y ∧ ∀ p, R (randint d (e (j, p)) n) (g p)) :
    ∑ i, .log (1 + a i) < (√y + √(A * Fintype.card J) / 524288) ^ 2 + 41.45 / N := by
  let P (u : J → Fin n) := ∃ g, nrm (V *ᵥ g) ^ 2 ≤ y ∧ ∀ p, R (u p) (g p)
  have b := Likely.bet he (fun _ u => (if P u then 1 else 0) * .exp (20.725 / N)) (fun _ _ => by positivity) (h.mono fun d h => by
    --> d : Draw;  h : ∀ (j : Fin N), ∃ g, nrm (V *ᵥ g) ^ 2 ≤ y ∧ ∀ (p : J), R (randint d (e (j, p)) n) (g p)
    --> ⊢ 10 ^ 9 ≤ ∏ i, (if P fun j => rint d (e (i, j)) then 1 else 0) * Real.exp (20.725 / ↑N)
    rw [prod_eq_pow_card fun j _ => by rw [if_pos (by exact h j), one_mul], ← Real.exp_nat_mul, ← Real.log_le_iff_le_exp (by simp), show (10 : ℝ) = 2 * 5 by norm_num]
    --> ⊢ Real.log ((2 * 5) ^ 9) ≤ ↑(#univ) * (20.725 / ↑N)
    simp (disch := simp) [Real.log_mul, mul_div_cancel₀ _ ((Nat.cast_ne_zero (R := ℝ)).2 hN.ne')]; /-> ⊢ 9 * (Real.log 2 + Real.log 5) ≤ 20.725 -/ linarith [Real.log_two_lt_d9, Real.log_five_lt_d9])
  --> b : 0 < ∑ i, ((∑ u, (if P u then 1 else 0) * Real.exp (20.725 / ↑N)) / ↑n ^ Fintype.card J - 1)
  choose! g k using fun u (h : P u) => h
  --> g : (J → Fin n) → J → ℝ
  --> k : ∀ (u : J → Fin n), P u → nrm (V *ᵥ g u) ^ 2 ≤ y ∧ ∀ (p : J), R (↑(u p)) (g u p)
  have v : ‖V‖ ≤ √A := Real.le_sqrt_of_sq_le (by
    --> ⊢ ‖V‖ ^ 2 ≤ A
    rw [← norm_tr, sq, ← l2_opNorm_conjTranspose_mul_self]; /-> ⊢ ‖Vᵀᴴ * Vᵀ‖ ≤ A -/ simp [hV, pi_norm_le_iff_of_nonneg hA, abs_of_nonneg, ha])
  have c : #{u | P u} ≤ n ^ Fintype.card J * (gsn J).real {x | nrm (V *ᵥ x) ^ 2 / 2 ≤ (√y + √(A * Fintype.card J) / 524288) ^ 2 / 2} := by
    trans n ^ Fintype.card J * (gsn J).real ((rd ∘ ·) ⁻¹' (image g {u | P u}))
    --> ⊢ ↑(#{u | P u}) ≤ ↑n ^ Fintype.card J * (gsn J).real ((fun x => rd ∘ x) ⁻¹' ↑(image g {u | P u}))
    · rw [← sum_measureReal_preimage_singleton _ fun _ _ => (measurableSet_singleton _).preimage (by unfold rd; fun_prop), mul_sum, card_eq_sum_card_image g, Nat.cast_sum]
      --> ⊢ ∑ x ∈ image g {u | P u}, ↑(#({a ∈ {u | P u} | g a = x})) ≤ ∑ i ∈ image g {u | P u}, ↑n ^ Fintype.card J * (gsn J).real ((fun x => rd ∘ x) ⁻¹' {i})
      gcongr with z
      --> z : J → ℝ;  a✝ : z ∈ image g {u | P u}
      --> ⊢ ↑(#({a ∈ {u | P u} | g a = z})) ≤ ↑n ^ Fintype.card J * (gsn J).real ((fun x => rd ∘ x) ⁻¹' {z})
      grw [card_le_card (t := Fintype.piFinset fun p => {u : Fin n | R u (z p)}) fun u => by simp; exact fun h e => e ▸ (k u h).2, Fintype.card_piFinset, Nat.cast_prod,
        prod_le_prod (by simp) fun _ _ => S _, show (rd ∘ ·) ⁻¹' {z} = .pi .univ fun p => rd ⁻¹' {z p} by ext; /-> ⊢ x✝ ∈ (fun x => rd ∘ x) ⁻¹' {z} ↔ x✝ ∈ Set.univ.pi fun p => rd ⁻¹' {z p} -/ simp [funext_iff]]
      --> ⊢ ∏ i, ↑n * gs1.real (rd ⁻¹' {z i}) ≤ ↑n ^ Fintype.card J * (gsn J).real (Set.univ.pi fun p => rd ⁻¹' {z p})
      simp [prod_mul_distrib, Measure.real]
    --> ⊢ ↑n ^ Fintype.card J * (gsn J).real ((fun x => rd ∘ x) ⁻¹' ↑(image g {u | P u})) ≤ …
    refine mul_le_mul_of_nonneg_left (measureReal_mono fun x h => ?_) (by positivity)
    --> x : J → ℝ;  h : x ∈ (fun x => rd ∘ x) ⁻¹' ↑(image g {u | P u})
    --> ⊢ x ∈ {x | nrm (V *ᵥ x) ^ 2 / 2 ≤ (√y + √(A * ↑(Fintype.card J)) / 524288) ^ 2 / 2}
    obtain ⟨u, h, e⟩ := mem_image.1 h
    --> he : Function.Injective e✝
    --> h✝¹ : Likely fun d => ∀ (j : Fin N), ∃ g, nrm (V *ᵥ g) ^ 2 ≤ y ∧ ∀ (p : J), R (randint d (e✝ (j, p)) n) (g p)
    --> u : J → Fin n;  h : u ∈ {u | P u};  e : g u = (fun x => rd ∘ x) x
    have : nrm (g u - x) ≤ √(Fintype.card J) / 524288 := e ▸ (nrm_mono fun _ => rd_near _).trans (le_of_sq (by simp [nrm_sq, div_pow]; /-> ⊢ ↑(Fintype.card J) * (524288 ^ 2)⁻¹ ≤ ↑(Fintype.card J) / 524288 ^ 2 -/ rfl))
    dsimp; /-> ⊢ nrm (V *ᵥ x) ^ 2 / 2 ≤ (√y + √(A * ↑(Fintype.card J)) / 524288) ^ 2 / 2 -/ grw [nrm_tri _ (V *ᵥ g u), ← mulVec_sub, Real.le_sqrt_of_sq_le (k u (mem_filter.1 h).2).1, nrm_mulVec, this, v, Real.sqrt_mul hA, mul_div_assoc]
  grw [measure_le_le_exp_mul_mgf (t := -1) _ (by simp) (.of_bound (by unfold nrm; fun_prop) 1 (.of_forall fun _ => by simp; positivity)), mgf] at c
  --> c : ↑(#{u | P u}) ≤ ↑n ^ Fintype.card J * (Real.exp (- -1 * (… / 2)) * ∫ (x : J → ℝ), (fun ω => Real.exp (-1 * (nrm (V *ᵥ ω) ^ 2 / 2))) x ∂gsn J)
  simp only [neg_one_mul, ← neg_div, gs_lap hV (ha · |>.1), ← Real.exp_add] at c
  --> c : ↑(#{u | P u}) ≤ ↑n ^ Fintype.card J * Real.exp (- -1 * … + (-∑ i, Real.log (1 + a i)) / 2)
  have := n.pos_of_neZero
  --> this : 0 < n
  grw [sum_const, ← sum_mul, sum_boole, c, mul_assoc, mul_div_cancel_left₀ _ (by positivity), ← Real.exp_add, nsmul_eq_mul] at b
  --> b : 0 < ↑(#univ) * (Real.exp (- -1 * ((√y + √(A * ↑(Fintype.card J)) / 524288) ^ 2 / 2) + (-∑ i, Real.log (1 + a i)) / 2 + 20.725 / ↑N) - 1)
  simp [hN, hA] at b ⊢; /-> b : 0 < (√y + √A * √↑(Fintype.card J) / 524288) ^ 2 / 2 + (-∑ i, Real.log (1 + a i)) / 2 + 20.725 / ↑N  ⊢ ∑ i, Real.log (1 + a i) < (√y + √A * √↑(Fintype.card J) / 524288) ^ 2 + 41.45 / ↑N -/ linear_combination 2 * b

end Q
end
end

section -- A.Two

/-! Two-dimensional models with two kinds of column, on twisted tori. -/
noncomputable section
namespace Q
open Matrix Finset
open scoped Matrix.Norms.L2Operator
 set_option autoImplicit false set_option maxHeartbeats 400000
variable {I J O E : Type} [Fintype I] [Fintype J] [DecidableEq I] [DecidableEq J] {n a b : ℕ} {g h k : G}
def nx : Fin n ≃ Fin n := finRotate n
def cyc (M : Matrix I I ℝ) (s : Fin n → I) : ℝ := ∏ j, M (s j) (s (nx j))
lemma sum_cons (f : (Fin (n + 1) → I) → ℝ) : ∑ s, f s = ∑ s, ∑ x, f (Fin.cons x s) := by
  rw [← (Fin.consEquiv _).bijective.sum_comp, Fintype.sum_prod_type_right]; /-> ⊢ ∑ y, ∑ x, f ((Fin.consEquiv fun i => I) (x, y)) = ∑ s, ∑ x, f (Fin.cons x s) -/ rfl
lemma sum_zip (f : (Fin n → I × J) → ℝ) : ∑ s, f s = ∑ x : Fin n → I, ∑ y : Fin n → J, f fun i => (x i, y i) := by
  rw [← (Equiv.arrowProdEquivProdArrow ..).symm.bijective.sum_comp, Fintype.sum_prod_type]; /-> ⊢ ∑ x, ∑ y, f ((Equiv.arrowProdEquivProdArrow (Fin n) (fun i => I) fun i => J).symm (x, y)) = ∑ x, ∑ y, f fun i => (x i, y i) -/ rfl
lemma sum_swap (f : (Fin a → Fin b → I) → ℝ) : ∑ s, f s = ∑ s : Fin b → Fin a → I, f fun i j => s j i :=
  ((Equiv.piComm _).bijective.sum_comp f).symm
lemma trace_cyc (M : Matrix I I ℝ) (h : n ≠ 0) : (M ^ n).trace = ∑ s : Fin n → I, cyc M s := by
  have e (n) (N : Matrix I I ℝ) : (M ^ n * N).trace =
      ∑ s : Fin (n + 1) → I, (∏ j : Fin n, M (s j.castSucc) (s j.succ)) * N (s (.last n)) (s 0) := by
    induction n generalizing N with
    --> h : n ≠ 0  ⊢ (M ^ 0 * N).trace = ∑ s, (∏ j, M (s j.castSucc) (s j.succ)) * N (s (Fin.last 0)) (s 0)
    | zero => rw [sum_cons]; /-> ⊢ (M ^ 0 * N).trace = ∑ s, ∑ x, (∏ j, M (Fin.cons x s j.castSucc) (Fin.cons x s j.succ)) * N (Fin.cons x s (Fin.last 0)) (Fin.cons x s 0) -/ simp [trace]
    | succ n h =>
      --> h : ∀ (N : Matrix I I ℝ), (M ^ n * N).trace = ∑ s, (∏ j, M (s j.castSucc) (s j.succ)) * N (s (Fin.last n)) (s 0)
      --> ⊢ (M ^ (n + 1) * N).trace = ∑ s, (∏ j, M (s j.castSucc) (s j.succ)) * N (s (Fin.last (n + 1))) (s 0)
      rw [pow_succ', ← trace_mul_cycle, mul_assoc, h, sum_cons (n := n + 1)]
      --> ⊢ ∑ s, (∏ j, M (s j.castSucc) (s j.succ)) * (N * M) (s (Fin.last n)) (s 0) = ∑ s, ∑ x, (∏ j, M (Fin.cons x s j.castSucc) (Fin.cons x s j.succ)) * N (Fin.cons x s (Fin.last (n + 1))) (Fin.cons x s 0)
      simp only [mul_apply, mul_sum, Fin.prod_univ_succ]
      --> ⊢ ∑ x, ∑ i, (∏ j, M (x j.castSucc) (x j.succ)) * (N (x (Fin.last n)) i * M i (x 0)) = ∑ x, ∑ x_1, (M (Fin.cons x_1 x (Fin.castSucc 0)) (Fin.cons x_1 x (Fin.succ 0)) * ∏ i, M (Fin.cons x_1 x i.succ.castSucc) (Fin.cons x_1 x i.succ.succ)) * N (Fin.cons x_1 x (Fin.last (n + 1))) (Fin.cons x_1 x 0)
      congr! 2; simp; /-> x✝¹ : Fin (n + 1) → I;  a✝¹ : x✝¹ ∈ univ;  x✝ : I;  a✝ : x✝ ∈ univ  ⊢ (∏ j, M (x✝¹ j.castSucc) (x✝¹ j.succ)) * (N (x✝¹ (Fin.last n)) x✝ * M x✝ (x✝¹ 0)) = (M x✝ (x✝¹ 0) * ∏ j, M (x✝¹ j.castSucc) (x✝¹ j.succ)) * N (x✝¹ (Fin.last n)) x✝ -/ ring
  obtain ⟨n, rfl⟩ := Nat.exists_eq_succ_of_ne_zero h
  --> h : n.succ ≠ 0  ⊢ (M ^ n.succ).trace = ∑ s, cyc M s
  simp [pow_succ, e, cyc, Fin.prod_univ_castSucc, nx]

def sand (W : I → ℝ) (D : I → J → ℝ) (V : J → ℝ) : Matrix I J ℝ := of fun x y => √(W x) * D x y * √(V y)
lemma cyc_sand {W : I → ℝ} (h : ∀ x, 0 ≤ W x) (D) (s : Fin n → I) : cyc (sand W D W) s = ∏ j, W (s j) * D (s j) (s (nx j)) := by
  simp only [cyc, sand, of_apply]
  --> ⊢ ∏ j, √(W (s j)) * D (s j) (s (nx j)) * √(W (s (nx j))) = ∏ j, W (s j) * D (s j) (s (nx j))
  rw [prod_mul_distrib, nx.bijective.prod_comp fun j => √(W (s j)), ← prod_mul_distrib]
  --> ⊢ ∏ x, √(W (s x)) * D (s x) (s (nx x)) * √(W (s x)) = ∏ j, W (s j) * D (s j) (s (nx j))
  congr! 1; /-> x✝ : Fin n;  a✝ : x✝ ∈ univ  ⊢ √(W (s x✝)) * D (s x✝) (s (nx x✝)) * √(W (s x✝)) = W (s x✝) * D (s x✝) (s (nx x✝)) -/ rw [mul_right_comm, Real.mul_self_sqrt (h _)]
variable [MulAction G I] [MulAction G J]
lemma sand_tm {W : I → ℝ} {V : J → ℝ} {D} (hW : ∀ x, 0 ≤ W x) (hV : ∀ x, 0 ≤ V x) (e : ∀ x, W (g • x) = W x)
    (hg : g ∈ stab (sand W D V)) (hn : n ≠ 0) : tm (sand W D V) n (g ^ n) =
      ∑ o : Fin n → I, ∑ e : Fin n → J, ∏ i, W (o i) * (V (e i) * (D (o i) (e i) * D (g • o (nx i)) (e i))) := by
  have : tw (sand W D V * (sand W D V)ᵀ) g = sand W (fun x y => ∑ z, V z * (D x z * D (g • y) z)) W := by
    ext; simp only [tw, sand, mul_apply, transpose_apply, of_apply, e, mul_sum, sum_mul]
    --> i✝ j✝ : I
    --> ⊢ ∑ j, √(W i✝) * D i✝ j * √(V j) * (√(W j✝) * D (g • j✝) j * √(V j)) = ∑ i, √(W i✝) * (V i * (D i✝ i * D (g • j✝) i)) * √(W j✝)
    congr! 1; ring_nf; rw [Real.sq_sqrt (hV _)]; /-> x✝ : J;  a✝ : x✝ ∈ univ  ⊢ √(W i✝) * D i✝ x✝ * V x✝ * √(W j✝) * D (g • j✝) x✝ = √(W i✝) * D i✝ x✝ * √(W j✝) * D (g • j✝) x✝ * V x✝ -/ ring
  simp only [tm, ← tw_trace (stab_gram hg), trace_cyc _ hn, this, cyc_sand hW, mul_sum, Fintype.prod_sum]

structure Mod (O E : Type) where
  A : Matrix O E ℝ
  o : Matrix O O ℝ
  e : Matrix E E ℝ
  A0 : ∀ x y, 0 ≤ A x y
  o0 : ∀ x y, 0 ≤ o x y
  e0 : ∀ x y, 0 ≤ e x y
  os : ∀ x y, o x y = o y x
  es : ∀ x y, e x y = e y x
namespace Mod
variable [Fintype O] [Fintype E] [DecidableEq O] [DecidableEq E] [MulAction G O] [MulAction G E] (m : Mod O E)
def flip : Mod E O := ⟨m.Aᵀ, m.e, m.o, fun _ _ => m.A0 .., m.e0, m.o0, m.es, m.os⟩
def sym : Submonoid G := stab m.A ⊓ (stab m.o ⊓ stab m.e)
def wt (h k : G) (o : Fin a → Fin b → O) (e : Fin a → Fin b → E) : ℝ := ∏ i, ∏ j,
  m.o (o i j) (k • o i (nx j)) * (m.e (e i j) (k • e i (nx j)) * (m.A (o i j) (e i j) * m.A (h • o (nx i) j) (e i j)))
def Z (h k : G) (a b : ℕ) : ℝ := ∑ o : Fin a → Fin b → O, ∑ e, m.wt h k o e
def T (k : G) (b : ℕ) : Matrix (Fin b → O) (Fin b → E) ℝ := sand (cyc (tw m.o k)) (fun o e => ∏ j, m.A (o j) (e j)) (cyc (tw m.e k))
def row (h : G) (s : (Fin a → O) × (Fin a → E)) : ℝ := ∏ i, m.A (s.1 i) (s.2 i) * m.A (h • s.1 (nx i)) (s.2 i)
def Tz (h : G) (a : ℕ) := sand (m.row h) (fun s t => ∏ i : Fin a, m.o (s.1 i) (t.1 i) * m.e (s.2 i) (t.2 i)) (m.row h)
lemma cyc0 (s : Fin n → O) : 0 ≤ cyc (tw m.o k) s := prod_nonneg fun _ _ => m.o0 ..
lemma Z0 : 0 ≤ m.Z h k a b := sum_nonneg fun _ _ => sum_nonneg fun _ _ => prod_nonneg fun _ _ => prod_nonneg fun _ _ =>
  mul_nonneg (m.o0 ..) (mul_nonneg (m.e0 ..) (mul_nonneg (m.A0 ..) (m.A0 ..)))
lemma T_flip : m.flip.T k b = (m.T k b)ᵀ := by ext; simp [T, flip, sand]; /-> i✝ : Fin b → E;  j✝ : Fin b → O  ⊢ (√(cyc (tw m.e k) i✝) * ∏ j, m.A (j✝ j) (i✝ j)) * √(cyc (tw m.o k) j✝) = (√(cyc (tw m.o k) j✝) * ∏ j, m.A (j✝ j) (i✝ j)) * √(cyc (tw m.e k) i✝) -/ ring
lemma T_stab (s : h ∈ m.sym) (c : Commute k h) : h ∈ stab (m.T k b) := fun _ _ => by
  --> ⊢ m.T k b (h • x✝¹) (h • x✝) = m.T k b x✝¹ x✝
  simp only [T, sand, cyc, tw, of_apply, Pi.smul_apply, ← mul_smul, c.eq]; /-> ⊢ (√(∏ x, m.o (h • x✝¹ x) ((h * k) • x✝¹ (nx x))) * ∏ x, m.A (h • x✝¹ x) (h • x✝ x)) * √(∏ x, m.e (h • x✝ x) ((h * k) • x✝ (nx x))) = (√(∏ j, m.o (x✝¹ j) (k • x✝¹ (nx j))) * ∏ j, m.A (x✝¹ j) (x✝ j)) * √(∏ j, m.e (x✝ j) (k • x✝ (nx j))) -/ simp only [mul_smul, s.1 _ _, s.2.1 _ _, s.2.2 _ _]
lemma Tz_stab (s : k ∈ m.sym) (c : Commute h k) : k ∈ stab (m.Tz h a) := fun _ _ => by
  --> ⊢ m.Tz h a (k • x✝¹) (k • x✝) = m.Tz h a x✝¹ x✝
  simp only [Tz, sand, row, of_apply, Pi.smul_apply, Prod.smul_fst, Prod.smul_snd, ← mul_smul, c.eq]
  simp only [mul_smul, s.1 _ _, s.2.1 _ _, s.2.2 _ _]
lemma Z_d (s : h ∈ m.sym) (c : Commute k h) (ha : a ≠ 0) : m.Z h k a b = tm (m.T k b) a (h ^ a) := by
  refine .trans ?_ (sand_tm m.cyc0 m.flip.cyc0 (fun _ => ?_) (m.T_stab s c) ha).symm
  --> ⊢ m.Z h k a b = ∑ o, ∑ e, ∏ i, cyc (tw m.o k) (o i) * (cyc (tw m.flip.o k) (e i) * ((∏ j, m.A (o i j) (e i j)) * ∏ j, m.A ((h • o (nx i)) j) (e i j)))
  · simp [Z, wt, cyc, tw, flip, prod_mul_distrib]
  --> x✝ : Fin b → O  ⊢ cyc (tw m.o k) (h • x✝) = cyc (tw m.o k) x✝
  · simp only [cyc, tw, of_apply, Pi.smul_apply, ← mul_smul, c.eq]; /-> ⊢ ∏ j, m.o (h • x✝ j) ((h * k) • x✝ (nx j)) = ∏ j, m.o (x✝ j) (k • x✝ (nx j)) -/ simp only [mul_smul, s.2.1 _ _]
lemma Z_z (s : k ∈ m.sym) (c : Commute h k) (hn : n ≠ 0) : m.Z h k a (2 * n) = tm (m.Tz h a) n (k ^ (2 * n)) := by
  rw [← tm_symm _ (m.Tz_stab s c), trace_cyc _ (by omega), sum_zip, sum_swap, Z]
  --> ⊢ ∑ o, ∑ e, m.wt h k o e = ∑ s, ∑ y, cyc (tw (m.Tz h a) k) fun i => ((fun i j => s j i) i, y i)
  · have : tw (m.Tz h a) k = sand (m.row h) (fun s t => ∏ i, m.o (s.1 i) (k • t.1 i) * m.e (s.2 i) (k • t.2 i)) (m.row h) := by
      ext; simp only [tw, Tz, sand, row, of_apply, Pi.smul_apply, Prod.smul_fst, Prod.smul_snd, ← mul_smul, c.eq]
      --> i✝ j✝ : (Fin a → O) × (Fin a → E)
      --> ⊢ (√(∏ i, m.A (i✝.1 i) (i✝.2 i) * m.A (h • i✝.1 (nx i)) (i✝.2 i)) * ∏ x, m.o (i✝.1 x) (k • j✝.1 x) * m.e (i✝.2 x) (k • j✝.2 x)) * √(∏ x, m.A (k • j✝.1 x) (k • j✝.2 x) * m.A ((k * h) • j✝.1 (nx x)) (k • j✝.2 x)) = (√(∏ i, m.A (i✝.1 i) (i✝.2 i) * m.A (h • i✝.1 (nx i)) (i✝.2 i)) * ∏ i, m.o (i✝.1 i) (k • j✝.1 i) * m.e (i✝.2 i) (k • j✝.2 i)) * √(∏ i, m.A (j✝.1 i) (j✝.2 i) * m.A (h • j✝.1 (nx i)) (j✝.2 i))
      simp only [mul_smul, s.1 _ _]
    congr! 1; rw [sum_swap]; congr! 1
    --> x✝¹ : Fin a → Fin (2 * n) → O;  a✝¹ : x✝¹ ∈ univ;  x✝ : Fin (2 * n) → Fin a → E;  a✝ : x✝ ∈ univ
    --> ⊢ (m.wt h k x✝¹ fun i j => x✝ j i) = cyc (tw (m.Tz h a) k) fun i => ((fun i j => x✝¹ j i) i, x✝ i)
    rw [this, cyc_sand (W := m.row h) fun _ => prod_nonneg fun _ _ => mul_nonneg (m.A0 ..) (m.A0 ..), wt, prod_comm]
    --> ⊢ ∏ y, ∏ x, m.o (x✝¹ x y) (k • x✝¹ x (nx y)) * (m.e (x✝ y x) (k • x✝ (nx y) x) * (m.A (x✝¹ x y) (x✝ y x) * m.A (h • x✝¹ (nx x) y) (x✝ y x))) = ∏ j, m.row h ((fun i j => x✝¹ j i) j, x✝ j) * ∏ i, m.o (((fun i j => x✝¹ j i) j, x✝ j).1 i) (k • ((fun i j => x✝¹ j i) (nx j), x✝ (nx j)).1 i) * m.e (((fun i j => x✝¹ j i) j, x✝ j).2 i) (k • ((fun i j => x✝¹ j i) (nx j), x✝ (nx j)).2 i)
    simp only [row, prod_mul_distrib]; /-> ⊢ (∏ x, ∏ x_1, m.o (x✝¹ x_1 x) (k • x✝¹ x_1 (nx x))) * ((∏ x, ∏ x_1, m.e (x✝ x x_1) (k • x✝ (nx x) x_1)) * ((∏ x, ∏ x_1, m.A (x✝¹ x_1 x) (x✝ x x_1)) * ∏ x, ∏ x_1, m.A (h • x✝¹ (nx x_1) x) (x✝ x x_1))) = ((∏ x, ∏ x_1, m.A (x✝¹ x_1 x) (x✝ x x_1)) * ∏ x, ∏ x_1, m.A (h • x✝¹ (nx x_1) x) (x✝ x x_1)) * ((∏ x, ∏ x_1, m.o (x✝¹ x_1 x) (k • x✝¹ x_1 (nx x))) * ∏ x, ∏ x_1, m.e (x✝ x x_1) (k • x✝ (nx x) x_1)) -/ ring
  --> ⊢ (m.Tz h a)ᵀ = m.Tz h a
  · ext s t; simp [Tz, sand, m.os (s.1 _), m.es (s.2 _)]; /-> s t : (Fin a → O) × (Fin a → E)  ⊢ (√(m.row h t) * ∏ i, m.o (t.1 i) (s.1 i) * m.e (t.2 i) (s.2 i)) * √(m.row h s) = (√(m.row h s) * ∏ i, m.o (t.1 i) (s.1 i) * m.e (t.2 i) (s.2 i)) * √(m.row h t) -/ ring
lemma Z_d1 (ha : a ≠ 0) : m.Z 1 k a b = mom (m.T k b) a := by simp [m.Z_d (one_mem _) (.one_right _) ha]
lemma Z_z1 (hn : n ≠ 0) : m.Z h 1 a (2 * n) = mom (m.Tz h a) n := by simp [m.Z_z (one_mem _) (.one_right _) hn]

/-- `m` is a rescaled copy of `M`, without states of weight zero. -/
lemma Z_eq (M : Mod I J) (f : O → I) (g : E → J) (hf : f.Injective) (hg : g.Injective) {x y z : ℝ}
    (ef : ∀ (h : G) o, h • f o = f (h • o)) (eg : ∀ (h : G) e, h • g e = g (h • e))
    (r : ∀ i j, M.A i j ≠ 0 → (∃ o, f o = i) ∧ ∃ e, g e = j) (hA : ∀ o e, M.A (f o) (g e) = x * m.A o e)
    (ho : ∀ o e, M.o (f o) (f e) = y * m.o o e) (he : ∀ o e, M.e (g o) (g e) = z * m.e o e) :
    M.Z h k a b = (x ^ 2 * y * z) ^ (a * b) * m.Z h k a b := by
  simp only [Z, ← Fintype.sum_prod_type', mul_sum]
  --> ⊢ ∑ x, M.wt h k x.1 x.2 = ∑ i, (x ^ 2 * y * z) ^ (a * b) * m.wt h k i.1 i.2
  refine (Fintype.sum_of_injective _ (hf.comp_left.comp_left.prodMap hg.comp_left.comp_left) _ _ (fun s e => ?_) fun s => ?_).symm
  --> s : (Fin a → Fin b → I) × (Fin a → Fin b → J)
  --> e : s ∉ Set.range (Prod.map (fun x => (fun x => f ∘ x) ∘ x) fun x => (fun x => g ∘ x) ∘ x)
  --> ⊢ M.wt h k s.1 s.2 = 0
  · contrapose! e
    --> e : M.wt h k s.1 s.2 ≠ 0
    --> ⊢ s ∈ Set.range (Prod.map (fun x => (fun x => f ∘ x) ∘ x) fun x => (fun x => g ∘ x) ∘ x)
    simp only [wt, prod_ne_zero_iff, mul_ne_zero_iff, mem_univ, true_imp_iff] at e
    --> e : ∀ (a_1 : Fin a) (a_2 : Fin b), M.o (s.1 a_1 a_2) (k • s.1 a_1 (nx a_2)) ≠ 0 ∧ M.e (s.2 a_1 a_2) (k • s.2 a_1 (nx a_2)) ≠ 0 ∧ M.A (s.1 a_1 a_2) (s.2 a_1 a_2) ≠ 0 ∧ M.A (h • s.1 (nx a_1) a_2) (s.2 a_1 a_2) ≠ 0
    choose p q using fun i j => r _ _ (e i j).2.2.1
    --> p : ∀ (i : Fin a) (j : Fin b), ∃ o, f o = s.1 i j;  q : ∀ (i : Fin a) (j : Fin b), ∃ e, g e = s.2 i j
    choose p hp using p; choose q hq using q
    --> p : Fin a → Fin b → O;  hp : ∀ (i : Fin a) (j : Fin b), f (p i j) = s.1 i j;  q : Fin a → Fin b → E
    --> hq : ∀ (i : Fin a) (j : Fin b), g (q i j) = s.2 i j
    exact ⟨(p, q), by simp [Function.comp_def, hp, hq]⟩
  --> s : (Fin a → Fin b → O) × (Fin a → Fin b → E)
  --> ⊢ (x ^ 2 * y * z) ^ (a * b) * m.wt h k s.1 s.2 = M.wt h k (Prod.map (fun x => (fun x => f ∘ x) ∘ x) (fun x => (fun x => g ∘ x) ∘ x) s).1 (Prod.map (fun x => (fun x => f ∘ x) ∘ x) (fun x => (fun x => g ∘ x) ∘ x) s).2
  · simp [wt, ef, eg, hA, ho, he, prod_mul_distrib]; ring

variable [Nonempty O] [Nonempty E]
lemma Z_mul {p q} (ha : a ≠ 0) (hn : n ≠ 0) (hp : 0 < p) (hq : 0 < q) : m.Z 1 1 (a * p) (2 * (n * q)) ≤ m.Z 1 1 a (2 * n) ^ (q * p) := by
  have := mom_nonneg (m.Tz 1 a) (n * q)
  --> this : 0 ≤ mom (m.Tz 1 a) (n * q)
  grw [m.Z_d1 (by positivity), mom_mul _ _ hp, ← m.Z_d1 ha, m.Z_z1 hn, m.Z_z1 (by positivity), mom_mul _ _ hq, pow_mul]
def ext (r θ x : ℝ) (n : ℕ) : ℝ := x ^ n * (1 + √(r - θ ^ 2) ^ n)
lemma Z_ext (s : ∀ t, τ t ∈ m.sym) (u) {x r θ : ℝ} {q} (hq : q = 2 ∨ q = 3) (hx : 0 ≤ x) (h1 : ∑ t, m.Z (τ u) (τ t) 4 (2 * q) ≤ 7 * x ^ q) (h2 : m.Z 1 1 4 4 ≤ r * x ^ 2)
    (h : 3 ≤ n ∧ 0 ≤ θ ∧ r * θ ^ (n - 2) ≤ 1) : m.Z (τ u) 1 4 (2 * n) ≤ ext r θ x n := by
  rw [m.Z_z1 (by omega)]
  --> ⊢ mom (m.Tz (τ u) 4) n ≤ ext r θ x n
  refine extend (m.Tz_stab (s _) (τ_comm ..)) (fun _ _ => ?_) hx hq (h1.trans_eq' ?_) (h2.trans' ?_) h
  --> x✝¹ x✝ : (Fin 4 → O) × (Fin 4 → E)  ⊢ 0 ≤ m.Tz (τ u) 4 x✝¹ x✝
  · exact mul_nonneg (mul_nonneg (by positivity) (prod_nonneg fun _ _ => mul_nonneg (m.o0 ..) (m.e0 ..))) (by positivity)
  --> ⊢ ∑ t, m.Z (τ u) (τ t) 4 (2 * q) = ∑ t, tm (m.Tz (τ u) 4) q (τ t ^ (2 * q))
  · exact sum_congr rfl fun _ _ => m.Z_z (s _) (τ_comm ..) (by omega)
  --> ⊢ mom (m.Tz (τ u) 4) 2 ≤ m.Z 1 1 4 4
  · rw [← m.Z_z1 two_ne_zero, m.Z_d1 four_ne_zero, m.Z_d (s _) (.one_left _) four_ne_zero]; /-> ⊢ tm (m.T 1 (2 * 2)) 4 (τ u ^ 4) ≤ mom (m.T 1 4) 4 -/ exact tm_le
def Lo (n : ℕ) (l : ℝ) : Prop := 0 < l ∧ ∀ a q, a ≠ 0 → 0 < q → l ^ (q * a) ≤ m.Z 1 1 a (2 * (n * q))
attribute [irreducible] Z

end Mod
end Q
end
end

section -- A.Strip

/-! Transfer matrices along a column with a matrix product state on each side: their gaps and traces. -/
noncomputable section
namespace Q
open Matrix Finset
open scoped Matrix.Norms.L2Operator
 set_option autoImplicit false set_option maxHeartbeats 400000
/-- Claimed constants are stored as logarithms, so they are positive. -/
notation:max p:max "~" i:max => Real.exp (p i)
macro "resum" a:term:max b:term:max : tactic => `(tactic| (
  simp only [← Fintype.sum_prod_type']
  refine Fintype.sum_equiv ⟨fun | $a => $b, fun | $b => $a, fun _ => rfl, fun _ => rfl⟩ _ _ fun | $a => ?_
  dsimp <;> ring))
variable {S O E M L : Type} [Fintype L] [DecidableEq L] [Fintype S] [Fintype O] [Fintype E] [Fintype M] [DecidableEq S] [DecidableEq O] [DecidableEq E] [DecidableEq M] {n : ℕ}
abbrev Lnk (O E M L : Type) := Matrix (O × M) (E × L) ℝ
abbrev Link (O E M : Type) := Lnk O E M M
def strip (K : Matrix S S ℝ) (l : S → O) (r : S → E) (B : Link O O M) (D : Link E E L) : Link S S (M × L) :=
  of fun p q => K p.1 q.1 * B (l p.1, p.2.1) (l q.1, q.2.1) * D (r p.1, p.2.2) (r q.1, q.2.2)
def mps (B : Link O O M) (o : Fin n → O) : ℝ := ∑ α : Fin n → M, cyc B fun j => (o j, α j)
variable {K : Matrix S S ℝ} {l r : S → O} {A : Matrix O O ℝ} {B D : Link O O M}
lemma strip_symm {r : S → E} {D : Link E E L} (k : K.IsSymm) (b : B.IsSymm) (d : IsSymm D) : (strip K l r B D).IsSymm :=
  .ext fun _ _ => congr($(k.apply ..) * $(b.apply ..) * $(d.apply ..))
lemma strip_mom {r : S → E} {D : Link E E L} (k : K.IsSymm) (b : B.IsSymm) (d : IsSymm D) (h : n ≠ 0) :
    mom (strip K l r B D) n = ∑ s : Fin (2 * n) → S, cyc K s * mps B (l ∘ s) * mps D (r ∘ s) := by
  rw [mom_symm (strip_symm k b d), trace_cyc _ (by omega)]
  --> ⊢ ∑ s, cyc (strip K l r B D) s = ∑ s, cyc K s * mps B (l ∘ s) * mps D (r ∘ s)
  simp only [sum_zip, cyc, strip, of_apply, prod_mul_distrib, ← mul_sum, ← sum_mul]; /-> ⊢ ∑ x, ((∏ x_1, K (x x_1) (x (nx x_1))) * ∑ i, ∏ x_1, B (l (x x_1), i x_1) (l (x (nx x_1)), i (nx x_1))) * ∑ i, ∏ x_1, D (r (x x_1), i x_1) (r (x (nx x_1)), i (nx x_1)) = ∑ s, (∏ j, K (s j) (s (nx j))) * mps B (l ∘ s) * mps D (r ∘ s) -/ rfl
abbrev R0 (A : Matrix O O ℝ) (B : Link O O M) := strip A id id B B
def Sup (A : Matrix O E ℝ) (B : Lnk O E M L) (P : E × L → ℝ) (R : O × M → ℝ) (l : ℝ) : Prop :=
  ∀ x (u : M → ℝ), ∑ q, A x q.1 * P q * (∑ α, u α * B (x, α) q) ^ 2 ≤ l * ∑ α, R (x, α) * u α ^ 2
lemma norm_le_wt (k : K.IsSymm) (w : S → ℝ) (hw : ∀ i, 0 < w i) {b : ℝ} (hb : 0 < b)
    (h : ∀ u v, 2 * u ⬝ᵥ K *ᵥ v ≤ b * ∑ i, (w i)⁻¹ * u i ^ 2 + b * ∑ i, w i * v i ^ 2) : ‖K‖ ≤ b := by
  have g (v) : ∑ i, w i * (K *ᵥ v) i ^ 2 ≤ b ^ 2 * ∑ i, w i * v i ^ 2 := by
    have := mul_nonneg hb.le (sub_nonneg.2 (h (fun i => w i * (K *ᵥ v) i / b) v))
    --> this : 0 ≤ b * (b * ∑ i, (w i)⁻¹ * (w i * (K *ᵥ v) i / b) ^ 2 + b * ∑ i, w i * v i ^ 2 - 2 * (fun i => w i * (K *ᵥ v) i / b) ⬝ᵥ K *ᵥ v)
    refine sub_nonneg.1 (this.trans_eq ?_)
    --> ⊢ b * (b * ∑ i, (w i)⁻¹ * (w i * (K *ᵥ v) i / b) ^ 2 + b * ∑ i, w i * v i ^ 2 - 2 * (fun i => w i * (K *ᵥ v) i / b) ⬝ᵥ K *ᵥ v) = b ^ 2 * ∑ i, w i * v i ^ 2 - ∑ i, w i * (K *ᵥ v) i ^ 2
    simp only [dotProduct, mul_sum, ← sum_add_distrib, ← sum_sub_distrib]
    --> ⊢ ∑ i, b * (b * ((w i)⁻¹ * (w i * (K *ᵥ v) i / b) ^ 2) + b * (w i * v i ^ 2) - 2 * (w i * (K *ᵥ v) i / b * (K *ᵥ v) i)) = ∑ x, (b ^ 2 * (w x * v x ^ 2) - w x * (K *ᵥ v) x ^ 2)
    congr! 1 with i; have := hw i; field_simp; /-> i : S;  a✝ : i ∈ univ;  this : 0 < w i  ⊢ (K *ᵥ v) i ^ 2 + b ^ 2 * v i ^ 2 - (K *ᵥ v) i ^ 2 * 2 = b ^ 2 * v i ^ 2 - (K *ᵥ v) i ^ 2 -/ ring
  have s := spec K
  --> s : Spec K
  refine s.norm_le hb.le fun i => ?_
  --> i : S  ⊢ s.μ i ≤ b ^ 2
  have := g (Kᵀ *ᵥ s.e i)
  --> this : ∑ i_1, w i_1 * (K *ᵥ Kᵀ *ᵥ s.e i) i_1 ^ 2 ≤ b ^ 2 * ∑ i_1, w i_1 * (Kᵀ *ᵥ s.e i) i_1 ^ 2
  grw [mulVec_mulVec, s.eig, k.eq, g] at this
  --> this : ∑ i_1, w i_1 * (s.μ i • s.e i) i_1 ^ 2 ≤ b ^ 2 * (b ^ 2 * ∑ i_1, w i_1 * s.e i i_1 ^ 2)
  simp only [Pi.smul_apply, smul_eq_mul, mul_pow, mul_left_comm (w _), ← mul_sum] at this
  --> this : s.μ i ^ 2 * ∑ i_1, w i_1 * s.e i i_1 ^ 2 ≤ b ^ 2 * (b ^ 2 * ∑ i_1, w i_1 * s.e i i_1 ^ 2)
  obtain ⟨j, _, e⟩ := exists_ne_zero_of_sum_ne_zero ((s.orth i i).trans_ne (by simp))
  --> j : S;  left✝ : j ∈ univ;  e : s.e i j * s.e i j ≠ 0
  have p : 0 < ∑ j, w j * s.e i j ^ 2 :=
    sum_pos' (fun j _ => by have := hw j; positivity) ⟨j, mem_univ _, mul_pos (hw j) (by simp at e; /-> e : ¬s.e i j = 0  ⊢ 0 < s.e i j ^ 2 -/ positivity)⟩
  exact le_of_sq (le_of_mul_le_mul_right (by linarith) p)
lemma Sup.norm {P l} (h : Sup A B P P l) (a0 : ∀ x y, 0 ≤ A x y) (a : A.IsSymm) (b : B.IsSymm) (p : ∀ i, 0 < P i) (hl : 0 < l) : ‖R0 A B‖ ≤ l := by
  have g (U : O × M → M → ℝ) := sum_le_sum (s := univ) fun i _ => div_le_div_of_nonneg_right (h i.1 (U i)) (p i).le
  --> g : ∀ (U : O × M → M → ℝ), ∑ i, (∑ q, A i.1 q.1 * P q * (∑ α, U i α * B (i.1, α) q) ^ 2) / P i ≤ ∑ i, (l * ∑ α, P (i.1, α) * U i α ^ 2) / P i
  refine norm_le_wt (strip_symm a b b) (fun i => P (i.1, i.2.2) / P (i.1, i.2.1)) (fun _ => div_pos (p _) (p _)) hl fun u v => ?_
  --> u v : O × M × M → ℝ
  --> ⊢ 2 * u ⬝ᵥ strip A id id B B *ᵥ v ≤ l * ∑ i, (P (i.1, i.2.2) / P (i.1, i.2.1))⁻¹ * u i ^ 2 + l * ∑ i, P (i.1, i.2.2) / P (i.1, i.2.1) * v i ^ 2
  refine le_trans ?_ (add_le_add ((g fun i α => u (i.1, α, i.2)).trans_eq ?_) ((g fun i α => v (i.1, i.2, α)).trans_eq ?_))
  --> ⊢ 2 * u ⬝ᵥ strip A id id B B *ᵥ v ≤ ∑ i, (∑ q, A i.1 q.1 * P q * (∑ α, (fun i α => u (i.1, α, i.2)) i α * B (i.1, α) q) ^ 2) / P i + ∑ i, (∑ q, A i.1 q.1 * P q * (∑ α, (fun i α => v (i.1, i.2, α)) i α * B (i.1, α) q) ^ 2) / P i
  · trans ∑ i : O × M, ∑ j, A i.1 j.1 * (2 * ((∑ α, u (i.1, α, i.2) * B (i.1, α) j) * ∑ α, v (j.1, j.2, α) * B (j.1, α) i))
    --> ⊢ 2 * u ⬝ᵥ strip A id id B B *ᵥ v ≤ ∑ i, ∑ j, A i.1 j.1 * (2 * ((∑ α, u (i.1, α, i.2) * B (i.1, α) j) * ∑ α, v (j.1, j.2, α) * B (j.1, α) i))
    · apply le_of_eq
      --> ⊢ 2 * u ⬝ᵥ strip A id id B B *ᵥ v = …
      conv_rhs => enter [2, i, 2, j, 2, 2, 2, 2, α]; rw [b.apply]
      --> ⊢ 2 * u ⬝ᵥ strip A id id B B *ᵥ v = ∑ i, ∑ j, A i.1 j.1 * (2 * (… * ∑ α, v (j.1, j.2, α) * B i (j.1, α)))
      simp only [dotProduct, mulVec, mul_sum, sum_mul, strip]; /-> ⊢ ∑ x, ∑ i, 2 * (u x * (of (fun p q => A p.1 q.1 * B (id p.1, p.2.1) (id q.1, q.2.1) * B (id p.1, p.2.2) (id q.1, q.2.2)) x i * v i)) = ∑ x, ∑ x_1, ∑ x_2, ∑ i, A x.1 x_1.1 * (2 * (u (x.1, i, x.2) * B (x.1, i) x_1 * (v (x_1.1, x_1.2, x_2) * B x (x_1.1, x_2)))) -/ resum ((x, a, b), y, c, d) ((x, b), (y, c), d, a)
    --> ⊢ ∑ i, ∑ j, A i.1 j.1 * (2 * ((∑ α, u (i.1, α, i.2) * B (i.1, α) j) * ∑ α, v (j.1, j.2, α) * B (j.1, α) i)) ≤ …
    simp only [sum_div]; conv_rhs => right; rw [sum_comm]
    --> ⊢ … ≤ ∑ x, ∑ i, A x.1 i.1 * P i * (∑ x_1, u (x.1, x_1, x.2) * B (x.1, x_1) i) ^ 2 / P x + ∑ y, ∑ x, A x.1 y.1 * P y * (∑ x_1, v (x.1, x.2, x_1) * B (x.1, x_1) y) ^ 2 / P x
    simp only [← sum_add_distrib]; gcongr with i _ j
    --> i : O × M;  a✝¹ : i ∈ univ;  j : O × M;  a✝ : j ∈ univ
    --> ⊢ … ≤ A i.1 j.1 * P j * (∑ x, u (i.1, x, i.2) * B (i.1, x) j) ^ 2 / P i + A j.1 i.1 * P i * (∑ x, v (j.1, j.2, x) * B (j.1, x) i) ^ 2 / P j
    have := a0 i.1 j.1
    --> this : 0 ≤ A i.1 j.1
    grw [amgm (p i) (p j), a.apply i.1]; /-> ⊢ A i.1 j.1 * (P j * … ^ 2 / P i + P i * (∑ α, v (j.1, j.2, α) * B (j.1, α) i) ^ 2 / P j) ≤ … + A i.1 j.1 * P i * … / P j -/ exact le_of_eq (by ring)
  --> ⊢ ∑ i, (l * ∑ α, P (i.1, α) * (fun i α => u (i.1, α, i.2)) i α ^ 2) / P i = …
  · simp only [mul_sum, sum_div, inv_div]; /-> ⊢ ∑ x, ∑ i, l * (P (x.1, i) * u (x.1, i, x.2) ^ 2) / P x = ∑ i, l * (P (i.1, i.2.1) / P (i.1, i.2.2) * u i ^ 2) -/ resum ((x, b), a) (x, a, b)
  --> ⊢ ∑ i, (l * ∑ α, P (i.1, α) * (fun i α => v (i.1, i.2, α)) i α ^ 2) / P i = …
  · simp only [mul_sum, sum_div]; /-> ⊢ ∑ x, ∑ i, l * (P (x.1, i) * v (x.1, x.2, i) ^ 2) / P x = ∑ i, l * (P (i.1, i.2.2) / P (i.1, i.2.1) * v i ^ 2) -/ resum ((x, a), b) (x, a, b)

variable [MulAction G S] [MulAction G O] [Nonempty S] [Nonempty O] [Zero M] {t x y κ : ℝ}
def wv (A : Matrix O O ℝ) (f : (Fin n → O) → ℝ) (o : Fin n → O) : ℝ := √(cyc A o) * f o
lemma wv_sq (h : ∀ x y, 0 ≤ A x y) (f : (Fin n → O) → ℝ) : nrm (wv A f) ^ 2 = ∑ o, cyc A o * f o * f o := by
  rw [nrm_sq]; congr! 1; rw [wv, mul_pow, Real.sq_sqrt]; ring; /-> x✝ : Fin n → O;  a✝ : x✝ ∈ univ  ⊢ 0 ≤ cyc A x✝ -/ exact prod_nonneg fun _ _ => h ..
def Dom (K : Matrix S S ℝ) (A : Matrix O O ℝ) (l r : S → O) (k : G) (n : ℕ) (t : ℝ) : Prop :=
  ∀ f g, ∑ s : Fin n → S, cyc (tw K k) s * f (l ∘ s) * g (r ∘ s) ≤ t * (nrm (wv (tw A k) f) * nrm (wv (tw A k) g))
lemma wv_mps (h : ∀ x y, 0 ≤ A x y) (a : A.IsSymm) (b : B.IsSymm) (hn : n ≠ 0) : nrm (wv A (mps (n := 2 * n) B)) ^ 2 = mom (R0 A B) n :=
  (wv_sq h _).trans (strip_mom (l := id) (r := id) a b b hn).symm
lemma Dom.mom (H : Dom K A l r 1 (2 * n) t) (h : ∀ x y, 0 ≤ A x y) (k : K.IsSymm) (a : A.IsSymm) (b : B.IsSymm) (d : D.IsSymm) (hn : n ≠ 0) :
    mom (strip K l r B D) n ≤ t * (√(mom (R0 A B) n) * √(mom (R0 A D) n)) := by
  rw [← wv_mps h a b hn, ← wv_mps h a d hn, strip_mom k b d hn]; /-> ⊢ ∑ s, cyc K s * mps B (l ∘ s) * mps D (r ∘ s) ≤ t * (√(nrm (wv A (mps B)) ^ 2) * √(nrm (wv A (mps D)) ^ 2)) -/ simpa using H _ _
lemma Dom.norm (H : ∀ q > 0, Dom K A l r 1 (2 * (n * q)) ((κ ^ 2) ^ (n * q))) (h : ∀ x y, 0 ≤ A x y) (k : K.IsSymm) (a : A.IsSymm)
    (b : B.IsSymm) (d : D.IsSymm) (hn : n ≠ 0) (hx : ‖R0 A B‖ ≤ x ^ 2) (hy : ‖R0 A D‖ ≤ y ^ 2) (p : 0 ≤ κ * x * y) : ‖strip K l r B D‖ ≤ κ * x * y := by
  refine le_of_sq (le_of_pow_le_pow_left₀ hn (by positivity) (le_of_pow (c := √(Fintype.card (O × M × M)) ^ 2) (by positivity) fun q hq => ?_))
  --> q : ℕ;  hq : 0 < q
  --> ⊢ ((‖strip K l r B D‖ ^ 2) ^ n) ^ q ≤ √↑(Fintype.card (O × M × M)) ^ 2 * (((κ * x * y) ^ 2) ^ n) ^ q
  grw [← pow_mul _ n, le_mom, (H q hq).mom h k a b d (by positivity), mom_le, mom_le, hx, hy, pow_right_comm (x ^ 2), pow_right_comm (y ^ 2)]
  --> ⊢ (κ ^ 2) ^ (n * q) * (√(↑(Fintype.card (O × M × M)) * ((x ^ 2) ^ (n * q)) ^ 2) * √(↑(Fintype.card (O × M × M)) * ((y ^ 2) ^ (n * q)) ^ 2)) ≤ …
  simp (disch := positivity) only [Real.sqrt_mul, Real.sqrt_sq]; /-> ⊢ (κ ^ 2) ^ (n * q) * (√↑(Fintype.card (O × M × M)) * (x ^ 2) ^ (n * q) * (√↑(Fintype.card (O × M × M)) * (y ^ 2) ^ (n * q))) ≤ … -/ exact le_of_eq (by ring)

def deg (α : M) : Fin 2 := if α = 0 then 0 else 1
def blk (B : Link O O M) (n : ℕ) : Link O O M := of fun p q => if deg p.2 + deg q.2 = n then B p q else 0
lemma blk_symm (b : B.IsSymm) (n) : (blk B n).IsSymm := .ext fun p _ => by simp [blk, add_comm, b.apply p]
def cl (B : Link O O M) : Matrix O O ℝ := of fun x y => B (x, 0) (y, 0)
def prj (i : Fin 2 × Fin 2) (u : S × M × M → ℝ) (p : S × M × M) : ℝ := if (deg p.2.1, deg p.2.2) = i then u p else 0
def res (u : S × M × M → ℝ) (s : S) : ℝ := u (s, 0)
lemma prj0 (u v : S × M × M → ℝ) : prj 0 u ⬝ᵥ v = res u ⬝ᵥ res v := by
  simp [dotProduct, prj, deg, Fintype.sum_prod_type, ite_and]; /-> ⊢ ∑ x, u (x, 0, 0) * v (x, 0, 0) = ∑ i, res u i * res v i -/ rfl
@[simp] lemma res_prj (u : S × M × M → ℝ) : res (prj 0 u) = res u := by ext; /-> x✝ : S  ⊢ res (prj 0 u) x✝ = res u x✝ -/ simp [res, prj, deg]

/-- What the gap needs to know about one matrix product state. -/
structure Blocks (A : Matrix O O ℝ) (B : Link O O M) (u : ℕ) (p : ℕ → ℝ) : Prop where
  x : ∀ i < 3, ‖R0 A (blk B i)‖ ≤ p~i ^ 2
  inv : τ 1 ^ u ∈ stab (cl B) ∧ δ ^ u ∈ stab (cl B)
  k : ∀ k ≤ u, (tw (cl (R0 A B)) (τ 1 ^ k) ^ 4).trace ≤ p~(3 + k)
def Cond1 (p s : ℕ → ℝ) (u : ℕ) (κ t0 t1 n q e w : ℝ) : Prop :=
  (s~1 + κ * p~1 * (2 * p~0 * s~4 + p~1 * s~5) ≤ s~2 ∧ κ * (p~0 * p~1 + (p~0 * p~2 + p~1 ^ 2) * s~4 + p~1 * p~2 * s~5) ≤ s~2 * s~4 ∧
    κ * (p~1 ^ 2 + 2 * p~1 * p~2 * s~4 + p~2 ^ 2 * s~5) ≤ s~2 * s~5) ∧ s~2 ≤ 1 ∧ w < n ∧ 2.0001 * w + 2500 * e ^ 2 ≤ (n - w) * (0.9999 - s~0) ∧
  (t0 * p~3 < 2 * s~0 ^ 4 ∧ t0 * p~3 ≤ s~0 ^ 4 + 6 * s~1 ^ 4 ∧ t0 * p~3 + 6 * (t1 * p~(3 + u)) ≤ 7 * (s~0 ^ 4 + s~1 ^ 4)) ∧
  s~2 ≤ s~3 ∧ 0 ≤ 2 - s~2 - s~3 ∧ 0 ≤ 1 - s~2 * s~3 ∧ e ^ 2 + (2 - s~2 - s~3) * q < (1 - s~2 * s~3) * n
def Trial (R : Link S S (M × M)) (n q e w : ℝ) : Prop := ∃ v, n ≤ nrm v ^ 2 ∧ v ⬝ᵥ R *ᵥ v ≤ q ∧ nrm (R *ᵥ v - v) ≤ e ∧ nrm (v - prj 0 v) ^ 2 ≤ w

theorem Blocks.gap {u p s N q e w} {t : ℕ → ℝ} (Z : Blocks A B u p) (h : ∀ x y, 0 ≤ A x y) (k : K.IsSymm) (a : A.IsSymm) (b : B.IsSymm)
    (hn : n ≠ 0) (hu : u ≤ 1) (hκ : 0 < κ) (H : ∀ q > 0, Dom K A l r 1 (2 * (n * q)) ((κ ^ 2) ^ (n * q)))
    (H4 : ∀ k ≤ u, 0 ≤ t k ∧ Dom K A l r (τ 1 ^ k) 4 (t k)) (eq : ∀ (g : G) s, l (g • s) = g • l s ∧ r (g • s) = g • r s)
    (inv : τ 1 ^ u ∈ stab K ∧ δ ^ u ∈ stab K) (T : Trial (strip K l r B B) N q e w) (c : Cond1 p s u κ (t 0) (t u) N q e w) :
    Gap (strip K l r B B) s~2 ∧ s~2 ≤ s~3 ∧ ‖strip K l r B B‖ ≤ s~3 := by
  obtain ⟨⟨c1, c2, c3⟩, c4, c5, c6, c7, c8, c9, c10, c11⟩ := c
  --> c1 : s~1 + κ * p~1 * (2 * p~0 * s~4 + p~1 * s~5) ≤ s~2
  --> c2 : κ * (p~0 * p~1 + (p~0 * p~2 + p~1 ^ 2) * s~4 + p~1 * p~2 * s~5) ≤ s~2 * s~4
  --> c3 : κ * (p~1 ^ 2 + 2 * p~1 * p~2 * s~4 + p~2 ^ 2 * s~5) ≤ s~2 * s~5;  c4 : s~2 ≤ 1;  c5 : w < N
  --> c6 : 2.0001 * w + 2500 * e ^ 2 ≤ (N - w) * (0.9999 - s~0)
  --> c7 : t 0 * p~3 < 2 * s~0 ^ 4 ∧ t 0 * p~3 ≤ s~0 ^ 4 + 6 * s~1 ^ 4 ∧ t 0 * p~3 + 6 * (t u * p~(3 + u)) ≤ 7 * (s~0 ^ 4 + s~1 ^ 4)
  --> c8 : s~2 ≤ s~3;  c9 : 0 ≤ 2 - s~2 - s~3;  c10 : 0 ≤ 1 - s~2 * s~3
  --> c11 : e ^ 2 + (2 - s~2 - s~3) * q < (1 - s~2 * s~3) * N
  obtain ⟨v, v1, v2, v3, v4⟩ := T
  --> v : S × M × M → ℝ;  v1 : N ≤ nrm v ^ 2;  v2 : v ⬝ᵥ strip K l r B B *ᵥ v ≤ q
  --> v3 : nrm (strip K l r B B *ᵥ v - v) ≤ e;  v4 : nrm (v - prj 0 v) ^ 2 ≤ w
  have sy : (strip K l r B B).IsSymm := strip_symm k b b
  have st {g} (a : g ∈ stab K) (b : g ∈ stab (cl B)) : g ∈ stab (cl (strip K l r B B)) := fun _ _ => by
    --> g : G;  a : g ∈ stab K;  b : g ∈ stab (cl B);  x✝¹ x✝ : S
    --> ⊢ cl (strip K l r B B) (g • x✝¹) (g • x✝) = cl (strip K l r B B) x✝¹ x✝
    simp only [cl, strip, of_apply, eq]; /-> ⊢ K (g • x✝¹) (g • x✝) * B (g • l x✝¹, 0.1) (g • l x✝, 0.1) * B (g • r x✝¹, 0.2) (g • r x✝, 0.2) = K x✝¹ x✝ * B (l x✝¹, 0.1) (l x✝, 0.1) * B (r x✝¹, 0.2) (r x✝, 0.2) -/ exact congr($(a ..) * $(b ..) * $(b ..))
  have m4 (k) (hk : k ≤ u) : tm (cl (strip K l r B B)) 2 ((τ 1 ^ k) ^ 4) ≤ t k * p~(3 + k) := by
    obtain ⟨_, d⟩ := H4 k hk
    --> left✝ : 0 ≤ t k;  d : Dom K A l r (τ 1 ^ k) 4 (t k)
    have d := d (cyc (tw (cl B) (τ 1 ^ k))) (cyc (tw (cl B) (τ 1 ^ k)))
    --> d : ∑ s, cyc (tw K (τ 1 ^ k)) s * cyc (tw (cl B) (τ 1 ^ k)) (l ∘ s) * cyc (tw (cl B) (τ 1 ^ k)) (r ∘ s) ≤ t k * (nrm (wv (tw A (τ 1 ^ k)) (cyc (tw (cl B) (τ 1 ^ k)))) * nrm (wv (tw A (τ 1 ^ k)) (cyc (tw (cl B) (τ 1 ^ k)))))
    rw [← sq, wv_sq (A := tw A _) fun _ _ => h ..] at d
    --> d : … ≤ t k * ∑ o, cyc (tw A (τ 1 ^ k)) o * cyc (tw (cl B) (τ 1 ^ k)) o * cyc (tw (cl B) (τ 1 ^ k)) o
    grw [← tm_symm (P := cl _) (n := 2) (sy.submatrix _), ← Z.k k hk]
    --> ⊢ (tw (cl (strip K l r B B)) (τ 1 ^ k) ^ (2 * 2)).trace ≤ t k * (tw (cl (R0 A B)) (τ 1 ^ k) ^ 4).trace
    · simpa [trace_cyc, cyc, tw, cl, strip, eq, prod_mul_distrib] using d
    --> ⊢ τ 1 ^ k ∈ stab (cl (strip K l r B B))
    · obtain rfl | rfl : k = 0 ∨ k = u := by omega
      --> ⊢ τ 1 ^ 0 ∈ stab (cl (strip K l r B B))
      exacts [one_mem _, st inv.1 Z.inv.1]
  set R := strip K l r B B
  --> ⊢ Gap R s~2 ∧ s~2 ≤ s~3 ∧ ‖R‖ ≤ s~3
  have e0 (u v) : prj 0 u ⬝ᵥ R *ᵥ prj 0 v = res u ⬝ᵥ cl R *ᵥ res v := by
    rw [prj0]; congr; ext; /-> x✝ : S  ⊢ res (R *ᵥ prj 0 v) x✝ = (cl R *ᵥ res v) x✝ -/ exact (dotProduct_comm ..).trans ((prj0 ..).trans (dotProduct_comm ..))
  have n0 (u : S × M × M → ℝ) : nrm (prj 0 u) = nrm (res u) := by
    rw [← sq_eq_sq₀ (by positivity) (by positivity), ← dot_self, prj0, res_prj, dot_self]
  have key (u v) (g : res u ⬝ᵥ cl R *ᵥ res v ≤ s~1 * (nrm (res u) * nrm (res v))) : u ⬝ᵥ R *ᵥ v ≤ s~2 * (nrm u * nrm v) := by
    let N : Matrix (Fin 2 × Fin 2) (Fin 2 × Fin 2) ℝ := of fun i j => if i = 0 ∧ j = 0 then s~1 else κ * p~(i.1 + j.1) * p~(i.2 + j.2)
    have hN : ‖N‖ ≤ s~2 := schur (by simp [N, and_comm, add_comm]) (by positivity) (fun i => ![![1, s~4], ![s~4, s~5]] i.1 i.2)
      (by simp [Real.exp_pos]) (by simp [N, Fintype.sum_prod_type, abs_of_pos hκ]; /-> ⊢ (s~1 + κ * p~0 * p~1 * s~4 + (κ * p~1 * p~0 * s~4 + κ * p~1 * p~1 * s~5) ≤ s~2 ∧ κ * p~0 * p~1 + κ * p~0 * p~2 * s~4 + (κ * p~1 * p~1 * s~4 + κ * p~1 * p~2 * s~5) ≤ s~2 * s~4) ∧ κ * p~1 * p~0 + κ * p~1 * p~1 * s~4 + (κ * p~2 * p~0 * s~4 + κ * p~2 * p~1 * s~5) ≤ s~2 * s~4 ∧ κ * p~1 * p~1 + κ * p~1 * p~2 * s~4 + (κ * p~2 * p~1 * s~4 + κ * p~2 * p~2 * s~5) ≤ s~2 * s~5 -/ and_intros <;> linarith only [c1, c2, c3])
    have e1 (u : S × M × M → ℝ) : ∑ i, prj i u = u := by ext; /-> x✝ : S × M × M  ⊢ (∑ i, prj i u) x✝ = u x✝ -/ simp [prj]
    have e2 (u : S × M × M → ℝ) : nrm u = nrm fun i => nrm (prj i u) := by
      rw [← sq_eq_sq₀ (by positivity) (by positivity)]; simp only [nrm_sq]; rw [sum_comm]; /-> ⊢ ∑ i, u i ^ 2 = ∑ y, ∑ x, prj x u y ^ 2 -/ simp [prj]
    conv_lhs => rw [← e1 u, ← e1 v, sum_dotProduct, mulVec_sum]; simp only [dotProduct_sum]
    --> ⊢ ∑ x, ∑ i, prj x u ⬝ᵥ R *ᵥ prj i v ≤ s~2 * (nrm u * nrm v)
    grw [e2, e2 v, ← hN, ← bil_le N]
    --> ⊢ ∑ x, ∑ i, prj x u ⬝ᵥ R *ᵥ prj i v ≤ (fun i => nrm (prj i u)) ⬝ᵥ N *ᵥ fun i => nrm (prj i v)
    conv_rhs => simp only [dotProduct, mulVec, mul_sum, mul_left_comm (nrm _), N, of_apply]
    --> ⊢ ∑ x, ∑ i, prj x u ⬝ᵥ R *ᵥ prj i v ≤ ∑ i, ∑ x, (if i = 0 ∧ x = 0 then s~1 else κ * p~(↑i.1 + ↑x.1) * p~(↑i.2 + ↑x.2)) * (nrm (prj i u) * nrm (prj x v))
    gcongr with i _ j; split_ifs with e
    --> c6 : 2.0001 * w + 2500 * e✝ ^ 2 ≤ (N✝ - w) * (0.9999 - s~0)
    --> c11 : e✝ ^ 2 + (2 - s~2 - s~3) * q < (1 - s~2 * s~3) * N✝;  v3 : nrm (R *ᵥ v✝ - v✝) ≤ e✝
    --> i : Fin 2 × Fin 2;  a✝¹ : i ∈ univ;  j : Fin 2 × Fin 2;  a✝ : j ∈ univ;  e : i = 0 ∧ j = 0
    --> ⊢ prj i u ⬝ᵥ R *ᵥ prj j v ≤ s~1 * (nrm (prj i u) * nrm (prj j v))
    · simpa only [e, e0, n0]
    --> c6 : 2.0001 * w + 2500 * e✝ ^ 2 ≤ (N✝ - w) * (0.9999 - s~0)
    --> c11 : e✝ ^ 2 + (2 - s~2 - s~3) * q < (1 - s~2 * s~3) * N✝;  v3 : nrm (R *ᵥ v✝ - v✝) ≤ e✝
    --> i : Fin 2 × Fin 2;  a✝¹ : i ∈ univ;  j : Fin 2 × Fin 2;  a✝ : j ∈ univ;  e : ¬(i = 0 ∧ j = 0)
    --> ⊢ prj i u ⬝ᵥ R *ᵥ prj j v ≤ κ * p~(↑i.1 + ↑j.1) * p~(↑i.2 + ↑j.2) * (nrm (prj i u) * nrm (prj j v))
    grw [← Dom.norm H h k a (blk_symm b _) (blk_symm b _) hn (Z.x _ (by omega)) (Z.x _ (by omega)) (by positivity), ← bil_le]
    --> ⊢ prj i u ⬝ᵥ R *ᵥ prj j v ≤ prj i u ⬝ᵥ strip K l r (blk B (↑i.1 + ↑j.1)) (blk B (↑i.2 + ↑j.2)) *ᵥ prj j v
    simp only [dotProduct, mulVec, mul_sum, prj]; gcongr 2
    --> a✝³ : i✝¹ ∈ univ;  e : ¬(i✝¹ = 0 ∧ j = 0);  i✝ : S × M × M;  a✝¹ : i✝ ∈ univ;  i : S × M × M
    --> ⊢ (if (deg i✝.2.1, deg i✝.2.2) = i✝¹ then u i✝ else 0) * (R i✝ i * if (deg i.2.1, deg i.2.2) = j then v i else 0) ≤ (if (deg i✝.2.1, deg i✝.2.2) = i✝¹ then u i✝ else 0) * (strip K l r (blk B (↑i✝¹.1 + ↑j.1)) (blk B (↑i✝¹.2 + ↑j.2)) i✝ i * if (deg i.2.1, deg i.2.2) = j then v i else 0)
    split_ifs with a b <;> subst_vars <;> simp [R, strip, blk]
  have cm (u v) : u ⬝ᵥ R *ᵥ v = v ⬝ᵥ R *ᵥ u := by rw [dotProduct_mulVec, ← mulVec_transpose, sy.eq, dotProduct_comm]
  have lo : s~0 ≤ ‖cl R‖ := by
    have z : res (v - prj 0 v) = 0 := sub_eq_zero.2 (res_prj v).symm
    have a := key (prj 0 v - v) (v - prj 0 v) (by rw [z]; simp; /-> ⊢ 0 ≤ s~1 * (nrm (res (prj 0 v - v)) * nrm 0) -/ positivity)
    --> a : (prj 0 v - v) ⬝ᵥ R *ᵥ (v - prj 0 v) ≤ s~2 * (nrm (prj 0 v - v) * nrm (v - prj 0 v))
    have b := e0 v v ▸ n0 v ▸ bil_le (cl R) (res v) (res v)
    --> b : prj 0 v ⬝ᵥ R *ᵥ prj 0 v ≤ ‖cl R‖ * (nrm (prj 0 v) * nrm (prj 0 v))
    have c := sq_nonneg (nrm (prj 0 v + prj 0 v - v + (5000 : ℝ) • (R *ᵥ v - v)))
    --> c : 0 ≤ nrm (prj 0 v + prj 0 v - v + 5000 • (R *ᵥ v - v)) ^ 2
    have d : prj 0 v ⬝ᵥ v = prj 0 v ⬝ᵥ prj 0 v := by simp [prj0]
    grw [c4, nrm_comm] at a; simp only [← sq] at a b
    --> a : (prj 0 v - v) ⬝ᵥ R *ᵥ (v - prj 0 v) ≤ 1 * nrm (v - prj 0 v) ^ 2
    --> b : prj 0 v ⬝ᵥ R *ᵥ prj 0 v ≤ ‖cl R‖ * nrm (prj 0 v) ^ 2
    have f : N - w ≤ nrm (prj 0 v) ^ 2 ∧ nrm (prj 0 v) ^ 2 * (0.9999 - ‖cl R‖) ≤ 2.0001 * w + 2500 * e ^ 2 := by
      grw [v1, ← v3, ← v4]
      --> ⊢ nrm v ^ 2 - nrm (v - prj 0 v) ^ 2 ≤ nrm (prj 0 v) ^ 2 ∧ … ≤ 2.0001 * nrm (v - prj 0 v) ^ 2 + 2500 * nrm (R *ᵥ v - v) ^ 2
      simp only [← dot_self, mulVec_sub, dotProduct_add, add_dotProduct, dotProduct_sub, sub_dotProduct, dotProduct_smul, smul_dotProduct,
        neg_dotProduct, smul_eq_mul, cm v (prj 0 v), dotProduct_comm (R *ᵥ v), dotProduct_comm v (prj 0 v), d] at a b c ⊢
      --> a : prj 0 v ⬝ᵥ R *ᵥ v - v ⬝ᵥ R *ᵥ v - (prj 0 v ⬝ᵥ R *ᵥ prj 0 v - prj 0 v ⬝ᵥ R *ᵥ v) ≤ 1 * (v ⬝ᵥ v - prj 0 v ⬝ᵥ prj 0 v - (prj 0 v ⬝ᵥ prj 0 v - prj 0 v ⬝ᵥ prj 0 v))
      --> b : prj 0 v ⬝ᵥ R *ᵥ prj 0 v ≤ ‖cl R‖ * prj 0 v ⬝ᵥ prj 0 v
      --> ⊢ v ⬝ᵥ v - (v ⬝ᵥ v - prj 0 v ⬝ᵥ prj 0 v - (prj 0 v ⬝ᵥ prj 0 v - prj 0 v ⬝ᵥ prj 0 v)) ≤ prj 0 v ⬝ᵥ prj 0 v ∧ prj 0 v ⬝ᵥ prj 0 v * (0.9999 - ‖cl R‖) ≤ 2.0001 * (v ⬝ᵥ v - prj 0 v ⬝ᵥ prj 0 v - (prj 0 v ⬝ᵥ prj 0 v - prj 0 v ⬝ᵥ prj 0 v)) + 2500 * (R *ᵥ v ⬝ᵥ R *ᵥ v - v ⬝ᵥ R *ᵥ v - (v ⬝ᵥ R *ᵥ v - v ⬝ᵥ v))
      constructor <;> linarith only [a, b, c]
    have := (sq_nonneg _).trans v4
    --> this : 0 ≤ w
    have : 0 ≤ 0.9999 - s~0 := nonneg_of_mul_nonneg_right (c6.trans' (by positivity)) (sub_pos.2 c5)
    grw [f.1, ← f.2] at c6
    --> c6 : nrm (prj 0 v) ^ 2 * (0.9999 - ‖cl R‖) ≤ nrm (prj 0 v) ^ 2 * (0.9999 - s~0)
    linarith only [le_of_mul_le_mul_left c6 ((sub_pos.2 c5).trans_le f.1)]
  obtain ⟨z, hz⟩ := gap_sym (β := s~1) (l := s~0 ^ 4) hu (st inv.1 Z.inv.1) (st inv.2 Z.inv.2) two_ne_zero (by positivity)
    (by grw [lo, ← pow_mul]) (tm_one.symm.trans_le (by simpa using m4 0 u.zero_le)) (m4 u le_rfl) (by rwa [← pow_mul])
  --> z : S → ℝ;  hz : ∀ (u : S → ℝ), u ⬝ᵥ z = 0 → nrm (u ᵥ* cl R) ≤ s~1 * nrm u
  have g : Gap R s~2 := by
    refine ⟨prj 0 (z ·.1), fun u e => ?_⟩
    --> Z : Blocks A B u✝ p;  hu : u✝ ≤ 1;  H4 : ∀ k ≤ u✝, 0 ≤ t k ∧ Dom K A l r (τ 1 ^ k) 4 (t k)
    --> inv : τ 1 ^ u✝ ∈ stab K ∧ δ ^ u✝ ∈ stab K;  c6 : 2.0001 * w + 2500 * e✝ ^ 2 ≤ (N - w) * (0.9999 - s~0)
    --> c7 : t 0 * p~3 < 2 * s~0 ^ 4 ∧ t 0 * p~3 ≤ s~0 ^ 4 + 6 * s~1 ^ 4 ∧ t 0 * p~3 + 6 * (t u✝ * p~(3 + u✝)) ≤ 7 * (s~0 ^ 4 + s~1 ^ 4)
    --> c11 : e✝ ^ 2 + (2 - s~2 - s~3) * q < (1 - s~2 * s~3) * N;  v3 : nrm (R *ᵥ v - v) ≤ e✝
    --> m4 : ∀ k ≤ u✝, tm (cl R) 2 ((τ 1 ^ k) ^ 4) ≤ t k * p~(3 + k);  u : S × M × M → ℝ
    --> e : (u ⬝ᵥ prj 0 fun x => z x.1) = 0  ⊢ nrm (u ᵥ* R) ≤ s~2 * nrm u
    rw [dotProduct_comm, prj0, dotProduct_comm] at e
    --> e : (res u ⬝ᵥ res fun x => z x.1) = 0
    have := key u (u ᵥ* R) (by grw [dotProduct_mulVec, dot_le, hz _ e, mul_assoc])
    --> this : u ⬝ᵥ R *ᵥ u ᵥ* R ≤ s~2 * (nrm u * nrm (u ᵥ* R))
    rw [dotProduct_mulVec, dot_self] at this; /-> this : nrm (u ᵥ* R) ^ 2 ≤ s~2 * (nrm u * nrm (u ᵥ* R)) -/ nlinarith only [this, show 0 ≤ s~2 * nrm u by positivity]
  refine ⟨g, c8, g.temple (by positivity) c8 v v ?_⟩
  --> ⊢ nrm (v ᵥ* R) ^ 2 + nrm (R *ᵥ v) ^ 2 + s~3 * s~2 * (nrm v ^ 2 + nrm v ^ 2) < 2 * (s~3 + s~2) * v ⬝ᵥ R *ᵥ v
  grw [v1, ← v2, ← v3] at c11
  --> c11 : nrm (R *ᵥ v - v) ^ 2 + (2 - s~2 - s~3) * v ⬝ᵥ R *ᵥ v < (1 - s~2 * s~3) * nrm v ^ 2
  simp only [← dot_self, dotProduct_sub, sub_dotProduct, dotProduct_comm _ v, ← mulVec_transpose, sy.eq] at c11 ⊢
  --> c11 : R *ᵥ v ⬝ᵥ R *ᵥ v - v ⬝ᵥ R *ᵥ v - (v ⬝ᵥ R *ᵥ v - v ⬝ᵥ v) + (2 - s~2 - s~3) * v ⬝ᵥ R *ᵥ v < (1 - s~2 * s~3) * v ⬝ᵥ v
  --> ⊢ R *ᵥ v ⬝ᵥ R *ᵥ v + R *ᵥ v ⬝ᵥ R *ᵥ v + s~3 * s~2 * (v ⬝ᵥ v + v ⬝ᵥ v) < 2 * (s~3 + s~2) * v ⬝ᵥ R *ᵥ v
  linarith only [c11]

end Q
end
end

section -- A.Ctm

/-! Corner transfer matrices give trial vectors for the strips. -/
noncomputable section
namespace Q
open Matrix Finset
open scoped Matrix.Norms.L2Operator
 set_option autoImplicit false set_option maxHeartbeats 400000
section
variable {I J K : Type} [Fintype I] [Fintype J] [Fintype K] (X Y : Matrix I J ℝ)
def flat (p : I × J) : ℝ := X p.1 p.2
notation:max "fro" X:max => nrm (flat X)
lemma fro_sq : fro X ^ 2 = ∑ i, ∑ j, X i j ^ 2 := (nrm_sq _).trans (Fintype.sum_prod_type _)
lemma flat_dot : flat X ⬝ᵥ flat Y = (X * Yᵀ).trace := Fintype.sum_prod_type _
lemma fro_trace : fro X ^ 2 = (X * Xᵀ).trace := by rw [← dot_self, flat_dot]
lemma nrm_eq {u : I → ℝ} {v : J → ℝ} (h : nrm u ^ 2 = nrm v ^ 2) : nrm u = nrm v := by simpa using h
lemma fro_tr : fro Xᵀ = fro X := nrm_eq (by rw [fro_sq, fro_sq, sum_comm]; /-> ⊢ ∑ y, ∑ x, Xᵀ x y ^ 2 = ∑ i, ∑ j, X i j ^ 2 -/ rfl)
lemma fro_add : fro (X + Y) ≤ fro X + fro Y := nrm_add (flat X) (flat Y)
lemma fro_sub : fro (X - Y) ≤ fro X + fro Y := nrm_sub (flat X) (flat Y)
lemma fro_cross (Y : Matrix K J ℝ) : fro (X * Yᵀ) ^ 2 = flat (Xᵀ * X) ⬝ᵥ flat (Yᵀ * Y) := by
  rw [fro_trace, flat_dot, Matrix.mul_assoc Xᵀ, trace_mul_comm Xᵀ]; /-> ⊢ (X * Yᵀ * (X * Yᵀ)ᵀ).trace = (X * (Yᵀ * Y)ᵀ * Xᵀ).trace -/ simp [Matrix.mul_assoc]
lemma fro_gram : fro (X * Xᵀ) = fro (Xᵀ * X) := nrm_eq (by rw [fro_cross, dot_self])
lemma gram_add : fro ((X + Y) * (X + Y)ᵀ) ≤ 2 * (fro (X * Xᵀ) + fro (Y * Yᵀ)) := by
  have (X Y : Matrix I J ℝ) : 2 * fro (X * Yᵀ) ≤ fro (X * Xᵀ) + fro (Y * Yᵀ) :=
    le_of_sq (by grw [mul_pow, fro_cross, dot_le, fro_gram, fro_gram, ← four_mul_le_sq_add]; /-> ⊢ 2 ^ 2 * (fro(Xᵀ * X) * fro(Yᵀ * Y)) ≤ 4 * fro(Xᵀ * X) * fro(Yᵀ * Y) -/ linarith)
  grw [transpose_add, Matrix.add_mul, Matrix.mul_add, Matrix.mul_add, fro_add, fro_add, fro_add]; /-> ⊢ fro(X * Xᵀ) + fro(X * Yᵀ) + (fro(Y * Xᵀ) + fro(Y * Yᵀ)) ≤ 2 * (fro(X * Xᵀ) + fro(Y * Yᵀ)) -/ linarith [this X Y, this Y X]
lemma nrm_lin {f u v : I → ℝ} {a : ℝ} (h : ∀ i, |f i| ≤ u i + a * v i) (p : 0 ≤ a) : nrm f ≤ nrm u + a * nrm v := by
  grw [nrm_mono (v := u + a • v) h, nrm_add, nrm_smul, abs_of_nonneg p]
variable [DecidableEq J] [DecidableEq K]
lemma fro_mul (Y : Matrix J K ℝ) : fro (X * Y) ≤ ‖Y‖ * fro X := le_of_sq (by
  --> ⊢ fro(X * Y) ^ 2 ≤ (‖Y‖ * fro X) ^ 2
  rw [mul_pow, fro_sq, fro_sq, mul_sum]; gcongr 1 with i
  --> i : I;  a✝ : i ∈ univ  ⊢ ∑ j, (X * Y) i j ^ 2 ≤ ‖Y‖ ^ 2 * ∑ j, X i j ^ 2
  grw [← nrm_sq, ← nrm_sq, ← mul_pow, ← nrm_vecMul]; /-> ⊢ nrm ((X * Y) i) ^ 2 ≤ nrm (X i ᵥ* Y) ^ 2 -/ rfl)
lemma fro_mul' (X : Matrix K J ℝ) (Y : Matrix J I ℝ) : fro (X * Y) ≤ ‖X‖ * fro Y := by
  grw [← fro_tr, transpose_mul, fro_mul, norm_tr, fro_tr]
lemma gram_mul (X : Matrix K J ℝ) (Y : Matrix J I ℝ) : fro (X * Y * (X * Y)ᵀ) ≤ ‖X‖ ^ 2 * fro (Y * Yᵀ) := by
  grw [transpose_mul, ← Matrix.mul_assoc, fro_mul, Matrix.mul_assoc, fro_mul', norm_tr, sq, mul_assoc]
end

variable {O E F M L : Type} [Fintype L] [DecidableEq L] [Fintype O] [Fintype E] [Fintype F] [Fintype M] [DecidableEq O] [DecidableEq E] [DecidableEq F] [DecidableEq M]
notation "dg" => Matrix.diagonal
section
variable (A : Matrix O E ℝ) (X Y : Lnk O E M L) (x : O)
def msk : Lnk O E M L := of fun p q => A p.1 q.1 * X p q
def Dg : Link E E L := dg fun q => √(A x q.1)
def row : Matrix M (E × L) ℝ := of fun α q => X (x, α) q * √(A x q.1)
def en : ℝ := ∑ p, ∑ q, A p.1 q.1 * X p q ^ 2
def Φ (P : E × L → ℝ) (x : O) : Matrix M M ℝ := of fun α β => ∑ q, A x q.1 * P q * (X (x, α) q * X (x, β) q)
lemma en_tr : en Aᵀ Xᵀ = en A X := sum_comm
lemma row_dg (c : O × M → ℝ) : row A (dg c * X) x = (dg fun α => c (x, α)) * row A X x := by ext; /-> i✝ : M;  j✝ : E × L  ⊢ row A (dg c * X) x i✝ j✝ = ((dg fun α => c (x, α)) * row A X x) i✝ j✝ -/ simp [row, mul_assoc]
lemma row_sub : row A (X - Y) x = row A X x - row A Y x := by ext; /-> i✝ : M;  j✝ : E × L  ⊢ row A (X - Y) x i✝ j✝ = (row A X x - row A Y x) i✝ j✝ -/ simp [row, sub_mul]
variable {A} (h : ∀ x y, 0 ≤ A x y)
include h
lemma row_mul (B : Matrix O F ℝ) {N} [Fintype N] [DecidableEq N] (Y : Lnk E F L N) : row A X x * (Dg (L := L) A x * Y * Dg (L := N) B x) = row B (msk A X * Y) x := by
  have : row A X x * Dg (L := L) A x = (msk A X).submatrix (x, ·) id := by
    ext; simp [row, Dg, msk]; /-> i✝ : M;  j✝ : E × L  ⊢ X (x, i✝) j✝ * √(A x j✝.1) * √(A x j✝.1) = A x j✝.1 * X (x, i✝) j✝ -/ rw [mul_assoc, Real.mul_self_sqrt (h ..), mul_comm]
  rw [← Matrix.mul_assoc, ← Matrix.mul_assoc, this]; ext; /-> i✝ : M;  j✝ : F × N  ⊢ (submatrix (msk A X) (fun x_1 => (x, x_1)) id * Y * Dg B x) i✝ j✝ = row B (msk A X * Y) x i✝ j✝ -/ exact mul_diagonal ..
lemma row_en : (nrm fun x => fro (row A X x)) ^ 2 = en A X := by
  rw [nrm_sq, en, Fintype.sum_prod_type]; /-> ⊢ ∑ i, fro(row A X i) ^ 2 = ∑ x, ∑ y, ∑ q, A (x, y).1 q.1 * X (x, y) q ^ 2 -/ simp [fro_sq, row, mul_pow, h, mul_comm]
lemma row_Φ (c) : row A (X * dg c) x * (row A (X * dg c) x)ᵀ = Φ A X (c · ^ 2) x := by
  ext; refine sum_congr rfl fun _ _ => ?_; simp [row]; ring_nf; rw [Real.sq_sqrt (h ..)]; /-> i✝ j✝ : M;  x✝¹ : E × L;  x✝ : x✝¹ ∈ univ  ⊢ X (x, i✝) x✝¹ * c x✝¹ ^ 2 * A x x✝¹.1 * X (x, j✝) x✝¹ = X (x, i✝) x✝¹ * c x✝¹ ^ 2 * X (x, j✝) x✝¹ * A x x✝¹.1 -/ ring
lemma Dg_le : ‖Dg (L := L) A x‖ ^ 2 ≤ ‖A x‖ := by
  rw [Dg, l2_opNorm_diagonal, ← Real.le_sqrt (by simp) (by simp), pi_norm_le_iff_of_nonneg (by simp)]
  --> ⊢ ∀ (i : E × L), ‖√(A x i.1)‖ ≤ √‖A x‖
  intro i; grw [← norm_le_pi_norm _ i.1]; /-> i : E × L  ⊢ ‖√(A x i.1)‖ ≤ √‖A x i.1‖ -/ simp [abs_of_nonneg, h]
omit h
lemma en_le {a} (h : ∀ x y, A x y ≤ a) : en A X ≤ a * fro X ^ 2 := by simp only [en, fro_sq, mul_sum]; gcongr; /-> p : O × M;  a✝¹ : p ∈ univ;  q : E × L;  a✝ : q ∈ univ  ⊢ A p.1 q.1 ≤ a -/ apply h
end

structure Ctm (O E M L : Type) extends Mod O E where
  Γd : Lnk O E M L
  Γo : Link O O M
  Γe : Link E E L
  co : O × M → ℝ
  ce : E × L → ℝ
  so : Γo.IsSymm
  se : Γe.IsSymm
  po : ∀ i, 0 < co i
  pe : ∀ i, 0 < ce i
namespace Ctm
variable (m : Ctm O E M L) (x : O)
def rev : Ctm E O L M := ⟨m.flip, m.Γdᵀ, m.Γe, m.Γo, m.ce, m.co, m.se, m.so, m.pe, m.po⟩
def Gm := msk m.A m.Γd * dg m.ce * msk m.e m.Γe
def Td := msk m.o m.Γo * dg m.co * m.Gm
def Tc := msk m.A m.Γd * dg m.ce * m.Gmᵀ
def Bd := dg m.co * (m.Γd * dg m.ce)
def Bz := dg m.co * (m.Γo * dg m.co)
def Z22 : ℝ := (m.Tc * msk m.o m.Bz).trace
def Vd := row m.A (m.Γd * dg m.ce) x
def Vz := row m.o (m.Γo * dg m.co) x
def Ud := (dg fun α => (m.co (x, α))⁻¹) * m.Vd x
def Cx := Dg (L := M) m.o x * m.Gm * Dg (L := L) m.A x
def Δ := m.Cx x - (m.Vz x)ᵀ * m.Ud x
def r0 := Φ m.o m.Γo (m.co · ^ 2) x - dg fun α => m.co (x, α) ^ 2
@[simp] lemma msk_dg (A) (X : Lnk O E M L) (c : E × L → ℝ) : msk A (X * dg c) = msk A X * dg c := by ext; /-> i✝ : O × M;  j✝ : E × L  ⊢ msk A (X * dg c) i✝ j✝ = (msk A X * dg c) i✝ j✝ -/ simp [msk, mul_assoc]
@[simp] lemma dg_msk (A) (X : Lnk O E M L) (c : O × M → ℝ) : msk A (dg c * X) = dg c * msk A X := by ext; /-> i✝ : O × M;  j✝ : E × L  ⊢ msk A (dg c * X) i✝ j✝ = (dg c * msk A X) i✝ j✝ -/ simp [msk, mul_left_comm]
@[simp] lemma Fo_tr : (msk m.o m.Γo)ᵀ = msk m.o m.Γo := by ext; /-> i✝ j✝ : O × M  ⊢ (msk m.o m.Γo)ᵀ i✝ j✝ = msk m.o m.Γo i✝ j✝ -/ exact congr($(m.os ..) * $(m.so.apply ..))
@[simp] lemma Fe_tr : (msk m.e m.Γe)ᵀ = msk m.e m.Γe := m.rev.Fo_tr
@[simp] lemma msk_tr (A) (X : Lnk O E M L) : msk Aᵀ Xᵀ = (msk A X)ᵀ := rfl
lemma rev_Td : m.rev.Td = m.Tdᵀ := by simp [Td, Gm, rev, Mod.flip, Matrix.mul_assoc]
lemma rev_Bd : m.rev.Bd = m.Bdᵀ := by simp [Bd, rev, Matrix.mul_assoc]
lemma Z22_eq : m.Z22 = (m.Td * (msk m.A m.Bd)ᵀ).trace := by
  rw [Z22, Bz, dg_msk, ← Matrix.mul_assoc, trace_mul_comm]; /-> ⊢ (msk m.o (m.Γo * dg m.co) * (m.Tc * dg m.co)).trace = (m.Td * (msk m.A m.Bd)ᵀ).trace -/ simp [Tc, Td, Bd, Gm, Matrix.mul_assoc]
lemma rev_Z22 : m.rev.Z22 = m.Z22 := by
  rw [Z22_eq, Z22_eq, rev_Td, rev_Bd]; /-> ⊢ (m.Tdᵀ * (msk m.rev.A m.Bdᵀ)ᵀ).trace = (m.Td * (msk m.A m.Bd)ᵀ).trace -/ exact trace_transpose_mul m.Td (msk m.A m.Bd)ᵀ
lemma resid : fro ((m.Cx x)ᵀ * m.Cx x - (m.Vd x)ᵀ * m.Vd x) ≤
    fro (m.Δ x * (m.Δ x)ᵀ) + 2 * ‖m.Ud x‖ * fro (row m.A (m.Td - m.Bd) x) + ‖m.Ud x‖ ^ 2 * fro (m.r0 x) := by
  have a : m.Vd x = (dg fun α => m.co (x, α)) * m.Ud x := by ext; /-> i✝ : M;  j✝ : E × L  ⊢ m.Vd x i✝ j✝ = ((dg fun α => m.co (x, α)) * m.Ud x) i✝ j✝ -/ simp [Ud, (m.po _).ne']
  have b : row m.A (m.Td - m.Bd) x = m.Vz x * m.Cx x - (dg fun α => m.co (x, α)) * m.Vd x := by
    rw [row_sub, Bd, row_dg, Vz, Cx, row_mul _ _ m.o0, msk_dg]; /-> ⊢ row m.A m.Td x - (dg fun α => m.co (x, α)) * row m.A (m.Γd * dg m.ce) x = row m.A (msk m.o m.Γo * dg m.co * m.Gm) x - (dg fun α => m.co (x, α)) * m.Vd x -/ rfl
  have c : m.r0 x = m.Vz x * (m.Vz x)ᵀ - (dg fun α => m.co (x, α)) ^ 2 := by rw [Vz, row_Φ _ _ m.o0, diagonal_pow]; /-> ⊢ m.r0 x = Φ m.o m.Γo (fun x => m.co x ^ 2) x - dg ((fun α => m.co (x, α)) ^ 2) -/ rfl
  have : (m.Cx x)ᵀ * m.Cx x - (m.Vd x)ᵀ * m.Vd x = (m.Δ x)ᵀ * m.Δ x + (m.Ud x)ᵀ * row m.A (m.Td - m.Bd) x +
      (row m.A (m.Td - m.Bd) x)ᵀ * m.Ud x - (m.Ud x)ᵀ * m.r0 x * m.Ud x := by
    simp only [b, c, a, Δ, sq, transpose_mul, transpose_sub, transpose_transpose, diagonal_transpose, Matrix.mul_sub, Matrix.sub_mul, Matrix.mul_assoc]
    abel
  grw [this, fro_sub, fro_add, fro_add, fro_gram, fro_mul _ (m.Ud x), fro_mul _ (m.Ud x), fro_mul' (m.Ud x)ᵀ, fro_mul' (m.Ud x)ᵀ, norm_tr, fro_tr]
  --> ⊢ fro((m.Δ x)ᵀ * m.Δ x) + ‖m.Ud x‖ * fro(row m.A (m.Td - m.Bd) x) + ‖m.Ud x‖ * fro(row m.A (m.Td - m.Bd) x) + ‖m.Ud x‖ * (‖m.Ud x‖ * fro(m.r0 x)) ≤ fro((m.Δ x)ᵀ * m.Δ x) + … + ‖m.Ud x‖ ^ 2 * fro(m.r0 x)
  linarith

def K1 := sand (flat m.A) (fun s t => m.o s.1 t.1 * m.e s.2 t.2) (flat m.A)
def K2 : Matrix (O × E × E) (O × E × E) ℝ := of fun s t =>
  √(m.A s.1 s.2.1) * √(m.A s.1 s.2.2) * (m.o s.1 t.1 * m.e s.2.1 t.2.1 * m.e s.2.2 t.2.2) * (√(m.A t.1 t.2.1) * √(m.A t.1 t.2.2))
abbrev R1 := strip m.K1 (·.1) (·.2) m.Γo m.Γe
abbrev R2 := strip m.K2 (·.2.1) (·.2.2) m.Γe m.Γe
lemma K1_symm : m.K1.IsSymm := .ext fun s t => by simp [K1, sand, m.os s.1, m.es s.2]; /-> ⊢ √(flat m.A t) * (m.o t.1 s.1 * m.e t.2 s.2) * √(flat m.A s) = √(flat m.A s) * (m.o t.1 s.1 * m.e t.2 s.2) * √(flat m.A t) -/ ring
lemma K2_symm : m.K2.IsSymm := .ext fun s t => by simp [K2, m.os s.1, m.es s.2.1, m.es s.2.2]; /-> ⊢ √(m.A t.1 t.2.1) * √(m.A t.1 t.2.2) * (m.o t.1 s.1 * m.e t.2.1 s.2.1 * m.e t.2.2 s.2.2) * (√(m.A s.1 s.2.1) * √(m.A s.1 s.2.2)) = √(m.A s.1 s.2.1) * √(m.A s.1 s.2.2) * (m.o t.1 s.1 * m.e t.2.1 s.2.1 * m.e t.2.2 s.2.2) * (√(m.A t.1 t.2.1) * √(m.A t.1 t.2.2)) -/ ring
lemma Gm_apply (p q) : m.Gm p q = ∑ r, √(m.A p.1 r.1) ^ 2 * m.Γd p r * m.ce r * (m.e q.1 r.1 * m.Γe q r) := by
  rw [Gm, ← Fe_tr, mul_apply]; /-> ⊢ ∑ j, (msk m.A m.Γd * dg m.ce) p j * (msk m.e m.Γe)ᵀ j q = … -/ simp [msk, m.A0]
lemma R1_ge : m.Z22 ≤ ‖m.R1‖ * en m.A m.Bd := by
  let v (p : (O × E) × M × L) := √(flat m.A p.1) * m.Bd (p.1.1, p.2.1) (p.1.2, p.2.2)
  have e (p q) : msk m.A m.Bd p q = √(m.A p.1 q.1) ^ 2 * m.Bd p q := by simp [msk, m.A0]
  convert bil_le m.R1 v v using 2
  --> ⊢ m.Z22 = v ⬝ᵥ m.R1 *ᵥ v
  · rw [Z22_eq, ← flat_dot]
    --> ⊢ flat m.Td ⬝ᵥ flat (msk m.A m.Bd) = v ⬝ᵥ m.R1 *ᵥ v
    simp only [dotProduct, mulVec, flat, e, Td, mul_apply (N := m.Gm), Gm_apply, v]
    --> ⊢ ∑ x, (∑ x_1, (msk m.o m.Γo * dg m.co) x.1 x_1 * ∑ r, √(m.A x_1.1 r.1) ^ 2 * m.Γd x_1 r * m.ce r * (m.e x.2.1 r.1 * m.Γe x.2 r)) * (√(m.A x.1.1 x.2.1) ^ 2 * m.Bd x.1 x.2) = ∑ i, √(m.A i.1.1 i.1.2) * m.Bd (i.1.1, i.2.1) (i.1.2, i.2.2) * ∑ i_1, m.R1 i i_1 * (√(m.A i_1.1.1 i_1.1.2) * m.Bd (i_1.1.1, i_1.2.1) (i_1.1.2, i_1.2.2))
    simp only [Bd, mul_diagonal, diagonal_mul, mul_sum, sum_mul, strip, K1, sand, msk, flat]
    resum (((x, a), y, b), (z, c), w, d) (((x, y), a, b), (z, w), c, d)
  --> ⊢ en m.A m.Bd = nrm v * nrm v
  · rw [← row_en _ m.A0, ← sq]; simp only [nrm_sq, v, flat, row]; /-> ⊢ ∑ i, ∑ i_1, of (fun α q => m.Bd (i, α) q * √(m.A i q.1)) i_1.1 i_1.2 ^ 2 = ∑ i, (√(m.A i.1.1 i.1.2) * m.Bd (i.1.1, i.2.1) (i.1.2, i.2.2)) ^ 2 -/ resum (x, a, y, b) ((x, y), a, b)
def vec2 (f : O → Link E E L) (p : (O × E × E) × L × L) : ℝ := f p.1.1 (p.1.2.1, p.2.1) (p.1.2.2, p.2.2)
lemma vec2_dot (f g : O → Link E E L) : vec2 f ⬝ᵥ vec2 g = ∑ x, flat (f x) ⬝ᵥ flat (g x) := by
  unfold dotProduct vec2 flat; /-> ⊢ ∑ i, f i.1.1 (i.1.2.1, i.2.1) (i.1.2.2, i.2.2) * g i.1.1 (i.1.2.1, i.2.1) (i.1.2.2, i.2.2) = ∑ x, ∑ i, f x i.1 i.2 * g x i.1 i.2 -/ resum ((x, y, z), a, b) (x, (y, a), z, b)
lemma vec2_nrm (f : O → Link E E L) : nrm (vec2 f) = nrm fun x => fro (f x) :=
  nrm_eq (by rw [← dot_self, vec2_dot, nrm_sq]; /-> ⊢ ∑ x, flat (f x) ⬝ᵥ flat (f x) = ∑ i, fro(f i) ^ 2 -/ simp only [dot_self])
lemma R2_vec : m.R2 *ᵥ vec2 (fun x => (m.Vd x)ᵀ * m.Vd x) = vec2 fun x => (m.Cx x)ᵀ * m.Cx x := by
  ext p
  --> p : (O × E × E) × L × L
  --> ⊢ (m.R2 *ᵥ vec2 fun x => (m.Vd x)ᵀ * m.Vd x) p = vec2 (fun x => (m.Cx x)ᵀ * m.Cx x) p
  have this (y) : m.o p.1.1 y = Dg (L := Unit) m.o p.1.1 (y, ()) (y, ()) ^ 2 := by simp [Dg, m.o0]
  simp only [mulVec, dotProduct, vec2, mul_apply, strip, K2, of_apply, this, transpose_apply]
  --> ⊢ ∑ x, √(m.A p.1.1 p.1.2.1) * √(m.A p.1.1 p.1.2.2) * (Dg m.o p.1.1 (x.1.1, ()) (x.1.1, ()) ^ 2 * m.e p.1.2.1 x.1.2.1 * m.e p.1.2.2 x.1.2.2) * (√(m.A x.1.1 x.1.2.1) * √(m.A x.1.1 x.1.2.2)) * m.Γe (p.1.2.1, p.2.1) (x.1.2.1, x.2.1) * m.Γe (p.1.2.2, p.2.2) (x.1.2.2, x.2.2) * ∑ j, m.Vd x.1.1 j (x.1.2.1, x.2.1) * m.Vd x.1.1 j (x.1.2.2, x.2.2) = ∑ j, m.Cx p.1.1 j (p.1.2.1, p.2.1) * m.Cx p.1.1 j (p.1.2.2, p.2.2)
  simp only [Vd, Cx, Dg, row, of_apply, mul_diagonal, diagonal_mul, Gm_apply, mul_sum, sum_mul, diagonal_apply_eq]
  resum (((x, y, z), a, b), c) ((x, c), (z, b), y, a)

variable [MulAction G O] [MulAction G E] [Nonempty O] [Nonempty E] [Zero M] [Zero L]
/-- The numerical facts about one side that a lower bound needs. -/
structure Low (u : ℕ) (p : ℕ → ℝ) : Prop extends Blocks m.o m.Γo u p where
  t : mom (R0 m.o m.Γo) 1 ≤ p~5
  n : p~6 ≤ ∑ i, m.co i ^ 4 ∧ ∑ i, m.co i ^ 4 ≤ p~7
  z : p~8 ≤ en m.o m.Bz ∧ en m.o m.Bz ≤ p~9
  w : ∑ i, (if i.2 = 0 then 0 else m.co i ^ 4) ≤ p~10
  e : (nrm fun x => fro (m.r0 x)) ≤ p~11
/-- The others that an upper bound needs. -/
structure High (p : ℕ → ℝ) : Prop where
  a : ∀ x y, m.o x y ≤ p~12
  U : Sup m.A m.Γd (m.ce · ^ 2) (m.co · ^ 2) p~13
  z : fro (m.Tc - m.Bz) ≤ p~14
  δ : (nrm fun x => fro (m.Δ x * (m.Δ x)ᵀ)) ≤ p~15
structure Mid (c : ℕ → ℝ) : Prop where
  d : c~0 ≤ en m.A m.Bd
  y : m.Z22 ≤ c~3
  e : fro (m.Td - m.Bd) ≤ c~4
  a : ∀ x y, m.A x y ≤ c~5
variable {m} {u : ℕ} {p q c : ℕ → ℝ}
lemma Mid.rev (h : m.Mid c) : m.rev.Mid c := ⟨m.rev_Bd ▸ h.d.trans (en_tr ..).ge, m.rev_Z22 ▸ h.y,
  by grw [rev_Td, rev_Bd, ← transpose_sub, fro_tr, h.e], fun _ _ => h.a ..⟩
lemma Low.trial (h : m.Low u p) : Trial (R0 m.o m.Γo) p~6 p~9 p~11 p~10 := by
  let v (i : O × M × M) := dg (fun α => m.co (i.1, α) ^ 2) i.2.1 i.2.2
  have : R0 m.o m.Γo *ᵥ v = fun i => Φ m.o m.Γo (m.co · ^ 2) i.1 i.2.1 i.2.2 := by
    ext; simp [mulVec, dotProduct, v, diagonal_apply, Fintype.sum_prod_type, Φ, strip]; congr! 2; /-> x✝² : O × M × M;  x✝¹ : O;  a✝¹ : x✝¹ ∈ univ;  x✝ : M;  a✝ : x✝ ∈ univ  ⊢ m.o x✝².1 x✝¹ * m.Γo (x✝².1, x✝².2.1) (x✝¹, x✝) * m.Γo (x✝².1, x✝².2.2) (x✝¹, x✝) * m.co (x✝¹, x✝) ^ 2 = m.o x✝².1 x✝¹ * m.co (x✝¹, x✝) ^ 2 * (m.Γo (x✝².1, x✝².2.1) (x✝¹, x✝) * m.Γo (x✝².1, x✝².2.2) (x✝¹, x✝)) -/ ring
  refine ⟨v, h.n.1.trans_eq ?_, h.z.2.trans_eq' ?_, h.e.trans_eq' (nrm_eq ?_), h.w.trans_eq' ?_⟩ <;> simp only [this, nrm_sq]
  --> ⊢ ∑ i, m.co i ^ 4 = ∑ i, v i ^ 2
  · simp [v, diagonal_apply, Fintype.sum_prod_type, ← pow_mul]
  --> ⊢ en m.o m.Bz = v ⬝ᵥ fun i => Φ m.o m.Γo (fun x => m.co x ^ 2) i.1 i.2.1 i.2.2
  · simp [v, diagonal_apply, Fintype.sum_prod_type, dotProduct, en, Bz, Φ, mul_sum]; congr! 4; /-> x✝³ : O;  a✝³ : x✝³ ∈ univ;  x✝² : M;  a✝² : x✝² ∈ univ;  x✝¹ : O;  a✝¹ : x✝¹ ∈ univ;  x✝ : M;  a✝ : x✝ ∈ univ  ⊢ m.o x✝³ x✝¹ * (m.co (x✝³, x✝²) * (m.Γo (x✝³, x✝²) (x✝¹, x✝) * m.co (x✝¹, x✝))) ^ 2 = m.co (x✝³, x✝²) ^ 2 * (m.o x✝³ x✝¹ * m.co (x✝¹, x✝) ^ 2 * (m.Γo (x✝³, x✝²) (x✝¹, x✝) * m.Γo (x✝³, x✝²) (x✝¹, x✝))) -/ ring
  --> ⊢ ∑ x, ∑ i, flat (m.r0 x) i ^ 2 = ∑ i, ((fun i => Φ m.o m.Γo (fun x => m.co x ^ 2) i.1 i.2.1 i.2.2) - v) i ^ 2
  · exact (Fintype.sum_prod_type' _).symm
  --> ⊢ (∑ i, if i.2 = 0 then 0 else m.co i ^ 4) = ∑ i, (v - prj 0 v) i ^ 2
  · simp only [Fintype.sum_prod_type]; congr! 2 with x _ α
    --> x : O;  a✝¹ : x ∈ univ;  α : M;  a✝ : α ∈ univ
    --> ⊢ (if α = 0 then 0 else m.co (x, α) ^ 4) = ∑ y, (v - prj 0 v) (x, α, y) ^ 2
    rw [Fintype.sum_eq_single α fun β e => by simp [prj, v, e.symm]]; /-> ⊢ (if α = 0 then 0 else m.co (x, α) ^ 4) = (v - prj 0 v) (x, α, α) ^ 2 -/ split <;> simp [prj, v, deg, ← pow_mul, *]
lemma High.trial (h : m.High p) (k : m.rev.High q) (l : m.Low u p) (r : m.rev.Low u q) (d : m.Mid c) :
    Trial m.R2 (c~0 ^ 2 / p~7) (2 * c~3 - p~8 + p~12 * p~14 ^ 2) (p~15 + 2 * √p~13 * (√c~5 * c~4) + p~13 * p~11) (2 * p~13 * q~13 * q~10) := by
  have U (x u) : nrm (u ᵥ* m.Vd x) ^ 2 ≤ p~13 * ∑ α, m.co (x, α) ^ 2 * u α ^ 2 := by
    refine (h.U x u).trans_eq' ?_
    --> ⊢ ∑ q, m.A x q.1 * (fun x => m.ce x ^ 2) q * (∑ α, u α * m.Γd (x, α) q) ^ 2 = nrm (u ᵥ* m.Vd x) ^ 2
    simp [nrm_sq, vecMul, dotProduct, Vd, row, ← mul_assoc, ← sum_mul, mul_pow, m.A0]; congr! 1; /-> x✝ : E × L;  a✝ : x✝ ∈ univ  ⊢ m.A x x✝.1 * m.ce x✝ ^ 2 * (∑ α, u α * m.Γd (x, α) x✝) ^ 2 = (∑ i, u i * m.Γd (x, i) x✝) ^ 2 * m.ce x✝ ^ 2 * m.A x x✝.1 -/ ring
  refine ⟨vec2 fun x => (m.Vd x)ᵀ * m.Vd x, ?_, ?_, ?_, ?_⟩
  --> ⊢ c~0 ^ 2 / p~7 ≤ nrm (vec2 fun x => (m.Vd x)ᵀ * m.Vd x) ^ 2
  · have : en m.A m.Bd = ∑ i, (m.Vd i.1 * (m.Vd i.1)ᵀ) i.2 i.2 * m.co i ^ 2 := by
      simp [Vd, row_Φ _ _ m.A0, Φ, en, Bd, sum_mul]; congr! 2; /-> x✝¹ : O × M;  a✝¹ : x✝¹ ∈ univ;  x✝ : E × L;  a✝ : x✝ ∈ univ  ⊢ m.A x✝¹.1 x✝.1 * (m.co x✝¹ * (m.Γd x✝¹ x✝ * m.ce x✝)) ^ 2 = m.A x✝¹.1 x✝.1 * m.ce x✝ ^ 2 * (m.Γd x✝¹ x✝ * m.Γd x✝¹ x✝) * m.co x✝¹ ^ 2 -/ ring
    grw [div_le_iff₀ (by positivity), d.d, this, sum_mul_sq_le_sq_mul_sq, ← l.n.2, vec2_nrm, nrm_sq]
    --> ⊢ (∑ i, (m.Vd i.1 * (m.Vd i.1)ᵀ) i.2 i.2 ^ 2) * ∑ i, (m.co i ^ 2) ^ 2 ≤ (∑ i, fro((m.Vd i)ᵀ * m.Vd i) ^ 2) * ∑ i, m.co i ^ 4
    simp only [← pow_mul, Nat.reduceMul, ← fro_gram, fro_sq]; rw [Fintype.sum_prod_type]
    --> ⊢ (∑ x, ∑ y, (m.Vd (x, y).1 * (m.Vd (x, y).1)ᵀ) (x, y).2 (x, y).2 ^ 2) * ∑ x, m.co x ^ 4 ≤ (∑ x, ∑ i, ∑ j, (m.Vd x * (m.Vd x)ᵀ) i j ^ 2) * ∑ x, m.co x ^ 4
    refine mul_le_mul_of_nonneg_right (sum_le_sum fun x _ => sum_le_sum fun α _ => ?_) (by positivity)
    --> x : O;  x✝¹ : x ∈ univ;  α : M;  x✝ : α ∈ univ
    --> ⊢ (m.Vd (x, α).1 * (m.Vd (x, α).1)ᵀ) (x, α).2 (x, α).2 ^ 2 ≤ ∑ j, (m.Vd x * (m.Vd x)ᵀ) α j ^ 2
    exact single_le_sum (f := ((m.Vd x * (m.Vd x)ᵀ) α · ^ 2)) (fun _ _ => sq_nonneg _) (mem_univ _)
  --> ⊢ ((vec2 fun x => (m.Vd x)ᵀ * m.Vd x) ⬝ᵥ m.R2 *ᵥ vec2 fun x => (m.Vd x)ᵀ * m.Vd x) ≤ 2 * c~3 - p~8 + p~12 * p~14 ^ 2
  · have this (x) : m.Vd x * (m.Cx x)ᵀ = row m.o m.Tc x := by rw [Tc, ← msk_dg, ← row_mul _ _ m.A0]; /-> ⊢ m.Vd x * (m.Cx x)ᵀ = row m.A (m.Γd * dg m.ce) x * (Dg m.A x * m.Gmᵀ * Dg m.o x) -/ simp [Cx, Vd, Dg, Matrix.mul_assoc]
    simp only [R2_vec, vec2_dot, ← fro_cross, this]
    --> ⊢ ∑ x, fro(row m.o m.Tc x) ^ 2 ≤ 2 * c~3 - p~8 + p~12 * p~14 ^ 2
    grw [← nrm_sq, row_en _ m.o0, ← d.y, l.z.1, ← h.z, ← en_le _ h.a, Z22, show msk m.o m.Bz = (msk m.o m.Bz)ᵀ by simp [Bz, mul_assoc],
      ← flat_dot, dotProduct, Fintype.sum_prod_type]
    --> ⊢ en m.o m.Tc ≤ 2 * ∑ x, ∑ y, flat m.Tc (x, y) * flat (msk m.o m.Bz) (x, y) - en m.o m.Bz + en m.o (m.Tc - m.Bz)
    simp only [en, mul_sum, ← sum_add_distrib, ← sum_sub_distrib]; gcongr 2; simp [flat, msk]; /-> h : m.High p✝;  k : m.rev.High q✝;  l : m.Low u p✝;  r : m.rev.Low u q✝;  U : ∀ (x : O) (u : M → ℝ), nrm (u ᵥ* m.Vd x) ^ 2 ≤ p✝~13 * ∑ α, m.co (x, α) ^ 2 * u α ^ 2;  p : O × M;  a✝¹ : p ∈ univ;  q : O × M;  a✝ : q ∈ univ  ⊢ m.o p.1 q.1 * m.Tc p q ^ 2 ≤ 2 * (m.Tc p q * (m.o p.1 q.1 * m.Bz p q)) - m.o p.1 q.1 * m.Bz p q ^ 2 + m.o p.1 q.1 * (m.Tc p q - m.Bz p q) ^ 2 -/ linarith
  --> ⊢ nrm ((m.R2 *ᵥ vec2 fun x => (m.Vd x)ᵀ * m.Vd x) - vec2 fun x => (m.Vd x)ᵀ * m.Vd x) ≤ p~15 + 2 * √p~13 * (√c~5 * c~4) + p~13 * p~11
  · have U (x) : ‖m.Ud x‖ ≤ √p~13 := norm_le _ (by positivity) fun u => le_of_sq (by
      --> l : m.Low u✝ p;  r : m.rev.Low u✝ q;  x : O;  u : M → ℝ
      --> ⊢ nrm (u ᵥ* m.Ud x) ^ 2 ≤ (√p~13 * nrm u) ^ 2
      grw [Ud, ← vecMul_vecMul, U, mul_pow, Real.sq_sqrt (by positivity), nrm_sq]
      --> ⊢ p~13 * ∑ α, m.co (x, α) ^ 2 * (u ᵥ* dg fun α => (m.co (x, α))⁻¹) α ^ 2 ≤ p~13 * ∑ i, u i ^ 2
      simp only [vecMul_diagonal, ← mul_pow, ← div_eq_mul_inv, mul_div_cancel₀ _ (m.po _).ne']; /-> ⊢ p~13 * ∑ x, u x ^ 2 ≤ p~13 * ∑ i, u i ^ 2 -/ rfl)
    have e : (nrm fun x => fro (row m.A (m.Td - m.Bd) x)) ≤ √c~5 * c~4 :=
      le_of_sq (by grw [row_en _ m.A0, en_le _ d.a, d.e, mul_pow, Real.sq_sqrt (by positivity)])
    grw [R2_vec, ← e, ← l.e, ← h.δ, ← nrm_lin (fun _ => (abs_of_nonneg (by positivity)).le) (by positivity)]
    --> ⊢ nrm ((vec2 fun x => (m.Cx x)ᵀ * m.Cx x) - vec2 fun x => (m.Vd x)ᵀ * m.Vd x) ≤ (nrm fun x => fro(m.Δ x * (m.Δ x)ᵀ) + 2 * √p~13 * fro(row m.A (m.Td - m.Bd) x)) + p~13 * nrm fun x => fro(m.r0 x)
    rw [show ∀ f g : O → Link E E L, vec2 f - vec2 g = vec2 (f - g) from fun _ _ => rfl]
    --> ⊢ nrm (vec2 ((fun x => (m.Cx x)ᵀ * m.Cx x) - fun x => (m.Vd x)ᵀ * m.Vd x)) ≤ …
    refine (vec2_nrm _).trans_le (nrm_lin (fun x => ?_) (by positivity))
    --> x : O  ⊢ |fro(… x)| ≤ … + p~13 * fro(m.r0 x)
    grw [abs_of_nonneg (by positivity), Pi.sub_apply, resid, U, Real.sq_sqrt (by positivity)]
  --> ⊢ nrm ((vec2 fun x => (m.Vd x)ᵀ * m.Vd x) - prj 0 (vec2 fun x => (m.Vd x)ᵀ * m.Vd x)) ^ 2 ≤ 2 * p~13 * q~13 * q~10
  · trans 2 * ∑ i : E × L, if i.2 = 0 then 0 else ∑ x, nrm ((m.Vd x · i) ᵥ* m.Vd x) ^ 2
    --> ⊢ … ≤ 2 * ∑ i, if i.2 = 0 then 0 else ∑ x, nrm ((fun x_1 => m.Vd x x_1 i) ᵥ* m.Vd x) ^ 2
    · let f (x) (i j : E × L) := if i.2 = 0 then 0 else ((m.Vd x)ᵀ * m.Vd x) i j ^ 2
      trans ∑ s : (O × E × E) × L × L, (vec2 f s + vec2 (fun x i j => f x j i) s)
      --> ⊢ … ≤ ∑ s, (vec2 f s + vec2 (fun x i j => f x j i) s)
      · rw [nrm_sq]; gcongr with s
        --> s : (O × E × E) × L × L;  a✝ : s ∈ univ  ⊢ … s ^ 2 ≤ vec2 f s + vec2 (fun x i j => f x j i) s
        simp only [prj, deg, vec2, f, Pi.sub_apply, mul_apply, transpose_apply, mul_comm]; split_ifs <;> simp_all [sq_nonneg]
      --> ⊢ ∑ s, (vec2 f s + vec2 (fun x i j => f x j i) s) ≤ …
      trans 2 * ∑ i, ∑ x, ∑ j, f x i j
      --> ⊢ ∑ s, (vec2 f s + vec2 (fun x i j => f x j i) s) ≤ 2 * ∑ i, ∑ x, ∑ j, f x i j
      · rw [sum_add_distrib, two_mul]; unfold vec2; apply add_le_add <;> apply le_of_eq
        --> ⊢ ∑ x, f x.1.1 (x.1.2.1, x.2.1) (x.1.2.2, x.2.2) = ∑ i, ∑ x, ∑ j, f x i j
        resum ((x, y, z), a, b) ((y, a), x, z, b); /-> ⊢ ∑ x, (fun x i j => f x j i) x.1.1 (x.1.2.1, x.2.1) (x.1.2.2, x.2.2) = ∑ i, ∑ x, ∑ j, f x i j -/ resum ((x, y, z), a, b) ((z, b), x, y, a)
      --> ⊢ 2 * ∑ i, ∑ x, ∑ j, f x i j ≤ …
      simp only [f, sum_ite_irrel, sum_const_zero, nrm_sq]; /-> ⊢ (2 * ∑ x, if x.2 = 0 then 0 else ∑ x_1, ∑ x_2, ((m.Vd x_1)ᵀ * m.Vd x_1) x x_2 ^ 2) ≤ 2 * ∑ x, if x.2 = 0 then 0 else ∑ x_1, ∑ i, ((fun x_2 => m.Vd x_1 x_2 x) ᵥ* m.Vd x_1) i ^ 2 -/ rfl
    --> ⊢ (2 * ∑ i, if i.2 = 0 then 0 else ∑ x, nrm ((fun x_1 => m.Vd x x_1 i) ᵥ* m.Vd x) ^ 2) ≤ 2 * p~13 * q~13 * q~10
    grw [← r.w, mul_assoc, mul_assoc, mul_sum _ _ q~13, mul_sum _ _ p~13]; gcongr with i
    --> i : E × L;  a✝ : i ∈ univ
    --> ⊢ (if i.2 = 0 then 0 else …) ≤ p~13 * (q~13 * if i.2 = 0 then 0 else m.rev.co i ^ 4)
    split; /-> h✝ : i.2 = 0  ⊢ 0 ≤ p~13 * (q~13 * 0) -/ simp
    --> h✝ : ¬i.2 = 0  ⊢ ∑ x, nrm ((fun x_1 => m.Vd x x_1 i) ᵥ* m.Vd x) ^ 2 ≤ p~13 * (q~13 * m.rev.co i ^ 4)
    have := k.U i.1 (Pi.single i.2 (m.ce i))
    --> this : ∑ q, m.rev.A i.1 q.1 * (fun x => m.rev.ce x ^ 2) q * (∑ α, Pi.single i.2 (m.ce i) α * m.rev.Γd (i.1, α) q) ^ 2 ≤ q~13 * ∑ α, (fun x => m.rev.co x ^ 2) (i.1, α) * Pi.single i.2 (m.ce i) α ^ 2
    simp [Pi.single_apply, Ctm.rev, Mod.flip, ← pow_add] at this ⊢
    --> this : ∑ q, m.A q.1 i.1 * m.co q ^ 2 * (m.ce i * m.Γd q i) ^ 2 ≤ q~13 * m.ce i ^ 4
    --> ⊢ ∑ x, nrm ((fun x_1 => m.Vd x x_1 i) ᵥ* m.Vd x) ^ 2 ≤ p~13 * (q~13 * m.ce i ^ 4)
    grw [← this, sum_le_sum fun _ _ => U .., ← mul_sum, Fintype.sum_prod_type]; gcongr 3
    --> a✝² : i✝ ∈ univ;  h✝ : ¬i✝.2 = 0
    --> this : ∑ q, m.A q.1 i✝.1 * m.co q ^ 2 * (m.ce i✝ * m.Γd q i✝) ^ 2 ≤ q~13 * m.ce i✝ ^ 4;  i : O;  α : M
    --> a✝ : α ∈ univ
    --> ⊢ m.co (i, α) ^ 2 * m.Vd i α i✝ ^ 2 ≤ m.A (i, α).1 i✝.1 * m.co (i, α) ^ 2 * (m.ce i✝ * m.Γd (i, α) i✝) ^ 2
    simp [Vd, row, mul_pow, m.A0]; /-> ⊢ m.co (i, α) ^ 2 * (m.Γd (i, α) i✝ ^ 2 * m.ce i✝ ^ 2 * m.A i i✝.1) ≤ m.A i i✝.1 * m.co (i, α) ^ 2 * (m.ce i✝ ^ 2 * m.Γd (i, α) i✝ ^ 2) -/ linarith

end Ctm
end Q
end
end

section -- A.Engine

/-! Sharp bounds for a two-dimensional model, from corner transfer matrices and crude bounds. -/
noncomputable section
namespace Q
open Matrix Finset
open scoped Matrix.Norms.L2Operator
 set_option autoImplicit false set_option maxHeartbeats 400000
def tl (σ β z : ℝ) (n m : ℕ) : ℝ := (σ ^ 2) ^ m + (z - (σ ^ 2) ^ n) * (β ^ 2) ^ (m - n)
def nm0 (p : ℕ → ℕ → ℝ) (n : ℕ) : ℝ := tl (p 1)~3 (p 1)~2 (p 0)~5 1 n
def nm2 (p q : ℕ → ℕ → ℝ) (κ : ℝ) (j n : ℕ) : ℝ := tl (p 2)~3 (p 2)~2 ((κ ^ 2) ^ j * nm0 q j) j n
def CondL (p : ℕ → ℕ → ℝ) (u : ℕ) : Prop := Cond1 (p 0) (p 1) u 1 1 1 (p 0)~6 (p 0)~9 (p 0)~11 (p 0)~10
def CondH (p q s c t : ℕ → ℝ) (u : ℕ) : Prop := Cond1 q s u c~6 (√√(t 0)) (√√(t u)) (c~0 ^ 2 / p~7) (2 * c~3 - p~8 + p~12 * p~14 ^ 2)
  (p~15 + 2 * √p~13 * (√c~5 * c~4) + p~13 * p~11) (2 * p~13 * q~13 * q~10)
def CondLo (p q : ℕ → ℕ → ℝ) (c : ℕ → ℝ) (u n : ℕ) : Prop := CondL p u ∧ CondL q u ∧ c~9 * (nm0 p n * nm0 q n) ≤ (c~2 / c~1) ^ (4 * n)
def CondUp (p q : ℕ → ℕ → ℝ) (c s g : ℕ → ℝ) (t : ℝ) (u j n : ℕ) : Prop :=
  CondH (p 0) (q 0) (p 2) c s u ∧ CondH (q 0) (p 0) (q 2) c s u ∧ t ≤ ((c~6 ^ 2) ^ j) ^ 4 ∧
  (g 0 < 2 * c~9 ^ 4 ∧ g 0 ≤ c~9 ^ 4 + 6 * c~11 ^ 8 ∧ g 0 + 6 * g u ≤ 7 * (c~9 ^ 4 + c~11 ^ 8)) ∧ c~11 ≤ c~10 ∧
  nm2 q p c~6 j n + nm2 p q c~6 j n + c~10 * c~11 * (nm0 p n + nm0 q n) < 2 * (c~10 + c~11) * (c~2 / c~1) ^ (2 * n)
namespace Ctm
variable {O E M L : Type} [Fintype L] [DecidableEq L] [Fintype O] [Fintype E] [Fintype M] [DecidableEq O] [DecidableEq E] [DecidableEq M]
  [MulAction G O] [MulAction G E] [Nonempty O] [Nonempty E] [Zero M] [Zero L] (m : Ctm O E M L) {k : G} {n j a u : ℕ} {t : ℝ}
lemma dom0 (h : t = 1) : Dom m.o m.o id id k n t := fun f g => by
  --> ⊢ ∑ s, cyc (tw m.o k) s * f (id ∘ s) * g (id ∘ s) ≤ t * (nrm (wv (tw m.o k) f) * nrm (wv (tw m.o k) g))
  grw [h, one_mul, ← dot_le]; refine sum_le_sum fun s _ => ?_
  --> s : Fin n → O;  x✝ : s ∈ univ
  --> ⊢ cyc (tw m.o k) s * f (id ∘ s) * g (id ∘ s) ≤ wv (tw m.o k) f s * wv (tw m.o k) g s
  rw [wv, wv, mul_mul_mul_comm, Real.mul_self_sqrt (m.cyc0 _), mul_assoc]; /-> ⊢ cyc (tw m.o k) s * (f (id ∘ s) * g (id ∘ s)) ≤ cyc (tw m.o k) s * (f s * g s) -/ rfl
lemma sum1 (f g) : ∑ s : Fin n → _, cyc m.K1 s * f ((·.1) ∘ s) * g ((·.2) ∘ s) = wv m.o f ⬝ᵥ m.T 1 n *ᵥ wv m.e g := by
  simp only [K1, cyc_sand (W := flat m.A) fun _ => m.A0 .., sum_zip, dotProduct, mulVec, mul_sum]; congr! 2 with o _ e
  --> o : Fin n → O;  a✝¹ : o ∈ univ;  e : Fin n → E;  a✝ : e ∈ univ
  --> ⊢ (∏ x, flat m.A (o x, e x) * (m.o (o x) (o (nx x)) * m.e (e x) (e (nx x)))) * f ((fun x => x.1) ∘ fun i => (o i, e i)) * g ((fun x => x.2) ∘ fun i => (o i, e i)) = wv m.o f o * (m.T 1 n o e * wv m.e g e)
  have a := m.cyc0 (k := 1) o; have b := m.flip.cyc0 (k := 1) e
  --> a : 0 ≤ cyc (tw m.o 1) o;  b : 0 ≤ cyc (tw m.flip.o 1) e
  simp only [wv, Mod.T, sand, of_apply, tw_one, Mod.flip] at a b ⊢
  --> a : 0 ≤ cyc m.o o;  b : 0 ≤ cyc m.e e
  --> ⊢ … = √(cyc m.o o) * f o * ((√(cyc m.o o) * ∏ j, m.A (o j) (e j)) * √(cyc m.e e) * (√(cyc m.e e) * g e))
  ring_nf; simp only [Real.sq_sqrt, a, b]; simp only [cyc, flat, prod_mul_distrib, Function.comp_def]; /-> ⊢ (((((∏ x, m.A (o x) (e x)) * ∏ x, m.o (o x) (o (nx x))) * ∏ x, m.e (e x) (e (nx x))) * f fun x => o x) * g fun x => e x) = (((∏ x, m.o (o x) (o (nx x))) * f o * ∏ x, m.A (o x) (e x)) * ∏ x, m.e (e x) (e (nx x))) * g e -/ ring
lemma sum2 (h : k ∈ m.sym) (f g) : ∑ s : Fin n → _, cyc (tw m.K2 k) s * f ((·.2.1) ∘ s) * g ((·.2.2) ∘ s) =
    m.T k n *ᵥ wv (tw m.e k) f ⬝ᵥ m.T k n *ᵥ wv (tw m.e k) g := by
  let W (s : O × E × E) := m.A s.1 s.2.1 * m.A s.1 s.2.2
  have a : tw m.K2 k = sand W (fun s t => tw m.o k s.1 t.1 * tw m.e k s.2.1 t.2.1 * tw m.e k s.2.2 t.2.2) W := by
    ext; /-> i✝ j✝ : O × E × E  ⊢ tw m.K2 k i✝ j✝ = sand W (fun s t => tw m.o k s.1 t.1 * tw m.e k s.2.1 t.2.1 * tw m.e k s.2.2 t.2.2) W i✝ j✝ -/ simp [tw, K2, sand, W, m.A0, h.1 _ _]
  have b (f o) : (m.T k n *ᵥ wv (tw m.e k) f) o = √(cyc (tw m.o k) o) * ∑ e, (∏ j, m.A (o j) (e j)) * cyc (tw m.e k) e * f e := by
    rw [mul_sum]; refine sum_congr rfl fun e _ => ?_
    --> e : Fin n → E;  x✝ : e ∈ univ
    --> ⊢ (fun j => m.T k n o j) e * wv (tw m.e k) f e = √(cyc (tw m.o k) o) * (… * f e)
    rw [← Real.sq_sqrt (x := cyc (tw m.e k) e) (m.flip.cyc0 e)]; dsimp [Mod.T, sand, wv]; /-> ⊢ (√(cyc (tw m.o k) o) * ∏ j, m.A (o j) (e j)) * √(cyc (tw m.e k) e) * (√(cyc (tw m.e k) e) * f e) = √(cyc (tw m.o k) o) * ((∏ j, m.A (o j) (e j)) * √(cyc (tw m.e k) e) ^ 2 * f e) -/ ring
  simp only [a, cyc_sand (W := W) fun _ => mul_nonneg (m.A0 ..) (m.A0 ..), sum_zip, dotProduct, b]; congr! 1
  --> x✝ : Fin n → O;  a✝ : x✝ ∈ univ
  --> ⊢ ∑ x, ∑ x_1, (∏ x_2, W (x✝ x_2, x x_2, x_1 x_2) * (tw m.o k (x✝ x_2) (x✝ (nx x_2)) * tw m.e k (x x_2) (x (nx x_2)) * tw m.e k (x_1 x_2) (x_1 (nx x_2)))) * f ((fun x => x.2.1) ∘ fun i => (x✝ i, x i, x_1 i)) * g ((fun x => x.2.2) ∘ fun i => (x✝ i, x i, x_1 i)) = (√(cyc (tw m.o k) x✝) * ∑ e, (∏ j, m.A (x✝ j) (e j)) * cyc (tw m.e k) e * f e) * (√(cyc (tw m.o k) x✝) * ∑ e, (∏ j, m.A (x✝ j) (e j)) * cyc (tw m.e k) e * g e)
  rw [mul_mul_mul_comm, Real.mul_self_sqrt (m.cyc0 _), sum_mul_sum]
  --> ⊢ … = cyc (tw m.o k) x✝ * ∑ i, ∑ j, (∏ j, m.A (x✝ j) (i j)) * cyc (tw m.e k) i * f i * ((∏ j_1, m.A (x✝ j_1) (j j_1)) * cyc (tw m.e k) j * g j)
  simp only [mul_sum, cyc, W, prod_mul_distrib, Function.comp_def]; congr! 2; ring
lemma dom2 (h : k ∈ m.sym) (e : ‖m.T k n‖ ^ 2 ≤ t) : Dom m.K2 m.e (·.2.1) (·.2.2) k n t := fun f g => by
  --> ⊢ ∑ s, cyc (tw m.K2 k) s * f ((fun x => x.2.1) ∘ s) * g ((fun x => x.2.2) ∘ s) ≤ t * (nrm (wv (tw m.e k) f) * nrm (wv (tw m.e k) g))
  grw [m.sum2 h, dot_le, nrm_mulVec, nrm_mulVec, ← e]; /-> ⊢ ‖m.T k n‖ * nrm (wv (tw m.e k) f) * (‖m.T k n‖ * nrm (wv (tw m.e k) g)) ≤ ‖m.T k n‖ ^ 2 * … -/ linarith
lemma mom1 (hn : n ≠ 0) {c : ℕ → ℝ} (h : en m.A m.Bd ≤ c~1 ∧ c~2 ≤ m.Z22) :
    (c~2 / c~1) ^ (2 * n) ≤ wv m.o (mps m.Γo) ⬝ᵥ m.T 1 (2 * n) *ᵥ wv m.e (mps m.Γe) := by
  grw [← sum1, ← strip_mom m.K1_symm m.so m.se hn, ← le_mom, pow_mul]; gcongr
  --> ⊢ c~2 / c~1 ≤ ‖strip m.K1 (fun x => x.1) (fun x => x.2) m.Γo m.Γe‖
  grw [h.2, R1_ge, h.1]; /-> ⊢ ‖m.R1‖ * c~1 / c~1 ≤ ‖strip m.K1 (fun x => x.1) (fun x => x.2) m.Γo m.Γe‖ -/ simp
attribute [local irreducible] mom nrm strip
variable {m} {p q : ℕ → ℕ → ℝ} {c : ℕ → ℝ} (hu : u ≤ 1) (s : τ 1 ^ u ∈ m.sym ∧ Q.δ ^ u ∈ m.sym) (l : m.Low u (p 0))
include hu s l
lemma Low.mom (c : CondL p u) (hn : n ≠ 0) : mom (R0 m.o m.Γo) n ≤ nm0 p n := by
  have a : m.o.IsSymm := .ext fun _ _ => m.os ..
  obtain ⟨g, h, k⟩ := l.gap (t := fun _ => 1) m.o0 a a m.so hn hu one_pos (fun _ _ => m.dom0 (by simp)) (fun _ _ => ⟨by simp, m.dom0 rfl⟩)
    (by simp) ⟨s.1.2.1, s.2.2.1⟩ l.trial c
  --> g : Gap (strip m.o id id m.Γo m.Γo) (Real.exp (p 1 2));  h : Real.exp (p 1 2) ≤ Real.exp (p 1 3)
  --> k : ‖strip m.o id id m.Γo m.Γo‖ ≤ Real.exp (p 1 3)
  exact g.tail (by positivity) h k (by omega) l.t
omit hu s l in lemma rev_sym (h : k ∈ m.sym) : k ∈ m.rev.sym := ⟨fun _ _ => h.1 .., h.2.symm⟩
variable (r : m.rev.Low u (q 0)) (h : en m.A m.Bd ≤ c~1 ∧ c~2 ≤ m.Z22) (cl : CondLo p q c u n) (hn : n ≠ 0)
include r h cl hn
lemma Low.norm {i} (hi : 0 < i) : c~9 ^ i ≤ ‖m.T 1 (2 * (n * i))‖ ^ 2 := by
  have z : n * i ≠ 0 := by positivity
  have a := l.mom hu s cl.1 hn
  --> a : Q.mom (R0 m.o m.Γo) n ≤ nm0 p n
  have b : Q.mom (R0 m.e m.Γe) n ≤ _ := r.mom hu (s.imp rev_sym rev_sym) cl.2.1 hn
  --> b : Q.mom (R0 m.e m.Γe) n ≤ nm0 q n
  have e := pow_le_pow_left₀ (by positivity) ((m.mom1 z h).trans (bil_le ..)) 2
  --> e : ((c~2 / c~1) ^ (2 * (n * i))) ^ 2 ≤ (‖m.T 1 (2 * (n * i))‖ * (nrm (wv m.o (mps m.Γo)) * nrm (wv m.e (mps m.Γe)))) ^ 2
  rw [mul_pow, mul_pow, wv_mps m.o0 (.ext fun _ _ => m.os ..) m.so z, wv_mps m.e0 (.ext fun _ _ => m.es ..) m.se z] at e
  --> e : ((c~2 / c~1) ^ (2 * (n * i))) ^ 2 ≤ ‖m.T 1 (2 * (n * i))‖ ^ 2 * (Q.mom (R0 m.o m.Γo) (n * i) * Q.mom (R0 m.e m.Γe) (n * i))
  have f := mul_le_mul ((mom_mul _ n hi).trans (pow_le_pow_left₀ (mom_nonneg ..) a i))
    ((mom_mul _ n hi).trans (pow_le_pow_left₀ (mom_nonneg ..) b i)) (mom_nonneg ..) (pow_nonneg ((mom_nonneg ..).trans a) i)
  --> f : Q.mom (R0 m.o m.Γo) (n * i) * Q.mom (R0 m.e m.Γe) (n * i) ≤ nm0 p n ^ i * nm0 q n ^ i
  replace e := e.trans (mul_le_mul_of_nonneg_left f (sq_nonneg _))
  --> e : ((c~2 / c~1) ^ (2 * (n * i))) ^ 2 ≤ ‖m.T 1 (2 * (n * i))‖ ^ 2 * (nm0 p n ^ i * nm0 q n ^ i)
  refine le_of_mul_le_mul_right (e.trans' ?_) (pos_of_mul_pos_right (e.trans_lt' (by positivity)) (sq_nonneg _))
  --> ⊢ c~9 ^ i * (nm0 p n ^ i * nm0 q n ^ i) ≤ ((c~2 / c~1) ^ (2 * (n * i))) ^ 2
  rw [← mul_pow, ← mul_pow]
  --> ⊢ (c~9 * (nm0 p n * nm0 q n)) ^ i ≤ ((c~2 / c~1) ^ (2 * (n * i))) ^ 2
  exact (pow_le_pow_left₀ (mul_nonneg (by positivity) (mul_nonneg ((mom_nonneg ..).trans a) ((mom_nonneg ..).trans b))) cl.2.2 i).trans_eq (by ring)
theorem Low.lo : m.Lo n c~9 := ⟨by positivity, fun a i ha hi => by grw [m.Z_d1 ha, ← le_mom, pow_mul, l.norm hu s r h cl hn hi]⟩
theorem Low.up (P : m.High (p 0)) (R : m.rev.High (q 0)) (d : m.Mid c) {x g : ℕ → ℝ} (hj : j ≠ 0 ∧ j ≤ n) (ha : 4 ≤ a)
    (Z : ∀ k ≤ u, m.Z 1 (τ 1 ^ k) 4 4 ≤ x k ∧ m.Z (τ 1 ^ k) 1 4 (2 * n) ≤ g k) (Y : m.Z 1 1 4 (2 * j) ≤ t) (cu : CondUp p q c x g t u j n) :
    m.Z 1 1 a (2 * n) ≤ tl c~10 c~11 (g 0) 4 a := by
  obtain ⟨c1, c2, c3, c4, c5, c6⟩ := cu
  --> c1 : CondH (p 0) (q 0) (p 2) c x u;  c2 : CondH (q 0) (p 0) (q 2) c x u;  c3 : t ≤ ((c~6 ^ 2) ^ j) ^ 4
  --> c4 : g 0 < 2 * c~9 ^ 4 ∧ g 0 ≤ c~9 ^ 4 + 6 * c~11 ^ 8 ∧ g 0 + 6 * g u ≤ 7 * (c~9 ^ 4 + c~11 ^ 8)
  --> c5 : c~11 ≤ c~10
  --> c6 : nm2 q p (c~6) j n + nm2 p q (c~6) j n + c~10 * c~11 * (nm0 p n + nm0 q n) < 2 * (c~10 + c~11) * (c~2 / c~1) ^ (2 * n)
  obtain ⟨j0, hj⟩ := hj
  --> j0 : j ≠ 0;  hj : j ≤ n
  have n1 (i) (hi : 0 < i) : ‖m.T 1 (2 * (j * i))‖ ^ 2 ≤ (c~6 ^ 2) ^ (j * i) := by
    have e := m.Z_mul four_ne_zero j0 one_pos hi; rw [mul_one] at e
    --> e : m.Z 1 1 4 (2 * (j * i)) ≤ m.Z 1 1 4 (2 * j) ^ (i * 1)
    have : 0 ≤ m.Z 1 1 4 (2 * j) := m.Z0
    have := this.trans Y
    --> this : 0 ≤ t
    refine le_of_pow_le_pow_left₀ four_ne_zero (by positivity) ?_
    --> ⊢ (‖m.T 1 (2 * (j * i))‖ ^ 2) ^ 4 ≤ ((c~6 ^ 2) ^ (j * i)) ^ 4
    grw [le_mom, ← m.Z_d1 four_ne_zero, e, Y, c3]; /-> ⊢ (((c~6 ^ 2) ^ j) ^ 4) ^ (i * 1) ≤ ((c~6 ^ 2) ^ (j * i)) ^ 4 -/ exact le_of_eq (by ring)
  have n2 (k) (hk : k ≤ u) : ‖m.T (τ 1 ^ k) 4‖ ^ 2 ≤ √√(x k) :=
    Real.le_sqrt_of_sq_le (Real.le_sqrt_of_sq_le (by grw [← pow_mul, le_mom, ← m.Z_d1 (by simp), ← (Z k hk).1]))
  have key {O E M L : Type} [Fintype M] [Fintype L] [DecidableEq M] [DecidableEq L] [Zero M] [Zero L] [Fintype O] [Fintype E] [DecidableEq O] [DecidableEq E] [MulAction G O] [MulAction G E] [Nonempty O] [Nonempty E]
      (m : Ctm O E M L) (p q : ℕ → ℕ → ℝ) (s : τ 1 ^ u ∈ m.sym ∧ Q.δ ^ u ∈ m.sym) (l : m.Low u (p 0)) (r : m.rev.Low u (q 0)) (P : m.High (p 0))
      (R : m.rev.High (q 0)) (d : m.Mid c) (c0 : CondL q u) (c1 : CondH (p 0) (q 0) (p 2) c x u)
      (n1 : ∀ i > 0, ‖m.T 1 (2 * (j * i))‖ ^ 2 ≤ (c~6 ^ 2) ^ (j * i)) (n2 : ∀ k ≤ u, ‖m.T (τ 1 ^ k) 4‖ ^ 2 ≤ √√(x k)) :
      nrm (m.T 1 (2 * n) *ᵥ wv m.e (mps m.Γe)) ^ 2 ≤ nm2 p q c~6 j n := by
    have a : m.e.IsSymm := .ext fun _ _ => m.es ..
    have st {k} (h : k ∈ m.sym) : k ∈ stab m.K2 := fun _ _ => by simp [K2, h.1 _ _, h.2.1 _ _, h.2.2 _ _]
    obtain ⟨g, h, k⟩ := r.gap (t := fun k => √√(x k)) m.e0 m.K2_symm a m.se j0 hu (Real.exp_pos _) (fun i e => m.dom2 (one_mem _) (n1 i e))
      (fun k e => ⟨by simp, m.dom2 (by obtain rfl | rfl : k = 0 ∨ k = u := (by omega); exacts [one_mem _, s.1]) (n2 k e)⟩)
      (by simp) (s.imp st st) (P.trial R l r d) c1
    --> Z : ∀ k ≤ u, m✝.Z 1 (τ 1 ^ k) 4 4 ≤ x k ∧ m✝.Z (τ 1 ^ k) 1 4 (2 * n) ≤ g✝ k
    --> c4 : g✝ 0 < 2 * c~9 ^ 4 ∧ g✝ 0 ≤ c~9 ^ 4 + 6 * c~11 ^ 8 ∧ g✝ 0 + 6 * g✝ u ≤ 7 * (c~9 ^ 4 + c~11 ^ 8)
    --> g : Gap (strip m.K2 (fun x => x.2.1) (fun x => x.2.2) m.rev.Γo m.rev.Γo) (Real.exp (p 2 2))
    --> h : Real.exp (p 2 2) ≤ Real.exp (p 2 3)
    --> k : ‖strip m.K2 (fun x => x.2.1) (fun x => x.2.2) m.rev.Γo m.rev.Γo‖ ≤ Real.exp (p 2 3)
    refine Eq.trans_le ?_ (Gap.tail (T := m.R2) g (by positivity) h k hj ?_)
    --> ⊢ nrm (m.T 1 (2 * n) *ᵥ wv m.e (mps m.Γe)) ^ 2 = Q.mom m.R2 n
    · rw [strip_mom m.K2_symm m.se m.se hn, ← dot_self]; /-> ⊢ m.T 1 (2 * n) *ᵥ wv m.e (mps m.Γe) ⬝ᵥ m.T 1 (2 * n) *ᵥ wv m.e (mps m.Γe) = ∑ s, cyc m.K2 s * mps m.Γe ((fun x => x.2.1) ∘ s) * mps m.Γe ((fun x => x.2.2) ∘ s) -/ simpa using (m.sum2 (one_mem _) _ _).symm
    --> ⊢ Q.mom m.R2 j ≤ (c~6 ^ 2) ^ j * nm0 q j
    · have := n1 1 one_pos; rw [mul_one] at this
      --> this : ‖m.T 1 (2 * j)‖ ^ 2 ≤ (c~6 ^ 2) ^ j
      grw [(m.dom2 (one_mem _) this).mom m.e0 m.K2_symm a m.se m.se j0, Real.mul_self_sqrt (mom_nonneg ..), ← r.mom hu (s.imp rev_sym rev_sym) c0 j0]; /-> ⊢ (c~6 ^ 2) ^ j * Q.mom (R0 m.e m.Γe) j ≤ (c~6 ^ 2) ^ j * Q.mom (R0 m.rev.o m.rev.Γo) j -/ rfl
  have e (k n) : m.rev.T k n = (m.T k n)ᵀ := m.T_flip
  have z := (Z 0 u.zero_le).2; rw [pow_zero, m.Z_d1 four_ne_zero] at z
  --> z : Q.mom (m.T 1 (2 * n)) 4 ≤ g 0
  have g := gap_sym (T := m.T 1 (2 * n)) (β := c~11) (l := c~9 ^ 4) hu (m.T_stab s.1 (.one_left _)) (m.T_stab s.2 (.one_left _)) four_ne_zero (by positivity)
    (by have := l.norm hu s r h cl hn one_pos; rw [mul_one, pow_one] at this; gcongr) z (m.Z_d s.1 (.one_left _) four_ne_zero ▸ (Z u le_rfl).2) (by rwa [← pow_mul])
  --> Z : ∀ k ≤ u, m.Z 1 (τ 1 ^ k) 4 4 ≤ x k ∧ m.Z (τ 1 ^ k) 1 4 (2 * n) ≤ g✝ k
  --> c4 : g✝ 0 < 2 * c~9 ^ 4 ∧ g✝ 0 ≤ c~9 ^ 4 + 6 * c~11 ^ 8 ∧ g✝ 0 + 6 * g✝ u ≤ 7 * (c~9 ^ 4 + c~11 ^ 8)
  --> z : Q.mom (m.T 1 (2 * n)) 4 ≤ g✝ 0;  g : Gap (m.T 1 (2 * n)) c~11
  --> ⊢ m.Z 1 1 a (2 * n) ≤ tl (c~10) (c~11) (g✝ 0) 4 a
  rw [m.Z_d1 (by omega)]
  --> ⊢ Q.mom (m.T 1 (2 * n)) a ≤ tl (c~10) (c~11) (g✝ 0) 4 a
  refine g.tail (by positivity) c5 (g.temple (by positivity) c5 (wv m.o (mps m.Γo)) (wv m.e (mps m.Γe)) ?_) ha z
  --> ⊢ nrm (wv m.o (mps m.Γo) ᵥ* m.T 1 (2 * n)) ^ 2 + nrm (m.T 1 (2 * n) *ᵥ wv m.e (mps m.Γe)) ^ 2 + c~10 * c~11 * (nrm (wv m.o (mps m.Γo)) ^ 2 + nrm (wv m.e (mps m.Γe)) ^ 2) < 2 * (c~10 + c~11) * wv m.o (mps m.Γo) ⬝ᵥ m.T 1 (2 * n) *ᵥ wv m.e (mps m.Γe)
  have k := key m.rev q p (s.imp rev_sym rev_sym) r l R P d.rev cl.1 c2 (by simpa only [e, norm_tr]) (by simpa only [e, norm_tr])
  --> k : nrm (m.rev.T 1 (2 * n) *ᵥ wv m.rev.e (mps m.rev.Γe)) ^ 2 ≤ nm2 q p (c~6) j n
  grw [← k, e, mulVec_transpose, ← key m p q s l r P R d cl.2.1 c1 n1 n2, m.mom1 hn h, ← l.mom hu s cl.1 hn, ← r.mom hu (s.imp rev_sym rev_sym) cl.2.1 hn] at c6
  --> c6 : nrm (wv m.rev.e (mps m.rev.Γe) ᵥ* m.T 1 (2 * n)) ^ 2 + nrm (m.T 1 (2 * n) *ᵥ wv m.e (mps m.Γe)) ^ 2 + c~10 * c~11 * (Q.mom (R0 m.o m.Γo) n + Q.mom (R0 m.rev.o m.rev.Γo) n) < 2 * (c~10 + c~11) * wv m.o (mps m.Γo) ⬝ᵥ m.T 1 (2 * n) *ᵥ wv m.e (mps m.Γe)
  rwa [wv_mps m.o0 (.ext fun _ _ => m.os ..) m.so hn, wv_mps m.e0 (.ext fun _ _ => m.es ..) m.se hn]

end Ctm
end Q
end
end

section -- A.Grp



/-! A model's symmetry group, its subgroups and their orbits. -/
noncomputable section
namespace Q
open Matrix Finset
open scoped Matrix.Norms.L2Operator
 set_option autoImplicit false set_option maxHeartbeats 400000
open Numerics hiding dig ds lay tws
class Ok where
  m : ℕ
  hm : m < 6
  FA : Facts
export Ok (m hm FA)
variable [Ok] {s t H : ℕ}
section
variable {p q j g h : ℕ}
lemma rw_lt (hp : p < sz m t) (ht : t < 8 := by omega) (hj : j < 118 := by omega) : rw0 m t j p < sz m t := FA.grp0.1 m hm j hj t ht p hp
lemma ap_lt (hp : p < sz m t) (ht : t < 8 := by omega) : ap m t g p < sz m t := rw_lt (rw_lt (rw_lt hp))
lemma row_ind {P : ℕ → Prop} (a : ∀ j < 8, P j)
    (b : ∀ i j k, P i → P j → j < 118 → (∀ t < 8, ∀ p < sz m t, rw0 m t k p = rw0 m t i (rw0 m t j p)) → P k) (j) (h : j < 118) : P j :=
  ((FA.grp0.2 m hm j h).elim (a j) fun ⟨_, _, e⟩ => b _ _ j (row_ind a b (wl m j) (by omega)) (row_ind a b (wr m j) (by omega)) (by omega) e)
lemma ap_ind (R : ℕ → ℕ → Prop) (a : ∀ j < 8, ∀ p < sz m t, ∀ q < sz m s, R p q → R (rw0 m t j p) (rw0 m s j q))
    (hp : p < sz m t) (hq : q < sz m s) (h : R p q) (ht : t < 8 ∧ s < 8 := by omega) : R (ap m t g p) (ap m s g q) := by
  have := row_ind a fun i j k a b _ e p hp q hq h => e t ht.1 p hp ▸ e s ht.2 q hq ▸ a _ (rw_lt hp) _ (rw_lt hq) (b p hp q hq h)
  --> this : ∀ j < 118, ∀ p < sz m t, ∀ q < sz m s, R p q → R (rw0 m t j p) (rw0 m s j q)
  apply this <;> repeat' first | omega | apply this | apply rw_lt | exact h
lemma ap_inv {α : Type} (f : ℕ → ℕ → α) (a : ∀ j < 8, ∀ p < sz m t, ∀ q < sz m s, f (rw0 m t j p) (rw0 m s j q) = f p q)
    (hp : p < sz m t) (hq : q < sz m s) (ht : t < 8 ∧ s < 8 := by omega) : f (ap m t g p) (ap m s g q) = f p q :=
  ap_ind (f · · = _) (fun _ h _ i _ j => (a _ h _ i _ j).trans) hp hq rfl
lemma sig_ap (ht : t < 8) (hp : p < sz m t) (hq : q < sz m 7) : sigf (so m t + ap m t g p) (ap m 7 g q) = sigf (so m t + p) q :=
  ap_inv (fun p => sigf (so m t + p)) (fun j a p b => (((FA.grp1 m hm).2 t ht).2.2.2 p b).2 j a) hp hq
lemma sig_inj (hg : g < nG m) (ht : t < 8) (hp : p < sz m t) (hq : q < sz m t)
    (e : ∀ b < sz m 7, sigf (so m t + q) (ap m 7 g b) = sigf (so m t + p) b) : ap m t g p = q := by
  obtain ⟨a, b⟩ := FA.grp1 m hm
  --> a : sz m 7 = 63
  --> b : ∀ t < 8, 0 < sz m t ∧ sz m t ≤ 14000 ∧ 0 < ln m 0 t ∧ ∀ p < sz m t, (∀ q < p, key (so m t + p) ≠ key (so m t + q)) ∧ ∀ j < 8, ∀ b < sz m 7, sigf (so m t + rw0 m t j p) (rw0 m 7 j b) = sigf (so m t + p) b
  have : key (so m t + ap m t g p) = key (so m t + q) := sum_rg fun b h => by
    --> b : ℕ;  h : b < 63
    --> ⊢ sigf (so m t + ap m t g p) b * ((b + 1000) ^ 6 % 10000000000000) = sigf (so m t + q) b * ((b + 1000) ^ 6 % 10000000000000)
    rw [← a] at h; /-> h : b < sz m 7 -/ rw [← ((FA.grp2 m hm).2.2 g hg).2.2.2.2.1 b h, e _ (ap_lt h), sig_ap ht hp (ap_lt h)]
  have b := (b t ht).2.2.2
  --> b : ∀ p < sz m t, (∀ q < p, key (so m t + p) ≠ key (so m t + q)) ∧ ∀ j < 8, ∀ b < sz m 7, sigf (so m t + rw0 m t j p) (rw0 m 7 j b) = sigf (so m t + p) b
  exact le_antisymm (not_lt.1 fun a => (b _ (ap_lt hp)).1 _ a this) (not_lt.1 fun a => (b q hq).1 _ a this.symm)
lemma ap_zero (ht : t < 8) (hp : p < sz m t) : ap m t 0 p = p := sig_inj (FA.grp2 m hm).1 ht hp hp fun b h => by rw [(FA.grp2 m hm).2.1 b h]
lemma rw_ap (hj : j < 8) : ∃ g < nG m, ∀ t < 8, ∀ p < sz m t, ap m t g p = rw0 m t j p :=
  have ⟨a, e⟩ := ((FA.grp2 m hm).2.2 0 (FA.grp2 m hm).1).2.2.2.2.2 j hj
  ⟨_, a, fun t ht p hp => sig_inj a ht hp (rw_lt hp) fun b h => by rw [e b h, ap_zero (by simp) h, (((FA.grp1 m hm).2 t ht).2.2.2 p hp).2 j hj b h]⟩
lemma gmul_eq (a : g < nG m) (b : h < nG m) (c : j < nG m) (e : ∀ p < sz m 7, ap m 7 j p = ap m 7 g (ap m 7 h p)) : gmul m g h = j := by
  have this (i) := Nat.mod_lt i ((FA.grp1 m hm).2 7 (by simp)).1
  --> this : ∀ (i : ℕ), i % sz m 7 < sz m 7
  rw [← ((FA.grp2 m hm).2.2 j c).1]; /-> ⊢ gmul m g h = gmul m j 0 -/ simp [gmul, (FA.grp2 m hm).1, ap_zero, ap_lt, *]
lemma ap_mul (a : g < nG m) (b : h < nG m) : gmul m g h < nG m ∧ ∀ t < 8, ∀ p < sz m t, ap m t (gmul m g h) p = ap m t g (ap m t h p) := by
  have : ∀ j < 118, ∀ g < nG m, ∃ k < nG m, ∀ b < sz m 7, ap m 7 k b = rw0 m 7 j (ap m 7 g b) :=
    row_ind (fun j a g b => ⟨_, ((FA.grp2 m hm).2.2 g b).2.2.2.2.2 j a⟩) fun i j k a b _ e g h =>
      have ⟨g, h, b⟩ := b g h; have ⟨g, h, a⟩ := a g h; ⟨g, h, fun _ h => by simp [a, b, e, ap_lt, h]⟩
  obtain ⟨_, c, x⟩ := this (112 + g / 1680 % 6) (by omega) h b
  --> c : w✝ < nG m;  x : ∀ b < sz m 7, ap m 7 w✝ b = rw0 m 7 (112 + g / 1680 % 6) (ap m 7 h b)
  obtain ⟨_, c, y⟩ := this (92 + g / 84 % 20) (by omega) _ c
  --> c✝ : w✝¹ < nG m;  x : ∀ b < sz m 7, ap m 7 w✝¹ b = rw0 m 7 (112 + g / 1680 % 6) (ap m 7 h b)
  --> y : ∀ b < sz m 7, ap m 7 w✝ b = rw0 m 7 (92 + g / 84 % 20) (ap m 7 w✝¹ b)
  obtain ⟨k, c, z⟩ := this (8 + g % 84) (by omega) _ c
  --> k : ℕ;  c : k < nG m;  z : ∀ b < sz m 7, ap m 7 k b = rw0 m 7 (8 + g % 84) (ap m 7 w✝ b)
  have e (p i) : ap m 7 k p = ap m 7 g (ap m 7 h p) := (z p i).trans (by rw [y p i, x p i]; /-> p : ℕ;  i : p < sz m 7  ⊢ rw0 m 7 (8 + g % 84) (rw0 m 7 (92 + g / 84 % 20) (rw0 m 7 (112 + g / 1680 % 6) (ap m 7 h p))) = ap m 7 g (ap m 7 h p) -/ rfl)
  rw [gmul_eq a b c e]
  --> ⊢ k < nG m ∧ ∀ t < 8, ∀ p < sz m t, ap m t k p = ap m t g (ap m t h p)
  exact ⟨c, fun t ht p hp => sig_inj c ht hp (ap_lt (ap_lt hp)) fun b h => by rw [e b h, sig_ap ht (ap_lt hp) (ap_lt h), sig_ap ht hp h]⟩
end
@[ext] structure Gp where
  val : ℕ
  lt : val < nG m
instance : Mul Gp := ⟨fun g h => ⟨_, (ap_mul g.2 h.2).1⟩⟩
instance : One Gp := ⟨0, (FA.grp2 m hm).1⟩
instance : Inv Gp := ⟨fun g => ⟨_, ((FA.grp2 m hm).2.2 _ g.2).2.1⟩⟩
lemma val_mul (g h : Gp) : gmul m g.1 h.1 = (g * h).1 := rfl
lemma val_inv (g : Gp) : ginv m g.1 = g⁻¹.1 := rfl
instance : Group Gp := .ofLeftAxioms (fun a b c => Gp.ext (gmul_eq (Gp.lt _) c.2 (Gp.lt _) fun _ h => by
    --> ⊢ ap m 7 (a * (b * c)).val x✝ = ap m 7 (a * b).val (ap m 7 c.val x✝)
    have e (g h : Gp) := (ap_mul g.2 h.2).2; simp only [val_mul] at e; /-> e : ∀ (g h : Gp), ∀ t < 8, ∀ p < sz m t, ap m t (g * h).val p = ap m t g.val (ap m t h.val p) -/ simp [e, h, ap_lt]))
  (fun a => Gp.ext (gmul_eq (Gp.lt _) a.2 a.2 fun _ h => (ap_zero (by simp) (ap_lt h)).symm)) fun g => Gp.ext ((FA.grp2 m hm).2.2 _ g.2).2.2.1
instance : Finite Gp := .of_injective (fun g => Fin.mk _ g.2) fun _ _ e => Gp.ext congr(($e).1)
abbrev Pt (t : ℕ) := Fin (sz m t)
instance : SMul Gp (Pt t) := ⟨fun g p => if h : t < 8 then ⟨ap m t g.1 p, ap_lt p.2⟩ else p⟩
lemma ap_val (h : t < 8) (g : Gp) (p : Pt t) : ap m t g.1 p = (g • p).1 := congrArg Fin.val (dif_pos h : g • p = _).symm
instance : MulAction Gp (Pt t) where
  one_smul p := if h : t < 8 then Fin.ext (ap_val h .. ▸ ap_zero h p.2) else dif_neg h
  mul_smul a b p := if h : t < 8 then by ext; simp only [← ap_val h]; exact (ap_mul a.2 b.2).2 t h p p.2 else by simp [HSMul.hSMul, SMul.smul, h]
macro "ata " z:term:max p:term:max : term => `(act ($z % 4294967296 + act ($z / 4294967296 + $p)))
lemma act_gp (h : t < 8) (g : Gp) (p : Pt t) : (ata (ab m t g.1) p) = (g • p).1 := by
  obtain ⟨a, b⟩ := FA.grp9 m hm t h
  --> a : so m t < 65544
  --> b : ∀ p < sz m t, ∀ j < 120, act (j % 84 * 65544 + so m t + p) = rw0 m t (8 + j % 84) p ∧ act ((84 + j) * 65544 + so m t + p) = rw0 m t (92 + j % 20) (rw0 m t (112 + j / 20) p)
  have : ab m t g.1 % 4294967296 = g.1 % 84 % 84 * 65544 + so m t ∧ ab m t g.1 / 4294967296 = (84 + g.1 / 84 % 120) * 65544 + so m t := by unfold ab gcode; /-> ⊢ (g.val % 84 * 65544 + (84 + g.val / 84 % 120) * 65544 * 4294967296 + so m t * 4294967297) % 4294967296 = g.val % 84 % 84 * 65544 + so m t ∧ (g.val % 84 * 65544 + (84 + g.val / 84 % 120) * 65544 * 4294967296 + so m t * 4294967297) / 4294967296 = … -/ lia
  rw [this.1, this.2, (b p p.2 _ (by omega)).2, (b _ (rw_lt (rw_lt p.2)) _ (by omega)).1, ← ap_val h, ap, show g.1 / 84 % 120 / 20 = g.1 / 1680 % 6 by omega]; /-> ⊢ rw0 m t (8 + g.val % 84 % 84) (rw0 m t (92 + g.val / 84 % 120 % 20) (rw0 m t (112 + g.val / 1680 % 6) ↑p)) = rw0 m t (8 + g.val % 84) (rw0 m t (92 + g.val / 84 % 20) (rw0 m t (112 + g.val / 1680 % 6) ↑p)) -/ simp
lemma act_val (h : 4 ≤ t ∧ t < 8) (g : Gp) (p : Pt t) : (ata (ab m t g.1) p) = (g • p).1 := act_gp h.2 ..
lemma sum_gp (g : Gp) (f : Pt t → ℝ) : ∑ i, f (g • i) = ∑ i, f i := (MulAction.bijective g).sum_comp f
lemma pt_inv {α : Type} (h : t < 8) (f : ℕ → α) (a : ∀ j < 8, ∀ p < sz m t, f (rw0 m t j p) = f p) (g : Gp) (p : Pt t) : f (g • p).1 = f p :=
  ap_val h .. ▸ ap_inv (fun _ => f) (fun j h _ _ => a j h) p.2 p.2

def Sub (H : ℕ) : Subgroup Gp := .closure {g | ∃ i < hn m H, hg m H i = g.1}
variable {g : Gp}
@[elab_as_elim] lemma sub_ind {P : Gp → Prop} (h : g ∈ Sub H) (a : P 1) (b : ∀ s g, ∀ i < hn m H, hg m H i = s.1 → P g → P (s * g)) : P g := by
  rw [Sub, ← Subgroup.mem_toSubmonoid, Subgroup.closure_toSubmonoid_of_finite] at h
  --> h : g ∈ Submonoid.closure {g | ∃ i < hn m H, hg m H i = g.val}
  exact Submonoid.closure_induction_left a (fun s ⟨i, h, e⟩ g _ => b s g i h e) h
lemma mem_sub (h : H < nH m) : g ∈ Sub H ↔ 0 < dep m H g.1 := by
  obtain ⟨a, b, c⟩ := (FA.grp3 m hm).2 H h
  --> a : 0 < dep m H 0;  b : ∀ i < hn m H, hg m H i < nG m
  --> c : ∀ g < nG m, dep m H g = 0 ∨ (∀ i < hn m H, 0 < dep m H (gmul m (hg m H i) g)) ∧ (g = 0 ∨ 0 < ∑ i ∈ range (hn m H), (dep m H g - dep m H (gmul m (hg m H i) g)))
  refine ⟨fun h => sub_ind h a fun s g i h e k => val_mul .. ▸ e ▸ ((c _ g.2).resolve_left k.ne').1 i h, fun h => ?_⟩
  --> h : 0 < dep m H g.val  ⊢ g ∈ Sub H
  induction e : dep m H g.1 using Nat.strong_induction_on generalizing g with | _ n r
  --> n : ℕ;  r : ∀ m < n, ∀ {g : Gp}, 0 < dep Q.m H g.val → dep Q.m H g.val = m → g ∈ Sub H
  --> e : dep m H g.val = n
  obtain ⟨c, d | d⟩ := (c _ g.2).resolve_left h.ne'
  --> c : ∀ i < hn m H, 0 < dep m H (gmul m (hg m H i) g.val);  d : g.val = 0
  · exact Gp.ext (y := 1) d ▸ one_mem _
  --> c : ∀ i < hn m H, 0 < dep m H (gmul m (hg m H i) g.val)
  --> d : 0 < ∑ i ∈ range (hn m H), (dep m H g.val - dep m H (gmul m (hg m H i) g.val))
  obtain ⟨i, h, d⟩ := sum_pos_iff.1 d
  --> i : ℕ;  h : i ∈ range (hn m H);  d : 0 < dep m H g.val - dep m H (gmul m (hg m H i) g.val)
  simp [e] at h d
  --> h : i < hn m H;  d : dep m H (gmul m (hg m H i) g.val) < n
  exact (mul_mem_cancel_left (x := Gp.mk _ (b i h)) (Subgroup.subset_closure (by exact ⟨i, h, rfl⟩))).1 (r _ d (c i h) rfl)
/-- The orbits of `H` on `t` are listed. -/
def Ls (H t : ℕ) : Prop := H < nH m ∧ t < 8 ∧ 0 < ln m H t
lemma ls0 (t) (h : t < 8 := by omega) : Ls 0 t := ⟨(FA.grp3 m hm).1, h, ((FA.grp1 m hm).2 t h).2.2.1⟩
@[simp] lemma sub0 : g ∈ Sub 0 := (mem_sub (ls0 0).1).2 ((FA.grp2 m hm).2.2 _ g.2).2.2.2.1
def gp (H : ℕ) (x : Pt t) : Gp := ⟨grp m H t x % nG m, Nat.mod_lt _ (Gp.lt 1)⟩
abbrev orb (x : Pt t) : ℕ := idx m 0 t x
structure Ls.At (H : ℕ) (x : Pt t) : Prop where
  lt : idx m H t x < ln m H t
  val : grp m H t x = (gp H x).1
  mem : gp H x ∈ Sub H
  pt : pt m H t (idx m H t x) = (gp H x • x).1
  one : gp H (gp H x • x) = 1
  idx : ∀ g ∈ Sub H, idx m H t (g • x).1 = idx m H t x
lemma Ls.at (h : Ls H t) (x : Pt t) : At H x := by
  obtain ⟨h, ht, l⟩ := h
  --> h : H < nH m;  ht : t < 8;  l : 0 < ln m H t
  obtain ⟨A, B⟩ := (FA.grp4 m hm H h t (by omega)).resolve_left l.ne'
  --> A : ∀ p < sz m t, idx m H t p < ln m H t ∧ grp m H t p < nG m ∧ 0 < dep m H (grp m H t p) ∧ ap m t (grp m H t p) p = pt m H t (idx m H t p) ∧ ∀ i < hn m H, idx m H t (ap m t (hg m H i) p) = idx m H t p
  --> B : ∀ i < ln m H t, pt m H t i < sz m t ∧ idx m H t (pt m H t i) = i ∧ grp m H t (pt m H t i) = 0
  obtain ⟨a, b, c, d, -⟩ := A x x.2
  --> a : idx m H t ↑x < ln m H t;  b : grp m H t ↑x < nG m;  c : 0 < dep m H (grp m H t ↑x)
  --> d : ap m t (grp m H t ↑x) ↑x = pt m H t (idx m H t ↑x)
  have e : _ = (gp H x).1 := (Nat.mod_eq_of_lt b).symm
  --> e : grp m H t ↑x = (gp H x).val
  simp only [e, ap_val ht, ← mem_sub h] at c d
  --> c : gp H x ∈ Sub H;  d : ↑(gp H x • x) = pt m H t (idx m H t ↑x)
  refine ⟨a, e, c, d.symm, ?_, fun g h => sub_ind h (by simp) fun s g i h e k => ?_⟩
  --> ⊢ gp H (gp H x • x) = 1
  · rw [gp]; simp only [d, B _ a]; /-> ⊢ { val := 0 % nG m, lt := ⋯ } = 1 -/ rfl
  --> g✝ : Gp;  h✝ : g✝ ∈ Sub H;  s g : Gp;  i : ℕ;  h : i < hn m H;  e : hg m H i = s.val
  --> k : idx m H t ↑(g • x) = idx m H t ↑x  ⊢ idx m H t ↑((s * g) • x) = idx m H t ↑x
  · rwa [mul_smul, ← ap_val ht, ← e, (A _ (g • x).2).2.2.2.2 i h]
lemma Ls.rep (h : Ls H t) {x : Pt t} (e : gp H x = 1) : pt m H t (idx m H t x) = x := by simp [(h.at x).pt, e]
lemma Ls.same (h : Ls H t) (e : g ∈ Sub H) (x : Pt t) : gp H (g • x) • g • x = gp H x • x := by
  ext; /-> ⊢ ↑(gp H (g • x) • g • x) = ↑(gp H x • x) -/ rw [← (h.at _).pt, (h.at x).idx g e, (h.at x).pt]
lemma Ls.split (h : Ls H t) (e : g ∈ Sub H) (x : Pt t) : ∃ k ∈ Sub H, k • gp H x • x = gp H x • x ∧ gp H (g • x) * g = k * gp H x :=
  ⟨_, mul_mem (mul_mem (h.at (g • x)).mem e) (inv_mem (h.at x).mem), by simp [mul_smul, h.same e]⟩
lemma orb_smul (h : t < 8) (g : Gp) (x : Pt t) : orb (g • x) = orb x := ((ls0 t).at x).idx g sub0

end Q
end
end

section -- A.Three

/-! The layer transfer matrix, the trial state, and the Potts slabs that give its moments. -/
noncomputable section
namespace Q
open Matrix Finset
open scoped Matrix.Norms.L2Operator
 set_option autoImplicit false set_option maxHeartbeats 400000
def dig (N j : ℕ) : ℕ := N / 10 ^ j % 10
/-- For each kind of coupling: the digits of its two layers and its weight, and how many there are. -/
def desc : ℕ → List ℕ
  | 0 => [11221… (a table of numbers)
def ds (m k f : ℕ) : ℕ := (desc m).getD (4 * k + f) 0
def cpl (m k : ℕ) (F : ℕ → ℕ → ℕ → ℝ) : ℝ := ∏ j ∈ range (ds m k 3), F (dig (ds m k 0) j) (dig (ds m k 1) j) (dig (ds m k 2) j)
def fw (w : ℕ) (x y : C) : ℝ := if x = y then w / 1048576 else 1
lemma fw0 {w x y} : 0 ≤ fw w x y := by unfold fw; /-> ⊢ 0 ≤ if x = y then ↑w / 1048576 else 1 -/ positivity
lemma fw_comm (w x y) : fw w x y = fw w y x := by simp [fw, eq_comm]
@[simp] lemma fw_act (w x y) (g : G) : fw w (g x) (g y) = fw w x y := by simp [fw]
abbrev St (p : ℕ) := Fin (p + 1) → C
def ix {α : Type} {p : ℕ} (x : Fin (p + 1) → α) (l : ℕ) : α := x ⟨l % (p + 1), l.mod_lt p.succ_pos⟩
variable {p q a b n : ℕ} {g h k : G} (w : ℕ → ℕ)
def pair (m k : ℕ) (x : St p) (y : St q) : ℝ := cpl m k fun l r t => fw (w t) (ix x l) (ix y r)
lemma pair0 {m k} (x : St p) (y : St q) : 0 ≤ pair w m k x y := by unfold pair cpl; /-> ⊢ 0 ≤ ∏ j ∈ range (ds m k 3), (fun l r t => fw (w t) (ix x l) (ix y r)) (dig (ds m k 0) j) (dig (ds m k 1) j) (dig (ds m k 2) j) -/ exact prod_nonneg fun _ _ => fw0
@[simp] lemma pair_act {m k} (x : St p) (y : St q) : pair w m k (g • x) (g • y) = pair w m k x y := by simp [pair, ix]
lemma pair_comm {m k} (h : k = 2 ∨ k = 3) (x y : St p) : pair w m k x y = pair w m k y x := by
  have (F : ℕ → ℕ → ℕ → ℝ) : cpl m k F = cpl m k fun l r => F r l := by
    rcases h with rfl | rfl <;> rcases m with _ | _ | _ | m <;> simp [cpl, ds, desc, dig, prod_range_succ, -mul_eq_mul_right_iff] <;> ring
  rw [pair, this]; /-> ⊢ (cpl m k fun l r t => fw (w t) (ix x r) (ix y l)) = pair w m k y x -/ simp only [pair, fw_comm]
def potts (p q m : ℕ) (g : G) : Mod (St p) (St q) :=
  ⟨of fun x y => pair w m 0 x y * pair w m 1 (g • x) y * pair w m 4 x x * pair w m 5 y y, of (pair w m 2), of (pair w m 3),
    fun _ _ => by rw [of_apply]; apply_rules [pair0, mul_nonneg], pair0 w, pair0 w, pair_comm w (.inl rfl), pair_comm w (.inr rfl)⟩
lemma potts_sym {m} (c : Commute g h) : h ∈ (potts w p q m g).sym := by
  refine ⟨fun x _ => ?_, pair_act w, pair_act w⟩
  --> x : St p;  x✝ : St q  ⊢ (potts w p q m g).A (h • x) (h • x✝) = (potts w p q m g).A x x✝
  simp [potts, show g • h • x = h • g • x by rw [← mul_smul, c, mul_smul]]
def lay (m s : ℕ) : ℕ := if m = 0 ∧ s = 0 then 2 else if m = 2 ∧ s = 1 then 4 else 3
def model (m : ℕ) (g : G) := potts w (lay m 0) (lay m 1) m g

abbrev Lay (a b : ℕ) := Fin a → Fin b → C
def On (w : ℕ) (s t : Lay a b) : ℝ := ∏ i, ∏ j, fw w (s i j) (t i j)
def Sh (h : G) (s : Lay a b) : Lay a b := fun i j => h (s (nx i) j)
def Uz (k : G) (s : Lay a b) : Lay a b := fun i j => k (s i (nx j))
section
variable (w : ℕ) (s t : Lay a b)
lemma On0 : 0 ≤ On w s t := prod_nonneg fun _ _ => prod_nonneg fun _ _ => fw0
lemma On_comm : On w s t = On w t s := by simp only [On, fw_comm]
@[simp] lemma On_act : On w (g • s) (g • t) = On w s t := by simp [On]
@[simp] lemma On_sh : On w (Sh h s) (Sh h t) = On w s t := Fintype.prod_equiv nx _ _ (by simp [Sh])
lemma Uz_sh (c : Commute k h) : Uz k (Sh h s) = Sh h (Uz k s) := funext₂ fun _ _ => congr($c _)
lemma Uz_act (c : Commute k g) : Uz k (g • s) = g • Uz k s := funext₂ fun _ _ => congr($c _)
lemma Sh_act (c : Commute h g) : Sh h (g • s) = g • Sh h s := funext₂ fun _ _ => congr($c _)
lemma Sh_inj : (Sh h : Lay a b → _).Injective := fun s t e => funext₂ fun i j => by simpa [Sh] using congr($e (nx.symm i) j)
def Dd (h : G) (w : ℕ) (s t : Lay a b) : ℝ := On w s t * On w (Sh h s) t
def Wz (k : G) (w : ℕ) (s : Lay a b) : ℝ := On w s (Uz k s)
lemma Wz0 : 0 ≤ Wz k w s := On0 ..
end
lemma sum_lay (f : (Fin a → Fin b → Fin n → C) → ℝ) : ∑ s, f s = ∑ s : Fin n → Lay a b, f fun i j l => s l i j :=
  Fintype.sum_equiv ⟨fun s l i j => s i j l, fun s i j l => s l i j, fun _ => rfl, fun _ => rfl⟩ _ _ fun _ => rfl
def PP (m k : ℕ) (o : Fin (p + 1) → Lay a b) (e : Fin (q + 1) → Lay a b) := cpl m k fun l r t => On (w t) (ix o l) (ix e r)
def lw (m : ℕ) (g h k : G) (o : Fin (p + 1) → Lay a b) (e : Fin (q + 1) → Lay a b) : ℝ :=
  PP w m 2 o (Uz k ∘ o) * (PP w m 3 e (Uz k ∘ e) * (PP w m 0 o e * PP w m 1 (g • o) e * PP w m 4 o o * PP w m 5 e e *
    (PP w m 0 (Sh h ∘ o) e * PP w m 1 (g • Sh h ∘ o) e * PP w m 4 (Sh h ∘ o) (Sh h ∘ o) * PP w m 5 e e)))
lemma potts_lay {m} : (potts w p q m g).Z h k a b = ∑ o : Fin (p + 1) → Lay a b, ∑ e : Fin (q + 1) → _, lw w m g h k o e := by
  have {p q k} (o : Fin a → Fin b → St p) (e : Fin a → Fin b → St q) :
      ∏ i, ∏ j, pair w m k (o i j) (e i j) = PP w m k (fun l i j => o i j l) fun l i j => e i j l := by unfold pair PP cpl; /-> ⊢ ∏ i, ∏ j, ∏ j_1 ∈ range (ds m k 3), (fun l r t => fw (w t) (ix (o i j) l) (ix (e i j) r)) (dig (ds m k 0) j_1) (dig (ds m k 1) j_1) (dig (ds m k 2) j_1) = ∏ j ∈ range (ds m k 3), (fun l r t => On (w t) (ix (fun l i j => o i j l) l) (ix (fun l i j => e i j l) r)) (dig (ds m k 0) j) (dig (ds m k 1) j) (dig (ds m k 2) j) -/ exact prod_comm_cycle
  rw [Mod.Z, sum_lay]; congr! 1; rw [sum_lay]
  --> x✝ : Fin (p + 1) → Lay a b;  a✝ : x✝ ∈ univ
  --> ⊢ (∑ s, (potts w p q m g).wt h k (fun i j l => x✝ l i j) fun i j l => s l i j) = ∑ e, lw w m g h k x✝ e
  simp only [Mod.wt, potts, of_apply, prod_mul_distrib, this]; rfl

def V (h k : G) (a b : ℕ) : Matrix (Lay a b) (Lay a b) ℝ := sand (Wz k (w 0)) (Dd h (w 0)) (Wz k (w 0))
lemma V0 (s t) : 0 ≤ V w h k a b s t := mul_nonneg (mul_nonneg (by positivity) (mul_nonneg (On0 ..) (On0 ..))) (by positivity)
lemma V_stab (c : Commute h g) (d : Commute k g) : g ∈ stab (V w h k a b) := fun _ _ => by
  --> ⊢ V w h k a b (g • x✝¹) (g • x✝) = V w h k a b x✝¹ x✝
  simp [V, sand, Wz, Dd, Sh_act _ c, Uz_act _ d]
lemma V_tm (c : Commute h g) (d : Commute k g) (hn : n ≠ 0) : tm (V w h k a b) n (g ^ n) = ∑ o : Fin n → Lay a b, ∑ e : Fin n → Lay a b,
    ∏ i, Wz k (w 0) (o i) * (Wz k (w 0) (e i) * (Dd h (w 0) (o i) (e i) * Dd h (w 0) (g • o (nx i)) (e i))) :=
  sand_tm (Wz0 _) (Wz0 _) (by simp [Wz, Uz_act _ d]) (V_stab w c d) hn
lemma ring_Z (c : Commute h g) (d : Commute k g) : (model w 3 g).Z h k a b = tm (V w h k a b) 4 (g ^ 4) := by
  rw [V_tm w c d four_ne_zero]; refine (potts_lay (p := 3) (q := 3) w).trans ?_; congr! 2
  --> x✝¹ : Fin (3 + 1) → Lay a b;  a✝¹ : x✝¹ ∈ univ;  x✝ : Fin (3 + 1) → Lay a b;  a✝ : x✝ ∈ univ
  --> ⊢ lw w 3 g h k x✝¹ x✝ = ∏ i, Wz k (w 0) (x✝¹ i) * (Wz k (w 0) (x✝ i) * (Dd h (w 0) (x✝¹ i) (x✝ i) * Dd h (w 0) (g • x✝¹ (nx i)) (x✝ i)))
  simp [lw, PP, cpl, ix, ds, desc, dig, prod_range_succ, Fin.prod_univ_four, Wz, Dd, nx, Sh_act _ c]; ring

def hid (h k : G) (v y p c : Lay a b) : ℝ := Wz k (w 0) c * Wz k (w 4) y * Wz k (w 0) p * Dd h (w 3) y c * Dd h (w 2) y p *
  Dd h (w 0) v p * Dd h (w 6) v c * On (w 0) c p ^ 2 * On (w 5) y v ^ 2 *
  On (w 1) c (Uz k p) * On (w 1) p (Uz k c) * On (w 7) y (Uz k v) * On (w 7) v (Uz k y)
def φ (h k : G) (v : Lay a b) : ℝ := ∑ x : Fin 3 → Lay a b, hid w h k v (x 0) (x 1) (x 2)
def ψ (h k : G) (a b) (v : Lay a b) : ℝ := √(Wz k (w 0) v) * φ w h k v
lemma potts_eq {m} {X : Type} [Fintype X] (o : X → Fin (p + 1) → Lay a b) (e : X → Fin (q + 1) → Lay a b) (f : X → ℝ)
    (c : Fintype.card X = Fintype.card (Lay a b) ^ (p + q + 2) := by simp; ring)
    (i : ∀ x y, o x = o y → e x = e y → x = y := by intro x y a b; simp at a b; ext1; simp [a, b]; simp [Prod.ext_iff, funext_iff, Fin.forall_fin_succ, a, b])
    (s : ∀ x, f x = lw w m 1 h k (o x) (e x) := by
      intro x; simp [lw, PP, cpl, ix, ds, desc, dig, prod_range_succ, hid, Wz, Dd, Uz_sh, *]; simp only [On_comm]; ring) :
    (potts w p q m 1).Z h k a b = ∑ x, f x := by
  rw [potts_lay, ← Fintype.sum_prod_type']
  --> ⊢ ∑ x, lw w m 1 h k x.1 x.2 = ∑ x, f x
  exact (Fintype.sum_bijective (fun x => (o x, e x)) ((Fintype.bijective_iff_injective_and_card _).2
    ⟨fun x y h => i x y congr(($h).1) congr(($h).2), by simp [c]; ring⟩) _ _ s).symm
lemma slab0 : (model w 0 1).Z h k a b = nrm (ψ w h k a b) ^ 2 := by
  refine (potts_eq w (m := 0) (h := h) (k := k) (X := Lay a b × (Fin 3 → Lay a b) × (Fin 3 → Lay a b)) (fun (v, x, y) => ![x 0, v, y 0]) (fun (v, x, y) => ![x 2, x 1, y 1, y 2])
    fun (v, x, y) => Wz k (w 0) v * hid w h k v (x 0) (x 1) (x 2) * hid w h k v (y 0) (y 1) (y 2)).trans ?_
  --> ⊢ (∑ x, match x with | (v, x, y) => Wz k (w 0) v * hid w h k v (x 0) (x 1) (x 2) * hid w h k v (y 0) (y 1) (y 2)) = nrm (ψ w h k a b) ^ 2
  simp only [Fintype.sum_prod_type, ← mul_sum, ← sum_mul, nrm_sq, ψ, mul_pow, Real.sq_sqrt (Wz0 ..), φ]; congr! 1; /-> x✝ : Lay a b;  a✝ : x✝ ∈ univ  ⊢ (Wz k (w 0) x✝ * ∑ i, hid w h k x✝ (i 0) (i 1) (i 2)) * ∑ i, hid w h k x✝ (i 0) (i 1) (i 2) = Wz k (w 0) x✝ * (∑ x, hid w h k x✝ (x 0) (x 1) (x 2)) ^ 2 -/ ring
lemma ψV (t) : (ψ w h k a b ᵥ* V w h k a b) t = √(Wz k (w 0) t) * ∑ v, Wz k (w 0) v * Dd h (w 0) v t * φ w h k v := by
  simp only [vecMul, dotProduct, mul_sum, ψ, V, sand, of_apply]; congr! 1; ring_nf; rw [Real.sq_sqrt (Wz0 ..)]; /-> a✝ : x✝ ∈ univ  ⊢ Wz k (w 0) x✝ * φ w h k x✝ * Dd h (w 0) x✝ t * √(Wz k (w 0) t) = φ w h k x✝ * Dd h (w 0) x✝ t * √(Wz k (w 0) t) * Wz k (w 0) x✝ -/ ring
lemma slab1 (c : Commute k h) : (model w 1 1).Z h k a b = ψ w h k a b ⬝ᵥ V w h k a b *ᵥ ψ w h k a b := by
  have (t : Lay a b) : ∑ y : Fin 3 → Lay a b, hid w h k t (y 0) (Sh h (y 1)) (Sh h (y 2)) = φ w h k t := by
    unfold φ; exact Fintype.sum_bijective (fun y : Fin 3 → _ => ![y 0, Sh h (y 1), Sh h (y 2)]) (Finite.injective_iff_bijective.1 fun x y e => funext
      (by simpa [Fin.forall_fin_succ, Sh_inj.eq_iff] using e)) _ _ (by simp)
  refine (potts_eq w (m := 1) (h := h) (k := k) (X := Lay a b × Lay a b × (Fin 3 → Lay a b) × (Fin 3 → Lay a b)) (fun (t, v, x, y) => ![x 0, v, y 1, y 2]) (fun (t, v, x, y) => ![x 2, x 1, t, y 0])
    fun (t, v, x, y) => Wz k (w 0) v * Dd h (w 0) v t * hid w h k v (x 0) (x 1) (x 2) * Wz k (w 0) t * hid w h k t (y 0) (Sh h (y 1)) (Sh h (y 2))).trans ?_
  --> ⊢ (∑ x, match x with | (t, v, x, y) => Wz k (w 0) v * Dd h (w 0) v t * hid w h k v (x 0) (x 1) (x 2) * Wz k (w 0) t * hid w h k t (y 0) (Sh h (y 1)) (Sh h (y 2))) = …
  rw [dotProduct_mulVec]
  --> ⊢ … = ψ w h k a b ᵥ* V w h k a b ⬝ᵥ ψ w h k a b
  simp only [Fintype.sum_prod_type, ← mul_sum, ← sum_mul, this, dotProduct, ψV, ψ, φ]; congr! 1; ring_nf; rw [Real.sq_sqrt (Wz0 ..)]; /-> x✝ : Lay a b;  a✝ : x✝ ∈ univ  ⊢ (∑ x, Wz k (w 0) x * Dd h (w 0) x x✝ * ∑ i, hid w h k x (i 0) (i 1) (i 2)) * Wz k (w 0) x✝ * ∑ x, hid w h k x✝ (x 0) (x 1) (x 2) = ((∑ x, Wz k (w 0) x * Dd h (w 0) x x✝ * ∑ i, hid w h k x (i 0) (i 1) (i 2)) * ∑ x, hid w h k x✝ (x 0) (x 1) (x 2)) * Wz k (w 0) x✝ -/ ring
lemma slab2 : (model w 2 1).Z h k a b = nrm (ψ w h k a b ᵥ* V w h k a b) ^ 2 := by
  refine (potts_eq w (m := 2) (h := h) (k := k) (X := Lay a b × Lay a b × (Fin 3 → Lay a b) × Lay a b × (Fin 3 → Lay a b))
    (fun (t, v, x, u, y) => ![x 0, v, u, y 0]) (fun (t, v, x, u, y) => ![x 2, x 1, t, y 1, y 2])
    fun (t, v, x, u, y) => Wz k (w 0) t * (Wz k (w 0) v * Dd h (w 0) v t * hid w h k v (x 0) (x 1) (x 2)) *
      (Wz k (w 0) u * Dd h (w 0) u t * hid w h k u (y 0) (y 1) (y 2))).trans ?_
  --> ⊢ (∑ x, match x with | (t, v, x, u, y) => Wz k (w 0) t * (Wz k (w 0) v * Dd h (w 0) v t * hid w h k v (x 0) (x 1) (x 2)) * (Wz k (w 0) u * Dd h (w 0) u t * hid w h k u (y 0) (y 1) (y 2))) = …
  simp only [Fintype.sum_prod_type, ← mul_sum, ← sum_mul, nrm_sq, ψV, mul_pow, Real.sq_sqrt (Wz0 ..), φ]; congr! 1; /-> x✝ : Lay a b;  a✝ : x✝ ∈ univ  ⊢ (Wz k (w 0) x✝ * ∑ x, Wz k (w 0) x * Dd h (w 0) x x✝ * ∑ i, hid w h k x (i 0) (i 1) (i 2)) * ∑ x, Wz k (w 0) x * Dd h (w 0) x x✝ * ∑ i, hid w h k x (i 0) (i 1) (i 2) = Wz k (w 0) x✝ * (∑ v, Wz k (w 0) v * Dd h (w 0) v x✝ * ∑ x, hid w h k v (x 0) (x 1) (x 2)) ^ 2 -/ ring
lemma slab2_le : (model w 2 1).Z h k a b ≤ ‖V w h k a b‖ ^ 2 * (model w 0 1).Z h k a b := by grw [slab2, slab0, nrm_vecMul, mul_pow]
lemma ψ_inv {f : Lay a b → Lay a b} (i : f.Injective) (o : ∀ w s t, On w (f s) (f t) = On w s t)
    (s : ∀ s, Sh 1 (f s) = f (Sh 1 s) ∧ Uz 1 (f s) = f (Uz 1 s)) (v) : ψ w 1 1 a b (f v) = ψ w 1 1 a b v := by
  rw [ψ, φ, ← (Finite.injective_iff_bijective.1 i.comp_left).sum_comp]; /-> ⊢ √(Wz 1 (w 0) (f v)) * ∑ i, hid w 1 1 (f v) ((f ∘ i) 0) ((f ∘ i) 1) ((f ∘ i) 2) = ψ w 1 1 a b v -/ simp [ψ, φ, hid, Wz, Dd, o, s]
lemma V_le {s} (c : Clo s) {β σ : ℝ} (hβ : 0 ≤ β) (hσ : β ≤ σ) (hz : (∑ h ∈ s, tm (V w 1 1 a b) 4 h) / #s ≤ (σ ^ 2) ^ 4 + (β ^ 2) ^ 4)
    (g : (model w 2 1).Z 1 1 a b + σ * β * (model w 0 1).Z 1 1 a b < (σ + β) * (model w 1 1).Z 1 1 a b) : ‖V w 1 1 a b‖ ≤ σ := by
  refine c.temple (fun _ _ => V_stab w (.one_left _) (.one_left _)) (V0 w) four_ne_zero hβ hσ hz (ψ w 1 1 a b) (ψ w 1 1 a b)
    (fun g => ψ_inv w (MulAction.injective g) On_act fun _ => ⟨rfl, rfl⟩) ?_
  --> ⊢ nrm (ψ w 1 1 a b ᵥ* V w 1 1 a b) ^ 2 + nrm (V w 1 1 a b *ᵥ ψ w 1 1 a b) ^ 2 + σ * β * (nrm (ψ w 1 1 a b) ^ 2 + nrm (ψ w 1 1 a b) ^ 2) < 2 * (σ + β) * ψ w 1 1 a b ⬝ᵥ V w 1 1 a b *ᵥ ψ w 1 1 a b
  rw [slab0, slab1 w rfl, slab2] at g
  --> g : nrm (ψ w 1 1 a b ᵥ* V w 1 1 a b) ^ 2 + σ * β * nrm (ψ w 1 1 a b) ^ 2 < (σ + β) * ψ w 1 1 a b ⬝ᵥ V w 1 1 a b *ᵥ ψ w 1 1 a b
  suffices nrm (V w 1 1 a b *ᵥ ψ w 1 1 a b) ^ 2 = nrm (ψ w 1 1 a b ᵥ* V w 1 1 a b) ^ 2 by linarith
  simp only [nrm_sq]
  --> ⊢ ∑ i, (V w 1 1 a b *ᵥ ψ w 1 1 a b) i ^ 2 = ∑ i, (ψ w 1 1 a b ᵥ* V w 1 1 a b) i ^ 2
  refine Fintype.sum_bijective (Sh 1) (Finite.injective_iff_bijective.1 Sh_inj) _ _ fun s => congrArg (· ^ 2) (sum_congr rfl fun t _ => ?_)
  --> c : Clo s✝;  hz : (∑ h ∈ s✝, tm (V w 1 1 a b) 4 h) / ↑(#s✝) ≤ (σ ^ 2) ^ 4 + (β ^ 2) ^ 4
  --> s t : Lay a b;  x✝ : t ∈ univ
  --> ⊢ (fun j => V w 1 1 a b s j) t * ψ w 1 1 a b t = ψ w 1 1 a b t * (fun i => V w 1 1 a b i (Sh 1 s)) t
  simp [V, sand, Wz, Dd, Uz_sh, On_comm _ t]; /-> ⊢ √(On (w 0) s (Uz 1 s)) * (On (w 0) s t * On (w 0) (Sh 1 s) t) * √(On (w 0) (Uz 1 t) t) * ψ w 1 1 a b t = ψ w 1 1 a b t * (√(On (w 0) (Uz 1 t) t) * (On (w 0) (Sh 1 s) t * On (w 0) s t) * √(On (w 0) s (Uz 1 s))) -/ ring

def ring (n : ℕ) : Mod (Fin n → C) (Fin n → C) :=
  have f (x y : Fin n → C) : 0 ≤ ∏ l, fw (w 0) (x l) (y l) := prod_nonneg fun _ _ => fw0
  ⟨_, _, _, fun x y => mul_nonneg (f x y) (f (x ∘ nx) y), f, f, by simp [fw_comm], by simp [fw_comm]⟩
lemma ring_mom (hn : n ≠ 0) : (ring w n).Z 1 1 a b = mom (V w 1 1 a b) n := by
  rw [← tm_one, ← congrArg (tm _ n) (one_pow n), V_tm w rfl rfl hn, Mod.Z, sum_lay]; congr! 1; rw [sum_lay]; congr! 1
  --> x✝¹ : Fin n → Lay a b;  a✝¹ : x✝¹ ∈ univ;  x✝ : Fin n → Lay a b;  a✝ : x✝ ∈ univ
  --> ⊢ ((ring w n).wt 1 1 (fun i j l => x✝¹ l i j) fun i j l => x✝ l i j) = ∏ i, Wz 1 (w 0) (x✝¹ i) * (Wz 1 (w 0) (x✝ i) * (Dd 1 (w 0) (x✝¹ i) (x✝ i) * Dd 1 (w 0) (1 • x✝¹ (nx i)) (x✝ i)))
  simp only [Mod.wt, ring, Wz, Dd, On, ← prod_mul_distrib]
  rw [prod_comm_cycle]; congr! 5; /-> a✝⁴ : x✝⁴ ∈ univ;  a✝³ : x✝³ ∈ univ;  x✝² : Fin n;  a✝² : x✝² ∈ univ;  x✝¹ : Fin a;  x✝ : Fin b  ⊢ (long) -/ exact mul_mul_mul_comm ..

end Q
end
end

section -- A.Cube


/-! From tori to the cube. -/
noncomputable section
namespace Q
open Matrix Finset
open scoped Matrix.Norms.L2Operator
 set_option autoImplicit false set_option maxHeartbeats 400000
open Problem Filter
def cnt {V : Type} (R : V → V → Prop) : ℕ := Nat.card {c : V → C // ∀ x y, R x y → c x ≠ c y}
lemma cnt_le {U V : Type} [Fintype V] {R : Fin 3 → V → V → Prop} {S : U → U → Prop} {f : U → V} (i : f.Injective)
    (h1 : ∀ d x y u v, R d x y → R d u v → x ≠ y ∧ (x = u ↔ y = v)) (h : ∀ d x y, R d (f x) (f y) → S x y) : cnt S ≤ cnt (∃ d, R d · ·) := by
  classical
  have (c : {c : U → C // ∀ x y, S x y → c x ≠ c y}) (s : Finset V) :
      ∃ k : V → C, k ∘ f = c ∧ ∀ x y, x ∈ s ∨ x ∈ Set.range f → y ∈ s ∨ y ∈ Set.range f → (∃ d, R d x y) → k x ≠ k y := by
    induction s using Finset.induction with
    | empty =>
      --> ⊢ ∃ k, k ∘ f = ↑c ∧ ∀ (x y : V), x ∈ ∅ ∨ x ∈ Set.range f → y ∈ ∅ ∨ y ∈ Set.range f → (∃ d, R d x y) → k x ≠ k y
      refine ⟨f.extend c 0, f.extend_comp i .., ?_⟩
      --> ⊢ ∀ (x y : V), x ∈ ∅ ∨ x ∈ Set.range f → y ∈ ∅ ∨ y ∈ Set.range f → (∃ d, R d x y) → Function.extend f (↑c) 0 x ≠ Function.extend f (↑c) 0 y
      rintro _ _ (⟨⟨⟩⟩ | ⟨x, rfl⟩) (⟨⟨⟩⟩ | ⟨y, rfl⟩) ⟨d, e⟩
      --> x y : U;  d : Fin 3;  e : R d (f x) (f y)
      --> ⊢ Function.extend f (↑c) 0 (f x) ≠ Function.extend f (↑c) 0 (f y)
      simpa [i.extend_apply] using c.2 x y (h d x y e)
    | insert v s _ e =>
      --> v : V;  a✝ : v ∉ s
      --> e : ∃ k, k ∘ f = ↑c ∧ ∀ (x y : V), x ∈ s ∨ x ∈ Set.range f → y ∈ s ∨ y ∈ Set.range f → (∃ d, R d x y) → k x ≠ k y
      --> ⊢ ∃ k, k ∘ f = ↑c ∧ ∀ (x y : V), x ∈ insert v s ∨ x ∈ Set.range f → y ∈ insert v s ∨ y ∈ Set.range f → (∃ d, R d x y) → k x ≠ k y
      obtain ⟨k, e, g⟩ := e
      --> k : V → C;  e : k ∘ f = ↑c
      --> g : ∀ (x y : V), x ∈ s ∨ x ∈ Set.range f → y ∈ s ∨ y ∈ Set.range f → (∃ d, R d x y) → k x ≠ k y
      by_cases hv : v ∈ Set.range f
      --> hv : v ∈ Set.range f
      · exact ⟨k, e, fun x y _ _ => g x y (by grind) (by grind)⟩
      --> hv : v ∉ Set.range f
      have p (d) : ∃ a b, ∀ y, (R d v y → k y = a) ∧ (R d y v → k y = b) := by
        have : Nonempty V := ⟨v⟩
        exact ⟨k (Classical.epsilon (R d v)), k (Classical.epsilon (R d · v)), fun y => ⟨fun r => congrArg k ((h1 _ _ _ _ _ r (Classical.epsilon_spec ⟨y, r⟩)).2.1 rfl),
          fun r => congrArg k ((h1 _ _ _ _ _ r (Classical.epsilon_spec (p := (R d · v)) ⟨y, r⟩)).2.2 rfl)⟩⟩
      choose a b p using p
      --> a b : Fin 3 → C;  p : ∀ (d : Fin 3) (y : V), (R d v y → k y = a d) ∧ (R d y v → k y = b d)
      obtain ⟨z, hz⟩ := not_forall.1 (mt (Fintype.card_le_of_surjective (Sum.elim a b)) (by simp))
      --> z : C;  hz : ¬∃ a_1, (a ⊕ᵥ b) a_1 = z
      simp at hz
      --> hz : (∀ (x : Fin 3), ¬a x = z) ∧ ∀ (x : Fin 3), ¬b x = z
      refine ⟨Function.update k v z, (Function.update_comp_eq_of_notMem_range k z hv).trans e, fun x y _ _ ⟨d, r⟩ => ?_⟩
      --> x y : V;  x✝² : x ∈ insert v s ∨ x ∈ Set.range f;  x✝¹ : y ∈ insert v s ∨ y ∈ Set.range f
      --> x✝ : ∃ d, R d x y;  d : Fin 3;  r : R d x y  ⊢ Function.update k v z x ≠ Function.update k v z y
      have := (h1 _ _ _ _ _ r r).1; have := p d x; have := p d y; have := g x y
      --> this✝² : x ≠ y;  this✝¹ : (R d v x → k x = a d) ∧ (R d x v → k x = b d)
      --> this✝ : (R d v y → k y = a d) ∧ (R d y v → k y = b d)
      --> this : x ∈ s ∨ x ∈ Set.range f → y ∈ s ∨ y ∈ Set.range f → (∃ d, R d x y) → k x ≠ k y
      clear h1 p g; grind
  choose k e g using (this · univ)
  --> k : { c // ∀ (x y : U), S x y → c x ≠ c y } → V → C
  --> e : ∀ (x : { c // ∀ (x y : U), S x y → c x ≠ c y }), k x ∘ f = ↑x
  --> g : ∀ (x : { c // ∀ (x y : U), S x y → c x ≠ c y }) (x_1 y : V), x_1 ∈ univ ∨ x_1 ∈ Set.range f → y ∈ univ ∨ y ∈ Set.range f → (∃ d, R d x_1 y) → k x x_1 ≠ k x y
  exact Nat.card_le_card_of_injective (fun c => ⟨k c, fun x y => g c x y (by simp) (by simp)⟩)
    fun a b h => Subtype.ext (by rw [← e a, ← e b]; /-> a b : { c // ∀ (x y : U), S x y → c x ≠ c y };  h : (fun c => ⟨k c, ⋯⟩) a = (fun c => ⟨k c, ⋯⟩) b  ⊢ k a ∘ f = k b ∘ f -/ exact congr(($h).1 ∘ f))

abbrev Tor (M : ℕ) := Fin 2 × Fin M × Fin M × Fin M
variable {M L a n : ℕ} {w : ℕ → ℕ}
def Sx (s t : Fin M) (e : ℕ) : Prop := t = s + e ∨ t + M = s + e
def Rt (d : Fin 3) : Tor M → Tor M → Prop := fun (p, i, j, l) (q, x, y, z) =>
  ![p ≠ q ∧ Sx i x p ∧ j = y ∧ Sx l z p, p ≠ q ∧ Sx x i q ∧ j = y ∧ Sx l z p, p = q ∧ i = x ∧ Sx j y 1 ∧ l = z] d
def Rc (x y : Bool × cube L) : Prop := x.1 = y.1 ∧ ∃ i, y.2.1 = x.2.1 + Pi.single i 1
lemma cnt_Rc : cnt (@Rc L) = count L ^ 2 := by
  rw [count, ← show Nat.card Bool = 2 by simp, ← Nat.card_fun]
  --> ⊢ cnt Rc = Nat.card (Bool → { c // ∀ (x y : ↥(cube L)), (grid L).Adj x y → c x ≠ c y })
  refine Nat.card_congr (.trans ((Equiv.curry ..).subtypeEquiv fun c => ⟨fun h b x y e => ?_, ?_⟩) .subtypePiEquivPi)
  --> c : Bool × ↥(cube L) → C;  h : ∀ (x y : Bool × ↥(cube L)), Rc x y → c x ≠ c y;  b : Bool
  --> x y : ↥(cube L);  e : (grid L).Adj x y
  --> ⊢ (Equiv.curry Bool (↥(cube L)) C) c b x ≠ (Equiv.curry Bool (↥(cube L)) C) c b y
  · exact e.2.elim (fun e => h (b, x) (b, y) ⟨rfl, e⟩) fun e => (h (b, y) (b, x) ⟨rfl, e⟩).symm
  --> c : Bool × ↥(cube L) → C
  --> ⊢ (∀ (a : Bool) (x y : ↥(cube L)), (grid L).Adj x y → (Equiv.curry Bool (↥(cube L)) C) c a x ≠ (Equiv.curry Bool (↥(cube L)) C) c a y) → ∀ (x y : Bool × ↥(cube L)), Rc x y → c x ≠ c y
  · rintro h ⟨b, x⟩ ⟨_, y⟩ ⟨⟨⟩, i, e⟩
    --> h : ∀ (a : Bool) (x y : ↥(cube L)), (grid L).Adj x y → (Equiv.curry Bool (↥(cube L)) C) c a x ≠ (Equiv.curry Bool (↥(cube L)) C) c a y
    --> b : Bool;  x y : ↥(cube L);  i : Fin 3;  e : ↑(b, y).2 = ↑(b, x).2 + Pi.single i 1
    --> ⊢ c (b, x) ≠ c (b, y)
    exact h b x y ⟨by rintro rfl; simp at e, .inl ⟨i, e⟩⟩
lemma cnt_Rt (h : w 0 = 0) : cnt (∃ d, @Rt M d · ·) = (ring w M).Z 1 1 M M := by
  classical
  have a (s t : Fin M) : Sx s t 0 ↔ t = s := by unfold Sx; /-> ⊢ ↑t = ↑s + 0 ∨ ↑t + M = ↑s + 0 ↔ t = s -/ omega
  have b (s t : Fin M) : Sx s t 1 ↔ t = nx s := by
    cases M; /-> a : ∀ (s t : Fin 0), Sx s t 0 ↔ t = s;  s t : Fin 0 -/ exact s.elim0
    --> a : ∀ (s t : Fin (n✝ + 1)), Sx s t 0 ↔ t = s;  s t : Fin (n✝ + 1)
    simp only [Sx, nx, Fin.ext_iff, coe_finRotate, Fin.val_last]; /-> ⊢ ↑t = ↑s + 1 ∨ ↑t + (n✝ + 1) = ↑s + 1 ↔ ↑t = if ↑s = n✝ then 0 else ↑s + 1 -/ split <;> omega
  let I (p : Prop) : ℝ := if p then 1 else 0
  have c (x y) : fw 0 x y = I (x ≠ y) := by simp [fw, I]
  have d (p : Fin M → Prop) : ∏ i, I (p i) = I (∀ i, p i) := by simp [I, Fintype.prod_boole]
  have e (p q) : I p * I q = I (p ∧ q) := by by_cases p <;> simp [I, *, -c, -d]
  rw [cnt, Nat.card_eq_fintype_card, Fintype.card_subtype, ← sum_boole, Mod.Z, ← Fintype.sum_prod_type']
  --> ⊢ (∑ x, if ∀ (x_1 y : Tor M), (∃ d, Rt d x_1 y) → x x_1 ≠ x y then 1 else 0) = ∑ x, (ring w M).wt 1 1 x.1 x.2
  refine Fintype.sum_equiv ⟨fun c => (fun i j l => c (0, i, j, l), fun i j l => c (1, i, j, l)), fun c (p, i, j, l) => ![c.1, c.2] p i j l,
    fun c => by funext ⟨p, _⟩; fin_cases p <;> rfl, fun _ => rfl⟩ _ _ fun k => ?_
  --> k : Tor M → C  ⊢ (long)
  simp only [Mod.wt, ring, h, c, d, e]
  unfold I; congr! 1
  simp [Fin.exists_fin_succ, Rt, a, b, or_imp, forall_and]; grind

lemma cnt_cmp (h : L ≤ M) : (L < M → 1 < M → count L ^ 2 ≤ cnt (∃ d, @Rt M d · ·)) ∧ (L = M → cnt (∃ d, @Rt M d · ·) ≤ count L ^ 2) := by
  have mem (x) : x ∈ cube L ↔ (0 ≤ x 0 ∧ x 0 < L) ∧ (0 ≤ x 1 ∧ x 1 < L) ∧ 0 ≤ x 2 ∧ x 2 < L := by simp [cube, Fin.forall_fin_succ]
  let R : Bool → Site → Tor M → Prop := fun b x (p, i, j, l) => let e : ℤ := bif b then M else 0; let l : ℤ := 2 * l.1 + p.1; let i : ℤ := 2 * i.1 + p.1
    (l = x 0 + x 1 + e ∨ l + 2 * M = x 0 + x 1 + e) ∧ (i = x 0 - x 1 + e ∨ i = x 0 - x 1 + e + 2 * M) ∧ j.1 = x 2
  have (u : Bool × cube L) : ∃ v, u.2.1 ∈ cube L ∧ R u.1 u.2 v := by
    obtain ⟨b, x, g⟩ := u
    --> b : Bool;  x : Site;  g : x ∈ cube L
    --> ⊢ ∃ v, ↑(b, ⟨x, g⟩).2 ∈ cube L ∧ R (b, ⟨x, g⟩).1 (↑(b, ⟨x, g⟩).2) v
    have := (mem x).1 g
    --> this : (0 ≤ x 0 ∧ x 0 < ↑L) ∧ (0 ≤ x 1 ∧ x 1 < ↑L) ∧ 0 ≤ x 2 ∧ x 2 < ↑L
    let s := x 0 + x 1 + bif b then (M : ℤ) else 0
    let t := x 0 - x 1 + bif b then (M : ℤ) else 0
    refine ⟨(⟨(s % 2).toNat, by omega⟩, ⟨(t / 2 + if t < 0 then (M : ℤ) else 0).toNat, ?_⟩, ⟨(x 2).toNat, by omega⟩,
      ⟨(s / 2 - if s < 2 * M then 0 else (M : ℤ)).toNat, ?_⟩), g, ?_, ?_, ?_⟩ <;> cases b <;> dsimp [s, t] <;> lia
  choose f hf using this
  --> f : Bool × ↥(cube L) → Tor M;  hf : ∀ (u : Bool × ↥(cube L)), ↑u.2 ∈ cube L ∧ R u.1 (↑u.2) (f u)
  simp only [mem] at hf
  --> hf : ∀ (u : Bool × ↥(cube L)), ((0 ≤ ↑u.2 0 ∧ ↑u.2 0 < ↑L) ∧ (0 ≤ ↑u.2 1 ∧ ↑u.2 1 < ↑L) ∧ 0 ≤ ↑u.2 2 ∧ ↑u.2 2 < ↑L) ∧ R u.1 (↑u.2) (f u)
  refine cnt_Rc ▸ ⟨fun h h1 => cnt_le (f := f) ?_ ?_ ?_, fun h => ?_⟩
  --> h : L < M;  h1 : 1 < M  ⊢ Function.Injective f
  · rintro ⟨b, x⟩ ⟨c, y⟩ e
    --> b : Bool;  x : ↥(cube L);  c : Bool;  y : ↥(cube L);  e : f (b, x) = f (c, y)  ⊢ (b, x) = (c, y)
    have a := e ▸ hf (b, x); have g := hf (c, y)
    --> a : ((0 ≤ ↑(b, x).2 0 ∧ ↑(b, x).2 0 < ↑L) ∧ (0 ≤ ↑(b, x).2 1 ∧ ↑(b, x).2 1 < ↑L) ∧ 0 ≤ ↑(b, x).2 2 ∧ ↑(b, x).2 2 < ↑L) ∧ R (b, x).1 (↑(b, x).2) (f (c, y))
    --> g : ((0 ≤ ↑(c, y).2 0 ∧ ↑(c, y).2 0 < ↑L) ∧ (0 ≤ ↑(c, y).2 1 ∧ ↑(c, y).2 1 < ↑L) ∧ 0 ≤ ↑(c, y).2 2 ∧ ↑(c, y).2 2 < ↑L) ∧ R (c, y).1 (↑(c, y).2) (f (c, y))
    cases b <;> cases c <;> dsimp [R] at a g <;> simp [Subtype.ext_iff, -SetLike.coe_eq_coe, funext_iff, Fin.forall_fin_succ] <;> omega
  --> h : L < M;  h1 : 1 < M
  --> ⊢ ∀ (d : Fin 3) (x y u v : Tor M), Rt d x y → Rt d u v → x ≠ y ∧ (x = u ↔ y = v)
  · rintro d ⟨_, _, _, _⟩ ⟨_, _, _, _⟩ ⟨_, _, _, _⟩ ⟨_, _, _, _⟩
    --> d : Fin 3;  fst✝¹¹ : Fin 2;  fst✝¹⁰ fst✝⁹ snd✝³ : Fin M;  fst✝⁸ : Fin 2;  fst✝⁷ fst✝⁶ snd✝² : Fin M
    --> fst✝⁵ : Fin 2;  fst✝⁴ fst✝³ snd✝¹ : Fin M;  fst✝² : Fin 2;  fst✝¹ fst✝ snd✝ : Fin M
    --> ⊢ Rt d (fst✝¹¹, fst✝¹⁰, fst✝⁹, snd✝³) (fst✝⁸, fst✝⁷, fst✝⁶, snd✝²) → Rt d (fst✝⁵, fst✝⁴, fst✝³, snd✝¹) (fst✝², fst✝¹, fst✝, snd✝) → (fst✝¹¹, fst✝¹⁰, fst✝⁹, snd✝³) ≠ (fst✝⁸, fst✝⁷, fst✝⁶, snd✝²) ∧ ((fst✝¹¹, fst✝¹⁰, fst✝⁹, snd✝³) = (fst✝⁵, fst✝⁴, fst✝³, snd✝¹) ↔ (fst✝⁸, fst✝⁷, fst✝⁶, snd✝²) = (fst✝², fst✝¹, fst✝, snd✝))
    clear hf mem; fin_cases d <;> simp [Rt, Sx, Fin.ext_iff] <;> grind
  --> h : L < M;  h1 : 1 < M  ⊢ ∀ (d : Fin 3) (x y : Bool × ↥(cube L)), Rt d (f x) (f y) → Rc x y
  · rintro d ⟨b, x⟩ ⟨c, y⟩ e
    --> d : Fin 3;  b : Bool;  x : ↥(cube L);  c : Bool;  y : ↥(cube L);  e : Rt d (f (b, x)) (f (c, y))
    --> ⊢ Rc (b, x) (c, y)
    refine .imp_right (.intro d) ?_
    --> ⊢ (b, x).1 = (c, y).1 ∧ ↑(c, y).2 = ↑(b, x).2 + Pi.single d 1
    have a := hf (b, x); have g := hf (c, y)
    --> a : ((0 ≤ ↑(b, x).2 0 ∧ ↑(b, x).2 0 < ↑L) ∧ (0 ≤ ↑(b, x).2 1 ∧ ↑(b, x).2 1 < ↑L) ∧ 0 ≤ ↑(b, x).2 2 ∧ ↑(b, x).2 2 < ↑L) ∧ R (b, x).1 (↑(b, x).2) (f (b, x))
    --> g : ((0 ≤ ↑(c, y).2 0 ∧ ↑(c, y).2 0 < ↑L) ∧ (0 ≤ ↑(c, y).2 1 ∧ ↑(c, y).2 1 < ↑L) ∧ 0 ≤ ↑(c, y).2 2 ∧ ↑(c, y).2 2 < ↑L) ∧ R (c, y).1 (↑(c, y).2) (f (c, y))
    fin_cases d <;> simp [Rt, Sx] at e <;> cases b <;> cases c <;> dsimp [R] at a g <;> simp [funext_iff, Fin.forall_fin_succ] <;> omega
  --> h : L = M  ⊢ (cnt fun x1 x2 => ∃ d, Rt d x1 x2) ≤ cnt Rc
  have : f.Surjective := by
    intro v
    --> v : Tor M  ⊢ ∃ a, f a = v
    obtain ⟨b, x, g, e⟩ : ∃ b x, x ∈ cube L ∧ R b x v := by
      obtain ⟨p, i, j, l⟩ := v
      --> p : Fin 2;  i j l : Fin M  ⊢ ∃ b, ∃ x ∈ cube L, R b x (p, i, j, l)
      refine ⟨(l.1 + i + p < M) ^^ (i ≤ l), ![l.1 + i.1 + p.1 - if l.1 + i + p < M then 0 else M, l.1 - i.1 + if i ≤ l then 0 else M, j], ?_⟩
      --> ⊢ ![↑↑l + ↑↑i + ↑↑p - ↑(if ↑l + ↑i + ↑p < M then 0 else M), ↑↑l - ↑↑i + ↑(if i ≤ l then 0 else M), ↑↑j] ∈ cube L ∧ R (decide (↑l + ↑i + ↑p < M) ^^ decide (i ≤ l)) ![↑↑l + ↑↑i + ↑↑p - ↑(if ↑l + ↑i + ↑p < M then 0 else M), ↑↑l - ↑↑i + ↑(if i ≤ l then 0 else M), ↑↑j] (p, i, j, l)
      split_ifs with a b b <;> simp [mem, R, a, b] <;> omega
    use (b, ⟨x, g⟩)
    --> ⊢ f (b, ⟨x, g⟩) = v
    have a := hf (b, ⟨x, g⟩)
    --> a : ((0 ≤ ↑(b, ⟨x, g⟩).2 0 ∧ ↑(b, ⟨x, g⟩).2 0 < ↑L) ∧ (0 ≤ ↑(b, ⟨x, g⟩).2 1 ∧ ↑(b, ⟨x, g⟩).2 1 < ↑L) ∧ 0 ≤ ↑(b, ⟨x, g⟩).2 2 ∧ ↑(b, ⟨x, g⟩).2 2 < ↑L) ∧ R (b, ⟨x, g⟩).1 (↑(b, ⟨x, g⟩).2) (f (b, ⟨x, g⟩))
    generalize f _ = u at a ⊢
    --> u : Tor M;  a : … ∧ R (b, ⟨x, g⟩).1 (↑(b, ⟨x, g⟩).2) u  ⊢ u = v
    obtain ⟨p, _, _, _⟩ := u; obtain ⟨q, _, _, _⟩ := v
    --> p : Fin 2;  fst✝³ fst✝² snd✝¹ : Fin M
    --> a : … ∧ R (b, ⟨x, g⟩).1 ↑(b, ⟨x, g⟩).2 (p, fst✝³, fst✝², snd✝¹);  q : Fin 2;  fst✝¹ fst✝ snd✝ : Fin M
    --> e : R b x (q, fst✝¹, fst✝, snd✝)  ⊢ (p, fst✝³, fst✝², snd✝¹) = (q, fst✝¹, fst✝, snd✝)
    replace a := a.2
    --> a : R (b, ⟨x, g⟩).1 ↑(b, ⟨x, g⟩).2 (p, fst✝³, fst✝², snd✝¹)
    fin_cases p <;> fin_cases q <;> dsimp [R] at a e <;> simp <;> omega
  refine Nat.card_le_card_of_injective (fun c => ⟨c.1 ∘ f, fun (b, x) (k, y) ⟨s, d, e⟩ => c.2 _ _ ⟨d, ?_⟩⟩)
    fun a b e => Subtype.ext (this.injective_comp_right congr(($e).1))
  --> c : { c // ∀ (x y : Tor M), (fun x1 x2 => ∃ d, Rt d x1 x2) x y → c x ≠ c y }
  --> x✝² x✝¹ : Bool × ↥(cube L);  b : Bool;  x : ↥(cube L);  k : Bool;  y : ↥(cube L)
  --> x✝ : Rc (b, x) (k, y);  s : (b, x).1 = (k, y).1;  d : Fin 3
  --> e : ↑(k, y).2 = ↑(b, x).2 + Pi.single d 1  ⊢ Rt d (f (b, x)) (f (k, y))
  cases s
  --> x✝ : Rc (b, x) (b, y);  e : ↑(b, y).2 = ↑(b, x).2 + Pi.single d 1  ⊢ Rt d (f (b, x)) (f (b, y))
  have a := (hf (b, x)).2; have g := (hf (b, y)).2
  --> a : R (b, x).1 (↑(b, x).2) (f (b, x));  g : R (b, y).1 (↑(b, y).2) (f (b, y))
  dsimp [R] at a g
  --> a : ((2 * ↑↑(f (b, x)).2.2.2 + ↑↑(f (b, x)).1 = ↑x 0 + ↑x 1 + bif b then ↑M else 0) ∨ 2 * ↑↑(f (b, x)).2.2.2 + ↑↑(f (b, x)).1 + 2 * ↑M = ↑x 0 + ↑x 1 + bif b then ↑M else 0) ∧ ((2 * ↑↑(f (b, x)).2.1 + ↑↑(f (b, x)).1 = ↑x 0 - ↑x 1 + bif b then ↑M else 0) ∨ 2 * ↑↑(f (b, x)).2.1 + ↑↑(f (b, x)).1 = (↑x 0 - ↑x 1 + bif b then ↑M else 0) + 2 * ↑M) ∧ ↑↑(f (b, x)).2.2.1 = ↑x 2
  --> g : ((2 * ↑↑(f (b, y)).2.2.2 + ↑↑(f (b, y)).1 = ↑y 0 + ↑y 1 + bif b then ↑M else 0) ∨ 2 * ↑↑(f (b, y)).2.2.2 + ↑↑(f (b, y)).1 + 2 * ↑M = ↑y 0 + ↑y 1 + bif b then ↑M else 0) ∧ ((2 * ↑↑(f (b, y)).2.1 + ↑↑(f (b, y)).1 = ↑y 0 - ↑y 1 + bif b then ↑M else 0) ∨ 2 * ↑↑(f (b, y)).2.1 + ↑↑(f (b, y)).1 = (↑y 0 - ↑y 1 + bif b then ↑M else 0) + 2 * ↑M) ∧ ↑↑(f (b, y)).2.2.1 = ↑y 2
  fin_cases d <;> simp [funext_iff, Fin.forall_fin_succ] at e <;> simp [Rt, Sx] <;> omega

lemma count_le : Real.log (count L) / L ^ 3 ≤ Real.log 7 := by
  refine div_le_of_le_mul₀ (by positivity) (by positivity) ?_
  --> ⊢ Real.log ↑(count L) ≤ Real.log 7 * ↑L ^ 3
  obtain h | h := (count L).eq_zero_or_pos
  --> h : count L = 0
  · simp [h]; /-> ⊢ 0 ≤ Real.log 7 * ↑L ^ 3 -/ positivity
  --> h : count L > 0
  rw [mul_comm, ← Nat.cast_pow, ← Real.log_pow]; gcongr; norm_cast
  --> ⊢ count L ≤ 7 ^ L ^ 3
  exact (Finite.card_subtype_le _).trans (by rw [Nat.card_fun, Nat.card_eq_finsetCard]; /-> ⊢ Nat.card (Fin 7) ^ #(cube L) ≤ 7 ^ L ^ 3 -/ simp [cube])

theorem upper_of (h : w 0 = 0) (ha : a ≠ 0) (hn : n ≠ 0) {u : ℝ} (hu : 0 ≤ u) (g : ‖V w 1 1 a (2 * n)‖ ≤ .exp (u * (a * (2 * n)))) : value ≤ u := by
  let P := a * (2 * n)
  let F (x : ℝ) : ℝ := (1 + P * x) ^ 3 * u + x * (1 + P * x) ^ 2 * 3
  have t : Tendsto (fun L : ℕ => F (1 / L)) atTop (nhds u) :=
    (Continuous.tendsto' (f := F) (by fun_prop) 0 u (by simp [F])).comp tendsto_one_div_atTop_nhds_zero_nat
  refine t.limsup_eq ▸ limsup_le_limsup ((eventually_gt_atTop 0).mono fun L hL => ?_) (isCoboundedUnder_le_of_le (x := 0) _ fun _ => by positivity) t.isBoundedUnder_le
  --> L : ℕ;  hL : 0 < L  ⊢ (fun L => Real.log ↑(count L) / ↑L ^ 3) L ≤ (fun L => F (1 / ↑L)) L
  obtain ⟨k, k0, k1, k2⟩ : ∃ k > 0, L < P * k ∧ P * k ≤ L + P :=
    ⟨L / P + 1, by simp, Nat.lt_mul_div_succ L (by positivity), by linarith [L.mul_div_le P]⟩
  obtain e | e := (count L).eq_zero_or_pos
  --> e : count L = 0
  · simp [e]; /-> ⊢ 0 ≤ F (↑L)⁻¹ -/ positivity
  --> e : count L > 0
  have c := (Nat.cast_le (α := ℝ)).2 ((cnt_cmp k1.le).1 k1 (by omega))
  --> c : ↑(count L ^ 2) ≤ ↑(cnt fun x1 x2 => ∃ d, Rt d x1 x2)
  have d := (ring w (P * k)).Z_mul ha hn (p := 2 * n * k) (q := a * k) (by positivity) (by positivity)
  --> d : (ring w (P * k)).Z 1 1 (a * (2 * n * k)) (2 * (n * (a * k))) ≤ (ring w (P * k)).Z 1 1 a (2 * n) ^ (a * k * (2 * n * k))
  rw [show a * (2 * n * k) = P * k by ring, show 2 * (n * (a * k)) = P * k by ring] at d
  --> d : (ring w (P * k)).Z 1 1 (P * k) (P * k) ≤ (ring w (P * k)).Z 1 1 a (2 * n) ^ (a * k * (2 * n * k))
  have := mom_nonneg (V w 1 1 a (2 * n)) (P * k)
  --> this : 0 ≤ mom (V w 1 1 a (2 * n)) (P * k)
  grw [cnt_Rt h, d, ring_mom w (by omega), mom_le, g] at c
  --> c : ↑(count L ^ 2) ≤ (↑(Fintype.card (Lay a (2 * n))) * (Real.exp (u * (↑a * (2 * ↑n))) ^ 2) ^ (P * k)) ^ (a * k * (2 * n * k))
  simp only [Fintype.card_fun, Fintype.card_fin] at c; push_cast at c
  --> c : ↑(count L) ^ 2 ≤ ((7 ^ (2 * n)) ^ a * (Real.exp (u * (↑a * (2 * ↑n))) ^ 2) ^ (P * k)) ^ (a * k * (2 * n * k))
  grw [show 7 ≤ Real.exp 6 by linarith [Real.add_one_le_exp 6]] at c
  --> c : ↑(count L) ^ 2 ≤ ((Real.exp 6 ^ (2 * n)) ^ a * …) ^ (a * k * (2 * n * k))
  simp only [← Real.exp_nat_mul, ← Real.exp_add] at c
  --> c : ↑(count L) ^ 2 ≤ Real.exp (↑(a * k * (2 * n * k)) * (↑a * (↑(2 * n) * 6) + ↑(P * k) * (↑2 * (u * (↑a * (2 * ↑n))))))
  rw [← Real.log_le_iff_le_exp (by positivity), Real.log_pow] at c
  --> c : ↑2 * Real.log ↑(count L) ≤ ↑(a * k * (2 * n * k)) * …
  have c : Real.log (count L) ≤ (P * k : ℕ) ^ 3 * u + (P * k : ℕ) ^ 2 * 3 := by push_cast [P] at c ⊢; /-> c : 2 * Real.log ↑(count L) ≤ ↑a * ↑k * (2 * ↑n * ↑k) * (↑a * (2 * ↑n * 6) + ↑a * (2 * ↑n) * ↑k * (2 * (u * (↑a * (2 * ↑n)))))  ⊢ Real.log ↑(count L) ≤ (↑a * (2 * ↑n) * ↑k) ^ 3 * u + (↑a * (2 * ↑n) * ↑k) ^ 2 * 3 -/ linarith
  beta_reduce; grw [c, k2]; push_cast [F]; field_simp; /-> ⊢ 1 ≤ 1 -/ rfl

theorem lower_of (h : w 0 = 0) (ha : a ≠ 0) (hn : n ≠ 0) {u l z : ℝ} (h2 : (model w 2 1).Lo n l) (h0 : (model w 0 1).Z 1 1 a (2 * n) ≤ z)
    (g : .exp (u * (4 * a * n)) * z ≤ l ^ a) : u ≤ value := by
  refine le_limsup_of_frequently_le (frequently_atTop.2 fun k => ⟨a * (2 * n * (k + 1)), ?_, ?_⟩) (isBoundedUnder_of ⟨_, @count_le⟩)
  --> k : ℕ  ⊢ k ≤ a * (2 * n * (k + 1))
  · nlinarith [show 0 < a * n by positivity]
  --> k : ℕ  ⊢ u ≤ Real.log ↑(count (a * (2 * n * (k + 1)))) / ↑(a * (2 * n * (k + 1))) ^ 3
  set M := a * (2 * n * (k + 1)) with e1
  --> ⊢ u ≤ Real.log ↑(count M) / ↑M ^ 3
  have e2 : M = 2 * (n * (a * (k + 1))) := by ring
  have hl := h2.1
  --> hl : 0 < l
  have b := h2.2 M (a * (k + 1)) (by positivity) (by positivity)
  --> b : l ^ (a * (k + 1) * M) ≤ (model w 2 1).Z 1 1 M (2 * (n * (a * (k + 1))))
  have d := (model w 0 1).Z_mul ha hn (p := 2 * n * (k + 1)) (q := a * (k + 1)) (by positivity) (by positivity)
  --> d : (model w 0 1).Z 1 1 (a * (2 * n * (k + 1))) (2 * (n * (a * (k + 1)))) ≤ (model w 0 1).Z 1 1 a (2 * n) ^ (a * (k + 1) * (2 * n * (k + 1)))
  rw [← e1, ← e2] at d
  --> d : (model w 0 1).Z 1 1 M M ≤ (model w 0 1).Z 1 1 a (2 * n) ^ (a * (k + 1) * (2 * n * (k + 1)))
  have : 0 ≤ (model w 0 1).Z 1 1 a (2 * n) := Mod.Z0 _
  have := this.trans h0
  --> this : 0 ≤ z
  grw [← e2, slab2_le, d, h0, (le_div_iff₀' (Real.exp_pos _)).2 g, div_pow, ← mul_div_assoc, le_div_iff₀' (by positivity), ← pow_mul l,
    mul_left_comm a _ (2 * _ * _), mul_le_mul_iff_left₀ (by positivity)] at b
  --> b : Real.exp (u * (4 * ↑a * ↑n)) ^ (a * (k + 1) * (2 * n * (k + 1))) ≤ ‖V w 1 1 M M‖ ^ 2
  have c := (Nat.cast_le (α := ℝ)).2 ((cnt_cmp (le_refl M)).2 rfl)
  --> c : ↑(cnt fun x1 x2 => ∃ d, Rt d x1 x2) ≤ ↑(count M ^ 2)
  grw [cnt_Rt h, ring_mom w (by positivity), ← le_mom, ← b] at c
  --> c : (Real.exp (u * (4 * ↑a * ↑n)) ^ (a * (k + 1) * (2 * n * (k + 1)))) ^ M ≤ ↑(count M ^ 2)
  have c := Real.log_le_log (by positivity) c
  --> c : Real.log ((Real.exp (u * (4 * ↑a * ↑n)) ^ (a * (k + 1) * (2 * n * (k + 1)))) ^ M) ≤ Real.log ↑(count M ^ 2)
  rw [le_div_iff₀ (by positivity)]; simp [M] at c ⊢; /-> c : ↑a * (2 * ↑n * (↑k + 1)) * (↑a * (↑k + 1) * (2 * ↑n * (↑k + 1)) * (u * (4 * ↑a * ↑n))) ≤ 2 * Real.log ↑(count (a * (2 * n * (k + 1))))  ⊢ u * (↑a * (2 * ↑n * (↑k + 1))) ^ 3 ≤ Real.log ↑(count (a * (2 * n * (k + 1)))) -/ linarith

end Q
end
end

section -- A.Chain

/-! From the Monte Carlo facts to crude bounds for each model, and from sharp bounds to the entropy. -/
noncomputable section
namespace Q
open Matrix Finset
open scoped Matrix.Norms.L2Operator
 set_option autoImplicit false set_option maxHeartbeats 400000
variable {w : ℕ → ℕ} {μ : ℕ → ℝ} {r θ : ℝ} {a b n : ℕ}
def Z44 (w : ℕ → ℕ) (m b : ℕ) (g h k : G) : ℝ := (model w m g).Z h k 4 (b + 1)
def gm (m : ℕ) : G := if m = 4 then τ 1 else if m = 5 then δ ^ 2 else 1
def tws (N t : ℕ) (s : C) : G := τ (if dig N t = 7 then s else ix id (dig N t))
/-- Each test bounds the average over a line of twists. -/
def MC (w : ℕ → ℕ) (μ : ℕ → ℝ) : Prop := ∀ t < 13,
  ∑ s, Z44 w (if t < 9 then 3 else 0) (if t = 9 ∨ t = 10 then 5 else 3) (tws 77103210 t s) (tws 10000001111 t s) (tws 1077010777777 t s) ≤ 7 * μ t
def short (μ : ℕ → ℝ) (m k : ℕ) : ℝ := if m = 0 then μ (11 + k) else if m = 2 then √√(μ (6 + k)) * μ (11 + k) else μ 8
def mean (x : ℕ → ℝ) (h : ℕ) : ℝ := (if h = 0 then x 4 + 6 * x 5 else x 0 + 2 * (x 1 + x 2 + x 3)) / 7
def long (x : ℕ → ℝ) (m h : ℕ) : ℝ :=
  if m = 0 then x (9 + h) else if m = 2 then √√(mean x h) * x (9 + h) else if m = 5 then mean x 0 else x (m + 1)

lemma tm_aff (t j) (h : j = 2 ∨ j = 4) : tm (V w 1 1 a b) 4 (δ ^ j * τ t) = (model w 3 (δ ^ 2)).Z 1 1 a b := by
  rw [ring_Z w (.one_left _) (.one_left _)]
  --> ⊢ tm (V w 1 1 a b) 4 (δ ^ j * τ t) = tm (V w 1 1 a b) 4 ((δ ^ 2) ^ 4)
  obtain ⟨s, e | e⟩ : ∃ s, (τ s)⁻¹ * (δ ^ 2) ^ 4 * τ s = δ ^ j * τ t ∨ (τ s)⁻¹ * ((δ ^ 2) ^ 4)⁻¹ * τ s = δ ^ j * τ t := by
    revert t; /-> ⊢ ∀ (t : C), ∃ s, (τ s)⁻¹ * (δ ^ 2) ^ 4 * τ s = δ ^ j * τ t ∨ (τ s)⁻¹ * ((δ ^ 2) ^ 4)⁻¹ * τ s = δ ^ j * τ t -/ rcases h with rfl | rfl <;> decide +kernel
  all_goals simp only [tm_conj (V_stab w (.one_left _) (.one_left _)) e, tm_inv]
lemma slab2_crude {h k x y} (e : ∑ g ∈ Z7, tm (V w (τ h) (τ k) a b) 4 g ≤ 7 * x) (f : (model w 0 1).Z (τ h) (τ k) a b ≤ y) :
    (model w 2 1).Z (τ h) (τ k) a b ≤ √√x * y := by
  refine (slab2_le w).trans (mul_le_mul (Real.le_sqrt_of_sq_le (Real.le_sqrt_of_sq_le ?_)) f (Mod.Z0 _) (by positivity))
  --> ⊢ ((‖V w (τ h) (τ k) a b‖ ^ 2) ^ 2) ^ 2 ≤ x
  have s := stab7 (V_stab w (a := a) (b := b) (τ_comm h 1) (τ_comm k 1))
  --> s : ∀ g ∈ Z7, g ∈ stab (V w (τ h) (τ k) a b)
  grw [← pow_mul, clo7.norm s (V0 w), le_mom, clo7.mom s (by simp), e]; /-> ⊢ 7 * x / ↑(#Z7) ≤ x -/ simp

theorem MC.crude (H : MC w μ) {ρ : ℕ → ℝ} (h : 3 ≤ n ∧ 0 ≤ θ ∧ r * θ ^ (n - 2) ≤ 1) (c : ∀ t < 6, 0 ≤ ρ t ∧ μ t ≤ ρ t ^ 2 ∧ μ 8 ≤ r * ρ t ^ 2)
    (d : ∀ t < 2, 0 ≤ ρ (9 + t) ∧ μ (9 + t) ≤ ρ (9 + t) ^ 3 ∧ μ 11 ≤ r * ρ (9 + t) ^ 2)
    {m k} (hm : m < 6) (h1 : m ≠ 1) (hk : k ≤ 1 - m / 3) : (model w m (gm m)).Z 1 (τ 1 ^ k) 4 4 ≤ short μ m k ∧
      (model w m (gm m)).Z (τ 1 ^ k) 1 4 (2 * n) ≤ long (fun t => Mod.ext r θ (ρ t) n) m k := by
  have G := H
  --> G : MC w μ
  simp only [MC, Nat.forall_lt_succ_left] at G
  simp [tws, dig, ix] at G; unfold Z44 at G
  obtain ⟨m0, m1, m2, m3, m4, m5, m6, m7, m8, m9, m10, m11, m12⟩ := G
  --> m0 : ∑ x, (model w 3 1).Z (τ 1) (τ x) 4 (3 + 1) ≤ 7 * μ 0
  --> m1 : ∑ x, (model w 3 (τ 1)).Z (τ 1) (τ x) 4 (3 + 1) ≤ 7 * μ 1
  --> m2 : ∑ x, (model w 3 (τ 2)).Z (τ 1) (τ x) 4 (3 + 1) ≤ 7 * μ 2
  --> m3 : ∑ x, (model w 3 (τ 3)).Z (τ 1) (τ x) 4 (3 + 1) ≤ 7 * μ 3
  --> m4 : ∑ x, (model w 3 1).Z 1 (τ x) 4 (3 + 1) ≤ 7 * μ 4
  --> m5 : ∑ x, (model w 3 (τ 1)).Z 1 (τ x) 4 (3 + 1) ≤ 7 * μ 5
  --> m6 : ∑ x, (model w 3 (τ x)).Z 1 1 4 (3 + 1) ≤ 7 * μ 6
  --> m7 : ∑ x, (model w 3 (τ x)).Z 1 (τ 1) 4 (3 + 1) ≤ 7 * μ 7;  m8 : (model w 3 1).Z 1 1 4 (3 + 1) ≤ μ 8
  --> m9 : ∑ x, (model w 0 1).Z 1 (τ x) 4 (5 + 1) ≤ 7 * μ 9
  --> m10 : ∑ x, (model w 0 1).Z (τ 1) (τ x) 4 (5 + 1) ≤ 7 * μ 10
  --> m11 : (model w 0 1).Z 1 1 4 (3 + 1) ≤ μ 11;  m12 : (model w 0 1).Z 1 (τ 1) 4 (3 + 1) ≤ μ 12
  have X (m g u q) {x y z} (hq) (e : _ ≤ 7 * y) (f : (model w m (τ g)).Z 1 1 4 4 ≤ z) (c : 0 ≤ x ∧ y ≤ x ^ q ∧ z ≤ r * x ^ 2) :=
    Mod.Z_ext (model w m (τ g)) (fun _ => potts_sym w (τ_comm ..)) u hq c.1 (le_trans e (mul_le_mul_of_nonneg_left c.2.1 (by simp))) (f.trans c.2.2) h
  --> X : ∀ (m : ℕ) (g u : C) (q : ℕ) {x y z : ℝ}, q = 2 ∨ q = 3 → ∑ t, (model w m (τ g)).Z (τ u) (τ t) 4 (2 * q) ≤ 7 * y → (model w m (τ g)).Z 1 1 4 4 ≤ z → 0 ≤ x ∧ y ≤ x ^ q ∧ z ≤ r * x ^ 2 → (model w m (τ g)).Z (τ u) 1 4 (2 * n) ≤ Mod.ext r θ x n
  have S (g) : (model w 3 g).Z 1 1 4 4 ≤ μ 8 := m8.trans' (by simpa [ring_Z] using tm_le)
  have R (g u t) (e) (l : t < 6 := by simp) := X 3 g u 2 (by simp) e (S _) (c t l)
  --> R : ∀ (g u : C) (t : ℕ), ∑ t, (model w 3 (τ g)).Z (τ u) (τ t) 4 (2 * 2) ≤ 7 * μ t → autoParam (t < 6) crude._auto_1_8 → (model w 3 (τ g)).Z (τ u) 1 4 (2 * n) ≤ Mod.ext r θ (ρ t) n
  have r0 := R 0 1 0 (by simpa); have r1 := R 1 1 1 m1; have r2 := R 2 1 2 m2; have r3 := R 3 1 3 m3
  --> r0 : (model w 3 (τ 0)).Z (τ 1) 1 4 (2 * n) ≤ Mod.ext r θ (ρ 0) n
  --> r1 : (model w 3 (τ 1)).Z (τ 1) 1 4 (2 * n) ≤ Mod.ext r θ (ρ 1) n
  --> r2 : (model w 3 (τ 2)).Z (τ 1) 1 4 (2 * n) ≤ Mod.ext r θ (ρ 2) n
  --> r3 : (model w 3 (τ 3)).Z (τ 1) 1 4 (2 * n) ≤ Mod.ext r θ (ρ 3) n
  have r4 := R 0 0 4 (by simpa); have r5 := R 1 0 5 (by simpa)
  --> r4 : (model w 3 (τ 0)).Z (τ 0) 1 4 (2 * n) ≤ Mod.ext r θ (ρ 4) n
  --> r5 : (model w 3 (τ 1)).Z (τ 0) 1 4 (2 * n) ≤ Mod.ext r θ (ρ 5) n
  have x0 := X 0 0 0 3 (by simp) (by simpa) (by simpa) (d 0 (by simp))
  --> x0 : (model w 0 (τ 0)).Z (τ 0) 1 4 (2 * n) ≤ Mod.ext r θ (ρ (9 + 0)) n
  have x1 := X 0 0 1 3 (by simp) (by simpa) (by simpa) (d 1 (by simp))
  --> x1 : (model w 0 (τ 0)).Z (τ 1) 1 4 (2 * n) ≤ Mod.ext r θ (ρ (9 + 1)) n
  have v0 : ∑ g ∈ Z7, tm (V w 1 1 4 (2 * n)) 4 g ≤ 7 * mean (fun t => Mod.ext r θ (ρ t) n) 0 := by
    rw [tm7 (V_stab w (.one_left _) (.one_left _))]; simp [ring_Z, mean] at r4 r5 ⊢; /-> r4 : mom (V w 1 1 4 (2 * n)) 4 ≤ Mod.ext r θ (ρ 4) n;  r5 : tm (V w 1 1 4 (2 * n)) 4 (τ 1 ^ 4) ≤ Mod.ext r θ (ρ 5) n  ⊢ mom (V w 1 1 4 (2 * n)) 4 + 6 * tm (V w 1 1 4 (2 * n)) 4 (τ 1 ^ 4) ≤ 7 * ((Mod.ext r θ (ρ 4) n + 6 * Mod.ext r θ (ρ 5) n) / 7) -/ linarith
  have v1 : ∑ g ∈ Z7, tm (V w (τ 1) 1 4 (2 * n)) 4 g ≤ 7 * mean (fun t => Mod.ext r θ (ρ t) n) 1 := by
    have : τ 4 = (τ 3)⁻¹ ∧ τ 5 = (τ 2)⁻¹ ∧ τ 6 = (τ 1)⁻¹ := by decide
    simp [sum7 _ (.inr (.inl rfl)), Fin.sum_univ_seven, this, tm_inv, ring_Z, τ_comm, mean] at r0 r1 r2 r3 ⊢; linarith
  have Y (h k b) {x y} := @slab2_crude w 4 b h k x y
  --> Y : ∀ (h k : C) (b : ℕ) {x y : ℝ}, ∑ g ∈ Z7, tm (V w (τ h) (τ k) 4 b) 4 g ≤ 7 * x → (model w 0 1).Z (τ h) (τ k) 4 b ≤ y → (model w 2 1).Z (τ h) (τ k) 4 b ≤ √√x * y
  have y0 := Y 0 0; have y1 := Y 0 1; have y2 := Y 1 0
  --> y0 : ∀ (b : ℕ) {x y : ℝ}, ∑ g ∈ Z7, tm (V w (τ 0) (τ 0) 4 b) 4 g ≤ 7 * x → (model w 0 1).Z (τ 0) (τ 0) 4 b ≤ y → (model w 2 1).Z (τ 0) (τ 0) 4 b ≤ √√x * y
  --> y1 : ∀ (b : ℕ) {x y : ℝ}, ∑ g ∈ Z7, tm (V w (τ 0) (τ 1) 4 b) 4 g ≤ 7 * x → (model w 0 1).Z (τ 0) (τ 1) 4 b ≤ y → (model w 2 1).Z (τ 0) (τ 1) 4 b ≤ √√x * y
  --> y2 : ∀ (b : ℕ) {x y : ℝ}, ∑ g ∈ Z7, tm (V w (τ 1) (τ 0) 4 b) 4 g ≤ 7 * x → (model w 0 1).Z (τ 1) (τ 0) 4 b ≤ y → (model w 2 1).Z (τ 1) (τ 0) 4 b ≤ √√x * y
  simp only [τ0] at y0 y1 y2 x0 x1 r4 r5
  --> y0 : ∀ (b : ℕ) {x y : ℝ}, ∑ x ∈ Z7, tm (V w 1 1 4 b) 4 x ≤ 7 * x → (model w 0 1).Z 1 1 4 b ≤ y → (model w 2 1).Z 1 1 4 b ≤ √√x * y
  --> y1 : ∀ (b : ℕ) {x y : ℝ}, ∑ x ∈ Z7, tm (V w 1 (τ 1) 4 b) 4 x ≤ 7 * x → (model w 0 1).Z 1 (τ 1) 4 b ≤ y → (model w 2 1).Z 1 (τ 1) 4 b ≤ √√x * y
  --> y2 : ∀ (b : ℕ) {x y : ℝ}, ∑ x ∈ Z7, tm (V w (τ 1) 1 4 b) 4 x ≤ 7 * x → (model w 0 1).Z (τ 1) 1 4 b ≤ y → (model w 2 1).Z (τ 1) 1 4 b ≤ √√x * y
  --> x0 : (model w 0 1).Z 1 1 4 (2 * n) ≤ Mod.ext r θ (ρ (9 + 0)) n
  --> x1 : (model w 0 1).Z (τ 1) 1 4 (2 * n) ≤ Mod.ext r θ (ρ (9 + 1)) n
  --> r4 : (model w 3 1).Z 1 1 4 (2 * n) ≤ Mod.ext r θ (ρ 4) n
  --> r5 : (model w 3 (τ 1)).Z 1 1 4 (2 * n) ≤ Mod.ext r θ (ρ 5) n
  interval_cases m <;> interval_cases k <;> simp [gm, short, long] at h1 ⊢
  --> hm : 0 < 6;  hk : 0 ≤ 1 - 0 / 3;  h1 : True
  --> ⊢ (model w 0 1).Z 1 1 4 4 ≤ μ 11 ∧ (model w 0 1).Z 1 1 4 (2 * n) ≤ Mod.ext r θ (ρ 9) n
  · exact ⟨m11, x0⟩
  --> hm : 0 < 6;  hk : 1 ≤ 1 - 0 / 3;  h1 : True
  --> ⊢ (model w 0 1).Z 1 (τ 1) 4 4 ≤ μ 12 ∧ (model w 0 1).Z (τ 1) 1 4 (2 * n) ≤ Mod.ext r θ (ρ 10) n
  · exact ⟨m12, x1⟩
  --> hm : 2 < 6;  hk : 0 ≤ 1 - 2 / 3;  h1 : True
  --> ⊢ (model w 2 1).Z 1 1 4 4 ≤ √√(μ 6) * μ 11 ∧ (model w 2 1).Z 1 1 4 (2 * n) ≤ √√(mean (fun t => Mod.ext r θ (ρ t) n) 0) * Mod.ext r θ (ρ 9) n
  · exact ⟨y0 _ (by simpa [sum7 _ (.inr (.inl rfl)), ring_Z] using m6) m11, y0 _ v0 x0⟩
  --> hm : 2 < 6;  hk : 1 ≤ 1 - 2 / 3;  h1 : True
  --> ⊢ (model w 2 1).Z 1 (τ 1) 4 4 ≤ √√(μ 7) * μ 12 ∧ (model w 2 1).Z (τ 1) 1 4 (2 * n) ≤ √√(mean (fun t => Mod.ext r θ (ρ t) n) 1) * Mod.ext r θ (ρ 10) n
  · exact ⟨y1 _ (by simpa [sum7 _ (.inr (.inl rfl)), ring_Z, τ_comm] using m7) m12, y2 _ v1 x1⟩
  --> hm : 3 < 6;  hk : 0 ≤ 1 - 3 / 3;  h1 : True
  --> ⊢ (model w 3 1).Z 1 1 4 4 ≤ μ 8 ∧ (model w 3 1).Z 1 1 4 (2 * n) ≤ Mod.ext r θ (ρ 4) n
  · exact ⟨S _, r4⟩
  --> hm : 4 < 6;  hk : 0 ≤ 1 - 4 / 3;  h1 : True
  --> ⊢ (model w 4 (τ 1)).Z 1 1 4 4 ≤ μ 8 ∧ (model w 4 (τ 1)).Z 1 1 4 (2 * n) ≤ Mod.ext r θ (ρ 5) n
  · exact ⟨S _, r5⟩
  --> hm : 5 < 6;  hk : 0 ≤ 1 - 5 / 3;  h1 : True
  --> ⊢ (model w 5 (δ ^ 2)).Z 1 1 4 4 ≤ μ 8 ∧ (model w 5 (δ ^ 2)).Z 1 1 4 (2 * n) ≤ mean (fun t => Mod.ext r θ (ρ t) n) 0
  have s := stab7 (V_stab w (a := 4) (b := 2 * n) (.one_left (τ 1)) (.one_left _))
  --> s : ∀ g ∈ Z7, g ∈ stab (V w 1 1 4 (2 * n))
  have := ((clo7.tm s four_ne_zero (δ ^ 2)).symm.trans_le tm_le).trans_eq (clo7.mom s four_ne_zero)
  --> this : (∑ h ∈ Z7, tm (V w 1 1 4 (2 * n)) 4 (δ ^ 2 * h)) / ↑(#Z7) ≤ (∑ h ∈ Z7, tm (V w 1 1 4 (2 * n)) 4 h) / ↑(#Z7)
  grw [v0, sum7 _ (.inl rfl)] at this
  --> this : (∑ t, tm (V w 1 1 4 (2 * n)) 4 (δ ^ 2 * τ t ^ 1)) / ↑(#Z7) ≤ 7 * mean (fun t => Mod.ext r θ (ρ t) n) 0 / ↑(#Z7)
  simp [tm_aff] at this; /-> this : (model w 3 (δ ^ 2)).Z 1 1 4 (2 * n) ≤ mean (fun t => Mod.ext r θ (ρ t) n) 0 -/ exact ⟨S _, this⟩

theorem upper_three (h : w 0 = 0) (ha : a ≠ 0) (hn : n ≠ 0) {u l β : ℝ} {z : ℕ → ℝ} (lo : (model w 1 1).Lo n l)
    (up : ∀ m < 6, m ≠ 1 → (model w m (gm m)).Z 1 1 a (2 * n) ≤ z m) {σ} (e : σ = Real.exp (u * (a * (2 * n))))
    (c : 0 ≤ u ∧ 0 ≤ β ∧ β ≤ σ ∧ (z 3 + 6 * z 4 + 14 * z 5) / 21 ≤ σ ^ 8 + β ^ 8 ∧ z 2 + σ * β * z 0 < (σ + β) * l ^ a) : value ≤ u := by
  obtain ⟨hu, hβ, hσ, c, d⟩ := c
  --> hu : 0 ≤ u;  hβ : 0 ≤ β;  hσ : β ≤ σ;  c : (z 3 + 6 * z 4 + 14 * z 5) / 21 ≤ σ ^ 8 + β ^ 8
  --> d : z 2 + σ * β * z 0 < (σ + β) * l ^ a
  have := hβ.trans hσ
  --> this : 0 ≤ σ
  simp only [Nat.forall_lt_succ_left] at up; simp [gm] at up
  --> up : (model w 0 1).Z 1 1 a (2 * n) ≤ z 0 ∧ (model w 2 1).Z 1 1 a (2 * n) ≤ z 2 ∧ (model w 3 1).Z 1 1 a (2 * n) ≤ z 3 ∧ (model w 4 (τ 1)).Z 1 1 a (2 * n) ≤ z 4 ∧ (model w 5 (δ ^ 2)).Z 1 1 a (2 * n) ≤ z 5
  obtain ⟨z0, z2, z3, z4 : (model w 3 _).Z .. ≤ _, z5 : (model w 3 _).Z .. ≤ _⟩ := up
  --> z0 : (model w 0 1).Z 1 1 a (2 * n) ≤ z 0;  z2 : (model w 2 1).Z 1 1 a (2 * n) ≤ z 2
  --> z3 : (model w 3 1).Z 1 1 a (2 * n) ≤ z 3;  z4 : (model w 3 (τ 1)).Z 1 1 a (2 * n) ≤ z 4
  --> z5 : (model w 3 (δ ^ 2)).Z 1 1 a (2 * n) ≤ z 5
  refine upper_of h ha hn hu (e ▸ V_le w (clo_image (f := fun x : Fin 3 × C => δ ^ (2 * x.1.1) * τ x.2) ⟨0, by simp⟩
    fun i j => ⟨(i.1 + j.1, j.2 + 4 ^ j.1.1 • i.2), by revert i j; decide +kernel⟩) hβ hσ ?_ ?_)
  --> ⊢ (∑ h ∈ image (fun x => δ ^ (2 * ↑x.1) * τ x.2) univ, tm (V w 1 1 a (2 * n)) 4 h) / ↑(#(image (fun x => δ ^ (2 * ↑x.1) * τ x.2) univ)) ≤ (σ ^ 2) ^ 4 + (β ^ 2) ^ 4
  · have i : Function.Injective fun x : Fin 3 × C => δ ^ (2 * x.1.1) * τ x.2 := by decide +kernel
    have := tm7 (n := 4) (V_stab w (a := a) (b := 2 * n) (.one_left δ) (.one_left _))
    --> this : ∑ g ∈ Z7, tm (V w 1 1 a (2 * n)) 4 g = mom (V w 1 1 a (2 * n)) 4 + 6 * tm (V w 1 1 a (2 * n)) 4 (τ 1 ^ 4)
    rw [sum_image i.injOn, card_image_of_injective _ i]
    --> ⊢ (∑ x, tm (V w 1 1 a (2 * n)) 4 (δ ^ (2 * ↑x.1) * τ x.2)) / ↑(#univ) ≤ (σ ^ 2) ^ 4 + (β ^ 2) ^ 4
    simp [Fintype.sum_prod_type, Fin.sum_univ_three, tm_aff]
    --> ⊢ (∑ x, tm (V w 1 1 a (2 * n)) 4 (τ x) + 7 * (model w 3 (δ ^ 2)).Z 1 1 a (2 * n) + 7 * (model w 3 (δ ^ 2)).Z 1 1 a (2 * n)) / 21 ≤ (σ ^ 2) ^ 4 + (β ^ 2) ^ 4
    simp [ring_Z, sum7 _ (.inl rfl)] at z3 z4 this; /-> z3 : mom (V w 1 1 a (2 * n)) 4 ≤ z 3;  z4 : tm (V w 1 1 a (2 * n)) 4 (τ 1 ^ 4) ≤ z 4;  this : ∑ x, tm (V w 1 1 a (2 * n)) 4 (τ x) = mom (V w 1 1 a (2 * n)) 4 + 6 * tm (V w 1 1 a (2 * n)) 4 (τ 1 ^ 4) -/ linarith
  --> ⊢ (model w 2 1).Z 1 1 a (2 * n) + σ * β * (model w 0 1).Z 1 1 a (2 * n) < (σ + β) * (model w 1 1).Z 1 1 a (2 * n)
  · have := lo.2 a 1 ha one_pos
    --> this : l ^ (1 * a) ≤ (model w 1 1).Z 1 1 a (2 * (n * 1))
    simp at this; grw [z2, z0, ← this]; /-> this : l ^ a ≤ (model w 1 1).Z 1 1 a (2 * n)  ⊢ z 2 + σ * β * z 0 < (σ + β) * l ^ a -/ exact d

end Q
end
end

section -- A.Pot


/-! The weights on the listed states are invariant, and are those of the Potts model. -/
noncomputable section
namespace Q
open Matrix Finset
open scoped Matrix.Norms.L2Operator
 set_option autoImplicit false set_option maxHeartbeats 400000
open Numerics hiding dig ds lay tws
variable [Ok] {s t l κ H : ℕ}
class Sd (s : ℕ) : Prop where lt : s < 2
instance : Sd 0 := ⟨by simp⟩
instance : Sd 1 := ⟨by simp⟩
instance : Sd (1 - s) := ⟨by omega⟩
lemma sd (s) [Sd s] {n} (h : 2 ≤ n := by decide) : s < n := Sd.lt.trans_le h
def LK (a t s : ℕ) : Matrix (Pt t) (Pt s) ℝ := of fun x y => Lk m a t s x y
def Lok (a t s : ℕ) : Prop := a = 0 ∨ a = 1 ∧ t < 2 ∧ s < 2
lemma lok1 [Sd s] [Sd t] : Lok 1 t s := .inr ⟨rfl, sd t, sd s⟩
lemma LK_smul {a} (h : Lok a t s) (g : Gp) (x y) : LK a t s (g • x) (g • y) = LK a t s x y := by
  obtain rfl | ⟨rfl, a, b⟩ := h; /-> ⊢ LK 0 t s (g • x) (g • y) = LK 0 t s x y -/ rfl
  --> a : t < 2;  b : s < 2  ⊢ LK 1 t s (g • x) (g • y) = LK 1 t s x y
  simp (disch := omega) only [LK, of_apply, ← ap_val]
  --> ⊢ Lk m 1 t s (ap m t g.val ↑x) (ap m s g.val ↑y) = Lk m 1 t s ↑x ↑y
  refine ap_inv (Lk m 1 t s) (fun i hi => ?_) x.2 y.2
  --> i : ℕ;  hi : i < 8
  --> ⊢ ∀ p < sz m t, ∀ q < sz m s, Lk m 1 t s (rw0 m t i p) (rw0 m s i q) = Lk m 1 t s p q
  suffices ∀ e < 3, ∀ x < sz m (e / 2), ∀ y < sz m ((e + 1) / 2), pot m e (rw0 m (e / 2) i x) (rw0 m ((e + 1) / 2) i y) = pot m e x y by
    --> this : ∀ e < 3, ∀ x < sz m (e / 2), ∀ y < sz m ((e + 1) / 2), pot m e (rw0 m (e / 2) i x) (rw0 m ((e + 1) / 2) i y) = pot m e x y
    intro x _ y _; /-> x : ℕ;  a✝¹ : x < sz m t;  y : ℕ;  a✝ : y < sz m s  ⊢ Lk m 1 t s (rw0 m t i x) (rw0 m s i y) = Lk m 1 t s x y -/ interval_cases t <;> interval_cases s <;> simp [Lk] <;> apply this <;> simp [*]
  intro e he x hx y hy
  --> e : ℕ;  he : e < 3;  x : ℕ;  hx : x < sz m (e / 2);  y : ℕ;  hy : y < sz m ((e + 1) / 2)
  obtain ⟨o, k⟩ := FA.grp6 m hm i hi
  --> o : ∀ s < 2, ∀ x < sz m s, ons m s (cod m s (rw0 m s i x)) = ons m s (cod m s x)
  --> k : ∀ e < 3, ∀ j < nc m e, cj m i e j < nc m e ∧ (∀ k < nc m e, cj m i e j ≠ cj m i e k ∨ j = k) ∧ ck m e (cj m i e j) 2 = ck m e j 2 ∧ (∀ a < 7, ∀ b < 7, cp m i e j a ≠ cp m i e j b ∨ a = b) ∧ ∀ f < 2, ∀ x < sz m ((e + f) / 2), cv m e (cj m i e j) f (rw0 m ((e + f) / 2) i x) = cp m i e j (cv m e j f x)
  replace k := k e he
  --> k : ∀ j < nc m e, cj m i e j < nc m e ∧ (∀ k < nc m e, cj m i e j ≠ cj m i e k ∨ j = k) ∧ ck m e (cj m i e j) 2 = ck m e j 2 ∧ (∀ a < 7, ∀ b < 7, cp m i e j a ≠ cp m i e j b ∨ a = b) ∧ ∀ f < 2, ∀ x < sz m ((e + f) / 2), cv m e (cj m i e j) f (rw0 m ((e + f) / 2) i x) = cp m i e j (cv m e j f x)
  have inj : Set.InjOn (cj m i e) (range (nc m e)) := fun a h b i => ((k a (mem_range.1 h)).2.1 b (mem_range.1 i)).neg_resolve_left
  have mp : Set.MapsTo (cj m i e) (range (nc m e)) (range (nc m e)) := fun a h => mem_range.2 (k a (mem_range.1 h)).1
  refine congrArg₂ (_ * · * ·) (prod_nbij _ mp inj (surjOn_of_injOn_of_card_le _ mp inj le_rfl) fun j h => ?_).symm (prod_rg fun f h => ?_)
  --> j : ℕ;  h : j ∈ range (nc m e)
  --> ⊢ fwr (ck m e j 2) (cv m e j 0 x) (cv m e j 1 y) = fwr (ck m e (cj m i e j) 2) (cv m e (cj m i e j) 0 (rw0 m (e / 2) i x)) (cv m e (cj m i e j) 1 (rw0 m ((e + 1) / 2) i y))
  · obtain ⟨-, -, a, b, c⟩ := k j (mem_range.1 h)
    --> a : ck m e (cj m i e j) 2 = ck m e j 2;  b : ∀ a < 7, ∀ b < 7, cp m i e j a ≠ cp m i e j b ∨ a = b
    --> c : ∀ f < 2, ∀ x < sz m ((e + f) / 2), cv m e (cj m i e j) f (rw0 m ((e + f) / 2) i x) = cp m i e j (cv m e j f x)
    erw [a, c 0 (by simp) x hx, c 1 (by simp) y hy]
    --> ⊢ … = fwr (ck m e j 2) (cp m i e j (cv m e j 0 x)) (cp m i e j (cv m e j 1 y))
    exact if_congr ⟨congrArg _, (b _ (Nat.mod_lt _ (by simp)) _ (Nat.mod_lt _ (by simp))).neg_resolve_left⟩ rfl rfl
  --> f : ℕ;  h : f < 2
  --> ⊢ (if e = 1 then ons m f (cod m f (if f = 0 then rw0 m (e / 2) i x else rw0 m ((e + 1) / 2) i y)) else 1) = if e = 1 then ons m f (cod m f (if f = 0 then x else y)) else 1
  · refine ite_congr rfl (fun a => ?_) fun _ => rfl
    --> a : e = 1
    --> ⊢ ons m f (cod m f (if f = 0 then rw0 m (e / 2) i x else rw0 m ((e + 1) / 2) i y)) = ons m f (cod m f (if f = 0 then x else y))
    subst a; interval_cases f <;> exact o _ (by simp) _ ‹_›
def dc (s c : ℕ) : St (lay m s) := fun l => .ofNat 7 (c / 7 ^ l.1)
def dec (x : Pt s) := dc s (cod m s x)
lemma col_eq (c) : Numerics.col m s c l = ix (dc s c) l := rfl
lemma fwr_eq (a b : C) : fwr t a b = fw (wt t) a b := by simp [fwr, fw, Fin.ext_iff]
lemma ds_eq : ∀ k < 6, ∀ f < 4, Numerics.ds m k f = ds m k f := by have := hm; generalize m = n at *; revert n; /-> ⊢ ∀ n < 6, ∀ k < 6, ∀ f < 4, Numerics.ds n k f = ds n k f -/ decide +kernel
variable [Sd s] [Sd t]
lemma ons_eq (c) : ons m s c = pair wt m (4 + s) (dc s c) (dc s c) := by
  have : s < 2 := sd s
  simp (disch := omega) only [ons, col_eq, fwr_eq, ds_eq]; /-> ⊢ ∏ x ∈ range (ds m (4 + s) 3), fw (wt (Numerics.dig (ds m (4 + s) 2) x)) (ix (dc s c) (Numerics.dig (ds m (4 + s) 0) x)) (ix (dc s c) (Numerics.dig (ds m (4 + s) 1) x)) = pair wt m (4 + s) (dc s c) (dc s c) -/ rfl
lemma dec_inj : (@dec _ s).Injective := fun x y e => by
  --> ⊢ x = y
  have h (x : Pt s) := (FA.grp8 m hm s Sd.lt).2.2 x x.2
  --> h : ∀ (x : Pt s), cod m s ↑x < 7 ^ (Numerics.lay m s + 1) ∧ unc m s (cod m s ↑x) = ↑x ∧ ons m s (cod m s ↑x) ≠ 0 ∧ ∀ l < 5, Numerics.col m s (cod m s (ap m s (gtw m 0) ↑x)) l = (Numerics.col m s (cod m s ↑x) l + (1 - m / 3)) % 7 ∧ Numerics.col m s (cod m s (ap m s (gtw m 1) ↑x)) l = Numerics.col m s (cod m s ↑x) l * 3 ^ (1 - m / 3) % 7
  ext; rw [← (h x).2.1, ← (h y).2.1]
  --> ⊢ unc m s (cod m s ↑x) = unc m s (cod m s ↑y)
  exact congr(unc m s $(finFunctionFinEquiv.symm.injective (a₁ := ⟨_, (h x).1⟩) (a₂ := ⟨_, (h y).1⟩) e))
lemma dec_surj (c) (h : pair wt m (4 + s) c c ≠ 0) : ∃ x : Pt s, dec x = c := by
  obtain ⟨c, rfl⟩ := finFunctionFinEquiv.symm.surjective c
  --> c : Fin (7 ^ (lay m s + 1))
  --> h : pair wt m (4 + s) (finFunctionFinEquiv.symm c) (finFunctionFinEquiv.symm c) ≠ 0
  --> ⊢ ∃ x, dec x = finFunctionFinEquiv.symm c
  obtain ⟨a, b⟩ := ((FA.grp8 m hm s Sd.lt).2.1 c c.2).resolve_left ((ons_eq _).trans_ne h)
  --> a : unc m s ↑c < sz m s;  b : cod m s (unc m s ↑c) = ↑c
  exact ⟨⟨_, a⟩, congrArg (dc s) b⟩
lemma dec_ex (g : G) (x : Pt s) : ∃ y : Pt s, dec y = g • dec x :=
  dec_surj _ (by rw [pair_act, dec, ← ons_eq]; /-> ⊢ ons m s (cod m s ↑x) ≠ 0 -/ exact ((FA.grp8 m hm s Sd.lt).2.2 x x.2).2.2.1)
instance : SMul G (Pt s) := ⟨fun g x => (dec_ex g x).choose⟩
lemma dec_smul (g : G) (x : Pt s) : dec (g • x) = g • dec x := (dec_ex g x).choose_spec
instance : MulAction G (Pt s) := dec_inj.mulAction _ dec_smul
instance : Nonempty (Pt s) := ⟨0, ((FA.grp1 m hm).2 s (sd s)).1⟩
abbrev uu := 1 - m / 3
def gw (i : Fin 2) : Gp := ⟨_, (FA.grp8 m hm i i.2).1⟩
lemma gw_eq (x : Pt s) : τ 1 ^ uu • x = gw 0 • x ∧ δ ^ uu • x = gw 1 • x := by
  have e (i : Fin 2) : dec (gw i • x) = dc s (cod m s (ap m s (gtw m i) x)) := by rw [dec, ← ap_val (sd s)]; /-> ⊢ dc s (cod m s (ap m s (gw i).val ↑x)) = dc s (cod m s (ap m s (gtw m ↑i) ↑x)) -/ rfl
  simp only [← dec_inj.eq_iff, dec_smul, e, funext_iff, ← forall_and, Fin.ext_iff]; intro l
  --> l : Fin (lay m s + 1)
  --> ⊢ ↑((τ 1 ^ uu • dec x) l) = ↑(dc s (cod m s (ap m s (gtw m ↑0) ↑x)) l) ∧ ↑((δ ^ uu • dec x) l) = ↑(dc s (cod m s (ap m s (gtw m ↑1) ↑x)) l)
  have := ((FA.grp8 m hm s Sd.lt).2.2 x x.2).2.2.2 l (l.2.trans_le (by unfold lay; /-> ⊢ (if m = 0 ∧ s = 0 then 2 else if m = 2 ∧ s = 1 then 4 else 3) + 1 ≤ 5 -/ split_ifs <;> simp))
  --> this : Numerics.col m s (cod m s (ap m s (gtw m 0) ↑x)) ↑l = (Numerics.col m s (cod m s ↑x) ↑l + (1 - m / 3)) % 7 ∧ Numerics.col m s (cod m s (ap m s (gtw m 1) ↑x)) ↑l = Numerics.col m s (cod m s ↑x) ↑l * 3 ^ (1 - m / 3) % 7
  simp only [col_eq, ix, Nat.mod_eq_of_lt l.2] at this
  --> this : ↑(dc s (cod m s (ap m s (gtw m 0) ↑x)) ⟨↑l, ⋯⟩) = (↑(dc s (cod m s ↑x) ⟨↑l, ⋯⟩) + (1 - m / 3)) % 7 ∧ ↑(dc s (cod m s (ap m s (gtw m 1) ↑x)) ⟨↑l, ⋯⟩) = ↑(dc s (cod m s ↑x) ⟨↑l, ⋯⟩) * 3 ^ (1 - m / 3) % 7
  have k : ∀ u ≤ 1, ∀ c : C, ((τ 1 ^ (u : ℕ)) c).1 = (c + u) % 7 ∧ ((δ ^ u) c).1 = c.1 * 3 ^ u % 7 := by decide
  simp [this, k, dec]
lemma ad_pos (e) (h : e < 3 := by omega) : 0 < Numerics.ad m e := FA.grp7 m hm e h
lemma LK_z (x y) : LK 1 s s x y = Numerics.ad m (s + s) * pair wt m (2 + s) (dec x) (dec y) := by
  have : s < 2 := sd s
  interval_cases s <;> simp [LK, Lk, pot, nc, cv, ck, col_eq, Nat.mod_eq_of_lt, fwr_eq, ds_eq] <;> left <;> rfl
lemma LK_d (x y) : LK 1 0 1 x y = Numerics.ad m 1 * (model wt m (gm m)).A (dec x) (dec y) := by
  have : ∀ n < 6, ∀ c : C, (if n = 4 then c.1 + 1 else if n = 5 then 2 * c else c) % 7 = gm n c := by decide
  simp [LK, Lk, pot, nc, ds_eq, prod_range_add _ (ds ..), prod_range_succ, ons_eq, model, potts, mul_assoc]
  refine .inl (congrArg₂ (fun a b => a * (b * _)) ?_ ?_) <;> refine prod_rg fun j h => ?_ <;>
    simp [cv, ck, col_eq, Nat.mod_eq_of_lt, fwr_eq, ds_eq, this, hm, h] <;> rfl
lemma LK_tr : (LK 1 t s)ᵀ = LK 1 s t := by
  have : s < 2 := sd s
  ext x y; obtain h | rfl | h := lt_trichotomy t s <;> try simp [LK, Lk, h.le, h.not_ge, add_comm]
  --> y : Pt t;  this : t < 2;  x : Pt t  ⊢ (LK 1 t t)ᵀ x y = LK 1 t t x y
  rw [transpose_apply, LK_z, LK_z, pair_comm _ (by omega)]
lemma prod_le {I : Type} {s : Finset I} {f g : I → ℝ} (h : ∀ i, f i ∈ Set.Icc 0 (g i)) : ∏ i ∈ s, f i ∈ Set.Icc 0 (∏ i ∈ s, g i) :=
  ⟨prod_nonneg fun i _ => (h i).1, prod_le_prod (fun i _ => (h i).1) fun i _ => (h i).2⟩
lemma LK_le (x y) : LK 1 t s x y ∈ Set.Icc 0 (pmx m (t + s)) := by
  have M {a b c d : ℝ} (h : a ∈ Set.Icc 0 b) (k : c ∈ Set.Icc 0 d) : a * c ∈ Set.Icc 0 (b * d) := ⟨mul_nonneg h.1 k.1, mul_le_mul h.2 k.2 k.1 (h.1.trans h.2)⟩
  have F (t a b) : fwr t a b ∈ Set.Icc 0 (max 1 (wt t / 1048576 : ℝ)) := by unfold fwr; split <;> simp; /-> h✝ : a = b  ⊢ 0 ≤ ↑(wt t) / 1048576 -/ positivity
  have : s < 2 ∧ t < 2 := ⟨sd s, sd t⟩
  have P (x y) : pot m (t + s) x y ∈ Set.Icc 0 (pmx m (t + s)) := M (M ⟨(ad_pos _).le, le_rfl⟩ (prod_le fun _ => F ..))
    (prod_le fun _ => by split; /-> x y : ℕ;  h✝ : t + s = 1  ⊢ ons m x✝ (cod m x✝ (if x✝ = 0 then x else y)) ∈ Set.Icc 0 (∏ j ∈ range (Numerics.ds m (4 + x✝) 3), max 1 (↑(wt (Numerics.dig (Numerics.ds m (4 + x✝) 2) j)) / 1048576)) -/ exacts [prod_le fun _ => F .., by simp])
  rw [LK, of_apply, Lk, if_neg (by simp)]; /-> ⊢ (if t ≤ s then pot m (t + s) ↑x ↑y else pot m (t + s) ↑y ↑x) ∈ Set.Icc 0 (pmx m (t + s)) -/ split <;> apply P
def mdl (s t) [Sd s] [Sd t] : Mod (Pt s) (Pt t) :=
  ⟨LK 1 s t, LK 1 s s, LK 1 t t, (LK_le · · |>.1), (LK_le · · |>.1), (LK_le · · |>.1), fun x y => congr($LK_tr y x), fun x y => congr($LK_tr y x)⟩
lemma model_Z (h k a b) : (model wt m (gm m)).Z h k a b = scl m (a * b) * (mdl 0 1).Z h k a b := by
  refine (mdl 0 1).Z_eq _ dec dec dec_inj dec_inj (by simp [dec_smul]) (by simp [dec_smul]) (fun i j h => ?_) ?_ ?_ ?_
  --> i : St (lay m 0);  j : St (lay m 1);  h : (model wt m (gm m)).A i j ≠ 0
  --> ⊢ (∃ o, dec o = i) ∧ ∃ e, dec e = j
  · simp [model, potts] at h; /-> h : ((¬pair wt m 0 i j = 0 ∧ ¬pair wt m 1 (gm m • i) j = 0) ∧ ¬pair wt m 4 i i = 0) ∧ ¬pair wt m 5 j j = 0 -/ exact ⟨dec_surj i h.1.2, dec_surj j h.2⟩
  --> ⊢ ∀ (o : Pt 0) (e : Pt 1), (model wt m (gm m)).A (dec o) (dec e) = 1 / ad m 1 * (mdl 0 1).A o e
  all_goals simp [mdl, LK_d, LK_z, model, potts, fun e h => (ad_pos e h).ne']

end Q
end
end

section -- A.Cir

/-! The tensors that the circuits define, and their symmetries. -/
noncomputable section
namespace Q
open Matrix Finset
open scoped Matrix.Norms.L2Operator
 set_option autoImplicit false set_option maxHeartbeats 400000
open Numerics hiding dig ds lay tws
variable [Ok] {s t l κ H : ℕ}
set_option allowUnsafeReducibility true in attribute [reducible] rk
def rsum (w : ℕ) (E : ℕ → ℝ) : ℝ := (∑ j ∈ range (w / 4294967296 % 65536 * 4), (wc (w % 4294967296) j - 268435456.0) * E (wi (w % 4294967296) j)) / 134217728
lemma lit28 : (268435456.0 : ℝ) = 268435456 := by grind
lemma rsum_sum {I : Type} [Fintype I] (w) (f : ℕ → I → ℝ) (u : I → ℝ) : rsum w (fun n => ∑ k, f n k * u k) = ∑ k, rsum w (f · k) * u k := by
  simp only [rsum, lit28, mul_sum, sum_div, sum_mul]; rw [sum_comm]; congr! 2; /-> x✝¹ : I;  a✝¹ : x✝¹ ∈ univ;  a✝ : x✝ ∈ range (w / 4294967296 % 65536 * 4)  ⊢ (↑(wc (w % 4294967296) x✝) - 268435456) * (f (wi (w % 4294967296) x✝) x✝¹ * u x✝¹) / 134217728 = (↑(wc (w % 4294967296) x✝) - 268435456) * f (wi (w % 4294967296) x✝) x✝¹ / 134217728 * u x✝¹ -/ ring
def co (c a n k : ℕ) : ℝ := if n ≤ a - 1 then if n = k then 1 else 0 else rsum (rwd (c + n)) fun j => co c a (n - 1 - j) k
def lin (c a n : ℕ) (u : Fin a → ℝ) : ℝ := ∑ k : Fin a, co c a n k * u k
lemma lin_in {c a u} (k : Fin a) : lin c a k u = u k := by unfold lin co; /-> ⊢ ∑ x, (if ↑k ≤ a - 1 then if ↑k = ↑x then 1 else 0 else rsum (rwd (c + ↑k)) fun j => co c a (↑k - 1 - j) ↑x) * u x = u k -/ simp [Nat.le_sub_one_of_lt k.2, Fin.val_inj]
lemma lin_node {c a n u} (h : a - 1 < n) : lin c a n u = rsum (rwd (c + n)) fun j => lin c a (n - 1 - j) u := by
  simp only [lin, rsum_sum, co.eq_1 c a n, if_neg h.not_ge]
lemma lin_eq {c a N} {E u : ℕ → ℝ} (p : 0 < a) (h : ∀ n < N, E n = if n ≤ a - 1 then u n else rsum (rwd (c + n)) fun j => E (n - 1 - j))
    (n) (hn : n < N) : E n = lin c a n (u ·) := by
  rw [h n hn]; split
  --> h✝ : n ≤ a - 1  ⊢ u n = lin c a n fun x => u ↑x
  · exact (lin_in (u := (u ·)) ⟨n, by omega⟩).symm
  --> h✝ : ¬n ≤ a - 1  ⊢ (rsum (rwd (c + n)) fun j => E (n - 1 - j)) = lin c a n fun x => u ↑x
  · rw [lin_node (by omega)]; congr; ext; /-> ⊢ E (n - 1 - x✝) = lin c a (n - 1 - x✝) fun x => u ↑x -/ exact lin_eq p h _ (by omega)
def Alg (P : (ℕ → ℝ) → Prop) : Prop := (∀ d, Passes d → P (rnd d)) → ∀ u, P u
lemma Alg.all {I : Sort*} {P : I → _} (h : ∀ i, Alg (P i)) : Alg (∀ i, P i ·) := fun g u i => h i (g · · i) u
lemma Alg.and {P R} (h : Alg P) (k : Alg R) : Alg fun u => P u ∧ R u := fun g u => ⟨h (g · · |>.1) u, k (g · · |>.2) u⟩
lemma Alg.or {P R} (k : Alg R) : Alg (P ∨ R ·) := fun g u => (em P).imp_right fun n => k (g · · |>.resolve_left n) u
lemma Alg.eq {f g} (a : Pol 2 f) (b : Pol 2 g) : Alg fun u => f u = g u := fun h => (Likely.mono FA.likely h).pol a b
lemma Pol.sq {f} (a : Pol 1 f) : Pol 2 (f · ^ 2) := by simpa [_root_.sq] using a.mul rfl a
macro "alg" : tactic => `(tactic| repeat' with_reducible first
  | intro _ | apply Alg.all | apply Alg.and | apply Alg.or | apply Alg.eq | apply Pol.const | exact Pol.var (by simp) | apply Pol.sum | apply Pol.sq
  | apply Pol.mul (zero_add _) .const | refine Pol.mul (add_zero _) ?_ .const | apply Pol.mul one_add_one_eq_two)
abbrev Bd (s : ℕ) := Fin (bd m s)
def En (s l κ : ℕ) : Prop := s < 4 ∧ l < 2 ∧ kset s l = κ
lemma En.lt (h : En s l κ) : 4 ≤ κ ∧ κ < 8 := by obtain ⟨-, h, rfl⟩ := h; unfold kset; /-> h : l < 2  ⊢ 4 ≤ 4 + (1 + s % 2) * l ∧ 4 + (1 + s % 2) * l < 8 -/ interval_cases l <;> omega
lemma En.pos (h : En s l κ) : 0 < sz m (kset s l) := h.2.2 ▸ ((FA.grp1 m hm).2 _ h.lt.2).1
lemma bd_pos (h : s < 4) : 0 < bd m s := (FA.cir0 m hm s h).1
def Nr (s o l a k : ℕ) : ℝ := co (cir m s l 0 o) (rk m s l) (rk m s l + rk m s l + a) k
def mkG (n : ℕ) : Gp := ⟨n % nG m, Nat.mod_lt _ (Gp.lt 1)⟩
lemma mkG_val {n} (h : n < nG m) : (mkG n).1 = n := Nat.mod_eq_of_lt h
lemma orb_lt (hs : s < 4) (x : Pt s) : orb x < ln m 0 s := ((ls0 s).at x).lt
lemma orb_le (hs : s < 4) (x : Pt s) : orb x < 128 := (orb_lt hs x).trans_le (FA.grp5 m hm s hs).1
def site_ok (hs : s < 4) (x : Pt s) := (FA.cir0 m hm s hs).2.2 _ (orb_lt hs x)
def bond_ok (hs : s < 4) (x : Pt s) (a : Bd s) := (site_ok hs x).2.2 a a.2
def site_sz (hs : s < 4) (x : Pt s) {d} (p : Passes d) := (p.cir3.1 _ (orb_le hs x) m hm s hs).resolve_left (orb_lt hs x).not_ge
@[simp] lemma sgn_sq (k) : sgn m κ k * sgn m κ k = 1 := by unfold sgn; /-> ⊢ ((if Numerics.neg m κ k = 0 then 1 else -1) * if Numerics.neg m κ k = 0 then 1 else -1) = 1 -/ split <;> simp
lemma co_tr (h : En s l κ) (x : Pt s) (k : Pt κ) (a : Bd s) :
    co (cir m s l 1 (orb x)) (bd m s) (bd m s + rk m s l + k) a = sgn m κ k * Nr s (orb x) l a k := by
  have p := h.pos; obtain ⟨hs, hl, rfl⟩ := h
  --> p : 0 < sz m (kset s l);  hs : s < 4;  hl : l < 2;  k : Pt (kset s l)
  --> ⊢ co (cir m s l 1 (orb x)) (bd m s) (bd m s + rk m s l + ↑k) ↑a = sgn m (kset s l) ↑k * Nr s (orb x) l ↑a ↑k
  have : Alg fun u => ∑ a ∈ range (bd m s), u (2 * a + 1) * lin (cir m s l 0 (orb x)) (rk m s l) (rk m s l + rk m s l + a) (fun k => u (2 * k)) =
    ∑ k ∈ range (rk m s l), u (2 * k) * sgn m (kset s l) k * lin (cir m s l 1 (orb x)) (bd m s) (bd m s + rk m s l + k) fun a => u (2 * a + 1) := by unfold lin; /-> ⊢ Alg fun u => ∑ a ∈ range (bd m s), u (2 * a + 1) * ∑ k, co (cir m s l 0 (orb x)) (rk m s l) (rk m s l + rk m s l + a) ↑k * (fun k => u (2 * ↑k)) k = ∑ k ∈ range (rk m s l), u (2 * k) * sgn m (kset s l) k * ∑ k_1, co (cir m s l 1 (orb x)) (bd m s) (bd m s + rk m s l + k) ↑k_1 * (fun a => u (2 * ↑a + 1)) k_1 -/ alg
  have := this (fun d q => by
    --> d : Chance.Draw;  q : Passes d
    --> ⊢ (fun u => (∑ a ∈ range (bd m s), u (2 * a + 1) * lin (cir m s l 0 (orb x)) (rk m s l) (rk m s l + rk m s l + a) fun k => u (2 * ↑k)) = ∑ k ∈ range (rk m s l), u (2 * k) * sgn m (kset s l) k * lin (cir m s l 1 (orb x)) (bd m s) (bd m s + rk m s l + k) fun a => u (2 * ↑a + 1)) (rnd d)
    convert szt.out ((site_sz hs x q).2 l hl) using 3 <;> refine (lin_eq (E := szt.ev _ _ _ _ _ _) ?_ (fun _ _ => szt.ev.eq_1 ..) _ (lt_add_one _)).symm
    --> a✝ : x✝ ∈ range (bd m s)  ⊢ 0 < if 0 = 0 then rk m s l else bd m s
    exacts [p, bd_pos hs]) fun i => if i / 2 = if i % 2 = 0 then k.1 else a then 1 else 0
  --> this : (fun u => …) fun i => if i / 2 = if i % 2 = 0 then ↑k else ↑a then 1 else 0
  simp [lin, Nat.mul_add_div, Fin.val_inj, Nr, rk] at this ⊢; refine .trans ?_ (congrArg _ this.symm); /-> this : co (cir m s l 0 (orb x)) (sz m (kset s l)) (sz m (kset s l) + sz m (kset s l) + ↑a) ↑k = sgn m (kset s l) ↑k * co (cir m s l 1 (orb x)) (bd m s) (bd m s + sz m (kset s l) + ↑k) ↑a  ⊢ co (cir m s l 1 (orb x)) (bd m s) (bd m s + sz m (kset s l) + ↑k) ↑a = sgn m (kset s l) ↑k * (sgn m (kset s l) ↑k * co (cir m s l 1 (orb x)) (bd m s) (bd m s + sz m (kset s l) + ↑k) ↑a) -/ rw [← mul_assoc, sgn_sq, one_mul]
def EV (s o : ℕ) (u : ℕ → ℝ) (i l a : ℕ) : ℝ := ∑ k : Pt (kset s l), Nr s o l a k *
  ∑ j ∈ range (eln (ebs (ob m s + o) + i)), u (2 * ap m (kset s l) (elm (elo (ebs (ob m s + o) + i) + j)) k + l)
def icl (s o c : ℕ) (f : ℕ → ℝ) : ℝ := ∑ b ∈ range (min 35 (bd m s - c)) with cls m s o (c + b) = c, f (c + b)
def Szo (s o : ℕ) (E : ℕ → ℕ → ℕ → ℝ) : Prop :=
  (∀ j < hn m (stb m s o), (∀ c < bd m s, icl s o c (fun a => wg m s o a * (∑ l ∈ range 2, E (evi (ob m s + o) 2 j) l a) ^ 2) =
    icl s o c fun a => wg m s o a * (∑ l ∈ range 2, E 0 l a) ^ 2) ∧ ∀ l < 2, E (evi (ob m s + o) 2 j) l 0 = E 0 l 0) ∧
  (∀ h < 2, ∀ l < 2, ∀ a < bd m s, mask m h s o a = 0 ∨ ∀ j < hn m (psub m h s o), E (evi (ob m s + o) h j) l a = E 0 l a) ∧
  (∀ h < 2, ∀ l < 2, ∀ a < bd m s, mask m h s o a ≠ 0 ∨ E (evi (ob m s + o) 3 h) l a = 0) ∧
  ∀ v < nst (ob m s + o), ∀ j < vnr (vbs (ob m s + o) + v), ∀ l < 2, ∀ c < min (bd m s) 128, letI r := vr (vbs (ob m s + o) + v)
    icl s o c (fun a => qv (r + j) a * E (rvi (r + j)) l a) = icl s o c fun a => qv r a * E 0 l a
lemma szo_all (hs : s < 4) (x : Pt s) : ∀ u, Szo s (orb x) (EV s (orb x) u) := by
  refine (?_ : Alg _) fun d p => ?_ <;> unfold Szo icl
  · unfold EV; alg
  --> d : Chance.Draw;  p : Passes d  ⊢ (long)
  have e (i l a) (h : l < 2) : EV s (orb x) (rnd d) i l a = szo.ev m d s (orb x) i l (rk m s l + rk m s l + a) :=
    (lin_eq (E := szo.ev _ _ _ _ _ _) (En.pos ⟨hs, h, rfl⟩) (fun _ _ => szo.ev.eq_1 ..) _ (lt_add_one _)).symm
  simpa +contextual only [sum_filter, sum_range_succ, sum_range_zero, e, two_pos, one_lt_two] using szo.out (site_sz hs x p).1
lemma icl_sum (hs : s < 4) {x : Pt s} {f g} (h : ∀ c < bd m s, icl s (orb x) c f = icl s (orb x) c g) (F : ℕ → ℝ) :
    ∑ a : Bd s, F (cls m s (orb x) a) * f a = ∑ a : Bd s, F (cls m s (orb x) a) * g a := by
  suffices e : ∀ f, ∑ a : Bd s, F (cls m s (orb x) a) * f a.1 = ∑ c : Bd s, F c * icl s (orb x) c f by simp [e, h]
  intro f; have b := bond_ok hs x
  --> h : ∀ c < bd m s, icl s (orb x) c f✝ = icl s (orb x) c g
  --> b : ∀ (a : Bd s), cls m s (orb x) ↑a ≤ ↑a ∧ ↑a < cls m s (orb x) ↑a + 35 ∧ (↑a = 0 ∨ cls m s (orb x) ↑a ≠ 0) ∧ 0 < wg m s (orb x) ↑a ∧ 0 < fn m s 1 (orb x) ↑a ∧ 0 < fn m s 10 (orb x) ↑a ∧ 0 < fn m s 11 (orb x) ↑a ∧ (fn m s 9 (orb x) ↑a = 0 ∨ fn m s 9 (orb x) ↑a = 1)
  rw [← sum_fiberwise _ fun a => Fin.mk _ ((b a).1.trans_lt a.2)]; congr! 1 with c; rw [icl, mul_sum]
  --> c : Fin (bd m s);  a✝ : c ∈ univ
  --> ⊢ ∑ i with ⟨cls m s (orb x) ↑i, ⋯⟩ = c, F (cls m s (orb x) ↑i) * f ↑i = ∑ i ∈ range (min 35 (bd m s - ↑c)) with cls m s (orb x) (↑c + i) = ↑c, F ↑c * f (↑c + i)
  have k (a) := And.intro (b a).1 (b a).2.1
  --> k : ∀ (a : Bd s), cls m s (orb x) ↑a ≤ ↑a ∧ ↑a < cls m s (orb x) ↑a + 35
  apply sum_nbij fun a : Bd s => a.1 - c.1 <;> simp [Set.InjOn, Set.SurjOn, Set.subset_def, Fin.ext_iff] <;> clear b h
  --> ⊢ ∀ (a : Bd s), cls m s (orb x) ↑a = ↑c → (↑a - ↑c < 35 ∧ ↑a - ↑c < bd m s - ↑c) ∧ cls m s (orb x) (↑c + (↑a - ↑c)) = ↑c
  iterate 2 grind
  --> ⊢ ∀ x_1 < 35, x_1 < bd m s - ↑c → cls m s (orb x) (↑c + x_1) = ↑c → ∃ x_2, cls m s (orb x) ↑x_2 = ↑c ∧ ↑x_2 - ↑c = x_1
  · exact fun a _ _ _ => ⟨⟨c + a, by omega⟩, by simpa⟩
  --> ⊢ ∀ (a : Bd s), cls m s (orb x) ↑a = ↑c → F (cls m s (orb x) ↑a) * f ↑a = F ↑c * f (↑c + (↑a - ↑c))
  · intro a e; /-> a : Bd s;  e : cls m s (orb x) ↑a = ↑c -/ simp [← e, k]
lemma EV_single (h : En s l κ) {o i r a} (k : Pt κ) (hr : r < 2) (e : ∀ j < eln (ebs (ob m s + o) + i), elm (elo (ebs (ob m s + o) + i) + j) < nG m) :
    EV s o (Pi.single (2 * k + l) 1) i r a = if r = l then ∑ j ∈ range (eln (ebs (ob m s + o) + i)), Nr s o l a ((mkG (elm (elo (ebs (ob m s + o) + i) + j)))⁻¹ • k).1 else 0 := by
  have p := h.lt.2; obtain ⟨-, hl, rfl⟩ := h
  --> hl : l < 2;  k : Pt (kset s l);  p : kset s l < 8
  have this (a b) : 2 * a + r = 2 * b + l ↔ r = l ∧ a = b := by omega
  simp only [EV, mul_sum, Pi.single_apply, this]; rw [sum_comm]; split_ifs with h <;> simp [h]
  --> h : r = l
  --> ⊢ (∑ x ∈ range (eln (ebs (ob m s + o) + i)), ∑ x_1, if ap m (kset s l) (elm (elo (ebs (ob m s + o) + i) + x)) ↑x_1 = ↑k then Nr s o l a ↑x_1 else 0) = …
  subst h; refine sum_rg fun j h => ?_
  --> hl : r < 2;  k : Pt (kset s r);  p : kset s r < 8
  --> this : ∀ (a b : ℕ), 2 * a + r = 2 * b + r ↔ r = r ∧ a = b;  j : ℕ;  h : j < eln (ebs (ob m s + o) + i)
  --> ⊢ (∑ x, if ap m (kset s r) … ↑x = ↑k then Nr s o r a ↑x else 0) = Nr s o r a ↑((mkG (elm (elo (ebs (ob m s + o) + i) + j)))⁻¹ • k)
  conv_lhs => rw [← mkG_val (e j h)]
  --> ⊢ (∑ x, if ap m (kset s r) ….val ↑x = ↑k then Nr s o r a ↑x else 0) = Nr s o r a ↑((mkG (elm (elo (ebs (ob m s + o) + i) + j)))⁻¹ • k)
  simp [ap_val p, Fin.val_inj, ← eq_inv_smul_iff]
lemma EV_one (h : En s l κ) {o i r a} {g : Gp} (e : one m s o i g.1 = 1) (k : Pt κ) (hr : r < 2) :
    EV s o (Pi.single (2 * k + l) 1) i r a = if r = l then Nr s o l a (g⁻¹ • k).1 else 0 := by
  rw [EV_single h k hr] <;> simp [one.out e, g.2, Gp.ext (mkG_val g.2)]
lemma EV_zero (h : En s l κ) (x : Pt s) {r a} (k : Pt κ) (hr : r < 2) :
    EV s (orb x) (Pi.single (2 * k + l) 1) 0 r a = if r = l then Nr s (orb x) l a k else 0 := by
  simpa using EV_one h (g := 1) (FA.cir1 m hm s h.1 _ (orb_lt h.1 x)).1 k hr
def Nv (l : ℕ) (x : Pt s) (k : Pt κ) (a : Bd s) : ℝ := swg m s (orb x) a * Nr s (orb x) l a (gp 0 x • k).1
def nv (l : ℕ) (F : ℕ → ℝ) (x : Pt s) (k : Pt κ) (a : Bd s) : ℝ := F (cls m s (orb x) a) * Nv l x k a
lemma swg_pos (hs : s < 4) (x : Pt s) (a : Bd s) : 0 < swg m s (orb x) a := Real.sqrt_pos.2 (bond_ok hs x a).2.2.2.1
lemma swg_sq (hs : s < 4) (x : Pt s) (a : Bd s) : wg m s (orb x) a = swg m s (orb x) a ^ 2 := (Real.sq_sqrt (bond_ok hs x a).2.2.2.1.le).symm
lemma Nv_smul (hs : s < 4) (g : Gp) (x : Pt s) : ∃ h ∈ Sub (stb m s (orb x)), ∀ l κ (k : Pt κ) a,
    Nv l (g • x) (g • k) a = swg m s (orb x) a * Nr s (orb x) l a (h • gp 0 x • k).1 := by
  obtain ⟨h, -, a, b⟩ := (ls0 s).split (g := g) sub0 x
  --> h : Gp;  a : h • gp 0 x • x = gp 0 x • x;  b : gp 0 (g • x) * g = h * gp 0 x
  obtain ⟨c, d⟩ := (FA.grp5 m hm s hs).2 _ (orb_lt hs x)
  --> c : stb m s (orb x) < nH m
  --> d : ∀ g < nG m, ap m s g (pt m 0 s (orb x)) ≠ pt m 0 s (orb x) ∨ 0 < dep m (stb m s (orb x)) g
  have : s < 8 := by omega
  exact ⟨h, (mem_sub c).2 ((d _ h.2).neg_resolve_left (by rw [((ls0 s).at x).pt, ap_val this, a])), by simp [Nv, orb_smul this, smul_smul, b]⟩
lemma Nv_top (h : En s l κ) (g : Gp) (x : Pt s) (k : Pt κ) {a} (z : Fin.val a = 0) : Nv l (g • x) (g • k) a = Nv l x k a := by
  obtain ⟨g, i, e⟩ := Nv_smul h.1 g x
  --> i : g ∈ Sub (stb m s (orb x))
  --> e : ∀ (l κ : ℕ) (k : Pt κ) (a : Bd s), Nv l (g✝ • x) (g✝ • k) a = swg m s (orb x) ↑a * Nr s (orb x) l ↑a ↑(g • gp 0 x • k)
  --> ⊢ Nv l (g✝ • x) (g✝ • k) a = Nv l x k a
  rw [e, Nv, z]; refine sub_ind i (by simp) fun r g j hj e a => a ▸ congrArg _ ?_
  --> z : ↑a✝ = 0;  i : g✝ ∈ Sub (stb m s (orb x))
  --> e✝ : ∀ (l κ : ℕ) (k : Pt κ) (a : Bd s), Nv l (g✝¹ • x) (g✝¹ • k) a = swg m s (orb x) ↑a * Nr s (orb x) l ↑a ↑(g✝ • gp 0 x • k)
  --> r : Gp;  j : ℕ;  hj : j < hn m (stb m s (orb x));  e : hg m (stb m s (orb x)) j = r.val
  --> a : swg m s (orb x) 0 * Nr s (orb x) l 0 ↑(g • gp 0 x • k) = swg m s (orb x) 0 * Nr s (orb x) l 0 ↑(gp 0 x • k)
  --> ⊢ Nr s (orb x) l 0 ↑((r * g) • gp 0 x • k) = Nr s (orb x) l 0 ↑(g • gp 0 x • k)
  simpa [EV_zero h, EV_one h (e ▸ (FA.cir1 m hm s h.1 _ (orb_lt h.1 x)).2.1 j hj), h.2.1, mul_smul] using
    (((szo_all h.1 x (Pi.single (2 * (r • g • gp 0 x • k).1 + l) 1)).1 j hj).2 l h.2.1).symm
lemma nv_gram {i μ} (h : En s l κ) (h' : En s i μ) (g : Gp) (x : Pt s) (k : Pt κ) (n : Pt μ) (F R) :
    nv l F (g • x) (g • k) ⬝ᵥ nv i R (g • x) (g • n) = nv l F x k ⬝ᵥ nv i R x n := by
  obtain ⟨g, a, e⟩ := Nv_smul h.1 g x
  --> a : g ∈ Sub (stb m s (orb x))
  --> e : ∀ (l κ : ℕ) (k : Pt κ) (a : Bd s), Nv l (g✝ • x) (g✝ • k) a = swg m s (orb x) ↑a * Nr s (orb x) l ↑a ↑(g • gp 0 x • k)
  --> ⊢ nv l F (g✝ • x) (g✝ • k) ⬝ᵥ nv i R (g✝ • x) (g✝ • n) = nv l F x k ⬝ᵥ nv i R x n
  simp only [dotProduct, nv, e, orb_smul (h.1.trans (by simp))]; refine sub_ind a (by simp [Nv]) fun r g j hj e a => a ▸ ?_
  --> a✝ : g✝ ∈ Sub (stb m s (orb x))
  --> e✝ : ∀ (l κ : ℕ) (k : Pt κ) (a : Bd s), Nv l (g✝¹ • x) (g✝¹ • k) a = swg m s (orb x) ↑a * Nr s (orb x) l ↑a ↑(g✝ • gp 0 x • k)
  --> r : Gp;  j : ℕ;  hj : j < hn m (stb m s (orb x));  e : hg m (stb m s (orb x)) j = r.val
  --> a : ∑ x_1, F (cls m s (orb x) ↑x_1) * (swg m s (orb x) ↑x_1 * Nr s (orb x) l ↑x_1 ↑(g • gp 0 x • k)) * (R (cls m s (orb x) ↑x_1) * (swg m s (orb x) ↑x_1 * Nr s (orb x) i ↑x_1 ↑(g • gp 0 x • n))) = ∑ i_1, F (cls m s (orb x) ↑i_1) * Nv l x k i_1 * (R (cls m s (orb x) ↑i_1) * Nv i x n i_1)
  --> ⊢ ∑ x_1, F (cls m s (orb x) ↑x_1) * (swg m s (orb x) ↑x_1 * Nr s (orb x) l ↑x_1 ↑((r * g) • gp 0 x • k)) * (R (cls m s (orb x) ↑x_1) * (swg m s (orb x) ↑x_1 * Nr s (orb x) i ↑x_1 ↑((r * g) • gp 0 x • n))) = ∑ x_1, F (cls m s (orb x) ↑x_1) * (swg m s (orb x) ↑x_1 * Nr s (orb x) l ↑x_1 ↑(g • gp 0 x • k)) * (R (cls m s (orb x) ↑x_1) * (swg m s (orb x) ↑x_1 * Nr s (orb x) i ↑x_1 ↑(g • gp 0 x • n)))
  have z (u) := icl_sum h.1 ((szo_all h.1 x u).1 j hj).1 fun c => F c * R c / 2
  --> z : ∀ (u : ℕ → ℝ), ∑ a, F (cls m s (orb x) ↑a) * R (cls m s (orb x) ↑a) / 2 * (wg m s (orb x) ↑a * (∑ l ∈ range 2, EV s (orb x) u (evi (ob m s + orb x) 2 j) l ↑a) ^ 2) = ∑ a, F (cls m s (orb x) ↑a) * R (cls m s (orb x) ↑a) / 2 * (wg m s (orb x) ↑a * (∑ l ∈ range 2, EV s (orb x) u 0 l ↑a) ^ 2)
  have ad (o u v i l a) : EV s o (u + v) i l a = EV s o u i l a + EV s o v i l a := by simp [EV, sum_add_distrib, mul_add]
  have z (u v) := congr($(z (u + v)) - $(z u) - $(z v))
  have e := e ▸ (FA.cir1 m hm s h.1 _ (orb_lt h.1 x)).2.1 j hj
  --> e : Numerics.one m s (orb x) (evi (ob m s + orb x) 2 j) r.val = 1
  have z := z (Pi.single (2 * (r • g • gp 0 x • k).1 + l) 1) (Pi.single (2 * (r • g • gp 0 x • n).1 + i) 1)
  simp (disch := exact mem_range.1 ‹_›) only [ad, sum_add_distrib, EV_zero h, EV_zero h', EV_one h e, EV_one h' e, ← sum_sub_distrib] at z
  convert z.symm using 2 <;> simp [h.2.1, h'.2.1, mul_smul, swg_sq h.1] <;> ring
def ph_ok {h} (hh : h < 2) := FA.cir2 m hm h hh
lemma lsH {h} (hh : h < 2) [Sd s] : Ls (pH m h) s := ⟨(ph_ok hh).1, sd s, ((ph_ok hh).2.2 s Sd.lt).1⟩
lemma mask_ok {h} (hh : h < 2) [Sd s] {x : Pt s} (r : gp (pH m h) x = 1) : ∃ (n : ℕ) (G : ℕ → Gp), 0 < n ∧ (∀ j < n, G j ∈ Sub (pH m h) ∧ G j • x = x) ∧
    ∀ l κ, En s l κ → ∀ (k : Pt κ) (a : Bd s), (mask m h s (orb x) a = 0 → ∑ j ∈ range n, Nv l x (G j • k) a = 0) ∧
      (mask m h s (orb x) a ≠ 0 → ∀ g ∈ Sub (pH m h), g • x = x → Nv l x (g • k) a = Nv l x k a) := by
  obtain ⟨A, B, C⟩ := masks.out ((lsH hh).rep r ▸ ((ph_ok hh).2.2 s Sd.lt).2 _ ((lsH hh).at x).lt)
  --> A : ∀ g < nG m, dep m (pH m h) g = 0 ∨ ap m s g ↑x ≠ ↑x ∨ 0 < dep m (psub m h s (idx m 0 s ↑x)) (gmul m (gmul m (grp m 0 s ↑x) g) (ginv m (grp m 0 s ↑x)))
  --> B : 0 < eln (ebs (ob m s + idx m 0 s ↑x) + evi (ob m s + idx m 0 s ↑x) 3 h)
  simp only [((ls0 s (sd s)).at x).val] at A C
  --> A : ∀ g < nG m, dep m (pH m h) g = 0 ∨ ap m s g ↑x ≠ ↑x ∨ 0 < dep m (psub m h s (idx m 0 s ↑x)) (gmul m (gmul m (gp 0 x).val g) (ginv m (gp 0 x).val))
  refine ⟨_, fun j => ((gp 0 x)⁻¹ * mkG (elm (elo (ebs (ob m s + orb x) + evi (ob m s + orb x) 3 h) + j)) * gp 0 x)⁻¹, B, fun j i => ?_, fun l κ E k a => ?_⟩
  --> j : ℕ;  i : j < eln (ebs (ob m s + idx m 0 s ↑x) + evi (ob m s + idx m 0 s ↑x) 3 h)
  --> ⊢ (fun j => ((gp 0 x)⁻¹ * mkG (elm (elo (ebs (ob m s + orb x) + evi (ob m s + orb x) 3 h) + j)) * gp 0 x)⁻¹) j ∈ Sub (pH m h) ∧ (fun j => ((gp 0 x)⁻¹ * mkG (elm (elo (ebs (ob m s + orb x) + evi (ob m s + orb x) 3 h) + j)) * gp 0 x)⁻¹) j • x = x
  · obtain ⟨a, b, c⟩ := C j i
    --> a : elm (elo (ebs (ob m s + idx m 0 s ↑x) + evi (ob m s + idx m 0 s ↑x) 3 h) + j) < nG m
    --> b : ap m s (elm (elo (ebs (ob m s + idx m 0 s ↑x) + evi (ob m s + idx m 0 s ↑x) 3 h) + j)) (pt m 0 s (idx m 0 s ↑x)) = pt m 0 s (idx m 0 s ↑x)
    --> c : 0 < dep m (pH m h) (gmul m (gmul m (ginv m (gp 0 x).val) (elm (elo (ebs (ob m s + idx m 0 s ↑x) + evi (ob m s + idx m 0 s ↑x) 3 h) + j))) (gp 0 x).val)
    rw [← mkG_val a] at b c; rw [((ls0 s (sd s)).at x).pt, ap_val (sd s), Fin.val_inj] at b
    --> b : mkG (elm (elo (ebs (ob m s + idx m 0 s ↑x) + evi (ob m s + idx m 0 s ↑x) 3 h) + j)) • gp 0 x • x = gp 0 x • x
    --> c : 0 < dep m (pH m h) (gmul m (gmul m (ginv m (gp 0 x).val) (mkG …).val) (gp 0 x).val)
    exact ⟨inv_mem ((mem_sub (ph_ok hh).1).2 c), inv_smul_eq_iff.2 (by simp [mul_smul, b])⟩
  --> l κ : ℕ;  E : En s l κ;  k : Pt κ;  a : Bd s
  --> ⊢ (mask m h s (orb x) ↑a = 0 → ∑ j ∈ range (eln (ebs (ob m s + idx m 0 s ↑x) + evi (ob m s + idx m 0 s ↑x) 3 h)), Nv l x ((fun j => ((gp 0 x)⁻¹ * mkG (elm (elo (ebs (ob m s + orb x) + evi (ob m s + orb x) 3 h) + j)) * gp 0 x)⁻¹) j • k) a = 0) ∧ …
  have z (k : Pt κ) := (szo_all E.1 x (Pi.single (2 * k + l) 1)).2
  refine ⟨fun e => ?_, fun n g i e => ?_⟩
  --> e : mask m h s (orb x) ↑a = 0
  --> ⊢ ∑ j ∈ range (eln (ebs (ob m s + idx m 0 s ↑x) + evi (ob m s + idx m 0 s ↑x) 3 h)), Nv l x ((fun j => ((gp 0 x)⁻¹ * mkG (elm (elo (ebs (ob m s + orb x) + evi (ob m s + orb x) 3 h) + j)) * gp 0 x)⁻¹) j • k) a = 0
  · have := ((z (gp 0 x • k)).2.1 h hh l E.2.1 a a.2).neg_resolve_left e
    --> this : EV s (orb x) (Pi.single (2 * ↑(gp 0 x • k) + l) 1) (evi (ob m s + orb x) 3 h) l ↑a = 0
    rw [EV_single E _ E.2.1 (C · · |>.1), if_pos rfl] at this
    --> this : ∑ j ∈ range (eln (ebs (ob m s + idx m 0 s ↑x) + evi (ob m s + idx m 0 s ↑x) 3 h)), Nr s (idx m 0 s ↑x) l ↑a ↑((mkG (elm (elo (ebs (ob m s + idx m 0 s ↑x) + evi (ob m s + idx m 0 s ↑x) 3 h) + j)))⁻¹ • gp 0 x • k) = 0
    simp [Nv, mul_smul, ← mul_sum, this]
  --> n : mask m h s (orb x) ↑a ≠ 0;  g : Gp;  i : g ∈ Sub (pH m h);  e : g • x = x
  --> ⊢ Nv l x (g • k) a = Nv l x k a
  obtain ⟨p, q⟩ := (FA.cir1 m hm s E.1 _ (orb_lt E.1 x)).2.2 h hh
  --> p : psub m h s (orb x) < nH m
  --> q : ∀ j < hn m (psub m h s (orb x)), Numerics.one m s (orb x) (evi (ob m s + orb x) h j) (hg m (psub m h s (orb x)) j) = 1
  suffices ∀ g ∈ Sub (psub m h s (orb x)), swg m s (orb x) a * Nr s (orb x) l a (g • gp 0 x • k).1 = Nv l x k a by
    --> this : ∀ g ∈ Sub (psub m h s (orb x)), swg m s (orb x) ↑a * Nr s (orb x) l ↑a ↑(g • gp 0 x • k) = Nv l x k a
    rw [← this (gp 0 x * g * (gp 0 x)⁻¹) ((mem_sub p).2 (((A _ g.2).resolve_left ((mem_sub (ph_ok hh).1).1 i).ne').neg_resolve_left (by rw [ap_val (sd s), e])))]
    --> ⊢ Nv l x (g • k) a = swg m s (orb x) ↑a * Nr s (orb x) l ↑a ↑((gp 0 x * g * (gp 0 x)⁻¹) • gp 0 x • k)
    simp [Nv, mul_smul]
  refine fun g i => sub_ind i (by simp [Nv]) fun r g j hj e a => a ▸ congrArg _ ?_
  --> n : mask m h s (orb x) ↑a✝ ≠ 0;  i✝ : g✝¹ ∈ Sub (pH m h);  e✝ : g✝¹ • x = x
  --> i : g✝ ∈ Sub (psub m h s (orb x));  r : Gp;  j : ℕ;  hj : j < hn m (psub m h s (orb x))
  --> e : hg m (psub m h s (orb x)) j = r.val
  --> a : swg m s (orb x) ↑a✝ * Nr s (orb x) l ↑a✝ ↑(g • gp 0 x • k) = Nv l x k a✝
  --> ⊢ Nr s (orb x) l ↑a✝ ↑((r * g) • gp 0 x • k) = Nr s (orb x) l ↑a✝ ↑(g • gp 0 x • k)
  simpa [EV_zero E, EV_one E (e ▸ q j hj), E.2.1, mul_smul] using (((z (r • g • gp 0 x • k)).1 h hh l E.2.1 _ (Fin.is_lt _)).resolve_left n j hj).symm
lemma sgn_smul (h : En s l κ) (g : Gp) (k : Pt κ) : sgn m κ (g • k).1 = sgn m κ k := by
  rw [sgn, pt_inv h.lt.2 (neg m κ), sgn]; /-> ⊢ ∀ j < 8, ∀ p < sz m κ, Numerics.neg m κ (rw0 m κ j p) = Numerics.neg m κ p -/ exact h.2.2 ▸ (FA.cir0 m hm s h.1).2.1 l h.2.1

def lco (a t s n y : ℕ) : ℝ := co (lb m a t s) (sz m s) n y
lemma link_ok {a} (h : Lok a t s) (ht : t < 4) (hs : s < 4) (y : Pt s) : (∀ x : Pt t, lco a t s (sz m s + lnn m a t s + x) y * ls m a t s = LK a t s x y) ∧ lok m a t s = 1 := by
  have e : (t * 4 + s) / 4 = t ∧ (t * 4 + s) % 4 = s ∧ a < 2 := by unfold Lok at *; /-> h : a = 0 ∨ a = 1 ∧ t < 2 ∧ s < 2 -/ omega
  have L := (FA.cir5 (t * 4 + s) (by omega) m hm a e.2.2).resolve_left (by unfold Lok at h; /-> h : a = 0 ∨ a = 1 ∧ t < 2 ∧ s < 2  ⊢ ¬(a = 1 ∧ 2 ≤ max ((t * 4 + s) / 4) ((t * 4 + s) % 4)) -/ omega)
  --> L : lok m a ((t * 4 + s) / 4) ((t * 4 + s) % 4) = 1
  simp only [e] at L
  --> L : lok m a t s = 1
  have : Alg fun u => letI E n (f : ℕ → ℕ) := lin (lb m a t s) (sz m s) n fun y => u (f y); letI r := sz m s + lnn m a t s
    (∀ i < 8, ∀ p < sz m t, E (r + p) (rw0 m s i) = E (r + rw0 m t i p) id) ∧
    ∀ o < ln m 0 t, E (r + pt m 0 t o) id * ls m a t s = ∑ y ∈ range (sz m s), Lk m a t s (pt m 0 t o) y * u y := by unfold lin; /-> ⊢ Alg fun u => (∀ i < 8, ∀ p < sz m t, (fun n f => ∑ k, co (lb m a t s) (sz m s) n ↑k * (fun y => u (f ↑y)) k) (sz m s + lnn m a t s + p) (rw0 m s i) = (fun n f => ∑ k, co (lb m a t s) (sz m s) n ↑k * (fun y => u (f ↑y)) k) … id) ∧ ∀ o < ln m 0 t, (fun n f => ∑ k, co (lb m a t s) (sz m s) n ↑k * (fun y => u (f ↑y)) k) (sz m s + lnn m a t s + pt m 0 t o) id * ls m a t s = … -/ alg
  have y0 := y.pos
  --> y0 : 0 < sz m s
  have z (y : ℕ) := this (fun d p => by
    --> y : ℕ;  d : Chance.Draw;  p : Passes d  ⊢ (long)
    have E (i n) := lin_eq (E := szl.ev m d a t s i) y0 (fun _ _ => szl.ev.eq_1 ..) n (lt_add_one _)
    --> E : ∀ (i n : ℕ), szl.ev m d a t s i n = lin (lb m a t s) (sz m s) n fun x => rnd d (if i < 8 then rw0 m s i ↑x else ↑x)
    --> ⊢ (long)
    have p := p.cir3.2 (t * 4 + s) (by omega) m hm
    --> p : szl m d 0 ((t * 4 + s) / 4) ((t * 4 + s) % 4) = 1 ∧ (2 ≤ (t * 4 + s) / 4 ∨ 2 ≤ (t * 4 + s) % 4 ∨ szl m d 1 ((t * 4 + s) / 4) ((t * 4 + s) % 4) = 1)
    --> ⊢ (long)
    simp only [e] at p
    --> p : szl m d 0 t s = 1 ∧ (2 ≤ t ∨ 2 ≤ s ∨ szl m d 1 t s = 1)  ⊢ (long)
    simpa +contextual only [E, if_true, lt_irrefl, if_false, id] using szl.out (show szl m d a t s = 1 by clear * - h p; unfold Lok at h; grind)) (Pi.single y 1)
  have c (n y) (h : y < sz m s) (f : ℕ → ℕ) (e : ∀ k : Pt s, f k = f y ↔ k = ⟨y, h⟩) :
    lin (lb m a t s) (sz m s) n (fun k => (Pi.single (f y) 1 : ℕ → ℝ) (f k)) = lco a t s n y := by simp [lin, Pi.single_apply, e, lco]
  have c0 (n y h) := c n y h id (by simp [Fin.ext_iff])
  --> c0 : ∀ (n y : ℕ), y < sz m s → (lin (lb m a t s) (sz m s) n fun k => Pi.single (id y) 1 (id ↑k)) = lco a t s n y
  have w (i) (hi : i < 8) (y) (h : y < sz m s) := (z (rw0 m s i y)).1 i hi
  --> w : ∀ i < 8, ∀ y < sz m s, ∀ p < sz m t, (fun n f => lin (lb m a t s) (sz m s) n fun y_1 => Pi.single (rw0 m s i y) 1 (f ↑y_1)) (sz m s + lnn m a t s + p) (rw0 m s i) = (fun n f => lin (lb m a t s) (sz m s) n fun y_1 => Pi.single (rw0 m s i y) 1 (f ↑y_1)) (sz m s + lnn m a t s + rw0 m t i p) id
  have c1 (i) (hi : i < 8) (n y h) := c n y h (rw0 m s i) fun k => by
    --> i : ℕ;  hi : i < 8;  n y : ℕ;  h : y < sz m s;  k : Pt s  ⊢ rw0 m s i ↑k = rw0 m s i y ↔ k = ⟨y, h⟩
    obtain ⟨g, a, e⟩ := rw_ap hi
    --> h✝ : Lok a✝ t s;  e✝ : (t * 4 + s) / 4 = t ∧ (t * 4 + s) % 4 = s ∧ a✝ < 2;  L : lok m a✝ t s = 1
    --> c : ∀ (n y : ℕ) (h : y < sz m s) (f : ℕ → ℕ), … → (lin (lb m a✝ t s) (sz m s) n fun k => Pi.single (f y) 1 (f ↑k)) = lco a✝ t s n y
    --> c0 : ∀ (n y : ℕ), y < sz m s → (lin (lb m a✝ t s) (sz m s) n fun k => Pi.single (id y) 1 (id ↑k)) = lco a✝ t s n y
    --> w : ∀ i < 8, ∀ y < sz m s, ∀ p < sz m t, (fun n f => lin (lb m a✝ t s) (sz m s) n …) (sz m s + lnn m a✝ t s + p) (rw0 m s i) = (fun n f => lin (lb m a✝ t s) (sz m s) n …) (sz m s + lnn m a✝ t s + rw0 m t i p) id
    --> g : ℕ;  a : g < nG m;  e : ∀ t < 8, ∀ p < sz m t, ap m t g p = rw0 m t i p
    simp (disch := omega) only [← e, ← smul_left_cancel_iff (Gp.mk g a) (x := k)]; /-> ⊢ ap m s g ↑k = ap m s g y ↔ { val := g, lt := a } • k = { val := g, lt := a } • ⟨y, h⟩ -/ simp (disch := omega) only [Fin.ext_iff, ← ap_val]
  --> c1 : ∀ i < 8, ∀ (n y : ℕ), y < sz m s → (lin (lb m a t s) (sz m s) n fun k => Pi.single (rw0 m s i y) 1 (rw0 m s i ↑k)) = lco a t s n y
  dsimp only [id] at w c0 z; simp +contextual (disch := first | assumption | apply rw_lt <;> omega) only [c0, c1] at w
  --> c0 : ∀ (n y : ℕ), y < sz m s → (lin (lb m a t s) (sz m s) n fun k => Pi.single y 1 ↑k) = lco a t s n y
  --> w : ∀ i < 8, ∀ y < sz m s, ∀ p < sz m t, lco a t s (sz m s + lnn m a t s + p) y = lco a t s … (rw0 m s i y)
  have s8 : s < 8 := by omega
  refine ⟨fun x => ?_, L⟩
  --> x : Pt t  ⊢ lco a t s (sz m s + lnn m a t s + ↑x) ↑y * ls m a t s = LK a t s x y
  have := (z (gp 0 x • y).1).2 _ (orb_lt ht x)
  --> this : (lin (lb m a t s) (sz m s) (sz m s + lnn m a t s + pt m 0 t (orb x)) fun y_1 => Pi.single (↑(gp 0 x • y)) 1 ↑y_1) * ls m a t s = ∑ y_1 ∈ range (sz m s), Lk m a t s (pt m 0 t (orb x)) y_1 * Pi.single (↑(gp 0 x • y)) 1 y_1
  rw [← LK_smul h (gp 0 x), ← ap_inv (g := (gp 0 x).1) (fun x => lco a t s (_ + x)) (fun i hi p hp y hy => (w i hi y hy p hp).symm) x.2 y.2, ap_val s8, ap_val (by omega)]
  --> ⊢ lco a t s (sz m s + lnn m a t s + ↑(gp 0 x • x)) ↑(gp 0 x • y) * ls m a t s = LK a t s (gp 0 x • x) (gp 0 x • y)
  rw [c0 _ _ (Fin.is_lt _), ((ls0 t).at x).pt] at this; /-> this : lco a t s (sz m s + lnn m a t s + ↑(gp 0 x • x)) ↑(gp 0 x • y) * ls m a t s = ∑ y_1 ∈ range (sz m s), Lk m a t s (↑(gp 0 x • x)) y_1 * Pi.single (↑(gp 0 x • y)) 1 y_1 -/ simpa [Pi.single_apply, LK] using this

end Q
end
end

section -- A.Rel

/-! Bonds carry no explicit representation: vectors are compared through the link spaces. -/
noncomputable section
namespace Q
open Matrix Finset
open scoped Matrix.Norms.L2Operator
 set_option autoImplicit false set_option maxHeartbeats 400000
open Numerics hiding dig ds lay tws
variable [Ok] {s t l κ H : ℕ}
attribute [default_instance 200] Matrix.instHMulOfFintypeOfMulOfAddCommMonoid
abbrev Vx (s : ℕ) := Pt s × Bd s
variable {g h : Gp} {a f : ℕ} {X Y Z : Vx s → ℝ} {x : Pt s} {u v w : Bd s → ℝ}
def Rl (g : Gp) (x : Pt s) (u v : Bd s → ℝ) : Prop := ∀ l κ, En s l κ → ∀ F (k : Pt κ), nv l F (g • x) (g • k) ⬝ᵥ v = nv l F x k ⬝ᵥ u
def Du (g : Gp) (x : Pt s) (u v : Bd s → ℝ) : Prop := ∀ a b, Rl g x a b → b ⬝ᵥ v = a ⬝ᵥ u
def Rela (g : Gp) (X Y : Vx s → ℝ) : Prop := ∀ x, Rl g x (X.curry x) (Y.curry (g • x))
def Str (g : Gp) (X Y : Vx s → ℝ) : Prop := ∀ x, Du g x (X.curry x) (Y.curry (g • x))
lemma Str.rel (h : Str g X Y) : Rela g X Y := fun x _ _ a _ _ => h x _ _ fun _ _ b _ _ => nv_gram b a ..
lemma Str.dot (h : Str g X Y) {U V} (k : Rela g U V) : V ⬝ᵥ Y = U ⬝ᵥ X := by
  simp only [dotProduct, Fintype.sum_prod_type]; rw [← sum_gp g]; /-> ⊢ ∑ i, ∑ y, V (g • i, y) * Y (g • i, y) = ∑ x, ∑ y, U (x, y) * X (x, y) -/ exact sum_congr rfl fun x _ => h x _ _ (k x)
abbrev Ix (s : ℕ) := (e : {e : ℕ × ℕ // En s e.1 e.2}) × (ℕ → ℝ) × Pt s × Pt e.1.2
def ixv (i : Ix s) := nv i.1.1.1 i.2.1 i.2.2.1 i.2.2.2
lemma rl_ex (g) (x : Pt s) (v) : ∃ u, Rl g x u v := by
  let N (g : Gp) (i : Ix s) := WithLp.toLp 2 (nv i.1.1.1 i.2.1 (g • x) (g • i.2.2.2))
  obtain ⟨p, a, q, b, e⟩ := (Submodule.span ℝ (.range (N g))).exists_add_mem_mem_orthogonal (WithLp.toLp 2 v)
  --> p : WithLp 2 (Bd s → ℝ);  a : p ∈ Submodule.span ℝ (Set.range (N g));  q : WithLp 2 (Bd s → ℝ)
  --> b : q ∈ (Submodule.span ℝ (Set.range (N g)))ᗮ;  e : WithLp.toLp 2 v = p + q
  obtain ⟨c, rfl⟩ := Finsupp.mem_span_range_iff_exists_finsupp.1 a
  --> c : Ix s →₀ ℝ;  a : (c.sum fun i a => a • N g i) ∈ Submodule.span ℝ (Set.range (N g))
  --> e : WithLp.toLp 2 v = (c.sum fun i a => a • N g i) + q
  refine ⟨(c.sum fun i a => a • N 1 i).1, fun l κ E F k => ?_⟩
  --> l κ : ℕ;  E : En s l κ;  F : ℕ → ℝ;  k : Pt κ
  --> ⊢ nv l F (g • x) (g • k) ⬝ᵥ v = nv l F x k ⬝ᵥ (c.sum fun i a => a • N 1 i).ofLp
  have : nv l F (g • x) (g • k) ⬝ᵥ q = 0 := (dotProduct_comm ..).trans (b _ (Submodule.subset_span ⟨⟨⟨(l, κ), E⟩, F, x, k⟩, rfl⟩))
  simp [show v = _ from congrArg WithLp.ofLp e, this, Finsupp.sum, dotProduct_sum, N, fun i : Ix s => nv_gram E i.1.2]
lemma Str.eq (h : Str g X Z) (k : Str g Y Z) : X = Y := by
  choose U e using fun x => rl_ex g⁻¹ x ((X - Y).curry (g⁻¹ • x))
  --> U : Pt s → Bd s → ℝ;  e : ∀ (x : Pt s), Rl g⁻¹ x (U x) (Function.curry (X - Y) (g⁻¹ • x))
  have e : Rela g (X - Y) U.uncurry := fun x l κ E F k => by simpa using (e (g • x) l κ E F (g • k)).symm
  rw [← sub_eq_zero, ← dotProduct_self_eq_zero, dotProduct_sub, ← h.dot e, k.dot e, sub_self]
def cw (f : ℕ) (p : Vx s) : ℝ := fn m s f (orb p.1) p.2
@[simp] lemma cw0 : dg (@cw _ s 0) = 1 := diagonal_one
def Γ (l κ t s : ℕ) : Matrix (Vx t) (Vx s) ℝ := of fun p q => ∑ k : Pt κ, Nv l p.1 k p.2 * sgn m κ k * Nv l q.1 k q.2
@[simp] lemma Γ_tr : (Γ l κ t s)ᵀ = Γ l κ s t := by ext; dsimp [Γ]; congr! 1; /-> i✝ : Vx s;  j✝ : Vx t;  x✝ : Pt κ;  a✝ : x✝ ∈ univ  ⊢ Nv l j✝.1 x✝ j✝.2 * sgn m κ ↑x✝ * Nv l i✝.1 x✝ i✝.2 = Nv l i✝.1 x✝ i✝.2 * sgn m κ ↑x✝ * Nv l j✝.1 x✝ j✝.2 -/ ring
def Out (l : ℕ) (W : Pt s → Pt κ → ℝ) (p : Vx s) : ℝ := ∑ k, Nv l p.1 k p.2 * W p.1 k
def Inn (l f : ℕ) (X : Vx s → ℝ) (y : Pt s) (k : Pt κ) : ℝ := sgn m κ k * nv l (fc m s f (orb y)) y k ⬝ᵥ X.curry y
def Via (a : ℕ) (W : Pt s → Pt κ → ℝ) (x : Pt t) (k : Pt κ) : ℝ := ∑ y, LK a t s x y * W y k
def Op (a t s l κ f : ℕ) := msk (LK a t s) (Γ l κ t s) * dg (@cw _ s f)
lemma Op_vec : Op a t s l κ f *ᵥ X = Out (κ := κ) l (Via a (Inn l f X)) := by
  ext; simp only [mulVec, dotProduct, Op, mul_diagonal, Out, Via, Inn, msk, Γ, of_apply, mul_sum, sum_mul, nv, cw, fn]
  --> x✝ : Pt t × Bd t
  --> ⊢ ∑ x, ∑ i, LK a t s x✝.1 x.1 * (Nv l x✝.1 i x✝.2 * sgn m κ ↑i * Nv l x.1 i x.2) * fc m s f (orb x.1) (cls m s (orb x.1) ↑x.2) * X x = ∑ x, ∑ x_1, ∑ i, Nv l x✝.1 x x✝.2 * (LK a t s x✝.1 x_1 * (sgn m κ ↑x * (fc m s f (orb x_1) (cls m s (orb x_1) ↑i) * Nv l x_1 x i * Function.curry X x_1 i)))
  resum ((y, b), k) (k, y, b)
def Eqw (g : Gp) (W U : Pt s → Pt κ → ℝ) : Prop := ∀ x k, U (g • x) (g • k) = W x k
lemma Rela.inn (h : Rela g X Y) (E : En s l κ) : Eqw (κ := κ) g (Inn l f X) (Inn l f Y) := fun x k => by
  --> ⊢ Inn l f Y (g • x) (g • k) = Inn l f X x k
  rw [Inn, h x _ _ E, sgn_smul E, orb_smul (E.1.trans (by simp)), Inn]
variable {W U : Pt s → Pt κ → ℝ}
lemma Eqw.via (h : Eqw g W U) (L : Lok a t s) : Eqw (s := t) g (Via a W) (Via a U) := fun x k => by
  --> ⊢ Via a U (g • x) (g • k) = Via a W x k
  rw [Via, ← sum_gp g]; /-> ⊢ ∑ i, LK a t s (g • x) (g • i) * U (g • i) (g • k) = Via a W x k -/ simp only [h _ _, LK_smul L, Via]
lemma Eqw.out (h : Eqw g W U) (E : En s l κ) (f) : Str g (dg (cw f) *ᵥ Out l W) (dg (cw f) *ᵥ Out l U) := fun x a b e => by
  --> ⊢ b ⬝ᵥ Function.curry (dg (cw f) *ᵥ Out l U) (g • x) = a ⬝ᵥ Function.curry (dg (cw f) *ᵥ Out l W) x
  have this (W x a) : a ⬝ᵥ (dg (cw f) *ᵥ Out l W).curry x = ∑ k : Pt κ, nv l (fc m s f (@orb _ s x)) x k ⬝ᵥ a * W x k := by
    simp only [dotProduct, Function.curry, mulVec_diagonal, Out, mul_sum, sum_mul, nv, cw, fn]; /-> ⊢ ∑ x_1, ∑ i, a x_1 * (fc m s f (orb x) (cls m s (orb x) ↑x_1) * (Nv l x i x_1 * W x i)) = ∑ k, ∑ i, fc m s f (orb x) (cls m s (orb x) ↑i) * Nv l x k i * a i * W x k -/ resum (a, b) (b, a)
  --> this : ∀ (W : Pt s → Pt κ → ℝ) (x : Pt s) (a : Bd s → ℝ), a ⬝ᵥ Function.curry (dg (cw f) *ᵥ Out l W) x = ∑ k, nv l (fc m s f (orb x)) x k ⬝ᵥ a * W x k
  rw [this, this, ← sum_gp g]; /-> ⊢ ∑ i, nv l (fc m s f (orb (g • x))) (g • x) (g • i) ⬝ᵥ b * U (g • x) (g • i) = ∑ k, nv l (fc m s f (orb x)) x k ⬝ᵥ a * W x k -/ simp only [h _ _, e _ _ E, orb_smul (E.1.trans (by simp))]
lemma Eqw.rel (h : Eqw g W U) (E : En s l κ) : Rela g (Out l W) (Out l U) := by simpa using (h.out E 0).rel
def Eqv (M : Matrix (Vx t) (Vx s) ℝ) : Prop := ∀ ⦃g X Y⦄, Rela g X Y → Str g (M *ᵥ X) (M *ᵥ Y)
def Opk (a t s l κ : ℕ) : Prop := En t l κ ∧ En s l κ ∧ Lok a t s
lemma Opk.eqv' (h : Opk a t s l κ) {e} : Eqv (dg (cw e) * Op a t s l κ f) := fun _ _ _ k => by
  --> ⊢ Str x✝² ((dg (cw e) * Op a t s l κ f) *ᵥ x✝¹) ((dg (cw e) * Op a t s l κ f) *ᵥ x✝)
  simp only [← mulVec_mulVec, Op_vec]; /-> ⊢ Str x✝² (dg (cw e) *ᵥ Out l (Via a (Inn l f x✝¹))) (dg (cw e) *ᵥ Out l (Via a (Inn l f x✝))) -/ exact ((k.inn h.2.1).via h.2.2).out h.1 e
lemma Opk.eqv (h : Opk a t s l κ) : Eqv (Op a t s l κ f) := by simpa using h.eqv' (e := 0)
variable {M N : Matrix (Vx t) (Vx s) ℝ}
lemma Eqv.mul {N : Matrix _ (Vx l) ℝ} (h : Eqv M) (k : Eqv N) : Eqv (M * N) := fun _ _ _ e => by simpa using h (k e).rel
lemma Eqv.lin (h : Eqv M) (k : Eqv N) (c d : ℝ) : Eqv (c • M + d • N) := fun _ _ _ e x a b r => by
  --> ⊢ b ⬝ᵥ Function.curry ((c • M + d • N) *ᵥ x✝) (x✝² • x) = a ⬝ᵥ Function.curry ((c • M + d • N) *ᵥ x✝¹) x
  simp only [add_mulVec, smul_mulVec]
  --> ⊢ b ⬝ᵥ Function.curry (c • M *ᵥ x✝ + d • N *ᵥ x✝) (x✝² • x) = a ⬝ᵥ Function.curry (c • M *ᵥ x✝¹ + d • N *ᵥ x✝¹) x
  have := congr(c • $(h e x a b r) + d • $(k e x a b r))
  --> this : c • (b ⬝ᵥ Function.curry (M *ᵥ x✝) (x✝² • x)) + d • (b ⬝ᵥ Function.curry (N *ᵥ x✝) (x✝² • x)) = c • (a ⬝ᵥ Function.curry (M *ᵥ x✝¹) x) + d • (a ⬝ᵥ Function.curry (N *ᵥ x✝¹) x)
  simp only [← dotProduct_smul, ← dotProduct_add] at this; /-> this : b ⬝ᵥ (c • Function.curry (M *ᵥ x✝) (x✝² • x) + d • Function.curry (N *ᵥ x✝) (x✝² • x)) = a ⬝ᵥ (c • Function.curry (M *ᵥ x✝¹) x + d • Function.curry (N *ᵥ x✝¹) x) -/ exact this
lemma Eqv.sub (h : Eqv M) (k : Eqv N) : Eqv (M - N) := by simpa [sub_eq_add_neg] using h.lin k 1 (-1)
def Sy (H : ℕ) (X : Vx s → ℝ) : Prop := ∀ g ∈ Sub H, Rela g X X
def Fx (H : ℕ) (X : Vx s → ℝ) : Prop := ∀ g ∈ Sub H, Str g X X
lemma Fx.sy (h : Fx H X) : Sy H X := (h · · |>.rel)
lemma Eqv.fx (h : Eqv M) (k : Sy H X) : Fx H (M *ᵥ X) := (h <| k · ·)
def rp (H : ℕ) (X : Vx s → ℝ) (p : Vx s) : ℝ := X (gp H p.1 • p.1, p.2)
lemma Fx.dot (h : Fx H X) (L : Ls H s) (k : Sy H Y) : rp H Y ⬝ᵥ rp H X = Y ⬝ᵥ X := by
  simp only [dotProduct, Fintype.sum_prod_type]; /-> ⊢ ∑ x, ∑ y, rp H Y (x, y) * rp H X (x, y) = ∑ x, ∑ y, Y (x, y) * X (x, y) -/ exact sum_congr rfl fun x _ => h _ (L.at x).mem x _ _ (k _ (L.at x).mem x)
lemma Fx.mask [Sd s] (ha : a < 2) (h : Fx (pH m a) X) {p : Vx s} (r : gp (pH m a) p.1 = 1) (z : mask m a s (orb p.1) p.2 = 0) : X p = 0 := by
  obtain ⟨n, G, n0, A, B⟩ := mask_ok ha r
  --> n : ℕ;  G : ℕ → Gp;  n0 : 0 < n;  A : ∀ j < n, G j ∈ Sub (pH m a) ∧ G j • p.1 = p.1
  --> B : ∀ (l κ : ℕ), En s l κ → ∀ (k : Pt κ) (a_2 : Bd s), (Numerics.mask m a s (orb p.1) ↑a_2 = 0 → ∑ j ∈ range n, Nv l p.1 (G j • k) a_2 = 0) ∧ (Numerics.mask m a s (orb p.1) ↑a_2 ≠ 0 → ∀ g ∈ Sub (pH m a), g • p.1 = p.1 → Nv l p.1 (g • k) a_2 = Nv l p.1 k a_2)
  choose u e using fun j => rl_ex (G j) p.1 (Pi.single p.2 1)
  --> u : ℕ → Bd s → ℝ;  e : ∀ (j : ℕ), Rl (G j) p.1 (u j) (Pi.single p.2 1)
  have := h 1 (one_mem _) p.1 (∑ j ∈ range n, u j) 0 fun l κ E F k => by
    --> l κ : ℕ;  E : En s l κ;  F : ℕ → ℝ;  k : Pt κ
    --> ⊢ nv l F (1 • p.1) (1 • k) ⬝ᵥ 0 = nv l F p.1 k ⬝ᵥ ∑ j ∈ range n, u j
    rw [dotProduct_sum, sum_rg fun j i => by rw [← e j l κ E, (A j i).2]]; /-> ⊢ nv l F (1 • p.1) (1 • k) ⬝ᵥ 0 = ∑ i ∈ range n, nv l F p.1 (G i • k) ⬝ᵥ Pi.single p.2 1 -/ simp [nv, ← mul_sum, (B l κ E k _).1 z]
  --> this : 0 ⬝ᵥ Function.curry X (1 • p.1) = (∑ j ∈ range n, u j) ⬝ᵥ Function.curry X p.1
  rw [sum_dotProduct, sum_rg fun j i => by rw [← h _ (A j i).1 _ _ _ (e j), (A j i).2]] at this
  --> this : 0 ⬝ᵥ Function.curry X (1 • p.1) = ∑ i ∈ range n, Pi.single p.2 1 ⬝ᵥ Function.curry X p.1
  simpa [n0.ne'] using this
lemma sy_ex [Sd s] (ha : a < 2) (z : ∀ p : Vx s, gp (pH m a) p.1 = 1 → mask m a s (orb p.1) p.2 = 0 → Y p = 0) :
    ∃ X, Sy (pH m a) X ∧ ∀ p, gp (pH m a) p.1 = 1 → X p = Y p := by
  have L : Ls (pH m a) s := lsH ha
  have this (g x) : ∃ u, Rl g x u (Y.curry (g • x)) ∧ (g = 1 → u = Y.curry x) :=
    open Classical in if e : g = 1 then by simp [e, Rl] else by simpa [e] using rl_ex ..
  choose u e o using this
  --> u : Gp → Pt s → Bd s → ℝ;  e : ∀ (g : Gp) (x : Pt s), Rl g x (u g x) (Function.curry Y (g • x))
  --> o : ∀ (g : Gp) (x : Pt s), g = 1 → u g x = Function.curry Y x
  refine ⟨fun p => u (gp (pH m a) p.1) p.1 p.2, fun g i x l κ E F k => .trans (e (gp (pH m a) (g • x)) _ l κ E ..).symm (.trans ?_ (e (gp (pH m a) x) x l κ E ..)), fun p h => congrFun (o _ _ h) _⟩
  --> g : Gp;  i : g ∈ Sub (pH m a);  x : Pt s;  l κ : ℕ;  E : En s l κ;  F : ℕ → ℝ;  k : Pt κ
  --> ⊢ nv l F (gp (pH m a) (g • x) • g • x) (gp (pH m a) (g • x) • g • k) ⬝ᵥ Function.curry Y (gp (pH m a) (g • x) • g • x) = nv l F (gp (pH m a) x • x) (gp (pH m a) x • k) ⬝ᵥ Function.curry Y (gp (pH m a) x • x)
  obtain ⟨h, j, p, q⟩ := L.split i x
  --> h : Gp;  j : h ∈ Sub (pH m a);  p : h • gp (pH m a) x • x = gp (pH m a) x • x
  --> q : gp (pH m a) (g • x) * g = h * gp (pH m a) x
  obtain ⟨_, _, -, -, B⟩ := mask_ok ha (L.at x).one
  --> w✝ : ℕ → Gp
  --> B : ∀ (l κ : ℕ), En s l κ → ∀ (k : Pt κ) (a_2 : Bd s), (mask m a s (orb (gp (pH m a) x • x)) ↑a_2 = 0 → ∑ j ∈ range w✝¹, Nv l (gp (pH m a) x • x) (w✝ j • k) a_2 = 0) ∧ (mask m a s (orb (gp (pH m a) x • x)) ↑a_2 ≠ 0 → ∀ g ∈ Sub (pH m a), g • gp (pH m a) x • x = gp (pH m a) x • x → Nv l (gp (pH m a) x • x) (g • k) a_2 = Nv l (gp (pH m a) x • x) k a_2)
  rw [L.same i, smul_smul, q, mul_smul]; refine sum_congr rfl fun b _ => ?_
  --> b : Bd s;  x✝ : b ∈ univ
  --> ⊢ nv l F (gp (pH m a) x • x) (h • gp (pH m a) x • k) b * Function.curry Y (gp (pH m a) x • x) b = nv l F (gp (pH m a) x • x) (gp (pH m a) x • k) b * Function.curry Y (gp (pH m a) x • x) b
  have := z (_, b) (L.at x).one; have := ((B l κ E (gp (pH m a) x • k) b).2 · h j p)
  --> this✝ : mask m a s (orb (gp (pH m a) x • x, b).1) ↑(gp (pH m a) x • x, b).2 = 0 → Y (gp (pH m a) x • x, b) = 0
  --> this : mask m a s (orb (gp (pH m a) x • x)) ↑b ≠ 0 → Nv l (gp (pH m a) x • x) (h • gp (pH m a) x • k) b = Nv l (gp (pH m a) x • x) (gp (pH m a) x • k) b
  clear e o z B; grind [nv, Function.curry]
lemma Spec.fx {T : Matrix (Vx s) (Vx t) ℝ} (S : Spec T) (ha : a < 2) (E : Eqv (T * Tᵀ)) {i} (z : S.μ i ≠ 0) (n : #{j | S.μ j = S.μ i} < 6) : Fx (pH m a) (S.e i) := by
  let W := Module.End.eigenspace (toLin' (T * Tᵀ)) (S.μ i)
  obtain ⟨M, E, mem⟩ : ∃ M, Eqv M ∧ ∀ u, u ∈ W ↔ M *ᵥ u = u :=
    ⟨_, E.lin E (S.μ i)⁻¹ 0, fun u => by simp [W, smul_mulVec, inv_smul_eq_iff₀ z]⟩
  have ei : S.e i ∈ W := Module.End.mem_eigenspace_iff.2 (S.eig i)
  rw [← (mem _).1 ei]; refine E.fx fun g i => sub_ind i (by simp [Rela, Rl]) fun c g j hj e h x l κ e' F k => ?_
  --> z : S.μ i✝ ≠ 0;  n : #{j | S.μ j = S.μ i✝} < 6;  ei : S.e i✝ ∈ W;  g✝ : Gp;  i : g✝ ∈ Sub (pH m a)
  --> c g : Gp;  j : ℕ;  hj : j < hn m (pH m a);  e : hg m (pH m a) j = c.val;  h : Rela g (S.e i✝) (S.e i✝)
  --> x : Pt s;  l κ : ℕ;  e' : En s l κ;  F : ℕ → ℝ;  k : Pt κ
  --> ⊢ nv l F ((c * g) • x) ((c * g) • k) ⬝ᵥ Function.curry (S.e i✝) ((c * g) • x) = nv l F x k ⬝ᵥ Function.curry (S.e i✝) x
  let β : (Vx s → ℝ) →ₗ[ℝ] Ix s → ℝ := .pi fun i => ⟨⟨(ixv i ⬝ᵥ ·.curry i.2.2.1), fun _ _ => dotProduct_add ..⟩, fun c X => dotProduct_smul c _ (X.curry _)⟩
  let ρ (g : Gp) := LinearMap.funLeft ℝ ℝ fun i : Ix s => (⟨i.1, i.2.1, g⁻¹ • i.2.2⟩ : Ix s)
  have inv (g) : ∀ u ∈ W.map β, ρ g u ∈ W.map β := by
    rintro _ ⟨Y, y, rfl⟩
    --> Y : Vx s → ℝ;  y : Y ∈ ↑W  ⊢ (ρ g) (β Y) ∈ Submodule.map β W
    choose X e using fun x => rl_ex g⁻¹ x (Y.curry (g⁻¹ • x))
    --> X : Pt s → Bd s → ℝ;  e : ∀ (x : Pt s), Rl g⁻¹ x (X x) (Function.curry Y (g⁻¹ • x))
    have a := E (X := X.uncurry) e; have b := E a.rel
    --> ha : a✝ < 2;  i : g✝¹ ∈ Sub (pH m a✝);  hj : j < hn m (pH m a✝);  e✝ : hg m (pH m a✝) j = c.val
    --> a : Str g⁻¹ (M *ᵥ Function.uncurry X) (M *ᵥ Y)
    --> b : Str g⁻¹ (M *ᵥ M *ᵥ Function.uncurry X) (M *ᵥ M *ᵥ Y)
    simp only [(mem Y).1 y] at a b
    --> a : Str g⁻¹ (M *ᵥ Function.uncurry X) Y;  b : Str g⁻¹ (M *ᵥ M *ᵥ Function.uncurry X) Y
    exact ⟨_, (mem _).2 (b.eq a), funext fun i => (a.rel i.2.2.1 _ _ i.1.2 i.2.1 i.2.2.2).symm⟩
  let R : Gp →* Module.End ℝ (W.map β) := ⟨⟨fun g => (ρ g).restrict (inv g), by ext; simp [ρ]⟩, fun _ _ => by ext; /-> x✝¹ : ↥(Submodule.map β W);  x✝ : Ix s  ⊢ ↑(({ toFun := fun g => (ρ g).restrict ⋯, map_one' := ⋯ }.toFun (x✝³ * x✝²)) x✝¹) x✝ = ↑(({ toFun := fun g => (ρ g).restrict ⋯, map_one' := ⋯ }.toFun x✝³ * { toFun := fun g => (ρ g).restrict ⋯, map_one' := ⋯ }.toFun x✝²) x✝¹) x✝ -/ simp [ρ, mul_smul]⟩
  obtain ⟨d, b⟩ := (ph_ok ha).2.1 j hj
  --> d : pdl m a j < nG m
  --> b : gpow m (hg m (pH m a) j) 7 = 0 ∧ gpow m (pdl m a j) 6 = 0 ∧ gmul m (pdl m a j) (hg m (pH m a) j) = gmul m (gpow m (hg m (pH m a) j) 3) (pdl m a j)
  have p (g : Gp) (n) : gpow m g.1 n = (g ^ n).1 := by induction n <;> rw [gpow] <;> simp [*, pow_succ] <;> rfl
  rw [← mkG_val d, e] at b; simp only [p, val_mul] at b
  --> b : (c ^ 7).val = 0 ∧ (mkG (pdl m a j) ^ 6).val = 0 ∧ (mkG (pdl m a j) * c).val = (c ^ 3 * mkG (pdl m a j)).val
  have := small_fixed (R c) (R (mkG (pdl m a j))) (by rw [← map_pow, Gp.ext (y := 1) b.1, map_one]) (by rw [← map_pow, Gp.ext (y := 1) b.2.1, map_one])
    (map_pow R .. ▸ SemiconjBy.map (Gp.ext b.2.2) R) (((W.finrank_map_le β).trans (S.rank _)).trans_lt n)
  --> this : R c = 1
  rw [← h x l κ e']
  --> ⊢ … = nv l F (g • x) (g • k) ⬝ᵥ Function.curry (S.e i✝) (g • x)
  have := congr(($this ⟨_, _, ei, rfl⟩).1 ⟨⟨(l, κ), e'⟩, F, (c * g) • (x, k)⟩)
  --> this : ↑((R c) ⟨β (S.e i✝), ⋯⟩) ⟨⟨(l, κ), e'⟩, (F, (c * g) • (x, k))⟩ = ↑(1 ⟨β (S.e i✝), ⋯⟩) ⟨⟨(l, κ), e'⟩, (F, (c * g) • (x, k))⟩
  simp [R, ρ, mul_smul] at this ⊢; /-> this : β (S.e i✝) ⟨⟨(l, κ), e'⟩, (F, g • x, g • k)⟩ = β (S.e i✝) ⟨⟨(l, κ), e'⟩, (F, c • g • x, c • g • k)⟩  ⊢ nv l F (c • g • x) (c • g • k) ⬝ᵥ Function.curry (S.e i✝) (c • g • x) = … -/ exact this.symm

end Q
end
end

section -- A.Fix

/-! Rounding errors of the fixed-point arithmetic. -/
noncomputable section
namespace Q
open Matrix Finset
open scoped Matrix.Norms.L2Operator
 set_option autoImplicit false set_option maxHeartbeats 400000
open Numerics hiding dig ds lay tws
variable [Ok] {s t l κ H : ℕ}
def sv (y : ℕ) : ℝ := y - 9223372036854775808
def Ch (S d : ℕ) (f : ℕ → ℕ) (h : ℕ → ℕ → ℕ) : Prop := ∀ q n (g : ℕ → ℝ), 0 < n → h q n ≠ 0 →
  (∀ j, f (q + S * j) ≠ 0 → sv (f (q + S * j)) = g j) → sv (h q n) = ∑ j ∈ range (min n (4 ^ d)), g j
variable {S d c a b e n N r p q : ℕ} {f Y E v : ℕ → ℕ} {h h0 h1 h2 : ℕ → ℕ → ℕ} {z : ℝ}
lemma Ch.base (e : ∀ q n, h q n = f q) : Ch S 0 f h := fun q n g a b c => by simpa [e, show 1 ≤ n from a] using c 0 (e q n ▸ b)
lemma cast_div (a b : ℕ) [NeZero b] : (a / b : ℕ) = (a - (a % b : ℕ) : ℝ) / b := by
  rw [eq_div_iff (NeZero.ne _), eq_sub_iff_add_eq]; /-> ⊢ ↑(a / b) * ↑b + ↑(a % b) = ↑a -/ exact mod_cast a.div_add_mod' b
lemma cast_tr (z : (a - b) * n + c - d ≠ 0) (h : c ≤ d) : ((a - b) * n + c - d : ℕ) = ((a - b) * n + c - d : ℝ) := by
  rw [Nat.cast_sub (by omega)]; /-> ⊢ ↑((a - b) * n + c) - ↑d = (↑a - ↑b) * ↑n + ↑c - ↑d -/ simp [show b ≤ a by contrapose! z; /-> z : a < b  ⊢ (a - b) * n + c - d = 0 -/ simp [z.le, h]]
lemma comb_sv (h : comb a b c d ≠ 0) : (a ≠ 0 ∧ b ≠ 0 ∧ c ≠ 0 ∧ d ≠ 0) ∧ sv (comb a b c d) = sv a + sv b + sv c + sv d := by
  rw [comb] at h ⊢
  --> h : (if min (min a b) (min c d) = 0 then 0 else (a / 4 + b / 4 + c / 4 + d / 4 - 6917529027641081853) * 4 + (a % 4 + b % 4 + c % 4 + d % 4) - 12) ≠ 0
  --> ⊢ (a ≠ 0 ∧ b ≠ 0 ∧ c ≠ 0 ∧ d ≠ 0) ∧ sv (if min (min a b) (min c d) = 0 then 0 else (a / 4 + b / 4 + c / 4 + d / 4 - 6917529027641081853) * 4 + (a % 4 + b % 4 + c % 4 + d % 4) - 12) = sv a + sv b + sv c + sv d
  obtain ⟨p, h⟩ := ite_ne_left_iff.1 h
  --> p : ¬min (min a b) (min c d) = 0
  --> h : 0 ≠ (a / 4 + b / 4 + c / 4 + d / 4 - 6917529027641081853) * 4 + (a % 4 + b % 4 + c % 4 + d % 4) - 12
  rw [if_neg p, sv, cast_tr h.symm (by clear * -; omega)]; simp [and_assoc] at p; simp [p, cast_div, sv]; /-> p : ¬a = 0 ∧ ¬b = 0 ∧ ¬c = 0 ∧ ¬d = 0  ⊢ ((↑a - ↑(a % 4)) / 4 + (↑b - ↑(b % 4)) / 4 + (↑c - ↑(c % 4)) / 4 + (↑d - ↑(d % 4)) / 4 - 6917529027641081853) * 4 + (↑(a % 4) + ↑(b % 4) + ↑(c % 4) + ↑(d % 4)) - 12 - 9223372036854775808 = ↑a - 9223372036854775808 + (↑b - 9223372036854775808) + (↑c - 9223372036854775808) + (↑d - 9223372036854775808) -/ ring
lemma Ch.step (k : Ch S d f h) (e : [p, q, r, a, b, c] = [4 ^ d, p + p, q + p, S * p, S * q, S * r]) : Ch S (d + 1) f fun i n =>
    comb (h i n) (if n ≤ p then 9223372036854775808 else h (i + a) (n - p)) (if n ≤ q then 9223372036854775808 else h (i + b) (n - q))
      (if n ≤ r then 9223372036854775808 else h (i + c) (n - r)) := fun i n g n0 z G => by
  --> ⊢ sv ((fun i n => comb (h i n) (if n ≤ p then 9223372036854775808 else h (i + a) (n - p)) (if n ≤ q then 9223372036854775808 else h (i + b) (n - q)) (if n ≤ r then 9223372036854775808 else h (i + c) (n - r))) i n) = ∑ j ∈ range (min n (4 ^ (d + 1))), g j
  simp at e; obtain ⟨rfl, rfl, rfl, rfl, rfl, rfl⟩ := e
  --> z : (fun i n => comb (h i n) (if n ≤ 4 ^ d then 9223372036854775808 else h (i + S * 4 ^ d) (n - 4 ^ d)) (if n ≤ 4 ^ d + 4 ^ d then 9223372036854775808 else h (i + S * (4 ^ d + 4 ^ d)) (n - (4 ^ d + 4 ^ d))) (if n ≤ 4 ^ d + 4 ^ d + 4 ^ d then 9223372036854775808 else h (i + S * (4 ^ d + 4 ^ d + 4 ^ d)) (n - (4 ^ d + 4 ^ d + 4 ^ d)))) i n ≠ 0
  --> ⊢ sv ((fun i n => comb (h i n) (if n ≤ 4 ^ d then 9223372036854775808 else h (i + S * 4 ^ d) (n - 4 ^ d)) (if n ≤ 4 ^ d + 4 ^ d then 9223372036854775808 else h (i + S * (4 ^ d + 4 ^ d)) (n - (4 ^ d + 4 ^ d))) (if n ≤ 4 ^ d + 4 ^ d + 4 ^ d then 9223372036854775808 else h (i + S * (4 ^ d + 4 ^ d + 4 ^ d)) (n - (4 ^ d + 4 ^ d + 4 ^ d)))) i n) = …
  obtain ⟨⟨a, b, c, d'⟩, e⟩ := comb_sv z
  --> a : h i n ≠ 0;  b : (if n ≤ 4 ^ d then 9223372036854775808 else h (i + S * 4 ^ d) (n - 4 ^ d)) ≠ 0
  --> c : (if n ≤ 4 ^ d + 4 ^ d then 9223372036854775808 else h (i + S * (4 ^ d + 4 ^ d)) (n - (4 ^ d + 4 ^ d))) ≠ 0
  --> d' : (if n ≤ 4 ^ d + 4 ^ d + 4 ^ d then 9223372036854775808 else h (i + S * (4 ^ d + 4 ^ d + 4 ^ d)) (n - (4 ^ d + 4 ^ d + 4 ^ d))) ≠ 0
  have this (p) : letI y := if n ≤ p then 9223372036854775808 else h (i + S * p) (n - p)
      y ≠ 0 → ∑ j ∈ range (min n p), g j + sv y = ∑ j ∈ range (min n (p + 4 ^ d)), g j := by
    split_ifs with e <;> intro z
    --> e : n ≤ p;  z : 9223372036854775808 ≠ 0
    --> ⊢ ∑ j ∈ range (min n p), g j + sv 9223372036854775808 = ∑ j ∈ range (min n (p + 4 ^ d)), g j
    · simp [sv, e, le_add_right e]
    --> e : ¬n ≤ p;  z : h (i + S * p) (n - p) ≠ 0
    --> ⊢ ∑ j ∈ range (min n p), g j + sv (h (i + S * p) (n - p)) = ∑ j ∈ range (min n (p + 4 ^ d)), g j
    rw [k _ _ (g <| p + ·) (by omega) z fun j => by simpa only [mul_add, add_assoc] using G (p + j), min_eq_right (by omega), ← sum_range_add]; congr 2; /-> ⊢ p + min (n - p) (4 ^ d) = min n (p + 4 ^ d) -/ omega
  rw [e, k i n g n0 a G, this _ b, this _ c, this _ d']; congr 3; /-> ⊢ 4 ^ d + 4 ^ d + 4 ^ d + 4 ^ d = 4 ^ (d + 1) -/ ring
lemma Ch.go (a : Ch S 0 f h0) (b : Ch S 1 f h1) (c : Ch S 2 f h2) (k : Ch S (d + 2) f h) :
    Ch S (d + 2) f fun q n => if n ≤ 1 then h0 q n else if n ≤ 4 then h1 q n else if n ≤ 16 then h2 q n else h q n := fun q n g => by
  --> ⊢ 0 < n → (fun q n => if n ≤ 1 then h0 q n else if n ≤ 4 then h1 q n else if n ≤ 16 then h2 q n else h q n) q n ≠ 0 → (∀ (j : ℕ), f (q + S * j) ≠ 0 → sv (f (q + S * j)) = g j) → sv ((fun q n => if n ≤ 1 then h0 q n else if n ≤ 4 then h1 q n else if n ≤ 16 then h2 q n else h q n) q n) = ∑ j ∈ range (min n (4 ^ (d + 2))), g j
  have : 4 ^ 2 ≤ 4 ^ (d + 2) := by gcongr <;> simp
  dsimp only; /-> ⊢ 0 < n → (if n ≤ 1 then h0 q n else …) ≠ 0 → … → sv (if n ≤ 1 then h0 q n else …) = … -/ split_ifs <;> [have k := a; have k := b; have k := c; apply k] <;> simpa (disch := omega) only [min_eq_left] using k q n g
macro "pull " n:(colGt ident)* l:(Lean.Parser.Tactic.location)? : tactic => `(tactic| extract_lets +onlyGivenNames -merge -underBinder $[$n:ident]* $[$l]?)
def bk (x : ℕ → ℕ) (i j : ℕ) : ℕ := if j < i ∨ j / 2 < i / 2 then x j else 2
omit [Ok] in lemma bk_if {x i j d} : @ite _ (j < i ∨ j / 2 < i / 2) d (x j) 2 = bk x i j := by rw [bk]; /-> ⊢ (if j < i ∨ j / 2 < i / 2 then x j else 2) = if j < i ∨ j / 2 < i / 2 then x j else 2 -/ congr
def wx (x : ℕ → ℕ) (p j : ℕ) : ℕ := if 65535 ≤ p then x (p - j) else 2
omit [Ok] in lemma wx_if {x p j d} : @ite _ (65535 ≤ p ∨ 65535 ≤ p + 0 ∨ 65535 ≤ p * 1) d (x (p - j)) 2 = wx x p j := by simp [wx]
macro "unwrap" "[" t:term,* "]" l:(Lean.Parser.Tactic.location)? : tactic =>
  `(tactic| simp +zetaDelta +instances only [Nat.sub_self, Nat.reduceEqDiff, false_and, ↓reduceIte, $[$t:term],*] $[$l]?)
macro "level " b:ident a:ident : tactic => `(tactic| (pull h; have $b : Ch _ _ _ h := Ch.step $a (by rfl); clear_value h))
lemma Ch.err (k : Ch S d f h) (n0 : 0 < n) (hn : n ≤ 4 ^ d) (z : h q n ≠ 0) (G : ℕ → ℝ) {a b : ℝ} (ab : a ≤ b)
    (e : ∀ j < n, f (q + S * j) ≠ 0 → sv (f (q + S * j)) - ∑ i ∈ range 4, G (j * 4 + i) ∈ Set.Icc a b) :
    sv (h q n) - ∑ j ∈ range (n * 4), G j ∈ Set.Icc (n * a) (n * b) := by
  have this (a : ℝ) : n * a = ∑ j ∈ range n, a := by simp
  rw [k q n (fun j => if f (q + S * j) = 0 then a + ∑ i ∈ range 4, G (j * 4 + i) else _) n0 z fun _ e => (if_neg e).symm, min_eq_left hn, sum_grid, ← sum_sub_distrib, this, this]
  --> ⊢ ∑ x ∈ range n, ((if f (q + S * x) = 0 then a + ∑ i ∈ range 4, G (x * 4 + i) else sv (f (q + S * x))) - ∑ j ∈ range 4, G (x * 4 + j)) ∈ Set.Icc (∑ j ∈ range n, a) (∑ j ∈ range n, b)
  clear this; constructor <;> refine sum_rl fun j h => ?_ <;> have := e j h <;> clear e <;> grind
lemma div_near (a : ℕ) (h : 0 < b) : (a / b : ℕ) - (a / b : ℝ) ∈ Set.Icc (-1) 0 :=
  ⟨by rw [← Nat.floor_div_eq_div (K := ℝ)]; linarith [Nat.lt_floor_add_one (a / b : ℝ)], sub_nonpos.2 Nat.cast_div_le⟩
notation "Z63" => 9223372036854775808
notation "B32" => 4294967296
notation "B48" => 281474976710656
def qb (Y : ℕ → ℕ) (q a : ℕ) : ℕ := letI u k := pk (q % 33554432 + k); letI W := 536870912; letI y i := Y (i % 65536)
  qF (u 1 % W) (u 1 / B32 % W) (u 2 % W) (u 2 / B32 % W) (y (u 0)) (y (u 0 / 65536)) (y (u 0 / B32)) (y (u 0 / B48)) a
def e8 (Y : ℕ → ℕ) (q : ℕ) : ℕ := letI u k := qk (q % 33554432 + k); letI y k d := Y (u k / d % 65536) / 2048
  eF (u 1) (u 2) (y 0 1) (y 0 65536) (y 0 B32) (y 0 B48) (y 3 1) (y 3 65536) (y 3 B32) (y 3 B48)
def itm (Y : ℕ → ℕ) (q n j : ℕ) : ℕ := letI u := q + j * 12
  if j < n then fF (e8 Y u) (e8 Y (u + 6)) (qk ((u + 6) % 33554432 + 2) % 2147483648) else qb Y (q + n * 9 + j * 3) Z63
def lv4 (p q r : ℕ) (h : ℕ → ℕ → ℕ) (i n : ℕ) := letI f p := if n ≤ p then Z63 else h (i + p) (n - p); comb (h i n) (f p) (f q) (f r)
def chs (f : ℕ → ℕ) (n : ℕ) : ℕ := letI g := lv4 1 2 3 fun j _ => f j; letI h := lv4 4 8 12 g; letI k := (n + 15) / 16
  letI y := ∑ j ∈ range k, chunk (h (j * 16) (n - j * 16)); letI B := 288230376151711744
  if n ≤ 16 then if n ≤ 1 then f 0 else if n ≤ 4 then g 0 n else h 0 n else if Z63 ≤ y ∨ y + B ≤ k * B then 0 else (y + B - k * B) * 32 + k * 16
def lng (d : ℕ) (Y : ℕ → ℕ) (w : ℕ) : ℕ := letI q := w % B32; letI n := min (w / B48) d; letI a := qb Y (q + 6) (qb Y (q + 3) (qb Y q Z63))
  if w / B32 < 5 then if w / B32 = 3 then a else qb Y (q + 9) a else chs (itm Y q n) (w / B32 % 65536 - n * 3)
def rowF (d : ℕ) (x : ℕ → ℕ) (p w : ℕ) : ℕ := letI a := qb (wx x p) (w % B32) Z63
  if w / B32 = 0 ∨ p < 65535 then Z63 else if w / B32 < 3 then if w / B32 = 1 then a else qb (wx x p) (w % B32 + 3) a else lng d (wx x p) w
macro "swap_in " f:ident e:term " by " t:tactic : tactic => `(tactic| (have e : $f = $e := (by $t:tactic); clear_value $f:ident; subst e))
macro "long_row " Y:term : tactic => `(tactic| (
  funext w; pull o q a b
  swap_in a (fun j => e8 $Y (w % B32 + j * 12)) by unwrap [wx_if, e8, eF]
  swap_in b (fun j y => letI u := w % B32 + j * 12 + 6; fF y (e8 $Y u) (qk (u % 33554432 + 2) % 2147483648)) by unwrap [wx_if, e8, eF]
  rw [lng, chs]; delta lv4 itm; unwrap [ite_self]))
def Ax (r : ℕ) (G : ℝ) (n : ℕ) : Prop := r ≠ 0 → |sv r - G| ≤ n
def trm (Y : ℕ → ℕ) (q N j : ℕ) : ℝ := (wc q j - 268435456) * (sv (Y (wi q j)) + if j < N * 16 then (1024 - (Y (wi q j) % 2048 : ℕ) : ℝ) else 0) / 134217728
lemma w_add : wc q (n * 4 + e) = wc (q + n * 3) e ∧ wi q (n * 4 + e) = wi (q + n * 3) e := by
  simp [wc, wi, show (n * 4 + e) / 4 = n + e / 4 ∧ (n * 4 + e) % 2 = e % 2 by omega, add_mul, add_assoc]
lemma Ax.qb (h : Ax a z e) (k : q + n * 3 = p ∧ p < 33554432 ∧ N * 4 ≤ n) : Ax (qb Y p a) (z + ∑ i ∈ range 4, trm Y q N (n * 4 + i)) (e + 1) := by
  have M (a b : ℕ) : a % 536870912 * (b % B32) ≤ 2 ^ 29 * 2 ^ 32 := by gcongr <;> omega
  simp only [Ax, Q.qb, qF, Nat.mod_eq_of_lt k.2.1, trm, w_add, k.1, show ∀ i, ¬ n * 4 + i < N * 16 by omega, if_false]; split; /-> h✝ : a = 0  ⊢ 0 ≠ 0 → |sv 0 - (z + ∑ i ∈ range 4, (↑(wc p i) - 268435456) * (sv (Y (wi p i)) + 0) / 134217728)| ≤ ↑(e + 1) -/ simp
  --> h✝ : ¬a = 0  ⊢ (long)
  rename_i a0; intro p; rw [sv, cast_tr p ((show ∀ {a b c : ℕ}, a ≤ 2 ^ 36 → b ≤ 32 → a + b ≤ c + 274877906944 by clear * -; lia) ((Nat.div_le_div_right (Nat.add_le_add (Nat.add_le_add (M ..) (M ..)) (Nat.add_le_add (M ..) (M ..)))).trans (by simp)) ((a.mod_lt (by simp)).le.trans (by simp)))]
  --> k : q + n * 3 = p✝ ∧ p✝ < 33554432 ∧ N * 4 ≤ n;  a0 : ¬a = 0  ⊢ (long)
  have K {x b c : ℝ} {n r : ℕ} (k : x + n / 134217728 + r - b - a = c) : |x + (n / 134217728 + r : ℕ) - b - Z63 - (z + c)| ≤ (e + 1 : ℕ) := by
    have := div_near (b := 134217728) n (by simp); have h := abs_le.1 (h a0); push_cast [abs_le, sv] at this h ⊢; /-> this : ↑(n / 134217728) - ↑n / 134217728 ∈ Set.Icc (-1) 0;  h : -↑e ≤ ↑a - 9223372036854775808 - z ∧ ↑a - 9223372036854775808 - z ≤ ↑e  ⊢ -(↑e + 1) ≤ x + (↑(n / 134217728) + ↑r) - b - 9223372036854775808 - (z + c) ∧ x + (↑(n / 134217728) + ↑r) - b - 9223372036854775808 - (z + c) ≤ ↑e + 1 -/ constructor <;> linarith only [k, h.1, h.2, this.1, this.2]
  apply K
  simp only [Nat.cast_add, Nat.cast_mul, Nat.cast_ofNat, cast_div]
  simp [sum_range_succ, wi, wc, sv]; ring
lemma e8_eq (h : q < 33554432) (z : e8 Y q ≠ 0) (a : qk q = pk q) (b : qk (q + 3) = pk (q + 3)) :
    (e8 Y q : ℝ) = qk (q + 2) + ∑ j ∈ range 8, (wb q j - 128 : ℝ) * (Y (wi q j) / 2048 : ℕ) := by
  simp only [e8, eF, Nat.mod_eq_of_lt h] at z ⊢; rw [Nat.cast_sub (Nat.lt_of_sub_ne_zero z).le]; simp [sum_range_succ, wb, wi, a, b]; ring
lemma fF_ax (w : wff (q + n * 12) s = 1) (h : q + n * 12 < 33554400 ∧ n < N) :
    Ax (fF (e8 Y (q + n * 12)) (e8 Y (q + n * 12 + 6)) s) (∑ i ∈ range 16, trm Y q N (n * 4 * 4 + i)) 1 := by
  rw [sum_rg fun i h => by rw [trm, if_pos (by omega), w_add.1, w_add.2, show n * 4 * 3 = n * 12 by ring], Ax, fF]
  generalize q + n * 12 = q at w h; split; /-> w : wff q s = 1;  h : q < 33554400 ∧ n < N;  h✝ : e8 Y q = 0 ∨ e8 Y (q + 6) = 0  ⊢ 0 ≠ 0 → |sv 0 - ∑ i ∈ range 16, (↑(wc q i) - 268435456) * (sv (Y (wi q i)) + (1024 - ↑(Y (wi q i) % 2048))) / 134217728| ≤ ↑1 -/ simp
  --> w : wff q s = 1;  h : q < 33554400 ∧ n < N;  h✝ : ¬(e8 Y q = 0 ∨ e8 Y (q + 6) = 0)  ⊢ (long)
  obtain ⟨p, a, b, c, d⟩ := wff.out w
  --> p : s ≤ 131072
  --> a : qk (q + 2) + s + ws q * 4503599627370496 + 1024 = 9223372036854775808 + (ws q + ws (q + 6) + 1) / 2
  --> b : qk (q + 8) + ws (q + 6) * 4503599627370496 = 9223372036854775808 + s
  --> c : ∀ j < 4, qk (q + j * 3) = pk (q + j * 3);  d : ∀ j < 16, wc q j + 128 * s = wb q j * s + 268435456
  --> ⊢ (long)
  have A := e8_eq (Y := Y) (q := q) (by omega) (by omega) (c 0 (by simp)) (c 1 (by simp))
  --> A : ↑(e8 Y q) = ↑(qk (q + 2)) + ∑ j ∈ range 8, (↑(wb q j) - 128) * ↑(Y (wi q j) / 2048)  ⊢ (long)
  have B := e8_eq (Y := Y) (q := q + 6) (by omega) (by omega) (c 2 (by simp)) (c 3 (by simp))
  --> B : ↑(e8 Y (q + 6)) = ↑(qk (q + 6 + 2)) + ∑ j ∈ range 8, (↑(wb (q + 6) j) - 128) * ↑(Y (wi (q + 6) j) / 2048)
  --> ⊢ (long)
  intro z; rw [sv, cast_tr z (by grw [p, Nat.mod_lt] <;> simp)]
  --> z : ((e8 Y q + e8 Y (q + 6)) / 4294967296 * s + 140741783322624 - s * 2147483648) * 65536 + (e8 Y q + e8 Y (q + 6)) % 4294967296 * s / 65536 - 281474976710656 ≠ 0
  --> ⊢ |(↑((e8 Y q + e8 Y (q + 6)) / 4294967296 * s + 140741783322624) - ↑(s * 2147483648)) * ↑65536 + ↑((e8 Y q + e8 Y (q + 6)) % 4294967296 * s / 65536) - ↑281474976710656 - 9223372036854775808 - ∑ i ∈ range 16, (↑(wc q i) - 268435456) * (sv (Y (wi q i)) + (1024 - ↑(Y (wi q i) % 2048))) / 134217728| ≤ ↑1
  replace d (i) (h : i ∈ range 16) : (wc q i - 268435456 : ℝ) = (wb q i - 128) * s := by have := d i (mem_range.1 h); rify at this; /-> this : ↑(wc q i) + 128 * ↑s = ↑(wb q i) * ↑s + 268435456 -/ linarith only [this]
  simp +contextual only [d]
  --> ⊢ |… - ∑ x ∈ range 16, (↑(wb q x) - 128) * ↑s * (sv (Y (wi q x)) + (1024 - ↑(Y (wi q x) % 2048))) / 134217728| ≤ ↑1
  have K {x b c : ℝ} {n : ℕ} (W : ℕ) (k : x + n / 65536 - b - Z63 - c = (((W + 1) / 2 : ℕ) - W / 2) * s / 65536) : |x + (n / 65536 : ℕ) - b - Z63 - c| ≤ (1 : ℕ) := by
    have ⟨i, j⟩ := div_near (b := 65536) n (by simp)
    --> i : -1 ≤ ↑(n / 65536) - ↑n / ↑65536;  j : ↑(n / 65536) - ↑n / ↑65536 ≤ 0
    obtain ⟨w, rfl | rfl⟩ := W.even_or_odd' <;> simp [add_assoc, Nat.mul_add_div] at k <;> rify [abs_le] at p i j ⊢ <;> constructor <;> linarith only [k, i, j, p, s.cast_nonneg (α := ℝ)]
  apply K (ws q + ws (q + 6)); generalize (ws q + ws (q + 6) + 1) / 2 = W at a
  --> W : ℕ;  a : qk (q + 2) + s + ws q * 4503599627370496 + 1024 = 9223372036854775808 + W
  --> ⊢ … + ↑(… * s) / 65536 - ↑281474976710656 - 9223372036854775808 - … = (↑W - ↑(ws q + ws (q + 6)) / 2) * ↑s / 65536
  rw [← Nat.cast_inj (R := ℝ)] at a b; push_cast [cast_div] at a b A B ⊢
  --> a : ↑(qk (q + 2)) + ↑s + ↑(ws q) * 4503599627370496 + 1024 = 9223372036854775808 + ↑W
  --> b : ↑(qk (q + 8)) + ↑(ws (q + 6)) * 4503599627370496 = 9223372036854775808 + ↑s
  --> A : ↑(e8 Y q) = ↑(qk (q + 2)) + ∑ x ∈ range 8, (↑(wb q x) - 128) * ((↑(Y (wi q x)) - ↑(Y (wi q x) % 2048)) / 2048)
  --> B : ↑(e8 Y (q + 6)) = ↑(qk (q + 6 + 2)) + ∑ x ∈ range 8, (↑(wb (q + 6) x) - 128) * ((↑(Y (wi (q + 6) x)) - ↑(Y (wi (q + 6) x) % 2048)) / 2048)
  --> ⊢ ((↑(e8 Y q) + ↑(e8 Y (q + 6)) - ↑((e8 Y q + e8 Y (q + 6)) % 4294967296)) / 4294967296 * ↑s + 140741783322624 - ↑s * 2147483648) * 65536 + ↑((e8 Y q + e8 Y (q + 6)) % 4294967296) * ↑s / 65536 - 281474976710656 - 9223372036854775808 - … = (↑W - (↑(ws q) + ↑(ws (q + 6))) / 2) * ↑s / 65536
  simp [ws, sum_range_succ, wb, wi, sv, Nat.add_assoc q] at a b A B ⊢; linear_combination s / 65536 * (a + b + A + B)
lemma chs_ax {G : ℕ → ℝ} (n0 : 0 < n) (h : ∀ j < n, Ax (f j) (G (j + 1) - G j) 1) : Ax (chs f n) (G n - G 0) (rerr n) := by
  let g j := if f j = 0 then G (j + 1) - G j else sv (f j)
  have e : |∑ j ∈ range n, g j - (G n - G 0)| ≤ n := by
    grw [← sum_range_sub, ← sum_sub_distrib, abs_sum_le_sum_abs, sum_rl (g := 1) fun j a => by unfold g; split; simp; simpa using h j a ‹_›]; /-> ⊢ ∑ i ∈ range n, 1 i ≤ ↑n -/ simp
  have a : Ch 1 0 f _ := .base fun _ _ => rfl
  --> a : Ch 1 0 f fun x x_1 => f x
  have b : Ch 1 1 f (lv4 1 2 3 _) := a.step rfl
  --> b : Ch 1 1 f (lv4 1 2 3 fun i n => f i)
  have c : Ch 1 2 f (lv4 4 8 12 _) := b.step rfl
  --> c : Ch 1 2 f (lv4 4 8 12 (lv4 1 2 3 fun i n => f i))
  rw [Ax, chs, rerr]; split <;> rename_i k
  --> k : n ≤ 16
  --> ⊢ (if n ≤ 1 then f 0 else if n ≤ 4 then lv4 1 2 3 (fun j x => f j) 0 n else lv4 4 8 12 (lv4 1 2 3 fun j x => f j) 0 n) ≠ 0 → |sv (if n ≤ 1 then f 0 else if n ≤ 4 then lv4 1 2 3 (fun j x => f j) 0 n else lv4 4 8 12 (lv4 1 2 3 fun j x => f j) 0 n) - (G n - G 0)| ≤ ↑n
  · have := a.go b c c 0 n g n0; simp only [k, if_true] at this
    --> this : (if n ≤ 1 then f 0 else if n ≤ 4 then lv4 1 2 3 (fun i n => f i) 0 n else lv4 4 8 12 (lv4 1 2 3 fun i n => f i) 0 n) ≠ 0 → (∀ (j : ℕ), f (0 + 1 * j) ≠ 0 → sv (f (0 + 1 * j)) = g j) → sv (if n ≤ 1 then f 0 else if n ≤ 4 then lv4 1 2 3 (fun i n => f i) 0 n else lv4 4 8 12 (lv4 1 2 3 fun i n => f i) 0 n) = ∑ j ∈ range (min n (4 ^ (0 + 2))), g j
    intro z; /-> z : (if n ≤ 1 then f 0 else if n ≤ 4 then lv4 1 2 3 (fun j x => f j) 0 n else lv4 4 8 12 (lv4 1 2 3 fun j x => f j) 0 n) ≠ 0 -/ rwa [this z (by simp +contextual [g]), min_eq_left (by omega)]
  --> k : ¬n ≤ 16  ⊢ (long)
  generalize lv4 4 8 12 _ = F at c; split; /-> F : ℕ → ℕ → ℕ;  c : Ch 1 2 f F;  h✝ : 9223372036854775808 ≤ ∑ j ∈ range ((n + 15) / 16), chunk (F (j * 16) (n - j * 16)) ∨ ∑ j ∈ range ((n + 15) / 16), chunk (F (j * 16) (n - j * 16)) + 288230376151711744 ≤ (n + 15) / 16 * 288230376151711744  ⊢ 0 ≠ 0 → |sv 0 - (G n - G 0)| ≤ ↑(n + (n + 15) / 16 * 16) -/ simp
  --> F : ℕ → ℕ → ℕ;  c : Ch 1 2 f F
  --> h✝ : ¬(9223372036854775808 ≤ ∑ j ∈ range ((n + 15) / 16), chunk (F (j * 16) (n - j * 16)) ∨ ∑ j ∈ range ((n + 15) / 16), chunk (F (j * 16) (n - j * 16)) + 288230376151711744 ≤ (n + 15) / 16 * 288230376151711744)
  --> ⊢ (∑ j ∈ range ((n + 15) / 16), chunk (F (j * 16) (n - j * 16)) + 288230376151711744 - (n + 15) / 16 * 288230376151711744) * 32 + (n + 15) / 16 * 16 ≠ 0 → |sv ((∑ j ∈ range ((n + 15) / 16), chunk (F (j * 16) (n - j * 16)) + 288230376151711744 - (n + 15) / 16 * 288230376151711744) * 32 + (n + 15) / 16 * 16) - (G n - G 0)| ≤ ↑(n + (n + 15) / 16 * 16)
  have this (k) (p : k ≤ (n + 15) / 16) : letI y := ∑ j ∈ range k, chunk (F (j * 16) (n - j * 16)); y < Z63 →
      |y * 32 + k * (16 - Z63) - ∑ j ∈ range (min n (k * 16)), g j| ≤ k * 16 := by
    clear * - p c; induction k with | zero => simp | succ k r
    --> r : k ≤ (n + 15) / 16 → ∑ j ∈ range k, chunk (F (j * 16) (n - j * 16)) < 9223372036854775808 → |↑(∑ j ∈ range k, chunk (F (j * 16) (n - j * 16))) * 32 + ↑k * (16 - 9223372036854775808) - ∑ j ∈ range (min n (k * 16)), g j| ≤ ↑k * 16
    --> p : k + 1 ≤ (n + 15) / 16
    --> ⊢ ∑ j ∈ range (k + 1), chunk (F (j * 16) (n - j * 16)) < 9223372036854775808 → |↑(∑ j ∈ range (k + 1), chunk (F (j * 16) (n - j * 16))) * 32 + ↑(k + 1) * (16 - 9223372036854775808) - ∑ j ∈ range (min n ((k + 1) * 16)), g j| ≤ ↑(k + 1) * 16
    replace r := r (by omega); replace c := fun z => c (k * 16) (n - k * 16) (g <| k * 16 + ·) (by omega) z (by simp +contextual [g])
    --> r : ∑ j ∈ range k, chunk (F (j * 16) (n - j * 16)) < 9223372036854775808 → |↑(∑ j ∈ range k, chunk (F (j * 16) (n - j * 16))) * 32 + ↑k * (16 - 9223372036854775808) - ∑ j ∈ range (min n (k * 16)), g j| ≤ ↑k * 16
    --> c : F (k * 16) (n - k * 16) ≠ 0 → sv (F (k * 16) (n - k * 16)) = ∑ j ∈ range (min (n - k * 16) (4 ^ 2)), g (k * 16 + j)
    rw [sum_range_succ, chunk.eq_1 (F ..)]; split; /-> h✝ : F (k * 16) (n - k * 16) = 0  ⊢ ∑ x ∈ range k, chunk (F (x * 16) (n - x * 16)) + 9223372036854775808 < 9223372036854775808 → |↑(∑ x ∈ range k, chunk (F (x * 16) (n - x * 16)) + 9223372036854775808) * 32 + … - …| ≤ ↑(k + 1) * 16 -/ omega
    --> h✝ : ¬F (k * 16) (n - k * 16) = 0
    --> ⊢ ∑ x ∈ range k, chunk (F (x * 16) (n - x * 16)) + F (k * 16) (n - k * 16) / 32 < 9223372036854775808 → |↑(∑ x ∈ range k, chunk (F (x * 16) (n - x * 16)) + F (k * 16) (n - k * 16) / 32) * 32 + … - …| ≤ ↑(k + 1) * 16
    intro y; replace r := r (by omega); rw [min_eq_right (by omega), abs_le] at r
    --> y : ∑ x ∈ range k, chunk (F (x * 16) (n - x * 16)) + F (k * 16) (n - k * 16) / 32 < 9223372036854775808
    --> r : -(↑k * 16) ≤ … - ∑ j ∈ range (k * 16), g j ∧ ↑(∑ j ∈ range k, chunk (F (j * 16) (n - j * 16))) * 32 + ↑k * (16 - 9223372036854775808) - ∑ j ∈ range (k * 16), g j ≤ ↑k * 16
    rw [show min n ((k + 1) * 16) = k * 16 + min (n - k * 16) (4 ^ 2) by omega, sum_range_add g, ← c ‹_›, abs_le, sv]
    --> ⊢ -(↑(k + 1) * 16) ≤ … - (∑ x ∈ range (k * 16), g x + (↑(F (k * 16) (n - k * 16)) - 9223372036854775808)) ∧ ↑(∑ x ∈ range k, chunk (F (x * 16) (n - x * 16)) + F (k * 16) (n - k * 16) / 32) * 32 + ↑(k + 1) * (16 - 9223372036854775808) - (∑ x ∈ range (k * 16), g x + (↑(F (k * 16) (n - k * 16)) - 9223372036854775808)) ≤ ↑(k + 1) * 16
    have ⟨i, j⟩ := div_near (b := 32) (F (k * 16) (n - k * 16)) (by simp); push_cast at r i j ⊢; constructor <;> linarith only [r.1, r.2, i, j]
  have := this _ le_rfl (by omega); rw [min_eq_left (by omega)] at this
  --> this : |↑(∑ j ∈ range ((n + 15) / 16), chunk (F (j * 16) (n - j * 16))) * 32 + ↑((n + 15) / 16) * (16 - 9223372036854775808) - ∑ j ∈ range n, g j| ≤ ↑((n + 15) / 16) * 16
  intro; rw [sv, Nat.cast_add, Nat.cast_mul, Nat.cast_sub (by omega)]; push_cast [abs_le] at e this ⊢; constructor <;> linarith only [e.1, e.2, this.1, this.2]
lemma row_ax {w} (h : wfd w n b = 1) (k : ¬ p < 65535) :
    Ax (rowF d v p w) (∑ j ∈ range (w / B32 % 65536 * 4), trm (wx v p) (w % B32) (min (w / B48) d) j) (rerr (w / B32 % 65536 - min (w / B48) d * 3)) := by
  obtain ⟨a, b, c, e, -⟩ := wfd.out h
  --> h : wfd w n b✝ = 1;  a : w / 281474976710656 * 4 ≤ w / 4294967296 % 65536
  --> b : w / 4294967296 % 65536 ≤ 256;  c : w % 4294967296 < 33000000
  --> e : ∀ j < w / 281474976710656, wff (w % 4294967296 + j * 12) (qk (w % 4294967296 + j * 12 + 8) % 2147483648) = 1
  simp only [rowF, k, or_false, lng]; rw [show w / B48 = w / B32 / 65536 by omega] at *; generalize wx v p = Y, w % B32 = q, w / B32 = w at *; clear * - a b c e
  --> Y : ℕ → ℕ;  q : ℕ;  a : w / 65536 * 4 ≤ w % 65536;  b : w % 65536 ≤ 256;  c : q < 33000000
  --> e : ∀ j < w / 65536, wff (q + j * 12) (qk (q + j * 12 + 8) % 2147483648) = 1  ⊢ (long)
  by_cases k : w < 5
  --> k : w < 5  ⊢ (long)
  · have K {a n} (h : Ax a (∑ j ∈ range (n * 4), trm Y q 0 j) n) (_ : n < 4) : Ax (qb Y (q + n * 3) a) (∑ j ∈ range ((n + 1) * 4), trm Y q 0 j) (n + 1) := by
      rw [add_mul, sum_range_add]; /-> ⊢ Ax (qb Y (q + n * 3) a) (∑ x ∈ range (n * 4), trm Y q 0 x + ∑ x ∈ range (1 * 4), trm Y q 0 (n * 4 + x)) (n + 1) -/ exact h.qb (by omega)
    have h : Ax Z63 (∑ j ∈ range (0 * 4), trm Y q 0 j) 0 := by simp [Ax, sv]
    clear e; interval_cases w; /-> a : 0 / 65536 * 4 ≤ 0 % 65536;  b : 0 % 65536 ≤ 256;  k : 0 < 5  ⊢ (long) -/ simpa [rerr] using h
    --> a : 1 / 65536 * 4 ≤ 1 % 65536;  b : 1 % 65536 ≤ 256;  k : 1 < 5  ⊢ (long)
    iterate 4 (all_goals replace h := K h (by simp)); simpa [rerr] using h
  --> k : ¬w < 5  ⊢ (long)
  rw [if_neg (by omega), if_neg (by omega), if_neg k]; have := min_le_left (w / 65536) d; generalize min _ d = N at this
  --> N : ℕ;  this : N ≤ w / 65536
  --> ⊢ Ax (chs (itm Y q N) (w % 65536 - N * 3)) (∑ j ∈ range (w % 65536 * 4), trm Y q N j) (rerr (w % 65536 - N * 3))
  refine cast (congrArg (Ax _ · _) ?_) (chs_ax (G := fun j => ∑ j ∈ range ((j + min j N * 3) * 4), trm Y q N j) (by omega) fun j h => ?_)
  --> ⊢ ∑ j ∈ range ((w % 65536 - N * 3 + min (w % 65536 - N * 3) N * 3) * 4), trm Y q N j - ∑ j ∈ range ((0 + min 0 N * 3) * 4), trm Y q N j = ∑ j ∈ range (w % 65536 * 4), trm Y q N j
  · simp; congr 2; /-> ⊢ (w % 65536 - N * 3 + min (w % 65536 - N * 3) N * 3) * 4 = w % 65536 * 4 -/ omega
  --> j : ℕ;  h : j < w % 65536 - N * 3
  --> ⊢ Ax (itm Y q N j) (∑ j ∈ range ((j + 1 + min (j + 1) N * 3) * 4), trm Y q N j - ∑ j ∈ range ((j + min j N * 3) * 4), trm Y q N j) 1
  rw [itm]; split
  --> h✝ : j < N
  --> ⊢ Ax (fF (e8 Y (q + j * 12)) (e8 Y (q + j * 12 + 6)) (qk ((q + j * 12 + 6) % 33554432 + 2) % 2147483648)) … 1
  · rw [show (j + 1 + _) * 4 = j * 4 * 4 + 16 by omega, show j + min j N * 3 = j * 4 by omega, sum_range_add_sub_sum_range, Nat.mod_eq_of_lt (a := _ + 6) (by omega)]
    --> ⊢ Ax (fF (e8 Y (q + j * 12)) (e8 Y (q + j * 12 + 6)) (qk (q + j * 12 + 6 + 2) % 2147483648)) (∑ k ∈ range 16, trm Y q N (j * 4 * 4 + k)) 1
    exact fF_ax (e j (by omega)) (by omega)
  --> h✝ : ¬j < N  ⊢ Ax (qb Y (q + N * 9 + j * 3) 9223372036854775808) … 1
  rw [show (j + 1 + _) * 4 = (j + min j N * 3) * 4 + 4 by omega, sum_range_add, add_sub_right_comm]; /-> ⊢ Ax … (∑ x ∈ range ((j + min j N * 3) * 4), trm Y q N x - … + ∑ x ∈ range 4, trm Y q N ((j + min j N * 3) * 4 + x)) 1 -/ exact Ax.qb (by simp [Ax, sv]) (by omega)
def gain (d c n : ℕ) (E : ℕ → ℕ) : ℕ := letI w := rwd (c + n); rerr (w / B32 % 65536 - min (w / B48) d * 3) + (∑ j ∈ range (w / B32 % 65536 * 4),
  (wc (w % B32) j - 268435456 + (268435456 - wc (w % B32) j)) * (E (n - 1 - wi (w % B32) j) + if j < min (w / B48) d * 16 then 1024 else 0)) / 134217728 + 1
lemma cast_dist (a b : ℕ) : (a - b + (b - a) : ℕ) = |(a - b : ℝ)| := by
  obtain h | h := le_total a b <;> simp [h, abs_of_nonneg, abs_of_nonpos]
def Nd (d : ℕ) (v : ℕ → ℕ) (S c n r : ℕ) : Prop := r ≠ 0 ∧ 65536 ≤ S ∧ r = rowF d v (S + n - 1) (rwd (c + n))
lemma Nd.gain {u} (k : Nd d v S c n r) (w : wfc c a b e = 1) (hn : n < a + b + e ∧ a - 1 < n) (hz : 1 ≤ z)
    (i : ∀ j < n, j < a + b → |sv (v (S + j)) - lin c a j u| ≤ z * E j) : |sv r - lin c a n u| ≤ z * gain d c n E := by
  obtain ⟨p, q, rfl⟩ := k
  --> q : 65536 ≤ S;  p : rowF d v (S + n - 1) (rwd (c + n)) ≠ 0
  --> ⊢ |sv (rowF d v (S + n - 1) (rwd (c + n))) - lin c a n u| ≤ z * ↑(Q.gain d c n E)
  replace w := (wfc.out w n hn.1).resolve_left (by omega)
  --> w : wfd (rwd (c + n)) n (a + b) = 1
  rw [lin_node hn.2, Q.gain, add_assoc, Nat.cast_add, mul_add]
  refine (abs_sub_le ..).trans (add_le_add ((row_ax w (by omega) p).trans (le_mul_of_one_le_left (by simp) hz)) ?_)
  simp only [trm, ← sum_div]
  have this (a : ℕ) : (a / 134217728 : ℝ) ≤ (a / 134217728 + 1 : ℕ) := by field_simp; norm_cast; /-> ⊢ a ≤ 134217728 * (a / 134217728 + 1) -/ omega
  grw [← this, rsum, ← sub_div, ← sum_sub_distrib, abs_div, abs_sum_le_sum_abs, Nat.abs_ofNat, Nat.cast_sum, ← mul_div_assoc, mul_sum]
  gcongr 2 with j h; have := (wfd.out w).2.2.2.2 j (mem_range.1 h)
  --> j : ℕ;  h : j ∈ range (rwd (c + n) / 4294967296 % 65536 * 4)
  --> this : wi (rwd (c + n) % 4294967296) j < n ∧ n ≤ wi (rwd (c + n) % 4294967296) j + (a + b)  ⊢ (long)
  grw [wx, if_pos (by omega), show S + n - 1 - wi _ j = S + (n - 1 - wi (rwd (c + n) % B32) j) by omega, lit28, ← mul_sub, abs_mul, add_sub_right_comm, abs_add_le,
    i _ (by omega) (by omega), Nat.cast_mul, cast_dist, mul_left_comm, Nat.cast_add, mul_add z, Nat.cast_ofNat]
  --> ⊢ |↑(wc (rwd (c + n) % 4294967296) j) - 268435456| * (z * ↑(E (n - 1 - wi (rwd (c + n) % 4294967296) j)) + |if j < min (rwd (c + n) / 281474976710656) d * 16 then 1024 - ↑(v (S + (n - 1 - wi (rwd (c + n) % 4294967296) j)) % 2048) else 0|) ≤ |↑(wc (rwd (c + n) % 4294967296) j) - 268435456| * (z * ↑(E (n - 1 - wi (rwd (c + n) % 4294967296) j)) + z * ↑(if j < min (rwd (c + n) / 281474976710656) d * 16 then 1024 else 0))
  gcongr _ * (_ + ?_); grw [← hz]; split <;> simp [abs_le]; norm_cast; /-> h✝ : j < min (rwd (c + n) / 281474976710656) d * 16  ⊢ v (S + (n - 1 - wi (rwd (c + n) % 4294967296) j)) % 2048 ≤ 1024 + 1024 -/ omega
def Blk (d : ℕ) (v : ℕ → ℕ) (S c a L : ℕ) : Prop := ∀ e < L, a ≤ e → Nd d v S c e (v (S + e))
lemma Blk.err {u} (k : Blk d v S c a (a + b)) (o : Nd d v S c (a + b + n) r) (w : wfc c a b e = 1) (g : grow d c a b e p q = 1) (a0 : 0 < a) (hz : 1 ≤ z)
    (i : ∀ k : Fin a, |sv (v (S + k)) - u k| ≤ z * ef p k) (hn : n < e) : |sv r - lin c a (a + b + n) u| ≤ z * ef q n := by
  grw [← grow.out g n hn, grow.ev, if_neg (by omega)]; refine o.gain w (by omega) hz fun n x h => ?_
  --> o : Nd d v S c (a + b + n✝) r;  hn : n✝ < e;  x : n < a + b + n✝;  h : n < a + b
  --> ⊢ |sv (v (S + n)) - lin c a n u| ≤ z * ↑(grow.ev d c a p n)
  clear x; induction n using Nat.strong_induction_on with | _ n r
  --> o : Nd d v S c (a + b + n✝) r✝
  --> r : ∀ m < n, m < a + b → |sv (v (S + m)) - lin c a m u| ≤ z * ↑(grow.ev d c a p m)
  rw [grow.ev]; split
  --> h✝ : n ≤ a - 1  ⊢ |sv (v (S + n)) - lin c a n u| ≤ z * ↑(ef p n)
  · exact (lin_in (u := u) ⟨n, by omega⟩).symm ▸ i ⟨n, by omega⟩
  --> h✝ : ¬n ≤ a - 1
  --> ⊢ |sv (v (S + n)) - lin c a n u| ≤ z * ↑(rerr (rwd (c + n) / 4294967296 % 65536 - min (rwd (c + n) / 281474976710656) d * 3) + (∑ j ∈ range (rwd (c + n) / 4294967296 % 65536 * 4), (wc (rwd (c + n) % 4294967296) j - 268435456 + (268435456 - wc (rwd (c + n) % 4294967296) j)) * (grow.ev d c a p (n - 1 - wi (rwd (c + n) % 4294967296) j) + if j < min (rwd (c + n) / 281474976710656) d * 16 then 1024 else 0)) / 134217728 + 1)
  exact (k n h (by omega)).gain w (by omega) hz r
def cir_ok (h : En s l κ) (x : Pt s) := (FA.cir4 _ (orb_le h.1 x) m hm s h.1 l h.2.1).resolve_left (orb_lt h.1 x).not_ge
lemma Blk.out {x : Pt s} {W : Pt κ → ℝ} (k : Blk d v S (cir m s l 0 (orb x)) (sz m κ) (len m s l)) (h : En s l κ) (g : kout m d p q s l = 1) (hz : 1 ≤ z)
    (i : ∀ k, |sv (v (S + (gp 0 x • k).1)) - W k| ≤ z * ef p (gp 0 x • k).1) (a : Bd s) :
    |sv (v (S + (sz m κ + sz m κ + a))) - (∑ k, Nv l x k a * W k) / swg m s (orb x) a| ≤ z * eo m q s (orb x) a := by
  have ⟨w, _⟩ := cir_ok h x; cases h.2.2
  --> w : wfc (cir m s l 0 (orb x)) (rk m s l) (rk m s l) (bd m s) = 1
  --> right✝ : wfc (cir m s l 1 (orb x)) (bd m s) (rk m s l) (rk m s l) = 1;  W : Pt (kset s l) → ℝ
  --> k : Blk d v S (cir m s l 0 (orb x)) (sz m (kset s l)) (len m s l);  h : En s l (kset s l)
  --> i : ∀ (k : Pt (kset s l)), |sv (v (S + ↑(gp 0 x • k))) - W k| ≤ z * ↑(ef p ↑(gp 0 x • k))
  --> ⊢ |sv (v (S + (sz m (kset s l) + sz m (kset s l) + ↑a))) - …| ≤ z * ↑(eo m q s (orb x) ↑a)
  refine (Blk.err (u := (W <| (gp 0 x)⁻¹ • ·)) (k · <| lt_add_of_lt_of_nonneg · bot_le) (k _ (by simp [len]) (by unfold rk; omega)) w (kout.out g _ (orb_lt h.1 x)) h.pos hz (fun k : Pt _ => by simpa using i ((gp 0 x)⁻¹ • k)) a.2).trans_eq' ?_
  --> ⊢ |sv (v (S + (sz m (kset s l) + rk m s l + ↑a))) - lin (cir m s l 0 (orb x)) (sz m (kset s l)) (sz m (kset s l) + rk m s l + ↑a) fun x_1 => W ((gp 0 x)⁻¹ • x_1)| = …
  refine congrArg (|_ - ·|) ((sum_gp (gp 0 x) _).symm.trans ?_)
  --> ⊢ ∑ i, co (cir m s l 0 (orb x)) (sz m (kset s l)) (sz m (kset s l) + rk m s l + ↑a) ↑(gp 0 x • i) * (fun x_1 => W ((gp 0 x)⁻¹ • x_1)) (gp 0 x • i) = …
  simp [sum_div, Nv, mul_assoc, (swg_pos h.1 x a).ne']; /-> ⊢ ∑ x_1, co (cir m s l 0 (orb x)) (sz m (kset s l)) (sz m (kset s l) + rk m s l + ↑a) ↑(gp 0 x • x_1) * W x_1 = ∑ x_1, Nr s (orb x) l ↑a ↑(gp 0 x • x_1) * W x_1 -/ rfl
lemma mulf_err {X ε : ℝ} (ha : a < 2 ^ 64) (h : near b z = 1) (e : |sv a - X| ≤ ε) : |sv (mulf a b) - z * X| ≤ (b + 1) / 9223372036854775808 * ε + 5 := by
  obtain ⟨hb, h⟩ := near.out h
  --> hb : b ≤ 9223372036854775808;  h : |↑b - z * 9223372036854775808| ≤ 1
  have M : (a % 4294967296) * (b % 4294967296) ≤ 2 ^ 32 * 2 ^ 32 := by gcongr <;> omega
  have p (a) := div_near (b := 2147483648) a (by simp)
  --> p : ∀ (a : ℕ), ↑(a / 2147483648) - ↑a / ↑2147483648 ∈ Set.Icc (-1) 0
  obtain ⟨p1, p2⟩ := p (a / 4294967296 * (b % 4294967296))
  --> p1 : -1 ≤ ↑(a / 4294967296 * (b % 4294967296) / 2147483648) - ↑(a / 4294967296 * (b % 4294967296)) / ↑2147483648
  --> p2 : ↑(a / 4294967296 * (b % 4294967296) / 2147483648) - ↑(a / 4294967296 * (b % 4294967296)) / ↑2147483648 ≤ 0
  obtain ⟨p3, p4⟩ := p (a % 4294967296 * (b / 4294967296))
  --> p3 : -1 ≤ ↑(a % 4294967296 * (b / 4294967296) / 2147483648) - ↑(a % 4294967296 * (b / 4294967296)) / ↑2147483648
  --> p4 : ↑(a % 4294967296 * (b / 4294967296) / 2147483648) - ↑(a % 4294967296 * (b / 4294967296)) / ↑2147483648 ≤ 0
  have p := Nat.cast_nonneg (α := ℝ) (a % 4294967296 * (b % 4294967296))
  --> p : 0 ≤ ↑(a % 4294967296 * (b % 4294967296))
  have q : |sv a * (b - z * 9223372036854775808)| ≤ 2 ^ 63 := by
    grw [abs_mul, h, mul_one, abs_le, sv]; rify at ha; /-> ha : ↑a < 2 ^ 64  ⊢ -2 ^ 63 ≤ ↑a - 9223372036854775808 ∧ ↑a - 9223372036854775808 ≤ 2 ^ 63 -/ constructor <;> linarith only [ha, a.cast_nonneg (α := ℝ)]
  have k : |z * (sv a - X)| ≤ (b + 1) / 9223372036854775808 * ε := by
    rw [abs_mul]; gcongr; rw [abs_le] at h ⊢; /-> h : -1 ≤ ↑b - z * 9223372036854775808 ∧ ↑b - z * 9223372036854775808 ≤ 1  ⊢ -((↑b + 1) / 9223372036854775808) ≤ z ∧ z ≤ (↑b + 1) / 9223372036854775808 -/ constructor <;> linarith [b.cast_nonneg (α := ℝ)]
  rw [← Nat.cast_le (α := ℝ)] at M; simp only [abs_le, sv, mulf, mulh] at q k ⊢; push_cast [hb, cast_div _ 4294967296] at M p p1 p2 p3 p4 ⊢
  --> q : -2 ^ 63 ≤ (↑a - 9223372036854775808) * (↑b - z * 9223372036854775808) ∧ (↑a - 9223372036854775808) * (↑b - z * 9223372036854775808) ≤ 2 ^ 63
  --> k : -((↑b + 1) / 9223372036854775808 * ε) ≤ z * (↑a - 9223372036854775808 - X) ∧ z * (↑a - 9223372036854775808 - X) ≤ (↑b + 1) / 9223372036854775808 * ε
  --> M : ↑(a % 4294967296) * ↑(b % 4294967296) ≤ 18446744073709551616
  --> p : 0 ≤ ↑(a % 4294967296) * ↑(b % 4294967296)
  --> p1 : -1 ≤ … - (↑a - ↑(a % 4294967296)) / 4294967296 * ↑(b % 4294967296) / 2147483648
  --> p2 : … - (↑a - ↑(a % 4294967296)) / 4294967296 * ↑(b % 4294967296) / 2147483648 ≤ 0
  --> p3 : -1 ≤ … - ↑(a % 4294967296) * ((↑b - ↑(b % 4294967296)) / 4294967296) / 2147483648
  --> p4 : … - ↑(a % 4294967296) * ((↑b - ↑(b % 4294967296)) / 4294967296) / 2147483648 ≤ 0  ⊢ (long)
  clear * - M p p1 p2 p3 p4 q k; constructor <;> linarith
lemma scal_eq (h : scal c a b n ≠ 0) : (scal c a b n : ℝ) = c + (a - b) * n := by
  rw [scal, Nat.cast_sub (Nat.lt_of_sub_ne_zero h).le]; obtain h | h := le_total a b <;> simp [h]; /-> h : a ≤ b  ⊢ ↑c - (↑b - ↑a) * ↑n = ↑c + (↑a - ↑b) * ↑n -/ ring

end Q
end
end

section -- A.Tape

/-! What a task's tape holds. -/
noncomputable section
namespace Q
open Matrix Finset
open scoped Matrix.Norms.L2Operator
 set_option autoImplicit false set_option maxHeartbeats 400000
open Numerics hiding dig ds lay tws
variable [Ok] {s t l κ H : ℕ}
open Lean in
/-- A local function of `task`, as a function of `d`, `T`, `m` and the tape. -/
elab "inner% " n:ident : term => do
  let N := mkConst ``Nat
  Meta.lambdaTelescope (← getConstInfo ``task).value! fun v e => Meta.withLocalDeclD `m N fun m => Meta.withLocalDeclD `x (.forallE `i N N .default) fun x => do
    let mut e := e
    let isX := (Expr.isAppOfArity · ``task.x 10)
    while e.isLet && e.letName! != if n.getId == `x then `live else n.getId do e := e.letBody!.instantiate1 (if e.letName! == `m then m else e.letValue!)
    if e.isLet then e := e.letValue!
    Meta.mkLambdaFVars (v ++ #[m, x]) (if n.getId == `x then (e.find? isX).get! else e.replace fun e => if isX e then x else none)
set_option allowUnsafeReducibility true in attribute [irreducible] findcnf findspg findthr fixb cnf thr ptf idxf
def bodyF := inner% body
def tapeF := inner% x
def liveF := inner% live
def normF := inner% norm
def innerF := inner% inner
def phiF := inner% phi
def denseF := inner% dense
def clasF := inner% clas
lemma bk_eq {x i j} (h : j < i) : bk x i j = x j := if_pos (.inl h)
lemma x_eq {d m sg C pg R S F L W x} (h : task.x d m sg C pg R S F L W = x) (i) : ∃ v, v = W i ∧
    letI b := pg (i / 128); letI e := i - b * 128; letI j := sg (i / 4096); letI J := j / 3; letI n := (b - spg j * 32) / npg (sln j)
    letI X a := if ky (jk J) = 4 then bk x i (src (jp J a) (snn (3 * J + 2)) n e) else 0
    x i = if v = 0 then if R b = 0 then scal Z63 (mulf (bk x i (S b + e)) (md (F b + e))) Z63 (L b) else slow m d J (ks (jk J)) (kl (jk J)) n e (X 0) (X 1)
      else rowF (C (i / 4096)) x (min (v % B32) i - 1) (rwd (v / B32)) := by
  have k := task.x.eq_def d m sg C pg R S F L W i
  rw [h] at k; clear h; pull o rest pre v c l w p f two long at k
  --> o : ℕ;  rest : ℕ → ℕ → ℕ → ℕ;  pre : ℕ → ℕ → ℕ;  v c : ℕ;  l : ℕ → ℕ;  w p : ℕ;  f two : ℕ → ℕ → ℕ
  --> long : ℕ → ℕ
  --> k : x i = if v = 0 then if O0 = 1 then pre (pg (i / 128)) (sg (i / 4096)) else pre (pg (i / 128)) (sg (i / 4096)) else if w / 4294967296 = 0 ∨ p < 65535 then 9223372036854775808 else if w / 4294967296 < 3 then two (w % 4294967296) (f (w % 4294967296) 9223372036854775808) else if O0 = 1 then long w else long w
  swap_in f (qb (wx x p)) by (clear k long two; clear_value p; ext; /-> ⊢ f x✝¹ x✝ = qb (wx x p) x✝¹ x✝ -/ unwrap [wx_if, qb, qF])
  --> k : x i = if v = 0 then … else if w / 4294967296 = 0 ∨ p < 65535 then 9223372036854775808 else if w / 4294967296 < 3 then two (w % 4294967296) (qb (wx x p) (w % 4294967296) 9223372036854775808) else if O0 = 1 then long w else long w
  swap_in long (lng (C (i / 4096)) (wx x p)) by (unfold long; clear k long two; clear_value p; long_row (wx x p))
  --> k : x i = if v = 0 then … else if w / 4294967296 = 0 ∨ p < 65535 then 9223372036854775808 else if w / 4294967296 < 3 then … else if O0 = 1 then lng (C (i / 4096)) (wx x p) w else lng (C (i / 4096)) (wx x p) w
  exact ⟨_, rfl, k.trans (by unwrap [bk_if, rowF, add_zero, ite_self])⟩
open Lean Elab Tactic in
/-- Leaves a long comparison to the kernel. -/
elab "kexact " e:term : tactic => withMainContext do (← getMainGoal).assign (← elabTerm e none)
lemma task_out {d T n} (h : task d T = 1) (e : km (jk (tJ T)) = n) : letI x := tapeF d T n id
    liveF d T n x 0 = 1 ∧ (∀ j < tJ (T + 1) - tJ T, letI J := tJ T + j; (ky (jk J) ≠ 4 ∨ normF d T n x J (kt (jk J)) = 1) ∧
      (ky (jk J) ≠ 0 ∨ jy J = 0 ∨ innerF d T n x J (vo (jx J)) (vr (jx J)) (jy J - 1) = 1)) ∧
    (tsd T = 4 ∨ letI s := tsd T % 2; letI g := tsd T / 2; (g = 0 ∨ clasF d T n x s 128 = 1) ∧
      ∀ o < ln n 0 s, (∀ f < 6, half f ≠ g ∨ phiF d T n x s f o = 1) ∧ (hi n < 2 ∨ g = 1 ∨ denseF d T n x s o = 1)) := by
  subst e
  replace h : bodyF d T (km (jk (tJ T))) (beta% (inner% x) d T (km (jk (tJ T))) id) = 1 := by kexact h
  rw [show task.x d _ _ _ _ _ _ _ _ _ = tapeF d T (km (jk (tJ T))) id by rfl] at h
  --> h : bodyF d T (km (jk (tJ T))) (tapeF d T (km (jk (tJ T))) id) = 1  ⊢ (long)
  generalize tapeF d T _ id = x at h ⊢
  --> x : ℕ → ℕ;  h : bodyF d T (km (jk (tJ T))) x = 1  ⊢ (long)
  refine (ite_one h).imp ?_ fun h => (ite_one h).imp ?_ fun h => (ite_one h).1.imp id fun h => (ite_one h).imp ?_ fun h => by kexact (ite_one h).1
  all_goals intro h; kexact h
class Job where
  dr : Chance.Draw
  tk : ℕ
  ps : Passes dr
  lt : tk < nTk
  eq : km (jk (tJ tk)) = m
export Job (dr tk)
variable [Job] {i j n e I J y a f : ℕ}
def tape := tapeF dr tk m id
def job := task_out (((Nat.div_add_mod' .. ▸ Job.ps.run0 (tgp (13 + tk) % 8000 % 8) (by omega) (tgp (13 + tk) % 8000 / 8) (by omega)).1 tk Job.lt).neg_resolve_left rfl) Job.eq
lemma adr_lt (h : n < i) (he : e < sln j) : adr j n + e < adr j i := by
  have := Nat.mul_le_mul_right (npg (sln j)) h; rw [Nat.succ_mul] at this; unfold adr npg at *; /-> this : n * ((sln j + 127) / 128) + (sln j + 127) / 128 ≤ i * ((sln j + 127) / 128)  ⊢ (spg j * 32 + n * ((sln j + 127) / 128)) * 128 + e < (spg j * 32 + i * ((sln j + 127) / 128)) * 128 -/ omega
lemma adr_le : adr j 0 ≤ adr j n + e := by unfold adr; /-> ⊢ (spg j * 32 + 0 * npg (sln j)) * 128 ≤ (spg j * 32 + n * npg (sln j)) * 128 + e -/ omega
lemma adr_le0 : adr j 0 ≤ adr j n := by unfold adr; /-> ⊢ (spg j * 32 + 0 * npg (sln j)) * 128 ≤ (spg j * 32 + n * npg (sln j)) * 128 -/ omega
structure Lv (j i : ℕ) : Prop where
  lt : i < adr j (scn j)
  sm : 65536 ≤ adr j 0 ∧ adr j (scn j) < 2147483648
  ne : tape i ≠ 0
  le : tape i < 2 ^ 64
lemma lv (h : seg tk j = 1) (hn : n < scn j) (he : e < sln j) : Lv j (adr j n + e) := by
  obtain ⟨-, a, b⟩ := seg.out h
  --> a : adr j (scn j) ≤ tln tk * 4096
  --> b : tln tk < 524288 ∧ 16 ≤ spg j ∧ npg (sln j) < 65536 ∧ snn j ≤ sln j
  have c := adr_lt hn he
  --> c : adr j n + e < adr j (scn j)
  generalize adr j n + e = i at c
  --> i : ℕ;  c : i < adr j (scn j)  ⊢ Lv j i
  have := ite_one ((ite_one job.1).1 (i / 8) (by unfold adr at *; /-> a : (spg j * 32 + scn j * npg (sln j)) * 128 ≤ tln tk * 4096;  c : i < (spg j * 32 + scn j * npg (sln j)) * 128  ⊢ i / 8 < tln tk * 512 -/ omega))
  have : ∀ k < 8, tape (i / 8 * 8 + k) ≠ 0 ∧ tape (i / 8 * 8 + k) ≤ 18446744073709551615 := by
    simp at this; simp only [Nat.forall_lt_succ_left]; simp [tape, this]
  have := Nat.div_add_mod' .. ▸ this (i % 8) (by omega)
  --> this : tape i ≠ 0 ∧ tape i ≤ 18446744073709551615
  exact ⟨c, by unfold adr at *; omega, this.1, by omega⟩
def farF (S f l r t e : ℕ) : ℕ := letI u := l + ata f e; letI z := lob u + t
  S + loa u % B32 * (r % 8388608) + loa u / B32 * (r / 8388608) * 549755813888 + act (z % B32 + act (z / B32)) * 4294967297
def Far (j v r : ℕ) : Prop := ∀ A c e, v = (c + e) * B32 + (A + e) → 65536 ≤ A → A + e ≤ adr j 0 → Nd (kfs (jk (j / 3))) tape A c e r
lemma pair_ok {a b B v : ℕ} (e : v = a * B + b) (p : 0 < b) (h : b < B) : v ≠ 0 ∧ v % B = b ∧ v / B = a :=
  e ▸ ⟨by omega, Nat.mul_add_mod_of_lt h, by rw [mul_comm, Nat.mul_add_div (p.trans h), Nat.div_eq_of_lt h, add_zero]⟩
lemma hot_ok {B C : ℕ} (p : 0 < a) (h : a + n ≤ C) (b : C < B) (c) : letI w := (c + C - a) * B + (a + n); w ≠ 0 ∧ w % B = a + n ∧ w / B + (a + e) - C = c + e :=
  (pair_ok rfl (by omega) (h.trans_lt b)).imp_right (.imp_right fun k => by rw [k]; /-> ⊢ c + C - a + (a + e) - C = c + e -/ omega)
lemma seg_ok (h : seg tk j = 1) (hn : n < scn j) : letI J := j / 3; letI F (f : ℕ → ℕ → ℕ → ℕ → ℕ → ℕ → ℕ) := f m j n (jk J) (sse j) (pt m (jH J) (sse j) n)
    Blk (kfs (jk J)) tape (adr j n) (F bcir) (snn j) (sln j) ∧ (∀ e < sln j, Lv j (adr j n + e)) ∧ ∀ e < snn j, letI i := adr j n + e
      letI X a := if ky (jk J) = 4 then bk tape i (src (jp J a) (snn (3 * J + 2)) n e) else 0
      (F brow = 0 → tape i = scal Z63 (mulf (bk tape i (F bsrc + e)) (md (F bfac + e))) Z63 (F bloc)) ∧ (F brow = 1 → tape i = slow m dr J (ks (jk J)) (kl (jk J)) n e (X 0) (X 1)) ∧
      (2 ≤ F brow → Far j (farF (F bsrc) (F bfac) (F bloc) (F brow) (F bset) e) (tape i)) := by
  have s := (seg.out h).2.2.2.2.2
  --> s : snn j ≤ sln j
  suffices k : ∀ e < sln j, (_ → _) ∧ (_ → _) from ⟨fun e a => (k e a).1, fun _ => lv h hn, fun e b => (k e (b.trans_le s)).2 b⟩
  --> ⊢ ∀ e < sln j, (snn j ≤ e → Nd (kfs (jk (j / 3))) tape (adr j n) … e (tape (adr j n + e))) ∧ (e < snn j → …)
  intro e he; beta_reduce
  --> e : ℕ;  he : e < sln j  ⊢ (long)
  have ⟨v, V, E⟩ := x_eq (x := tape) rfl (adr j n + e)
  --> v : ℕ  ⊢ (long)
  have p : e / 128 < npg (sln j) := by unfold npg; /-> ⊢ e / 128 < (sln j + 127) / 128 -/ omega
  have a (q) (hq : q < npg (sln j)) : sgf tk ((spg j * 32 + (n * npg (sln j) + q)) / 32) = j := by
    have : n * npg (sln j) + q < scn j * npg (sln j) := by nlinarith only [hn, hq]
    rw [mul_comm, Nat.mul_add_div (by simp)]; /-> ⊢ sgf tk (spg j + (n * npg (sln j) + q) / 32) = j -/ exact (seg.out h).1 _ (by clear * - this; /-> ⊢ (n * npg (sln j) + q) / 32 < (scn j * npg (sln j) + 31) / 32 -/ omega)
  have b : sgf tk ((spg j * 32 + n * npg (sln j)) / 32) = j := a 0 (Nat.zero_lt_of_lt p)
  have c : letI P := spg j * 32 + (n * npg (sln j) + e / 128); (adr j n + e) / 128 = P ∧ (adr j n + e) / 4096 = P / 32 ∧ P - e / 128 = spg j * 32 + n * npg (sln j) ∧
    512 ≤ spg j * 32 + n * npg (sln j) := by have := (seg.out h).2.2.2.1; clear * - this; unfold adr; /-> this : 16 ≤ spg j  ⊢ ((spg j * 32 + n * npg (sln j)) * 128 + e) / 128 = … ∧ ((spg j * 32 + n * npg (sln j)) * 128 + e) / 4096 = … ∧ … -/ omega
  unwrap [c, add_zero, a _ p, b, hn, Nat.add_sub_cancel_left, Nat.mul_add_mod_self_right, Nat.mod_eq_of_lt p, Nat.mul_mod_left, tsub_zero, and_self, ite_self,
    Nat.mul_div_cancel _ (Nat.zero_lt_of_lt p), (adr.eq_1 j n).symm, fun a b c d e f => (farF.eq_1 a b c d e f).symm, bnum] at E V; with_reducible change v = _ at V
  have L := lv h hn he; have := L.sm; have o := @adr_le0 _ _ j n
  --> L : Lv j (adr j n + e);  this : 65536 ≤ adr j 0 ∧ adr j (scn j) < 2147483648;  o : adr j 0 ≤ adr j n
  --> ⊢ (long)
  have M : adr j n + sln j ≤ adr j (scn j) := by have := @adr_lt _ _ _ j _ (sln j - 1) hn; clear * - this he; /-> this : sln j - 1 < sln j → adr j n + (sln j - 1) < adr j (scn j) -/ omega
  have q := hot_ok (e := e) (B := B32) (Nat.zero_lt_of_lt (this.1.trans o)) ((Nat.add_le_add_left s _).trans (M.trans this.2.le)) (by norm_num)
  --> q : ∀ (c : ℕ), (c + 2147483648 - adr j n) * 4294967296 + (adr j n + snn j) ≠ 0 ∧ ((c + 2147483648 - adr j n) * 4294967296 + (adr j n + snn j)) % 4294967296 = adr j n + snn j ∧ ((c + 2147483648 - adr j n) * 4294967296 + (adr j n + snn j)) / 4294967296 + (adr j n + e) - 2147483648 = c + e
  --> ⊢ (long)
  simp only [q, ↓reduceIte, add_le_add_iff_left] at V
  have K (A c i) (h : v = (c + i) * B32 + (A + i)) (a : 65536 ≤ A) (b : A + i ≤ adr j n + e) : Nd (kfs (jk (j / 3))) tape A c i (tape (adr j n + e)) := ⟨L.ne, a, by
    --> A c i : ℕ;  h : v = (c + i) * 4294967296 + (A + i);  a : 65536 ≤ A;  b : A + i ≤ adr j n + e
    --> ⊢ tape (adr j n + e) = rowF (kfs (jk (j / 3))) tape (A + i - 1) (rwd (c + i))
    have p := pair_ok h (Nat.add_pos_left (Nat.zero_lt_of_lt a) _) (b.trans_lt ((L.lt.trans this.2).trans (by norm_num)))
    --> p : v ≠ 0 ∧ v % 4294967296 = A + i ∧ v / 4294967296 = c + i
    rw [E, if_neg p.1, p.2.1, p.2.2, min_eq_left b]⟩
  refine ⟨fun k => K _ _ _ (V.trans (if_pos k)) (this.1.trans o) le_rfl, fun k => ?_⟩
  --> k : e < snn j  ⊢ (long)
  rw [if_neg k.not_ge] at V
  --> V : v = if brow m j n (jk (j / 3)) (sse j) (pt m (jH (j / 3)) (sse j) n) < 2 then 0 else farF (bsrc m j n (jk (j / 3)) (sse j) (pt m (jH (j / 3)) (sse j) n)) (bfac m j n (jk (j / 3)) (sse j) (pt m (jH (j / 3)) (sse j) n)) (bloc m j n (jk (j / 3)) (sse j) (pt m (jH (j / 3)) (sse j) n)) (brow m j n (jk (j / 3)) (sse j) (pt m (jH (j / 3)) (sse j) n)) (bset m j n (jk (j / 3)) (sse j) (pt m (jH (j / 3)) (sse j) n)) e
  --> ⊢ (long)
  refine ⟨fun k => ?_, fun k => ?_, fun k _ _ _ a b c => K _ _ _ (by rwa [V, if_neg k.not_gt]) b (c.trans adr_le)⟩ <;> rw [E, V, k] <;> simp
lemma Far.out {g h : Gp} {x : Pt s} {p : Pt t} {M C} (L : Ls H s) (G : seg tk i = 1)
    (F : letI r := (npg (sln i) + M * 65536) * 128; 2 ≤ r → Far j (farF (adr i 0 + sln i + (C + sln i) * B32) (ab m s g.1) (lo m H s) r (so m t * 4294967297 + p * B32) x) y)
    (ht : t < 8) (e : psi m H s (g • x).1 = h.1) (c : scn i = ln m H s) (o : adr i (scn i) + sz m t ≤ adr j 0) :
    Nd (kfs (jk (j / 3))) tape (adr i (idx m H s (g • x).1)) (C + (if s < 4 then orb (g • x) else 0) * M * 128) (sln i + (h • p).1) y ∨ sln i = 0 := by
  obtain ⟨-, -, -, a, b, -⟩ := seg.out G
  --> a : 16 ≤ spg i;  b : npg (sln i) < 65536
  have := Nat.mul_le_mul_right (npg (sln i)) (c ▸ (L.at (g • x)).lt.le)
  --> this : idx m H s ↑(g • x) * npg (sln i) ≤ scn i * npg (sln i)
  refine or_iff_not_imp_right.2 fun z => F (by unfold npg; omega) _ _ _ ?_ (by unfold adr; omega) (by have := @adr_lt _ _ _ i _ (sln i - 1) (c ▸ (L.at (g • x)).lt); /-> z : ¬sln i = 0;  this : sln i - 1 < sln i → adr i (idx m H s ↑(g • x)) + (sln i - 1) < adr i (scn i)  ⊢ adr i (idx m H s ↑(g • x)) + (sln i + ↑(h • p)) ≤ adr j 0 -/ omega)
  --> z : ¬sln i = 0
  --> ⊢ farF (adr i 0 + sln i + (C + sln i) * 4294967296) (ab m s g.val) (lo m H s) ((npg (sln i) + M * 65536) * 128) (so m t * 4294967297 + ↑p * 4294967296) ↑x = (C + … + (sln i + ↑(h • p))) * 4294967296 + (adr i (idx m H s ↑(g • x)) + (sln i + ↑(h • p)))
  have q : letI z := gcode h.1 + (so m t * 4294967297 + p * B32); z % B32 = ab m t h.1 % B32 ∧ z / B32 = ab m t h.1 / B32 + p := by
    rw [← add_assoc, ← ab]; clear * -; /-> ⊢ (ab m t h.val + ↑p * 4294967296) % 4294967296 = ab m t h.val % 4294967296 ∧ (ab m t h.val + ↑p * 4294967296) / 4294967296 = ab m t h.val / 4294967296 + ↑p -/ omega
  have r : letI r := (npg (sln i) + M * 65536) * 128; r % 8388608 = npg (sln i) * 128 ∧ r / 8388608 = M := by clear * - b; omega
  simp only [farF, act_gp L.2.1, (FA.grp10 m hm H L.1 s L.2.1).resolve_left L.2.2.ne' _ (g • x).2, e, q, r, act_gp ht, adr]; /-> ⊢ (spg i * 32 + 0 * npg (sln i)) * 128 + sln i + (C + sln i) * 4294967296 + idx m H s ↑(g • x) * (npg (sln i) * 128) + (if s < 4 then idx m 0 s ↑(g • x) else 0) * M * 549755813888 + ↑(h • p) * 4294967297 = … + ((spg i * 32 + idx m H s ↑(g • x) * npg (sln i)) * 128 + (sln i + ↑(h • p))) -/ ring
macro "fld" "[" t:term,* "]" l:(Lean.Parser.Tactic.location)? : tactic =>
  `(tactic| simp [scn, snn, sln, sse, bcir, brow, bsrc, bfac, bloc, bset, okd, Nat.mul_add_div, $[$t:term],*] $[$l]?)
def Holds (H J : ℕ) (X : Vx t → ℝ) : Prop := ∀ x, gp H x = 1 → ∀ a : Bd t, letI i := src J (bd m t) (idx m H t x) a
  Lv (3 * J + 2) i ∧ |sv (tape i) - uni m (okd J) t (orb x) a * X (x, a)| ≤ eo m (keo (okd J)) t (orb x) a
def Half (H J : ℕ) (W : Pt t → Pt κ → ℝ) : Prop := ∀ x, gp H x = 1 → ∀ k : Pt κ,
  |sv (tape (adr (3 * J + 2) (idx m H t x) + (gp 0 x • k).1)) - ku (jk J) * W x k| ≤ ef (keb (jk J)) (gp 0 x • k).1
variable {X : Vx s → ℝ} {x : Pt s}
section
variable (F : flds m tk H J y a t s l = 1)
def fl_eq := (flds.out F).1
def fl_kind := kall.out (show kall m (jk J) y a t s l = 1 by simpa [fl_eq F] using (kok.out (flds.out F).2.2.2.1).2)
include F
lemma fl_ls : Ls H t ∧ Ls H s := by have := (flds.out F).2.1; unfold Ls; /-> this : H < nH m ∧ 0 < ln m H t ∧ 0 < ln m H s ∧ t < 4 ∧ s < 4 ∧ l < 2 ∧ (a = 0 ∨ a = 1 ∧ t < 2 ∧ s < 2) ∧ kset t l = kset s l  ⊢ (H < nH m ∧ t < 8 ∧ 0 < ln m H t) ∧ H < nH m ∧ s < 8 ∧ 0 < ln m H s -/ omega
lemma fl_op (e : kset s l = κ) : Opk a t s l κ := by have := (flds.out F).2.1; unfold Opk En Lok; /-> this : H < nH m ∧ 0 < ln m H t ∧ 0 < ln m H s ∧ t < 4 ∧ s < 4 ∧ l < 2 ∧ (a = 0 ∨ a = 1 ∧ t < 2 ∧ s < 2) ∧ kset t l = kset s l  ⊢ (t < 4 ∧ l < 2 ∧ kset t l = κ) ∧ (s < 4 ∧ l < 2 ∧ kset s l = κ) ∧ (a = 0 ∨ a = 1 ∧ t < 2 ∧ s < 2) -/ omega
lemma Half.out {W : Pt t → Pt κ → ℝ} (h : Half H J W) (hy : y < 2) (E : En t l κ) : Holds H J (Out l W) := fun x r a => by
  --> ⊢ Lv (3 * J + 2) (src J (bd m t) (idx m H t ↑x) ↑a) ∧ |sv (tape (src J (bd m t) (idx m H t ↑x) ↑a)) - uni m (okd J) t (orb x) ↑a * Out l W (x, a)| ≤ ↑(eo m (keo (okd J)) t (orb x) ↑a)
  have y5 : y ≠ 5 ∧ y ≠ 10 := by omega
  have L := (fl_ls F).1; have K := fl_kind F
  --> L : Ls H t
  --> K : (0 < ku (jk J) ∧ 0 < kamp (jk J)) ∧ jk J ≠ 0 ∧ (y % 5 ≠ 0 ∨ kin m (jk J) s l = 1) ∧ (2 ≤ y ∨ kout m (kfs (jk J)) (keb (jk J)) (keo (jk J)) t l = 1) ∧ (y ≠ 4 ∨ kdif m (jk J) s = 1) ∧ (y ≠ 1 ∨ keb (jk J) = 8) ∧ (y % 10 ≠ 0 ∨ (∀ e < rk m s l, ef (kea (jk J)) e * lgr m a✝ t s ≤ 32 * ef (keb (jk J)) e) ∧ grow (kfs (jk J)) (lb m a✝ t s) (sz m s) (lnn m a✝ t s) (sz m t) 32 (lgr m a✝ t s) = 1)
  obtain ⟨A, B, -⟩ := seg_ok (n := idx m H t x) (flds.out F).2.2.2.2 (by fld [fl_eq F, y5, (L.at x).lt])
  --> B : ∀ e < sln (3 * J + if y = 5 then 1 else 2), Lv (3 * J + if y = 5 then 1 else 2) (adr (3 * J + if y = 5 then 1 else 2) (idx m H t ↑x) + e)
  fld [fl_eq F, y5, L.rep r, hy, hy.not_ge, (fl_op F rfl).1.2.2.symm.trans E.2.2, rk, src, uni, K.2.1] at A B ⊢
  --> A : Blk (kfs (jk J)) tape (adr (3 * J + 2) (idx m H t ↑x)) (cir m t l 0 (idx m 0 t ↑x)) (sz m κ) (len m t l)
  --> B : ∀ e < len m t l, Lv (3 * J + 2) (adr (3 * J + 2) (idx m H t ↑x) + e)
  --> ⊢ Lv (3 * J + 2) (adr (3 * J + 2) (idx m H t ↑x) + (len m t l - bd m t) + ↑a) ∧ |sv (tape (adr (3 * J + 2) (idx m H t ↑x) + (len m t l - bd m t) + ↑a)) - ku (jk J) / swg m t (orb x) ↑a * Out l W (x, a)| ≤ ↑(eo m (keo (jk J)) t (orb x) ↑a)
  have e : len m t l = sz m κ + sz m κ + bd m t := E.2.2 ▸ rfl
  rw [e, Nat.add_sub_cancel, add_assoc]; use B _ (by omega)
  --> ⊢ |sv (tape (adr (3 * J + 2) (idx m H t ↑x) + (sz m κ + sz m κ + ↑a))) - …| ≤ ↑(eo m (keo (jk J)) t (orb x) ↑a)
  refine le_of_eq_of_le ?_ ((Blk.out (W := (ku (jk J) * W x ·)) A E (K.2.2.2.1.resolve_left hy.not_ge) le_rfl (by simp only [one_mul]; exact h x r) a).trans_eq (one_mul _))
  --> ⊢ … = |sv (tape (adr (3 * J + 2) (idx m H t ↑x) + (sz m κ + sz m κ + ↑a))) - (∑ k, Nv l x k a * (ku (jk J) * W x k)) / swg m t (orb x) ↑a|
  simp only [Out, mul_left_comm _ (ku _), ← mul_sum, div_mul_eq_mul_div]
lemma Holds.read (h : Holds H I X) (R : reads J i I j = 1) (M : mok m (jk J) i s = 1) (r : gp H x = 1) (b : Bd s) :
    |sv (mulf (bk tape (adr j n + e) (src (jp J i) (bd m s) (idx m H s x) b)) (md (kia (jk J) i + orb x * bd m s + b))) -
      ku (jk J) * (if y = 4 then cw (kf (jk J) + i) (x, b) else cw (kf (jk J)) (x, b) * swg m s (orb x) b * ls m a t s / kamp (jk J)) * X (x, b)| ≤ eo m (kia (jk J) i) s (orb x) b := by
  have hs := (fl_op F rfl).2.1.1
  --> hs : s < 4
  obtain ⟨rfl, p, q⟩ := reads.out R
  --> h : Holds H (jp J i) X;  R : reads J i (jp J i) j = 1;  p : kp (jk J) i = okd (jp J i)
  --> q : adr (3 * jp J i + 2) (scn (3 * jp J i + 2)) ≤ adr j 0
  obtain ⟨L, h⟩ := h x r b
  --> L : Lv (3 * jp J i + 2) (src (jp J i) (bd m s) (idx m H s ↑x) ↑b)
  --> h : |sv (tape (src (jp J i) (bd m s) (idx m H s ↑x) ↑b)) - uni m (okd (jp J i)) s (orb x) ↑b * X (x, b)| ≤ ↑(eo m (keo (okd (jp J i))) s (orb x) ↑b)
  obtain ⟨u, M⟩ := (mok.out M).imp_right (· _ (orb_lt hs x) b b.2)
  --> u : 0 < ku (kp (jk J) i)
  --> M : near (md (kia (jk J) i + orb x * bd m s + ↑b)) (dm m (jk J) i s (orb x) ↑b) = 1 ∧ (↑(md (kia (jk J) i + orb x * bd m s + ↑b)) + 1) / 9223372036854775808 * ↑(eo m (keo (kp (jk J) i)) s (orb x) ↑b) + 5 ≤ ↑(eo m (kia (jk J) i) s (orb x) ↑b)
  have := swg_pos hs x b
  --> this : 0 < swg m s (orb x) ↑b
  have k := (mulf_err L.le M.1 (p ▸ h)).trans M.2
  --> k : |sv (mulf (tape (src (jp J i) (bd m s) (idx m H s ↑x) ↑b)) (md (kia (jk J) i + orb x * bd m s + ↑b))) - dm m (jk J) i s (orb x) ↑b * (uni m (kp (jk J) i) s (orb x) ↑b * X (x, b))| ≤ ↑(eo m (kia (jk J) i) s (orb x) ↑b)
  rw [dm, ← mul_assoc, div_mul_cancel₀ _ (by unfold uni; positivity)] at k
  --> k : |… - (ku (jk J) * if ky (jk J) = 4 then fn m s (kf (jk J) + i) (orb x) ↑b else fn m s (kf (jk J)) (orb x) ↑b * swg m s (orb x) ↑b * ls m (ka (jk J)) (kt (jk J)) s / ↑(kamp (jk J))) * X (x, b)| ≤ ↑(eo m (kia (jk J) i) s (orb x) ↑b)
  simpa only [bk_eq (L.lt.trans_le (q.trans adr_le)), fl_eq F, cw] using k
end
def ps (H : ℕ) (x : Pt s) : Gp := gp 0 (gp H x • x) * gp H x
lemma Ls.psi (L : Ls H s) (h : s < 4) (x : Pt s) : psi m H s x = (ps H x).1 := by rw [Numerics.psi, if_pos h, (L.at x).pt, (L.at x).val, ((ls0 s L.2.1).at _).val]; /-> ⊢ gmul m (gp 0 (gp H x • x)).val (gp H x).val = (ps H x).val -/ rfl
lemma kea_inv (K : kin m i s l = 1) (E : En s l κ) (g : Gp) (k : Pt κ) : ef (kea i) (g • k).1 = ef (kea i) k :=
  pt_inv E.lt.2 _ (E.2.2 ▸ fun j a p b => ((kin.out K).2.2 p b).2 j a) ..
lemma Holds.inn (h : Holds H I X) (Y : Sy H X) (S : stp m tk H I J y a t s l f = 1) (hy : y % 5 = 0) (E : En s l κ) (x : Pt s) (k : Pt κ) :
    |sv (tape (adr (3 * J + 1) (idx m H κ k) + (gp H k • x).1)) - ku (jk J) * ls m a t s * Inn l f X x k| ≤ ef (kea (jk J)) k := by
  obtain ⟨F, rfl, R, G, l0, G1, o, -⟩ := stp.out S
  --> F : flds m tk H J y a t s l = 1;  S : stp m tk H I J y a t s l (kf (jk J)) = 1
  --> R : reads J 0 I (3 * J) = 1;  G : seg tk (3 * J) = 1;  l0 : 0 < ln m H (kset s l)
  --> G1 : seg tk (3 * J + 1) = 1;  o : adr (3 * J) (scn (3 * J)) + rk m s l ≤ adr (3 * J + 1) 0
  --> ⊢ |… - ku (jk J) * ls m a t s * Inn l (kf (jk J)) X x k| ≤ ↑(ef (kea (jk J)) ↑k)
  have L := (fl_ls F).2; have K := (fl_kind F).2.2.1.neg_resolve_left hy; cases E.2.2
  --> L : Ls H s;  K : kin m (jk J) s l = 1;  E : En s l (kset s l);  k : Pt (kset s l)
  --> ⊢ |sv (tape (adr (3 * J + 1) (idx m H (kset s l) ↑k) + ↑(gp H k • x))) - …| ≤ ↑(ef (kea (jk J)) ↑k)
  have N := Ls.at ⟨L.1, E.lt.2, l0⟩ k
  --> N : Ls.At H k
  rw [← (Y _ N.mem).inn E, ← kea_inv K E (gp H k)]; generalize gp H k • x = x
  --> ⊢ |sv (tape (… + ↑x)) - ku (jk J) * ls m a t s * Inn l (kf (jk J)) X x (gp H k • k)| ≤ ↑(ef (kea (jk J)) ↑(gp H k • k))
  have O := ((seg_ok (n := idx m H _ k) G1 (by fld [fl_eq F]; exact N.lt)).2.2 x (by fld [fl_eq F])).2.2
  simp [sse, brow, bsrc, bfac, bloc, bset, Nat.mul_add_div, fl_eq F, hy, N.pt] at O
  --> O : 2 ≤ (npg (sln (3 * J)) + npg (len m s l) * 65536) * 128 → Far (3 * J + 1) (farF (adr (3 * J) 0 + sln (3 * J) + (cb m s l 1 + sln (3 * J)) * 4294967296) (ab m s 0) (lo m H s) ((npg (sln (3 * J)) + npg (len m s l) * 65536) * 128) (so m (kset s l) * 4294967297 + ↑(gp H k • k) * 4294967296) ↑x) (tape (adr (3 * J + 1) (idx m H (kset s l) ↑k) + ↑x))
  replace O := Far.out (g := 1) L G O E.lt.2 (L.psi E.1 _) (by fld [fl_eq F]) o
  --> O : Nd (kfs (jk ((3 * J + 1) / 3))) tape (adr (3 * J) (idx m H s ↑(1 • x))) (cb m s l 1 + (if s < 4 then orb (1 • x) else 0) * npg (len m s l) * 128) (sln (3 * J) + ↑(ps H (1 • x) • gp H k • k)) … ∨ sln (3 * J) = 0
  fld [fl_eq F, E.1, (bd_pos E.1).ne', ps, mul_smul] at O
  --> O : Nd (kfs (jk J)) tape (adr (3 * J) (idx m H s ↑x)) (cb m s l 1 + orb x * npg (len m s l) * 128) (bd m s + rk m s l + ↑(gp 0 (gp H x • x) • gp H x • gp H k • k)) …
  have r := (L.at x).one
  --> r : gp H (gp H x • x) = 1
  rw [← (L.at x).idx _ (L.at x).mem, ← orb_smul L.2.1 (gp H x)] at O; rw [← (Y _ (L.at x).mem).inn E, ← kea_inv K E (gp H x)]
  --> O : Nd (kfs (jk J)) tape (adr (3 * J) (idx m H s ↑(gp H x • x))) (cb m s l 1 + orb (gp H x • x) * npg (len m s l) * 128) … …
  --> ⊢ |… - ku (jk J) * ls m a t s * Inn l (kf (jk J)) X (gp H x • x) (gp H x • gp H k • k)| ≤ ↑(ef (kea (jk J)) ↑(gp H x • gp H k • k))
  generalize tape _ = z, gp H x • gp H k • k = k, gp H x • x = x at r O ⊢
  --> N : Ls.At H k✝;  z : ℕ;  r : gp H x = 1
  --> O : Nd (kfs (jk J)) tape (adr (3 * J) (idx m H s ↑x)) (cb m s l 1 + orb x * npg (len m s l) * 128) (bd m s + rk m s l + ↑(gp 0 x • k)) z
  --> ⊢ |sv z - ku (jk J) * ls m a t s * Inn l (kf (jk J)) X x k| ≤ ↑(ef (kea (jk J)) ↑k)
  obtain ⟨A, B, C⟩ := seg_ok (n := idx m H s x) G (by fld [fl_eq F, (L.at x).lt])
  --> A : Blk (kfs (jk (3 * J / 3))) tape (adr (3 * J) (idx m H s ↑x)) ((fun f => f m (3 * J) (idx m H s ↑x) (jk (3 * J / 3)) (sse (3 * J)) (pt m (jH (3 * J / 3)) (sse (3 * J)) (idx m H s ↑x))) bcir) (snn (3 * J)) (sln (3 * J))
  --> B : ∀ e < sln (3 * J), Lv (3 * J) (adr (3 * J) (idx m H s ↑x) + e)
  fld [fl_eq F, L.rep r, hy] at A B C
  --> A : Blk (kfs (jk J)) tape (adr (3 * J) (idx m H s ↑x)) (cir m s l 1 (idx m 0 s ↑x)) (bd m s) (bd m s + rk m s l)
  --> B : ∀ e < bd m s + rk m s l, Lv (3 * J) (adr (3 * J) (idx m H s ↑x) + e)
  --> C : ∀ e < bd m s, tape (adr (3 * J) (idx m H s ↑x) + e) = scal 9223372036854775808 (mulf (bk tape (adr (3 * J) (idx m H s ↑x) + e) (src (jp J 0) (bd m s) (idx m H s ↑x) 0 + e)) (md (kia (jk J) 0 + idx m 0 s ↑x * bd m s + e))) 9223372036854775808 (kamp (jk J))
  obtain ⟨p, q⟩ := (kin.out K).2.1 _ (orb_lt E.1 x)
  --> p : ∀ a < bd m s, kamp (jk J) * eo m (kia (jk J) 0) s (orb x) a ≤ eo m (kia (jk J) 1) s (orb x) a
  --> q : grow (kfs (jk J)) (cir m s l 1 (orb x)) (bd m s) (rk m s l) (rk m s l) (4294967296 + (kia (jk J) 1 + orb x * bd m s)) (kea (jk J)) = 1
  rw [← kea_inv K E (gp 0 x)]
  --> ⊢ |sv z - ku (jk J) * ls m a t s * Inn l (kf (jk J)) X x k| ≤ ↑(ef (kea (jk J)) ↑(gp 0 x • k))
  refine le_of_eq_of_le ?_ ((A.err (u := fun b => ku (jk J) * (cw (kf (jk J)) (x, b) * swg m s (orb x) b * ls m a t s) * X (x, b))
    O (cir_ok E x).2 q (bd_pos E.1) le_rfl (fun b => ?_) (Fin.is_lt _)).trans_eq (one_mul _))
  --> ⊢ … = |sv z - lin (cir m s l 1 (idx m 0 s ↑x)) (bd m s) (bd m s + rk m s l + ↑(gp 0 x • k)) fun b => ku (jk J) * (cw (kf (jk J)) (x, b) * swg m s (orb x) ↑b * ls m a t s) * X (x, b)|
  · simp only [lin, co_tr E, sgn_smul E, Inn, dotProduct, mul_sum]; /-> ⊢ |sv z - ∑ i, ku (jk J) * ls m a t s * (sgn m (kset s l) ↑k * (nv l (fc m s (kf (jk J)) (orb x)) x k i * Function.curry X x i))| = |sv z - ∑ x_1, sgn m (kset s l) ↑k * Nr s (orb x) l ↑x_1 ↑(gp 0 x • k) * (ku (jk J) * (cw (kf (jk J)) (x, x_1) * swg m s (orb x) ↑x_1 * ls m a t s) * X (x, x_1))| -/ exact congrArg (|_ - ·|) (sum_congr rfl fun _ _ => by dsimp [nv, Nv, cw, fn]; /-> x✝¹ : Bd s;  x✝ : x✝¹ ∈ univ  ⊢ ku (jk J) * ls m a t s * (sgn m (kset s l) ↑k * (fc m s (kf (jk J)) (orb x) (cls m s (orb x) ↑x✝¹) * (swg m s (orb x) ↑x✝¹ * Nr s (orb x) l ↑x✝¹ ↑(gp 0 x • k)) * X (x, x✝¹))) = sgn m (kset s l) ↑k * Nr s (orb x) l ↑x✝¹ ↑(gp 0 x • k) * (ku (jk J) * (fc m s (kf (jk J)) (orb x) (cls m s (orb x) ↑x✝¹) * swg m s (orb x) ↑x✝¹ * ls m a t s) * X (x, x✝¹)) -/ ring)
  --> b : Fin (bd m s)
  --> ⊢ |sv (tape (adr (3 * J) (idx m H s ↑x) + ↑b)) - ku (jk J) * (cw (kf (jk J)) (x, b) * swg m s (orb x) ↑b * ls m a t s) * X (x, b)| ≤ 1 * ↑(ef (4294967296 + (kia (jk J) 1 + orb x * bd m s)) ↑b)
  have u := (fl_kind F).1.2
  --> u : 0 < kamp (jk J)
  grw [sv, C b b.2, scal_eq (C b b.2 ▸ (B b (by omega)).ne), one_mul, ← eo, ← p b b.2, Nat.cast_mul, ← h.read (n := idx m H s x) (e := b) F R (kin.out K).1 r b]
  conv_rhs => rw [← Nat.abs_cast, ← abs_mul]
  refine (congrArg _ ?_).le; simp [show y ≠ 4 by omega, src, sv]; field_simp
lemma Holds.half (h : Holds H I X) (Y : Sy H X) (S : stp m tk H I J y a t s l f = 1) (e : kset s l = κ) (hy : y = 0 ∨ y = 10) : Half (t := t) (κ := κ) H J (Via a (Inn l f X)) := fun x r k => by
 --> ⊢ |sv (tape (adr (3 * J + 2) (idx m H t ↑x) + ↑(gp 0 x • k))) - ku (jk J) * Via a (Inn l f X) x k| ≤ ↑(ef (keb (jk J)) ↑(gp 0 x • k))
 subst e; obtain rfl | rfl := hy
 --> k : Pt (kset s l);  S : stp m tk H I J 0 a t s l f = 1
 all_goals
  obtain ⟨F, -, -, -, l0, G, -, o⟩ := stp.out S
  obtain ⟨Et, E, P⟩ := fl_op F rfl
  have L := (fl_ls F).1; have N : Ls H _ := ⟨L.1, E.lt.2, l0⟩
  have K := (fl_kind F).2.2.1.neg_resolve_left rfl
  have Z := link_ok P Et.1 E.1
  have z := ((FA.grp1 m hm).2 s (fl_ls F).2.2.1).1
  obtain ⟨-, w, b⟩ := lok.out (Z ⟨0, z⟩).2
  have ⟨c, g⟩ := (fl_kind F).2.2.2.2.2.2.neg_resolve_left rfl
  have O := ((seg_ok (n := idx m H t x) (flds.out F).2.2.2.2 (by fld [fl_eq F, (L.at x).lt])).2.2 (gp 0 x • k).1 (by fld [fl_eq F])).2.2
  simp [sse, brow, bsrc, bfac, bloc, bset, Nat.mul_add_div, fl_eq F, L.rep r, ((ls0 t L.2.1).at x).val, val_inv] at O
  replace O := Far.out (M := 0) N G O L.2.1 ((if_neg E.lt.1.not_gt).trans (N.at _).val) (by fld [fl_eq F]) o
  have A := (seg_ok (n := idx m H _ k) G (by fld [fl_eq F]; exact (N.at k).lt)).1
  fld [fl_eq F, z.ne'] at O A
  refine le_of_eq_of_le ?_ ((A.err (z := ef (kea (jk J)) k / 32) (u := fun y => ku (jk J) * ls m a t s * Inn l f X ((gp H k)⁻¹ • y) k) O w g z
    (by grw [← ((kin.out K).2.2 k k.2).1]; simp) (fun y => by simpa [show ∀ n, ef 32 n = 32 from fun _ => rfl] using h.inn Y S rfl E ((gp H k)⁻¹ • y) k) (Fin.is_lt _)).trans ?_)
  · rw [lin, ← sum_gp (gp H k)]; simp only [Via, mul_sum, ← LK_smul P (gp H k) x, inv_smul_smul]; simp only [← (Z _).1, lco]; exact congrArg (|_ - ·|) (sum_congr rfl fun _ _ => by ring)
  have := c _ (gp 0 x • k).2
  rw [kea_inv K E] at this; rw [ef.eq_1 (lgr ..), if_pos b]; rify at this; linarith only [this]
def Hs (H J : ℕ) (X : Vx t → ℝ) : Prop := Holds H J X ∧ Sy H X
lemma Hs.step (h : Hs H I X) (S : stp m tk H I J 0 a t s l f = 1) (e : kset s l = κ) : Hs H J (Op a t s l κ f *ᵥ X) :=
  have O := fl_op (stp.out S).1 e
  ⟨Op_vec ▸ (h.1.half h.2 S e (.inl rfl)).out (stp.out S).1 two_pos O.1, (O.eqv.fx h.2).sy⟩
lemma rk1_ok {W : Pt t → Pt κ → ℝ} (R : rk1 m tk H J t l y n = 1) (e : kset t l = κ)
    (w : ∀ x k, W x k = Lk m y t 0 x (pt m 0 0 (vo (y * n / 2))) * if y = 1 then svv m n k else if k = n then sgn m κ k else 0) : Holds H J (Out l W) := by
  subst e; obtain ⟨F, a, b, c, d⟩ := rk1.out R
  --> W : Pt t → Pt (kset t l) → ℝ
  --> w : ∀ (x : Pt t) (k : Pt (kset t l)), W x k = … * if y = 1 then svv m n ↑k else if ↑k = n then sgn m (kset t l) ↑k else 0
  --> F : flds m tk H J 1 0 t t l = 1;  a : jy J = y;  b : jx J = n
  --> c : ∀ k < rk m t l, ufx y n k (Numerics.neg m (kset t l) k) ≤ 9223372036854775808 - 1 + 9223372036854775808 ∧ |↑(ufx y n k (Numerics.neg m (kset t l) k)) - 9223372036854775808 - 4611686018427387904 * if y = 1 then svv m n k else if k = n then sgn m (kset t l) k else 0| ≤ 1
  --> d : ∀ n_1 < ln m H t, near (lfx m y n (pt m H t n_1)) (ku (jk J) / 4611686018427387904 * Lk m y t 0 (pt m H t n_1) (pt m 0 0 (vo (y * n / 2)))) = 1
  have E := (fl_op F rfl).1; have L := (fl_ls F).1
  --> E : En t l (kset t l);  L : Ls H t
  refine Half.out F (fun x r k => ?_) one_lt_two E
  --> x : Pt t;  r : gp H x = 1;  k : Pt (kset t l)
  --> ⊢ |sv (tape (adr (3 * J + 2) (idx m H t ↑x) + ↑(gp 0 x • k))) - ku (jk J) * W x k| ≤ ↑(ef (keb (jk J)) ↑(gp 0 x • k))
  have C := (seg_ok (n := idx m H t x) (flds.out F).2.2.2.2 (by fld [fl_eq F, (L.at x).lt])).2.2 (gp 0 x • k).1
  fld [fl_eq F, rk, len, L.rep r, slow, ((ls0 t L.2.1).at x).val, val_inv, ap_val E.lt.2, a, b] at C
  --> C : tape (adr (3 * J + 2) (idx m H t ↑x) + ↑(gp 0 x • k)) = mulf (ufx y n (↑k) (Numerics.neg m (kset t l) ↑k)) (lfx m y n ↑x)
  replace d := L.rep r ▸ d _ (L.at x).lt
  --> d : near (lfx m y n ↑x) (ku (jk J) / 4611686018427387904 * Lk m y t 0 (↑x) (pt m 0 0 (vo (y * n / 2)))) = 1
  rw [C, w, (fl_kind F).2.2.2.2.2.1.neg_resolve_left rfl]
  --> ⊢ |sv (mulf (ufx y n (↑k) (Numerics.neg m (kset t l) ↑k)) (lfx m y n ↑x)) - ku (jk J) * (Lk m y t 0 (↑x) (pt m 0 0 (vo (y * n / 2))) * if y = 1 then svv m n ↑k else if ↑k = n then sgn m (kset t l) ↑k else 0)| ≤ ↑(ef 8 ↑(gp 0 x • k))
  refine le_trans (le_of_eq ?_) ((mulf_err (Nat.lt_succ_of_le (c k k.2).1) d (c k k.2).2).trans ?_)
  --> ⊢ … = |sv (mulf (ufx y n (↑k) (Numerics.neg m (kset t l) ↑k)) (lfx m y n ↑x)) - ku (jk J) / 4611686018427387904 * Lk m y t 0 (↑x) (pt m 0 0 (vo (y * n / 2))) * (4611686018427387904 * if y = 1 then svv m n ↑k else if ↑k = n then sgn m (kset t l) ↑k else 0)|
  · congr 2; /-> ⊢ ku (jk J) * (Lk m y t 0 (↑x) (pt m 0 0 (vo (y * n / 2))) * if y = 1 then svv m n ↑k else if ↑k = n then sgn m (kset t l) ↑k else 0) = ku (jk J) / 4611686018427387904 * Lk m y t 0 (↑x) (pt m 0 0 (vo (y * n / 2))) * (4611686018427387904 * if y = 1 then svv m n ↑k else if ↑k = n then sgn m (kset t l) ↑k else 0) -/ ring
  --> ⊢ (↑(lfx m y n ↑x) + 1) / 9223372036854775808 * 1 + 5 ≤ ↑(ef 8 ↑(gp 0 x • k))
  · grw [(near.out d).1]; /-> ⊢ (↑9223372036854775808 + 1) / 9223372036854775808 * 1 + 5 ≤ ↑(ef 8 ↑(gp 0 x • k)) -/ norm_num [ef]

end Q
end
end

section -- A.Probe

/-! Random probes bound the moments of the residual operators. -/
noncomputable section
namespace Q
open Matrix Finset
open scoped Matrix.Norms.L2Operator
 set_option autoImplicit false set_option maxHeartbeats 400000
open Numerics hiding dig ds lay tws
variable [Ok] {s t l κ H : ℕ}
abbrev Fz (s f : ℕ) := Op 1 s s 1 (kset s 1) f
abbrev Fd (t s f : ℕ) := Op 1 t s 0 4 f
def EM (w t s : ℕ) : Matrix (Vx t) (Vx s) ℝ := match w with
  | 0 => Fz t 1 * (Fd t s 1 * Fz s 0) - dg (cw 1) * Op 0 t s 0 4 1
  | 1 => dg (cw 12) * Fd t (1 - s) 1 * (Fz (1 - s) 1 * Fd (1 - s) s 12) - dg (cw 13) * Op 0 t s 1 (kset s 1) 13
  | 2 => Fd t s 1 * Fz s 0 - dg (cw 1) * Op 0 t (t + 2) 1 (kset t 1) 3 * Op 0 (t + 2) s 0 4 1
  | _ => Fz t 1 * Fd t s 0 - dg (cw 1) * Op 0 t (s + 2) 0 4 3 * Op 0 (s + 2) s 1 (kset s 1) 1
variable {w h I J i j k q T : ℕ} {z c ρ y A : ℝ}
@[simp] lemma kset2 : kset (s + 2) l = kset s l := by simp [kset]
@[simp] lemma msk0 (X : Matrix (Vx t) (Vx s) ℝ) : msk (LK 0 t s) X = X := by ext; /-> i✝ : Pt t × Bd t;  j✝ : Pt s × Bd s  ⊢ msk (LK 0 t s) X i✝ j✝ = X i✝ j✝ -/ exact one_mul _
def Wk (w t s : ℕ) : Prop := w < 4 ∧ (w = 1 → t = s)
lemma Wk.tr [Sd s] [Sd t] (h : Wk w t s) : letI v := if w < 2 then w else 5 - w; Wk v s t ∧ EM v s t = (EM w t s)ᵀ := by
  obtain ⟨_, h⟩ := h
  --> left✝ : w < 4;  h : w = 1 → t = s
  interval_cases w <;> simp at h <;> subst_vars <;> simp [Wk, EM, Op, ← Ctm.msk_tr, LK_tr, Matrix.mul_assoc]
lemma Wk.eqv [Sd s] [Sd t] (h : Wk w t s) : Eqv (EM w t s) := by
  have : s < 2 ∧ t < 2 := ⟨sd s, sd t⟩
  have := h.2
  --> this : w = 1 → t = s
  unfold EM; /-> ⊢ Eqv (match w with | 0 => Fz t 1 * (Fd t s 1 * Fz s 0) - dg (cw 1) * Op 0 t s 0 4 1 | 1 => dg (cw 12) * Fd t (1 - s) 1 * (Fz (1 - s) 1 * Fd (1 - s) s 12) - dg (cw 13) * Op 0 t s 1 (kset s 1) 13 | 2 => Fd t s 1 * Fz s 0 - dg (cw 1) * Op 0 t (t + 2) 1 (kset t 1) 3 * Op 0 (t + 2) s 0 4 1 | x => Fz t 1 * Fd t s 0 - dg (cw 1) * Op 0 t (s + 2) 0 4 3 * Op 0 (s + 2) s 1 (kset s 1) 1) -/ split <;> apply Eqv.sub <;> (repeat' with_reducible first | apply Opk.eqv' | apply Opk.eqv | apply Eqv.mul) <;> simp [Opk, En, Lok, kset] <;> omega
lemma Eqv.pow {M : Matrix (Vx s) (Vx s) ℝ} {X} (e : Eqv M) (a : Sy H X) (b : k = 0 → Fx H X) : Fx H (M ^ k *ᵥ X) := by
  induction k generalizing X with
  --> b : 0 = 0 → Fx H X  ⊢ Fx H (M ^ 0 *ᵥ X)
  | zero => simpa using b
  --> r : ∀ {X : Vx s → ℝ}, Sy H X → (k = 0 → Fx H X) → Fx H (M ^ k *ᵥ X);  b : k + 1 = 0 → Fx H X
  --> ⊢ Fx H (M ^ (k + 1) *ᵥ X)
  | succ k r => rw [pow_succ, ← mulVec_mulVec]; /-> ⊢ Fx H (M ^ k *ᵥ M *ᵥ X) -/ exact r (e.fx a).sy fun _ => e.fx a
lemma Wk.gram [Sd s] [Sd t] (h : Wk w t s) : Eqv ((EM w t s)ᵀ * EM w t s) := (h.tr.2 ▸ h.tr.1.eqv).mul h.eqv
lemma Fx.nrm {X : Vx s → ℝ} (h : Fx H X) (L : Ls H s) : nrm (rp H X) = nrm X := nrm_eq (by simpa only [dot_self] using h.dot L h.sy)
lemma Fx.drop [Sd s] {X Y : Vx s → ℝ} (f : Fx (pH m h) X) (hh : h < 2) :
    (fun p => if Numerics.mask m h s (orb p.1) p.2 = 0 then 0 else Y p) ⬝ᵥ rp (pH m h) X = Y ⬝ᵥ rp (pH m h) X := sum_congr rfl fun p _ => by
  --> ⊢ (fun p => if Numerics.mask m h s (orb p.1) ↑p.2 = 0 then 0 else Y p) p * rp (pH m h) X p = Y p * rp (pH m h) X p
  have := f.mask (p := (_, p.2)) hh ((lsH hh).at p.1).one
  --> this : Numerics.mask m h s (orb (gp (pH m h) p.1 • p.1, p.2).1) ↑(gp (pH m h) p.1 • p.1, p.2).2 = 0 → X (gp (pH m h) p.1 • p.1, p.2) = 0
  rw [orb_smul (sd s)] at this; /-> this : Numerics.mask m h s (orb p.1) ↑(gp (pH m h) p.1 • p.1, p.2).2 = 0 → X (gp (pH m h) p.1 • p.1, p.2) = 0 -/ simp +contextual [rp, this]
lemma Ls.ex (L : Ls H s) (h : i < ln m H s) : ∃ x : Pt s, gp H x = 1 ∧ idx m H s x = i :=
  have ⟨a, b, _⟩ := ((FA.grp4 m hm H L.1 s L.2.1).resolve_left L.2.2.ne').2 i h
  ⟨_, (L.at ⟨_, a⟩).one, ((L.at _).idx _ (L.at _).mem).trans b⟩
lemma Ls.all (L : Ls H s) (P : ℕ → ℕ → Prop) (h : ∀ x : Pt s, gp H x = 1 → P (idx m H s x) (orb x)) (x : Pt s) : P (idx m H s x) (orb x) := by
  simpa only [(L.at _).idx _ (L.at _).mem, orb_smul L.2.1] using h _ (L.at x).one
lemma Spec.powv {I J} [Fintype I] [Fintype J] [DecidableEq I] [DecidableEq J] {T : Matrix I J ℝ} (S : Spec T) (i v) :
    S.e i ⬝ᵥ (T * Tᵀ) ^ k *ᵥ v = S.μ i ^ k * S.e i ⬝ᵥ v := by rw [dotProduct_mulVec, ← mulVec_transpose]; /-> ⊢ ((T * Tᵀ) ^ k)ᵀ *ᵥ S.e i ⬝ᵥ v = S.μ i ^ k * S.e i ⬝ᵥ v -/ simp [S.pow]
def gy (u : ℕ) : ℝ := (2 * cell u + 1 - 4194304) / 524288
def Gok (u : ℕ) : Prop := cell u < 4194304 ∧ thr (cell u) ≤ u ∧ u < thr (cell u + 1)
section
variable [Job]
def Wv (H J s : ℕ) (p : Vx s) : ℝ := sv (tape (src J (bd m s) (idx m H s p.1) p.2))
def Xs (H J s : ℕ) : Prop := ∃ X, Hs H J X ∧ rp H X = Wv H J s
def fl_job {y a} (F : flds m tk H J y a t s l = 1) :=
  have a := (flds.out F).2.2.1.2.2; Nat.add_sub_cancel' a.1 ▸ job.2.1 (J - tJ tk) (by omega)
lemma slow_ok {y} (F : flds m tk H J y 0 s s 0 = 1) (hy : 2 ≤ y ∧ y % 5 ≠ 0 ∧ y ≠ 5) {x : Pt s} (a : Bd s) :
    letI i := src J (bd m s) (idx m H s x) a; letI X j := if y = 4 then bk tape (adr (3 * J + 2) (idx m H s x) + a) (src (jp J j) (bd m s) (idx m H s x) a) else 0
    Lv (3 * J + 2) i ∧ tape i = slow m dr J s 0 (idx m H s x) a (X 0) (X 1) := by
  have A := (seg_ok (n := idx m H s x) (flds.out F).2.2.2.2 (by fld [fl_eq F, hy, ((fl_ls F).1.at x).lt])).2
  fld [fl_eq F, hy, src, show y ≠ 10 by omega] at A ⊢; exact ⟨A.1 _ a.2, by simp [A.2]⟩
lemma xs_of [Sd s] {y} (hh : h < 2) (F : flds m tk (pH m h) J y 0 s s 0 = 1) (hy : 2 ≤ y ∧ y % 5 ≠ 0 ∧ y ≠ 5)
    (z : ∀ p : Vx s, gp (pH m h) p.1 = 1 → mask m h s (orb p.1) p.2 = 0 → Wv (pH m h) J s p = 0) : Xs (pH m h) J s := by
  obtain ⟨X, a, b⟩ := sy_ex hh z
  --> X : Vx s → ℝ;  a : Sy (pH m h) X;  b : ∀ (p : Vx s), gp (pH m h) p.1 = 1 → X p = Wv (pH m h) J s p
  have L := (fl_ls F).1.at
  --> L : ∀ (x : Pt s), Ls.At (pH m h) x
  refine ⟨X, ⟨fun x r a => ⟨(slow_ok F hy a).1, by simp [okd, fl_eq F, hy.1.not_gt, uni, b, r, Wv, -Order.lt_two_iff]⟩, a⟩, funext fun p => (b _ (L _).one).trans ?_⟩
  --> p : Vx s  ⊢ Wv (pH m h) J s (gp (pH m h) p.1 • p.1, p.2) = Wv (pH m h) J s p
  simp only [Wv, (L _).idx _ (L _).mem]
def Dif (H J : ℕ) (Z : Vx t → ℝ) : Prop := Xs H J t ∧ nrm (Wv H J t) ≤ jb J ∧ 0 < kamp (jk J) * ku (jk J) ∧ 0 ≤ keta (jk J) ∧
  ∀ e, Fx H e → |kamp (jk J) * ku (jk J) * Z ⬝ᵥ e - Wv H J t ⬝ᵥ rp H e| ≤ keta (jk J) * nrm e
lemma dif_ok [Sd t] {X Y : Vx t → ℝ} (hh : h < 2) (D : dif m tk h I J t q = 1) (x : Hs (pH m h) I X) (y : Hs (pH m h) J Y) {Z} (sy : Sy (pH m h) Z)
    (e : Z = dg (cw q) *ᵥ X - dg (cw (q + 1)) *ᵥ Y) : Dif (pH m h) (J + 1) Z := by
  obtain ⟨F, j, r0, r1⟩ := dif.out D
  --> F : flds m tk (pH m h) (J + 1) 4 0 t t 0 = 1;  j : jy (J + 1) = h ∧ kf (jk (J + 1)) = q
  --> r0 : reads (J + 1) 0 I (3 * (J + 1) + 2) = 1;  r1 : reads (J + 1) 1 J (3 * (J + 1) + 2) = 1
  generalize J + 1 = K at *
  --> K : ℕ;  F : flds m tk (pH m h) K 4 0 t t 0 = 1;  j : jy K = h ∧ kf (jk K) = q
  --> r0 : reads K 0 I (3 * K + 2) = 1;  r1 : reads K 1 J (3 * K + 2) = 1  ⊢ Dif (pH m h) K Z
  obtain ⟨m0, m1, et⟩ := kdif.out ((fl_kind F).2.2.2.2.1.neg_resolve_left rfl)
  --> m0 : mok m (jk K) 0 t = 1;  m1 : mok m (jk K) 1 t = 1
  --> et : √(∑ x ∈ range (sz m t), (fun o => ∑ a ∈ range (bd m t), (↑(kamp (jk K)) * (↑(eo m (kia (jk K) 0) t o a) + ↑(eo m (kia (jk K) 1) t o a))) ^ 2) (idx m 0 t x)) ≤ keta (jk K)
  have ⟨u0, a0⟩ := (fl_kind F).1; have L := (fl_ls F).1
  --> u0 : 0 < ku (jk K);  a0 : 0 < kamp (jk K);  L : Ls (pH m h) t
  have key (p : Vx t) (r : gp (pH m h) p.1 = 1) : if mask m h t (orb p.1) p.2 = 0 then Wv (pH m h) K t p = 0 else
      |kamp (jk K) * ku (jk K) * Z p - Wv (pH m h) K t p| ≤ kamp (jk K) * (eo m (kia (jk K) 0) t (orb p.1) p.2 + eo m (kia (jk K) 1) t (orb p.1) p.2) := by
    obtain ⟨⟨-, -, a, -⟩, b⟩ := slow_ok (x := p.1) F (by simp) p.2
    --> b : tape (src K (bd m t) (idx m (pH m h) t ↑p.1) ↑p.2) = slow m dr K t 0 (idx m (pH m h) t ↑p.1) (↑p.2) ((fun j => if 4 = 4 then bk tape (adr (3 * K + 2) (idx m (pH m h) t ↑p.1) + ↑p.2) (src (jp K j) (bd m t) (idx m (pH m h) t ↑p.1) ↑p.2) else 0) 0) ((fun j => if 4 = 4 then bk tape (adr (3 * K + 2) (idx m (pH m h) t ↑p.1) + ↑p.2) (src (jp K j) (bd m t) (idx m (pH m h) t ↑p.1) ↑p.2) else 0) 1)
    --> a : tape (src K (bd m t) (idx m (pH m h) t ↑p.1) ↑p.2) ≠ 0
    simp [slow, fl_eq F, L.rep r, j] at b
    --> b : … = if mask m h t (idx m 0 t ↑p.1) ↑p.2 = 0 then 9223372036854775808 else scal 9223372036854775808 (mulf (bk tape … (src (jp K 0) (bd m t) (idx m (pH m h) t ↑p.1) ↑p.2)) (md (kia (jk K) 0 + idx m 0 t ↑p.1 * bd m t + ↑p.2))) (mulf (bk tape … (src (jp K 1) (bd m t) (idx m (pH m h) t ↑p.1) ↑p.2)) (md (kia (jk K) 1 + idx m 0 t ↑p.1 * bd m t + ↑p.2))) (kamp (jk K))
    split <;> simp only [↓reduceIte, *, Wv, sv] at a ⊢; /-> h✝ : mask m h t (orb p.1) ↑p.2 = 0;  a : 9223372036854775808 ≠ 0  ⊢ ↑9223372036854775808 - 9223372036854775808 = 0 -/ simp
    --> h✝ : ¬mask m h t (orb p.1) ↑p.2 = 0
    --> a : scal 9223372036854775808 (mulf (bk tape (adr (3 * K + 2) (idx m (pH m h) t ↑p.1) + ↑p.2) (src (jp K 0) (bd m t) (idx m (pH m h) t ↑p.1) ↑p.2)) (md (kia (jk K) 0 + idx m 0 t ↑p.1 * bd m t + ↑p.2))) (mulf (bk tape (adr (3 * K + 2) (idx m (pH m h) t ↑p.1) + ↑p.2) (src (jp K 1) (bd m t) (idx m (pH m h) t ↑p.1) ↑p.2)) (md (kia (jk K) 1 + idx m 0 t ↑p.1 * bd m t + ↑p.2))) (kamp (jk K)) ≠ 0
    --> ⊢ (long)
    grw [scal_eq a, ← x.1.read (n := idx m (pH m h) t p.1) (e := p.2) F r0 m0 r, ← y.1.read (n := idx m (pH m h) t p.1) (e := p.2) F r1 m1 r, ← abs_sub, abs_sub_comm]
    conv_rhs => rw [← Nat.abs_cast, ← abs_mul]
    refine (congrArg _ ?_).le; simp [mulVec_diagonal, sv, j]; ring
  refine ⟨xs_of hh F (by simp) fun p r z => by simpa [z] using key p r, ?_, by positivity, et.trans' (by positivity), fun e f => ?_⟩
  --> ⊢ nrm (Wv (pH m h) K t) ≤ jb K
  · refine (ite_one ((fl_job F).1.neg_resolve_left (fl_eq F).2.1)).1.trans' (Real.le_sqrt_of_sq_le ?_)
    --> ⊢ nrm (Wv (pH m h) K t) ^ 2 ≤ ∑ p ∈ range (sz m (kt (jk K))), (fun n => ∑ a ∈ range (bd m (kt (jk K))), (↑(tapeF dr tk m id (src K (bd m (kt (jk K))) n a)) - 9223372036854775808) ^ 2) (idx m (jH K) (kt (jk K)) p)
    simp only [fl_eq F]; /-> ⊢ nrm (Wv (pH m h) K t) ^ 2 ≤ ∑ x ∈ range (sz m t), ∑ x_1 ∈ range (bd m t), (↑(tapeF dr tk m id (src K (bd m t) (idx m (pH m h) t x) x_1)) - 9223372036854775808) ^ 2 -/ simp [nrm_sq, Finset.sum_range, Fintype.sum_prod_type, Wv, sv, tape]
  --> e : Vx t → ℝ;  f : Fx (pH m h) e
  --> ⊢ |↑(kamp (jk K)) * ku (jk K) * Z ⬝ᵥ e - Wv (pH m h) K t ⬝ᵥ rp (pH m h) e| ≤ keta (jk K) * nrm e
  grw [← f.dot L sy, ← smul_eq_mul, ← smul_dotProduct, ← f.drop hh, ← sub_dotProduct, abs_dot, f.nrm L, ← et]; gcongr
  --> ⊢ nrm ((fun p => if mask m h t (orb p.1) ↑p.2 = 0 then 0 else ((↑(kamp (jk K)) * ku (jk K)) • rp (pH m h) Z) p) - Wv (pH m h) K t) ≤ √(∑ x ∈ range (sz m t), (fun o => ∑ a ∈ range (bd m t), (↑(kamp (jk K)) * (↑(eo m (kia (jk K) 0) t o a) + ↑(eo m (kia (jk K) 1) t o a))) ^ 2) (idx m 0 t x))
  refine (nrm_mono (v := fun p => kamp (jk K) * (eo m (kia (jk K) 0) t (orb p.1) p.2 + eo m (kia (jk K) 1) t (orb p.1) p.2)) fun p => ?_).trans
    (Real.le_sqrt_of_sq_le (by simp [nrm_sq, Finset.sum_range, Fintype.sum_prod_type]))
  --> p : Vx t
  --> ⊢ |… p| ≤ ↑(kamp (jk K)) * (↑(eo m (kia (jk K) 0) t (orb p.1) ↑p.2) + ↑(eo m (kia (jk K) 1) t (orb p.1) ↑p.2))
  have := key (_, p.2) (L.at p.1).one
  simp only [Wv, (L.at _).idx _ (L.at _).mem, orb_smul L.2.1, Pi.sub_apply] at this ⊢
  --> this : if mask m h t (orb p.1) ↑p.2 = 0 then sv (tape (src K (bd m t) (idx m (pH m h) t ↑p.1) ↑p.2)) = 0 else |↑(kamp (jk K)) * ku (jk K) * Z (gp (pH m h) p.1 • p.1, p.2) - sv (tape (src K (bd m t) (idx m (pH m h) t ↑p.1) ↑p.2))| ≤ ↑(kamp (jk K)) * (↑(eo m (kia (jk K) 0) t (orb p.1) ↑p.2) + ↑(eo m (kia (jk K) 1) t (orb p.1) ↑p.2))
  --> ⊢ |(if mask m h t (orb p.1) ↑p.2 = 0 then 0 else …) - sv (tape (src K (bd m t) (idx m (pH m h) t ↑p.1) ↑p.2))| ≤ …
  split_ifs at this ⊢; simp [this]; positivity; exact this
lemma app_ok [Sd s] [Sd t] {X} (hh : h < 2) (W : Wk w t s) (A : app m tk h I w t s = 1) (x : Hs (pH m h) I X) : Dif (pH m h) (I + 5) (EM w t s *ᵥ X) := by
  have f := (W.eqv.fx x.2).sy
  --> f : Sy (pH m h) (EM w t s *ᵥ X)
  obtain A | A | A | A := app.out A <;> obtain ⟨rfl, a, b, c, d, e⟩ := A
  --> W : Wk 0 t s;  A : app m tk h I 0 t s = 1;  f : Sy (pH m h) (EM 0 t s *ᵥ X)
  --> a : stp m tk (pH m h) (I + 0) (I + 1) 0 1 s s 1 0 = 1
  --> b : stp m tk (pH m h) (I + 1) (I + 2) 0 1 t s 0 1 = 1
  --> c : stp m tk (pH m h) (I + 2) (I + 3) 0 1 t t 1 1 = 1
  --> d : stp m tk (pH m h) (I + 0) (I + 4) 0 0 t s 0 1 = 1;  e : dif m tk h (I + 3) (I + 4) t 0 = 1
  --> ⊢ Dif (pH m h) (I + 5) (EM 0 t s *ᵥ X)
  · exact dif_ok hh e (((x.step a rfl).step (κ := 4) b rfl).step c rfl) (x.step (κ := 4) d rfl) f (by simp [EM, sub_mulVec, Matrix.mul_assoc])
  --> W : Wk 1 t s;  A : app m tk h I 1 t s = 1;  f : Sy (pH m h) (EM 1 t s *ᵥ X)
  --> a : stp m tk (pH m h) (I + 0) (I + 1) 0 1 (1 - s) s 0 12 = 1
  --> b : stp m tk (pH m h) (I + 1) (I + 2) 0 1 (1 - s) (1 - s) 1 1 = 1
  --> c : stp m tk (pH m h) (I + 2) (I + 3) 0 1 t (1 - s) 0 1 = 1
  --> d : stp m tk (pH m h) (I + 0) (I + 4) 0 0 t s 1 13 = 1;  e : dif m tk h (I + 3) (I + 4) t 12 = 1
  --> ⊢ Dif (pH m h) (I + 5) (EM 1 t s *ᵥ X)
  · exact dif_ok hh e (((x.step (κ := 4) a rfl).step b rfl).step (κ := 4) c rfl) (x.step d rfl) f (by simp [EM, sub_mulVec, Matrix.mul_assoc])
  --> W : Wk 2 t s;  A : app m tk h I 2 t s = 1;  f : Sy (pH m h) (EM 2 t s *ᵥ X)
  --> a : stp m tk (pH m h) (I + 0) (I + 1) 0 1 s s 1 0 = 1
  --> b : stp m tk (pH m h) (I + 1) (I + 2) 0 1 t s 0 1 = 1
  --> c : stp m tk (pH m h) (I + 0) (I + 3) 0 0 (t + 2) s 0 1 = 1
  --> d : stp m tk (pH m h) (I + 3) (I + 4) 0 0 t (t + 2) 1 3 = 1;  e : dif m tk h (I + 2) (I + 4) t 0 = 1
  --> ⊢ Dif (pH m h) (I + 5) (EM 2 t s *ᵥ X)
  · exact dif_ok hh e ((x.step a rfl).step (κ := 4) b rfl) ((x.step (κ := 4) c rfl).step d kset2) f (by simp [EM, sub_mulVec, Matrix.mul_assoc])
  --> W : Wk 3 t s;  A : app m tk h I 3 t s = 1;  f : Sy (pH m h) (EM 3 t s *ᵥ X)
  --> a : stp m tk (pH m h) (I + 0) (I + 1) 0 1 t s 0 0 = 1
  --> b : stp m tk (pH m h) (I + 1) (I + 2) 0 1 t t 1 1 = 1
  --> c : stp m tk (pH m h) (I + 0) (I + 3) 0 0 (s + 2) s 1 1 = 1
  --> d : stp m tk (pH m h) (I + 3) (I + 4) 0 0 t (s + 2) 0 3 = 1;  e : dif m tk h (I + 2) (I + 4) t 0 = 1
  --> ⊢ Dif (pH m h) (I + 5) (EM 3 t s *ᵥ X)
  · exact dif_ok hh e ((x.step (κ := 4) a rfl).step b rfl) ((x.step c rfl).step (κ := 4) d rfl) f (by simp [EM, sub_mulVec, Matrix.mul_assoc])
lemma apps_ok [Sd s] [Sd t] (hh : h < 2) (hρ : 1 ≤ ρ) (hz : 0 < z) (W : Wk w t s) (A : apps m tk h I w t s k = 1) (x : Xs (pH m h) I s) (B : k = 0 → nrm (Wv (pH m h) I s) ≤ jb I) (N : ‖EM w t s‖ ≤ ρ * z) :
    0 ≤ cbd I k z ∧ ∀ v, Sy (pH m h) v → (k = 0 → Fx (pH m h) v) → letI u := ((EM w t s)ᵀ * EM w t s) ^ k *ᵥ v
      |Wv (pH m h) I s ⬝ᵥ rp (pH m h) u| ≤ ρ ^ k * cbd I k z * √(v ⬝ᵥ u) := by
  induction k generalizing I w t s with
  | zero =>
    --> A : apps m tk h I w t s 0 = 1;  B : 0 = 0 → nrm (Wv (pH m h) I s) ≤ jb I
    --> ⊢ 0 ≤ cbd I 0 z ∧ ∀ (v : Vx s → ℝ), Sy (pH m h) v → (0 = 0 → Fx (pH m h) v) → |Wv (pH m h) I s ⬝ᵥ rp (pH m h) (((EM w t s)ᵀ * EM w t s) ^ 0 *ᵥ v)| ≤ ρ ^ 0 * cbd I 0 z * √(v ⬝ᵥ ((EM w t s)ᵀ * EM w t s) ^ 0 *ᵥ v)
    rw [cbd]; simp only [if_true, pow_zero, one_mulVec, one_mul, dot_self, Real.sqrt_sq (nrm_nonneg _)]
    --> ⊢ 0 ≤ jb I ∧ ∀ (v : Vx s → ℝ), Sy (pH m h) v → (True → Fx (pH m h) v) → |Wv (pH m h) I s ⬝ᵥ rp (pH m h) v| ≤ jb I * nrm v
    exact ⟨(nrm_nonneg _).trans (B rfl), fun v _ f => by grw [abs_dot, B rfl, (f trivial).nrm (lsH hh)]⟩
  | succ k r =>
    --> r : ∀ {s t w I : ℕ} [Sd s] [Sd t], Wk w t s → apps m tk h I w t s k = 1 → Xs (pH m h) I s → (k = 0 → nrm (Wv (pH m h) I s) ≤ jb I) → ‖EM w t s‖ ≤ ρ * z → 0 ≤ cbd I k z ∧ ∀ (v : Vx s → ℝ), Sy (pH m h) v → (k = 0 → Fx (pH m h) v) → |Wv (pH m h) I s ⬝ᵥ rp (pH m h) (((EM w t s)ᵀ * EM w t s) ^ k *ᵥ v)| ≤ ρ ^ k * cbd I k z * √(v ⬝ᵥ ((EM w t s)ᵀ * EM w t s) ^ k *ᵥ v)
    --> A : apps m tk h I w t s (k + 1) = 1;  B : k + 1 = 0 → nrm (Wv (pH m h) I s) ≤ jb I
    --> ⊢ 0 ≤ cbd I (k + 1) z ∧ ∀ (v : Vx s → ℝ), Sy (pH m h) v → (k + 1 = 0 → Fx (pH m h) v) → |Wv (pH m h) I s ⬝ᵥ rp (pH m h) (((EM w t s)ᵀ * EM w t s) ^ (k + 1) *ᵥ v)| ≤ ρ ^ (k + 1) * cbd I (k + 1) z * √(v ⬝ᵥ ((EM w t s)ᵀ * EM w t s) ^ (k + 1) *ᵥ v)
    rw [apps, if_neg (by simp)] at A
    --> A : (if app m tk h I w t s = 1 then apps m tk h (I + 5) (if w < 2 then w else 5 - w) s t (k + 1 - 1) else 0) = 1
    obtain ⟨X, x, e⟩ := x
    --> X : Vx s → ℝ;  x : Hs (pH m h) I X;  e : rp (pH m h) X = Wv (pH m h) I s
    obtain ⟨a, b, c, d, D⟩ := app_ok hh W (ite_one A).1 x
    --> a : Xs (pH m h) (I + 5) t;  b : nrm (Wv (pH m h) (I + 5) t) ≤ jb (I + 5)
    --> c : 0 < ↑(kamp (jk (I + 5))) * ku (jk (I + 5));  d : 0 ≤ keta (jk (I + 5))
    --> D : ∀ (e : Vx t → ℝ), Fx (pH m h) e → |↑(kamp (jk (I + 5))) * ku (jk (I + 5)) * EM w t s *ᵥ X ⬝ᵥ e - Wv (pH m h) (I + 5) t ⬝ᵥ rp (pH m h) e| ≤ keta (jk (I + 5)) * nrm e
    obtain ⟨p, r⟩ := r W.tr.1 (ite_one A).2 a (fun _ => b) (by rwa [W.tr.2, norm_tr])
    --> p : 0 ≤ cbd (I + 5) k z
    --> r : ∀ (v : Vx t → ℝ), Sy (pH m h) v → (k = 0 → Fx (pH m h) v) → |Wv (pH m h) (I + 5) t ⬝ᵥ rp (pH m h) (((EM (if w < 2 then w else 5 - w) s t)ᵀ * EM (if w < 2 then w else 5 - w) s t) ^ k *ᵥ v)| ≤ ρ ^ k * cbd (I + 5) k z * √(v ⬝ᵥ ((EM (if w < 2 then w else 5 - w) s t)ᵀ * EM (if w < 2 then w else 5 - w) s t) ^ k *ᵥ v)
    rw [cbd, if_neg (by simp), Nat.add_sub_cancel]; refine ⟨by positivity, fun v f _ => ?_⟩
    --> v : Vx s → ℝ;  f : Sy (pH m h) v;  x✝ : k + 1 = 0 → Fx (pH m h) v
    --> ⊢ … ≤ ρ ^ (k + 1) * ((cbd (I + 5) k z + keta (jk (I + 5)) * z ^ k) / (↑(kamp (jk (I + 5))) * ku (jk (I + 5)))) * …
    replace f := W.eqv.fx f
    --> f : Fx (pH m h) (EM w t s *ᵥ v)
    replace r := r _ f.sy fun _ => f
    --> r : |Wv (pH m h) (I + 5) t ⬝ᵥ rp (pH m h) (… *ᵥ EM w t s *ᵥ v)| ≤ ρ ^ k * cbd (I + 5) k z * √(EM w t s *ᵥ v ⬝ᵥ … *ᵥ EM w t s *ᵥ v)
    replace f := W.tr.1.gram.pow (k := k) f.sy fun _ => f
    --> f : Fx (pH m h) (((EM (if w < 2 then w else 5 - w) s t)ᵀ * EM (if w < 2 then w else 5 - w) s t) ^ k *ᵥ EM w t s *ᵥ v)
    have g := W.tr.1.eqv.fx f.sy
    --> g : Fx (pH m h) (EM (if w < 2 then w else 5 - w) s t *ᵥ ((EM (if w < 2 then w else 5 - w) s t)ᵀ * EM (if w < 2 then w else 5 - w) s t) ^ k *ᵥ EM w t s *ᵥ v)
    simp only [W.tr.2, transpose_transpose] at r f g; generalize EM w t s = E at r f g D N
    --> E : Matrix (Vx t) (Vx s) ℝ
    --> r : |Wv (pH m h) (I + 5) t ⬝ᵥ rp (pH m h) ((E * Eᵀ) ^ k *ᵥ E *ᵥ v)| ≤ ρ ^ k * cbd (I + 5) k z * √(E *ᵥ v ⬝ᵥ (E * Eᵀ) ^ k *ᵥ E *ᵥ v)
    --> f : Fx (pH m h) ((E * Eᵀ) ^ k *ᵥ E *ᵥ v);  g : Fx (pH m h) (Eᵀ *ᵥ (E * Eᵀ) ^ k *ᵥ E *ᵥ v)
    --> D : ∀ (e : Vx t → ℝ), Fx (pH m h) e → |… * E *ᵥ X ⬝ᵥ e - …| ≤ keta (jk (I + 5)) * nrm e
    --> N : ‖E‖ ≤ ρ * z
    --> ⊢ |Wv (pH m h) I s ⬝ᵥ rp (pH m h) ((Eᵀ * E) ^ (k + 1) *ᵥ v)| ≤ … * √(v ⬝ᵥ (Eᵀ * E) ^ (k + 1) *ᵥ v)
    have : (Eᵀ * E) ^ (k + 1) *ᵥ v = Eᵀ *ᵥ (E * Eᵀ) ^ k *ᵥ E *ᵥ v := by
      clear * -; induction k with | zero => simp | succ k r => rw [pow_succ', ← mulVec_mulVec, r]; /-> r : (Eᵀ * E) ^ (k + 1) *ᵥ v = Eᵀ *ᵥ (E * Eᵀ) ^ k *ᵥ E *ᵥ v  ⊢ (Eᵀ * E) *ᵥ Eᵀ *ᵥ (E * Eᵀ) ^ k *ᵥ E *ᵥ v = Eᵀ *ᵥ (E * Eᵀ) ^ (k + 1) *ᵥ E *ᵥ v -/ simp [pow_succ', Matrix.mul_assoc]
    rw [this, ← e, g.dot (lsH hh) x.2]; simp only [dotProduct_mulVec _ Eᵀ, vecMul_transpose]; generalize E *ᵥ v = u at r f
    --> u : Vx t → ℝ
    --> r : |Wv (pH m h) (I + 5) t ⬝ᵥ rp (pH m h) ((E * Eᵀ) ^ k *ᵥ u)| ≤ ρ ^ k * cbd (I + 5) k z * √(u ⬝ᵥ (E * Eᵀ) ^ k *ᵥ u)
    --> f : Fx (pH m h) ((E * Eᵀ) ^ k *ᵥ u)  ⊢ |E *ᵥ X ⬝ᵥ (E * Eᵀ) ^ k *ᵥ u| ≤ … * √(u ⬝ᵥ (E * Eᵀ) ^ k *ᵥ u)
    have n : nrm ((E * Eᵀ) ^ k *ᵥ u) ≤ (ρ * z) ^ k * √(u ⬝ᵥ (E * Eᵀ) ^ k *ᵥ u) := le_of_sq (by
      --> ⊢ nrm ((E * Eᵀ) ^ k *ᵥ u) ^ 2 ≤ ((ρ * z) ^ k * √(u ⬝ᵥ (E * Eᵀ) ^ k *ᵥ u)) ^ 2
      have S := spec E
      --> S : Spec E
      grw [mul_pow _ _ 2, Real.sq_sqrt', ← le_max_left, S.parseval, S.dot, mul_sum]; gcongr with i
      --> i : Vx t;  a✝ : i ∈ univ
      --> ⊢ (S.e i ⬝ᵥ (E * Eᵀ) ^ k *ᵥ u) ^ 2 ≤ ((ρ * z) ^ k) ^ 2 * (S.e i ⬝ᵥ u * S.e i ⬝ᵥ (E * Eᵀ) ^ k *ᵥ u)
      have := S.nonneg i
      --> this : 0 ≤ S.μ i
      rw [S.powv, mul_left_comm (_ ⬝ᵥ _), ← sq, pow_right_comm]; grw [← N, ← S.le i]; /-> ⊢ (S.μ i ^ k * S.e i ⬝ᵥ u) ^ 2 ≤ S.μ i ^ k * (S.μ i ^ k * (S.e i ⬝ᵥ u) ^ 2) -/ linarith)
    have := (abs_sub_abs_le_abs_sub ..).trans (D _ f)
    --> this : |↑(kamp (jk (I + 5))) * ku (jk (I + 5)) * E *ᵥ X ⬝ᵥ (E * Eᵀ) ^ k *ᵥ u| - |Wv (pH m h) (I + 5) t ⬝ᵥ rp (pH m h) ((E * Eᵀ) ^ k *ᵥ u)| ≤ keta (jk (I + 5)) * nrm ((E * Eᵀ) ^ k *ᵥ u)
    grw [r, n, abs_mul, abs_of_pos c, mul_pow] at this
    --> this : … * |E *ᵥ X ⬝ᵥ (E * Eᵀ) ^ k *ᵥ u| - ρ ^ k * cbd (I + 5) k z * √(u ⬝ᵥ (E * Eᵀ) ^ k *ᵥ u) ≤ keta (jk (I + 5)) * (ρ ^ k * z ^ k * √(u ⬝ᵥ (E * Eᵀ) ^ k *ᵥ u))
    grw [← pow_le_pow_right₀ hρ k.le_succ, ← mul_div_assoc, div_mul_eq_mul_div, le_div_iff₀ c]; /-> ⊢ |E *ᵥ X ⬝ᵥ (E * Eᵀ) ^ k *ᵥ u| * … ≤ ρ ^ k * (cbd (I + 5) k z + keta (jk (I + 5)) * z ^ k) * √(u ⬝ᵥ (E * Eᵀ) ^ k *ᵥ u) -/ linarith only [this]
end
variable [Sd s] [Sd t]
def Pb (E : Matrix (Vx t) (Vx s) ℝ) (h k : ℕ) (z c : ℝ) (g : ℕ → ℕ → ℝ) : Prop := ∀ ρ ≥ 1, ‖E‖ ≤ ρ * z → ∀ v, Sy (pH m h) v → letI u := (Eᵀ * E) ^ k *ᵥ v
  |(fun p => letI n := idx m (pH m h) s p.1; gsc m h s n / 2199023255552 * g n p.2) ⬝ᵥ rp (pH m h) u| ≤ ρ ^ k * c * √(v ⬝ᵥ u)
lemma probe_ok {d} (ps : Passes d) (hh : h < 2) (hz : 0 < z) (hk : 0 < k) (W : Wk w t s) (P : probe m T h j w t s k z c = 1) :
    (∀ n < ln m (pH m h) s, ∀ a : Bd s, Gok (ginp m d j s n a)) ∧ Pb (EM w t s) h k z c (gy <| ginp m d j s · ·) := by
  obtain ⟨F, a, b, A, B⟩ := probe.out P
  --> F : flds m T (pH m h) (tJ T) 2 0 s s 0 = 1;  a : jx (tJ T) = j;  b : jy (tJ T) = h
  --> A : apps m T h (tJ T) w t s k = 1;  B : cbd (tJ T) k z ≤ 1152921504606846976 * c
  let : Job := ⟨d, T, ps, (flds.out F).2.2.1.1, (flds.out F).2.2.1.2.1⟩
  have L := (fl_ls F).1
  --> L : Ls (pH m h) s
  have key (e : Bd s) := L.all (fun n o => Gok (ginp m d j s n e) ∧ sv (tape (src (tJ T) (bd m s) n e)) =
      2 ^ 60 * if mask m h s o e = 0 then 0 else gsc m h s n / 2199023255552 * gy (ginp m d j s n e)) fun x r => by
    --> e : Bd s;  x : Pt s;  r : gp (pH m h) x = 1
    --> ⊢ Gok (ginp m d j s (idx m (pH m h) s ↑x) ↑e) ∧ sv (tape (src (tJ T) (bd m s) (idx m (pH m h) s ↑x) ↑e)) = 2 ^ 60 * if mask m h s (orb x) ↑e = 0 then 0 else ↑(gsc m h s (idx m (pH m h) s ↑x)) / 2199023255552 * gy (ginp m d j s (idx m (pH m h) s ↑x) ↑e)
    obtain ⟨⟨-, -, p, -⟩, q⟩ := slow_ok (x := x) F (by simp) e
    --> q : tape (src (tJ T) (bd m s) (idx m (pH m h) s ↑x) ↑e) = slow m dr (tJ T) s 0 (idx m (pH m h) s ↑x) (↑e) ((fun j => if 2 = 4 then bk tape (adr (3 * tJ T + 2) (idx m (pH m h) s ↑x) + ↑e) (src (jp (tJ T) j) (bd m s) (idx m (pH m h) s ↑x) ↑e) else 0) 0) ((fun j => if 2 = 4 then bk tape (adr (3 * tJ T + 2) (idx m (pH m h) s ↑x) + ↑e) (src (jp (tJ T) j) (bd m s) (idx m (pH m h) s ↑x) ↑e) else 0) 1)
    --> p : tape (src (tJ T) (bd m s) (idx m (pH m h) s ↑x) ↑e) ≠ 0
    simp [slow, fl_eq F, L.rep r, a, b, show dr = d from rfl] at q
    --> q : … = gval (ginp m d j s (idx m (pH m h) s ↑x) ↑e) (cell (ginp m d j s (idx m (pH m h) s ↑x) ↑e)) (if mask m h s (idx m 0 s ↑x) ↑e = 0 then 0 else gsc m h s (idx m (pH m h) s ↑x))
    rw [q, gval] at p ⊢; obtain ⟨p, q⟩ := ite_ne_right_iff.1 p
    --> p : cell (ginp m d j s (idx m (pH m h) s ↑x) ↑e) < 4194304 ∧ thr (cell (ginp m d j s (idx m (pH m h) s ↑x) ↑e)) ≤ ginp m d j s (idx m (pH m h) s ↑x) ↑e ∧ ginp m d j s (idx m (pH m h) s ↑x) ↑e < thr (cell (ginp m d j s (idx m (pH m h) s ↑x) ↑e) + 1)
    --> q : scal 9223372036854775808 (2 * cell … + 1) 4194304 … ≠ 0  ⊢ (long)
    use p; rw [if_pos p, sv, scal_eq q, gy]; /-> ⊢ ↑9223372036854775808 + (↑(2 * cell … + 1) - ↑4194304) * ↑(if mask m h s (idx m 0 s ↑x) ↑e = 0 then 0 else gsc m h s (idx m (pH m h) s ↑x)) - 9223372036854775808 = 2 ^ 60 * if mask m h s (orb x) ↑e = 0 then 0 else … * ((2 * ↑(cell …) + 1 - 4194304) / 524288) -/ split <;> push_cast <;> ring
  --> key : ∀ (e : Bd s) (x : Pt s), Gok (ginp m d j s (idx m (pH m h) s ↑x) ↑e) ∧ sv (tape (src (tJ T) (bd m s) (idx m (pH m h) s ↑x) ↑e)) = 2 ^ 60 * if mask m h s (orb x) ↑e = 0 then 0 else ↑(gsc m h s (idx m (pH m h) s ↑x)) / 2199023255552 * gy (ginp m d j s (idx m (pH m h) s ↑x) ↑e)
  refine ⟨fun n h a => (L.ex h).elim fun x h => h.2 ▸ (key a x).1, fun ρ hρ N v f => ?_⟩
  --> ρ : ℝ;  hρ : ρ ≥ 1;  N : ‖EM w t s‖ ≤ ρ * z;  v : Vx s → ℝ;  f : Sy (pH m h) v
  --> ⊢ |(fun p => ↑(gsc m h s (idx m (pH m h) s ↑p.1)) / 2199023255552 * (fun x1 x2 => gy (ginp m d j s x1 x2)) (idx m (pH m h) s ↑p.1) ↑p.2) ⬝ᵥ rp (pH m h) (((EM w t s)ᵀ * EM w t s) ^ k *ᵥ v)| ≤ ρ ^ k * c * √(v ⬝ᵥ ((EM w t s)ᵀ * EM w t s) ^ k *ᵥ v)
  have := (apps_ok hh hρ hz W A (xs_of hh F (by simp) fun p _ z => by simp [Wv, key, z]) (by omega) N).2 v f (by omega)
  --> this : |Wv (pH m h) (tJ T) s ⬝ᵥ rp (pH m h) (((EM w t s)ᵀ * EM w t s) ^ k *ᵥ v)| ≤ ρ ^ k * cbd (tJ T) k z * √(v ⬝ᵥ ((EM w t s)ᵀ * EM w t s) ^ k *ᵥ v)
  grw [B] at this
  --> this : … ≤ ρ ^ k * (1152921504606846976 * c) * …
  rw [← (W.gram.pow f (by omega)).drop hh]
  --> ⊢ |(fun p => if mask m h s (orb p.1) ↑p.2 = 0 then 0 else …) ⬝ᵥ …| ≤ …
  simp only [dotProduct.eq_1 _ (rp _ _), Wv, key, mul_assoc, ← mul_sum, abs_mul, abs_pow, Nat.abs_ofNat] at this ⊢; linarith only [this]
lemma lap_ok {I : Type} [Fintype I] [DecidableEq I] {n} (hh : h < 2) (hz : 0 < tc m i 0) (W : Wk w t s) (P : probes m i h w t s k c = 1) (e : ln m (pH m h) s = n)
    (V : Matrix I (Fin n × Bd s) ℝ) {a} (hV : V * Vᵀ = dg a) (ha : ∀ i, 0 ≤ a i ∧ a i ≤ A) (hA : 0 ≤ A)
    (b : ∀ g, (∀ k c, probes m i h w t s k c = 1 → Pb (EM w t s) h k (tc m i 0) c g) → nrm (V *ᵥ fun p => g p.1 p.2) ^ 2 ≤ y) : ∑ i, .log (1 + a i) < lap m i h s y A := by
  subst e; obtain ⟨-, n0, n1, -⟩ := probes.out P
  --> V : Matrix I (Fin (ln m (pH m h) s) × Bd s) ℝ;  n0 : 0 < tn m i h;  n1 : tn m i h ≤ 32
  refine (Likely.lap (R := fun u y => Gok u ∧ gy u = y) (n := 9223372036854775808) (y := y) (e := fun (j, p) => j + 32 * (finProdFinEquiv p).1)
    (fun y => ?_) (fun x y e => Prod.ext ?_ (finProdFinEquiv.injective ?_)) n0 hV ha hA (Likely.mono FA.likely fun d ps j => ?_)).trans_eq (by simp [lap])
  --> b : ∀ (g : ℕ → ℕ → ℝ), … → nrm (V *ᵥ fun p => g ↑p.1 ↑p.2) ^ 2 ≤ y✝
  --> ⊢ ↑(#{u | Gok ↑u ∧ gy ↑u = y}) ≤ ↑9223372036854775808 * gs1.real (rd ⁻¹' {y})
  · obtain ⟨u, h, rfl⟩ | h := em (∃ u, Gok u ∧ gy u = y); swap
    --> hh : h✝ < 2;  P : probes m i h✝ w t s k c = 1;  V : Matrix I (Fin (ln m (pH m h✝) s) × Bd s) ℝ
    --> b : ∀ (g : ℕ → ℕ → ℝ), (∀ (k : ℕ) (c : ℝ), probes m i h✝ w t s k c = 1 → Pb (EM w t s) h✝ k (tc m i 0) c g) → …
    --> n0 : 0 < tn m i h✝;  n1 : tn m i h✝ ≤ 32;  h : ¬∃ u, Gok u ∧ gy u = y
    · simp only [not_exists.1 h]; /-> ⊢ ↑(#{x | False}) ≤ ↑9223372036854775808 * gs1.real (rd ⁻¹' {y}) -/ simp
    --> hh : h✝ < 2;  P : probes m i h✝ w t s k c = 1;  V : Matrix I (Fin (ln m (pH m h✝) s) × Bd s) ℝ
    --> b : ∀ (g : ℕ → ℕ → ℝ), (∀ (k : ℕ) (c : ℝ), probes m i h✝ w t s k c = 1 → Pb (EM w t s) h✝ k (tc m i 0) c g) → nrm (V *ᵥ fun p => g ↑p.1 ↑p.2) ^ 2 ≤ y
    --> n0 : 0 < tn m i h✝;  n1 : tn m i h✝ ≤ 32;  u : ℕ;  h : Gok u
    --> ⊢ ↑(#{u_1 | Gok ↑u_1 ∧ gy ↑u_1 = gy u}) ≤ ↑9223372036854775808 * gs1.real (rd ⁻¹' {gy u})
    have k := rd_cell (y := gy u) (cell u - 2097152) (by rw [gy]; push_cast; /-> ⊢ (2 * ↑(cell u) + 1 - 4194304) / 524288 = (2 * (↑(cell u) - 2097152) + 1) / 524288 -/ ring)
    --> P : probes m i h✝ w t s k✝ c = 1
    --> k : Real.exp (-gy u ^ 2 / 2) * (35184372088832 / √(2 * Real.pi) * (1 - 1 / 549755813888)) ≤ 2 ^ 63 * gs1.real (rd ⁻¹' {gy u})
    grw [card_le_card_of_injOn (t := Ico (thr (cell u)) (thr (cell u + 1))) _ (fun v => by simp [gy, Gok]; grind) Fin.val_injective.injOn, Nat.card_Ico, thr, if_neg (by simp),
      Nat.add_sub_cancel, Nat.add_sub_cancel_left, FA.lay0.1 _ h.1, gau, FA.lay0.2]
    --> ⊢ Real.exp (-((2 * ↑(cell u) + 1 - 4194304) / 524288) ^ 2 / 2) * (35184372088832 / √(2 * Real.pi) * (1 - 1 / 549755813888)) ≤ …
    exact k.trans_eq (by norm_num)
  --> b : ∀ (g : ℕ → ℕ → ℝ), … → nrm (V *ᵥ fun p => g ↑p.1 ↑p.2) ^ 2 ≤ y✝
  --> x y : Fin (tn m i h) × Fin (ln m (pH m h) s) × Fin (bd m s)
  --> e : (fun x => match x with | (j, p) => ↑j + 32 * ↑(finProdFinEquiv p)) x = (fun x => match x with | (j, p) => ↑j + 32 * ↑(finProdFinEquiv p)) y
  --> ⊢ x.1 = y.1
  iterate 2 dsimp only at e; omega
  --> d : Chance.Draw;  ps : Passes d;  j : Fin (tn m i h)
  --> ⊢ ∃ g, nrm (V *ᵥ g) ^ 2 ≤ y ∧ ∀ (p : Fin (ln m (pH m h) s) × Fin (bd m s)), Gok (Chance.randint d (match (j, p) with | (j, p) => ↑j + 32 * ↑(finProdFinEquiv p)) 9223372036854775808) ∧ gy (Chance.randint d (match (j, p) with | (j, p) => ↑j + 32 * ↑(finProdFinEquiv p)) 9223372036854775808) = g p
  have Q (k c) (P : probes m i h w t s k c = 1) := probe_ok ps hh hz (probes.out P).1 W ((probes.out P).2.2.2 j j.2)
  --> Q : ∀ (k : ℕ) (c : ℝ), probes m i h w t s k c = 1 → (∀ n < ln m (pH m h) s, ∀ (a : Bd s), Gok (ginp m d (↑j) s n ↑a)) ∧ Pb (EM w t s) h k (tc m i 0) c fun x1 x2 => gy (ginp m d (↑j) s x1 x2)
  exact ⟨_, b _ (Q · · · |>.2), fun p => ⟨(Q _ _ P).1 _ p.1.2 _, rfl⟩⟩
theorem test_ok (T : test m i w t s q = 1) (W : Wk w t s) : mom (EM w t s)ᵀ q ≤ tc m i 10 := by
  obtain ⟨P, hq, o0, o1, p0, p1, G, F⟩ := test.out T
  --> P : ∀ j < 11, 0 < tc m i j;  hq : q ≤ tp m i 0;  o0 : opn m i 0 w t s 6 (tc m i 1) (tc m i 2) = 1
  --> o1 : opn m i (hk m) w t s 1 (tc m i 3) (tc m i 4) = 1;  p0 : probes m i 0 w t s q (tc m i 5) = 1
  --> p1 : probes m i 0 w t s (tp m i 0) (tc m i 6) = 1
  --> G : ∀ j < 1000, Real.exp (tc m i 9 * (tc m i 0 ^ 2 * ↑(j + 1) / 1000) ^ q) ≤ 1 + (tc m i 0 ^ 2 * ↑(j + 1) / 1000) ^ q * (tc m i 7 + tc m i 8 * (tc m i 0 ^ 2 * ↑j / 1000) ^ (tp m i 0 - q))
  --> F : lap m i 0 s (tc m i 7 * tc m i 5 ^ 2 + tc m i 8 * tc m i 6 ^ 2) (tc m i 7 * (tc m i 0 ^ 2) ^ q + tc m i 8 * (tc m i 0 ^ 2) ^ tp m i 0) ≤ tc m i 9 * tc m i 10
  simp only [Nat.forall_lt_succ_left, Nat.reduceAdd] at P
  --> P : 0 < tc m i 0 ∧ 0 < tc m i 1 ∧ 0 < tc m i 2 ∧ 0 < tc m i 3 ∧ 0 < tc m i 4 ∧ 0 < tc m i 5 ∧ 0 < tc m i 6 ∧ 0 < tc m i 7 ∧ 0 < tc m i 8 ∧ 0 < tc m i 9 ∧ 0 < tc m i 10 ∧ ∀ m < 0, 0 < tc Q.m i (m + 1 + 1 + 1 + 1 + 1 + 1 + 1 + 1 + 1 + 1 + 1)
  obtain ⟨hz, _, t2, _, t4, _, _, _, _, t9, -⟩ := P
  --> hz : 0 < tc m i 0;  left✝⁵ : 0 < tc m i 1;  t2 : 0 < tc m i 2;  left✝⁴ : 0 < tc m i 3
  --> t4 : 0 < tc m i 4;  left✝³ : 0 < tc m i 5;  left✝² : 0 < tc m i 6;  left✝¹ : 0 < tc m i 7
  --> left✝ : 0 < tc m i 8;  t9 : 0 < tc m i 9
  obtain ⟨z0, z1, z2, z3⟩ := FA.top0 m hm s Sd.lt
  --> z0 : hn m (pH m 0) = 0;  z1 : ln m (pH m 0) s = sz m s
  --> z2 : ∀ x < sz m s, idx m (pH m 0) s x = x ∧ pt m (pH m 0) s x = x
  --> z3 : ∀ n < ln m (pH m (hk m)) s, 1 ≤ (↑(gsc m (hk m) s n) / 2199023255552) ^ 2 * ↑(∑ x ∈ range (sz m s), if idx m (pH m (hk m)) s x = n then 1 else 0)
  have S := spec (EM w t s)ᵀ
  --> S : Spec (EM w t s)ᵀ
  have s1 (g) (h : g ∈ Sub (pH m 0)) : g = 1 := sub_ind h rfl (by simp [z0])
  have gen {a : Vx s → ℝ} {A y} (ha : ∀ i, 0 ≤ a i ∧ a i ≤ A) (hA : 0 ≤ A) (b : ∀ g : Vx s → ℝ, (∀ k c, probes m i 0 w t s k c = 1 → ∀ ρ ≥ 1, ‖EM w t s‖ ≤ ρ * tc m i 0 →
      ∑ j, S.μ j ^ k * g j ^ 2 ≤ (ρ ^ k * c) ^ 2) → ∑ j, a j * g j ^ 2 ≤ y) : ∑ i, .log (1 + a i) < lap m i 0 s y A := by
    refine lap_ok two_pos hz W p0 z1 (dg (fun i => √(a i)) * of S.e) ?_ ha hA fun g h => (b (S.e · ⬝ᵥ fun p => g p.1 p.2) fun k c P ρ a b => ?_).trans_eq' ?_
    --> ⊢ (dg fun i => √(a i)) * of S.e * ((dg fun i => √(a i)) * of S.e)ᵀ = dg a
    · have : of S.e * (of S.e)ᵀ = 1 := Matrix.ext S.orth
      rw [transpose_mul, mul_assoc, ← mul_assoc (of _), this]; /-> ⊢ (dg fun i => √(a i)) * (1 * (dg fun i => √(a i))ᵀ) = dg a -/ simp [ha]
    --> ha : ∀ (i : Vx s), 0 ≤ a✝ i ∧ a✝ i ≤ A
    --> b✝ : ∀ (g : Vx s → ℝ), (∀ (k : ℕ) (c : ℝ), probes m i 0 w t s k c = 1 → ∀ ρ ≥ 1, ‖EM w t s‖ ≤ ρ * tc m i 0 → ∑ j, S.μ j ^ k * g j ^ 2 ≤ (ρ ^ k * c) ^ 2) → ∑ j, a✝ j * g j ^ 2 ≤ y
    --> g : ℕ → ℕ → ℝ;  h : ∀ (k : ℕ) (c : ℝ), probes m i 0 w t s k c = 1 → Pb (EM w t s) 0 k (tc m i 0) c g
    --> k : ℕ;  c : ℝ;  P : probes m i 0 w t s k c = 1;  ρ : ℝ;  a : ρ ≥ 1;  b : ‖EM w t s‖ ≤ ρ * tc m i 0
    --> ⊢ ∑ j, S.μ j ^ k * (S.e j ⬝ᵥ fun p => g ↑p.1 ↑p.2) ^ 2 ≤ (ρ ^ k * c) ^ 2
    · have := le_of_abs_le (h k c P ρ a b (fun p => g p.1 p.2) fun g h => by simp [s1 g h, Rela, Rl])
      --> this : (fun p => ↑(gsc m 0 s (idx m (pH m 0) s ↑p.1)) / 2199023255552 * g (idx m (pH m 0) s ↑p.1) ↑p.2) ⬝ᵥ rp (pH m 0) (((EM w t s)ᵀ * EM w t s) ^ k *ᵥ fun p => g ↑p.1 ↑p.2) ≤ ρ ^ k * c * √((fun p => g ↑p.1 ↑p.2) ⬝ᵥ ((EM w t s)ᵀ * EM w t s) ^ k *ᵥ fun p => g ↑p.1 ↑p.2)
      have e (X : Vx s → ℝ) : rp (pH m 0) X = X := funext fun p => by simp [rp, s1 _ ((lsH two_pos).at p.1).mem]
      have f (v) : v ⬝ᵥ ((EM w t s)ᵀ * EM w t s) ^ k *ᵥ v = ∑ j, S.μ j ^ k * (S.e j ⬝ᵥ v) ^ 2 := by rw [S.dot]; congr! 1; erw [S.powv]; /-> ha : ∀ (i : Vx s), 0 ≤ a✝¹ i ∧ a✝¹ i ≤ A;  b✝ : ∀ (g : Vx s → ℝ), … → ∑ j, a✝¹ j * g j ^ 2 ≤ y;  x✝ : Vx s;  a✝ : x✝ ∈ univ  ⊢ S.e x✝ ⬝ᵥ v * (S.μ x✝ ^ k * S.e x✝ ⬝ᵥ v) = S.μ x✝ ^ k * (S.e x✝ ⬝ᵥ v) ^ 2 -/ ring
      simp [e, z2, gsc, f] at this
      --> this : ∑ j, S.μ j ^ k * (S.e j ⬝ᵥ fun p => g ↑p.1 ↑p.2) ^ 2 ≤ ρ ^ k * c * √(∑ j, S.μ j ^ k * (S.e j ⬝ᵥ fun p => g ↑p.1 ↑p.2) ^ 2)
      have K {x c : ℝ} (p : 0 ≤ x) (h : x ≤ c * √x) : x ≤ c ^ 2 := by linarith only [h, sq_nonneg (c - √x), Real.sq_sqrt p]
      exact K (sum_nonneg fun i _ => by have := S.nonneg i; positivity) this
    --> g : ℕ → ℕ → ℝ;  h : ∀ (k : ℕ) (c : ℝ), probes m i 0 w t s k c = 1 → Pb (EM w t s) 0 k (tc m i 0) c g
    --> ⊢ ∑ j, a j * (S.e j ⬝ᵥ fun p => g ↑p.1 ↑p.2) ^ 2 = nrm (((dg fun i => √(a i)) * of S.e) *ᵥ fun p => g ↑p.1 ↑p.2) ^ 2
    · simp [← mulVec_mulVec, nrm_sq, mulVec_diagonal, mul_pow, ha]; /-> ⊢ ∑ j, a j * (S.e j ⬝ᵥ fun p => g ↑p.1 ↑p.2) ^ 2 = ∑ x, a x * (of S.e *ᵥ fun p => g ↑p.1 ↑p.2) x ^ 2 -/ rfl
  have N : ‖EM w t s‖ ≤ 1 * tc m i 0 := by
    by_contra! N
    --> N : 1 * tc m i 0 < ‖EM w t s‖  ⊢ False
    obtain ⟨ρ, e⟩ : ∃ ρ, ‖EM w t s‖ = ρ * tc m i 0 := ⟨_, (div_mul_cancel₀ _ hz.ne').symm⟩
    have hρ : 1 ≤ ρ := le_of_mul_le_mul_right (e ▸ N.le) hz
    have : NeZero (bd m s) := ⟨(bd_pos (sd s)).ne'⟩
    obtain ⟨j, hj⟩ := S.top
    --> j : Vx s;  hj : S.μ j = ‖(EM w t s)ᵀ‖ ^ 2
    rw [norm_tr, e] at hj
    --> hj : S.μ j = (ρ * tc m i 0) ^ 2
    have hh : hk m < 2 := by unfold hk; /-> ⊢ (if m < 4 then 1 else 0) < 2 -/ split <;> simp
    have L : Ls _ s := lsH hh
    --> L : Ls (pH m (hk m)) s
    have f : Fx _ (S.e j) := S.fx hh W.gram (by rw [hj]; positivity) <| by
      --> ⊢ #{j_1 | S.μ j_1 = S.μ j} < 6
      have := (gen (a := fun k => if S.μ k = S.μ j then tc m i 2 else 0) (fun _ => by split <;> simp [t2.le]) t2.le fun g h => ?_).trans_le (opn.out o0).2
      --> this : ∑ i_1, Real.log (1 + if S.μ i_1 = S.μ j then tc m i 2 else 0) < ↑6 * Real.log (1 + tc m i 2)
      · simpa [add_ite, apply_ite Real.log, sum_ite, Real.log_pos, t2] using this
      --> g : Vx s → ℝ
      --> h : ∀ (k : ℕ) (c : ℝ), probes m i 0 w t s k c = 1 → ∀ ρ ≥ 1, ‖EM w t s‖ ≤ ρ * tc m i 0 → ∑ j, S.μ j ^ k * g j ^ 2 ≤ (ρ ^ k * c) ^ 2
      --> ⊢ ∑ j_1, (if S.μ j_1 = S.μ j then tc m i 2 else 0) * g j_1 ^ 2 ≤ tc m i 2 * tc m i 1 ^ 2
      replace h := h _ _ (opn.out o0).1 ρ hρ e.le
      --> h : ∑ j, S.μ j ^ tp m i 0 * g j ^ 2 ≤ (ρ ^ tp m i 0 * (tc m i 1 * tc m i 0 ^ tp m i 0)) ^ 2
      refine le_of_mul_le_mul_left (a := S.μ j ^ tp m i 0) (le_trans ?_ ((mul_le_mul_of_nonneg_left h t2.le).trans_eq (by rw [hj]; ring))) (by rw [hj]; /-> ⊢ 0 < ((ρ * tc m i 0) ^ 2) ^ tp m i 0 -/ positivity)
      --> ⊢ S.μ j ^ tp m i 0 * … ≤ tc m i 2 * ∑ j, S.μ j ^ tp m i 0 * g j ^ 2
      simp only [mul_sum]; gcongr 1 with k; have := S.nonneg k
      --> k : Vx s;  a✝ : k ∈ univ;  this : 0 ≤ S.μ k
      --> ⊢ S.μ j ^ tp m i 0 * ((if S.μ k = S.μ j then tc m i 2 else 0) * g k ^ 2) ≤ tc m i 2 * (S.μ k ^ tp m i 0 * g k ^ 2)
      split_ifs with e; rw [e]; linarith; simp; /-> e : ¬S.μ k = S.μ j  ⊢ 0 ≤ tc m i 2 * (S.μ k ^ tp m i 0 * g k ^ 2) -/ positivity
    --> f : Fx (pH m (hk m)) (S.e j)
    let v (p : Fin (ln m (pH m (hk m)) s) × Bd s) : ℝ := ∑ x : Pt s, if idx m (pH m (hk m)) s x = p.1 then gsc m (hk m) s p.1 / 2199023255552 * rp (pH m (hk m)) (S.e j) (x, p.2) else 0
    have d (g) : v ⬝ᵥ g = (fun p => gsc m (hk m) s (idx m (pH m (hk m)) s p.1) / 2199023255552 * g (⟨_, (L.at p.1).lt⟩, p.2)) ⬝ᵥ rp (pH m (hk m)) (S.e j) := by
      simp only [dotProduct, v, Fintype.sum_prod_type_right, sum_mul]; congr! 1; rw [sum_comm]; congr! 1 with x
      --> x✝ : Bd s;  a✝¹ : x✝ ∈ univ;  x : Pt s;  a✝ : x ∈ univ
      --> ⊢ ∑ x_1, (if idx m (pH m (hk m)) s ↑x = ↑x_1 then ↑(gsc m (hk m) s ↑x_1) / 2199023255552 * rp (pH m (hk m)) (S.e j) (x, x✝) else 0) * g (x_1, x✝) = ↑(gsc m (hk m) s (idx m (pH m (hk m)) s ↑x)) / 2199023255552 * g (⟨idx m (pH m (hk m)) s ↑x, ⋯⟩, x✝) * rp (pH m (hk m)) (S.e j) (x, x✝)
      rw [Fintype.sum_eq_single ⟨_, (L.at x).lt⟩ (by simp +contextual [Fin.ext_iff, eq_comm]), if_pos rfl]; /-> ⊢ ↑(gsc m (hk m) s ↑⟨idx m (pH m (hk m)) s ↑x, ⋯⟩) / 2199023255552 * rp (pH m (hk m)) (S.e j) (x, x✝) * … = ↑(gsc m (hk m) s (idx m (pH m (hk m)) s ↑x)) / 2199023255552 * g (⟨idx m (pH m (hk m)) s ↑x, ⋯⟩, x✝) * rp (pH m (hk m)) (S.e j) (x, x✝) -/ ring
    --> d : ∀ (g : Fin (ln m (pH m (hk m)) s) × Bd s → ℝ), v ⬝ᵥ g = (fun p => ↑(gsc m (hk m) s (idx m (pH m (hk m)) s ↑p.1)) / 2199023255552 * g (⟨idx m (pH m (hk m)) s ↑p.1, ⋯⟩, p.2)) ⬝ᵥ rp (pH m (hk m)) (S.e j)
    have n : 1 ≤ nrm v := le_of_sq (by
      --> ⊢ 1 ^ 2 ≤ nrm v ^ 2
      rw [← S.unit j, ← f.nrm L, ← dot_self, ← dot_self, d]; refine sum_le_sum fun p _ => ?_
      --> p : Vx s;  x✝ : p ∈ univ
      --> ⊢ rp (pH m (hk m)) (S.e j) p * rp (pH m (hk m)) (S.e j) p ≤ (fun p => ↑(gsc m (hk m) s (idx m (pH m (hk m)) s ↑p.1)) / 2199023255552 * v (⟨idx m (pH m (hk m)) s ↑p.1, ⋯⟩, p.2)) p * rp (pH m (hk m)) (S.e j) p
      refine (le_mul_of_one_le_left (mul_self_nonneg _) (z3 _ (L.at p.1).lt)).trans_eq ?_
      --> ⊢ (… / 2199023255552) ^ 2 * ↑(∑ x ∈ range (sz m s), if idx m (pH m (hk m)) s x = idx m (pH m (hk m)) s ↑p.1 then 1 else 0) * (rp (pH m (hk m)) (S.e j) p * rp (pH m (hk m)) (S.e j) p) = (fun p => ↑(gsc m (hk m) s (idx m (pH m (hk m)) s ↑p.1)) / 2199023255552 * …) p * rp (pH m (hk m)) (S.e j) p
      simp only [v, Finset.sum_range, Nat.cast_sum, mul_sum, sum_mul]; congr! 1 with x; split_ifs with e
      --> x : Fin (sz m s);  a✝ : x ∈ univ;  e : idx m (pH m (hk m)) s ↑x = idx m (pH m (hk m)) s ↑p.1
      --> ⊢ … * ↑1 * … = … * (↑(gsc m (hk m) s (idx m (pH m (hk m)) s ↑p.1)) / 2199023255552 * rp (pH m (hk m)) (S.e j) (x, p.2)) * rp (pH m (hk m)) (S.e j) p
      · simp only [rp, Fin.ext ((L.at x).pt.symm.trans (e ▸ (L.at p.1).pt))]; /-> ⊢ … * (S.e j (gp (pH m (hk m)) p.1 • p.1, p.2) * S.e j (gp (pH m (hk m)) p.1 • p.1, p.2)) = … * (… * S.e j (gp (pH m (hk m)) p.1 • p.1, p.2)) * S.e j (gp (pH m (hk m)) p.1 • p.1, p.2) -/ ring
      --> x : Fin (sz m s);  a✝ : x ∈ univ;  e : ¬idx m (pH m (hk m)) s ↑x = idx m (pH m (hk m)) s ↑p.1
      --> ⊢ … * ↑0 * … = … * 0 * rp (pH m (hk m)) (S.e j) p
      · simp)
    refine (lap_ok (I := Unit) (a := fun _ => tc m i 4) hh hz W (opn.out o1).1 rfl (of fun _ => (√(tc m i 4) / nrm v) • v) ?_ (by simp [t4.le]) t4.le fun g h => ?_).not_ge
      ((opn.out o1).2.trans (by simp))
    --> ⊢ (of fun x => (√(tc m i 4) / nrm v) • v) * (of fun x => (√(tc m i 4) / nrm v) • v)ᵀ = dg fun x => tc m i 4
    · ext; refine (dot_self _).trans ?_; simp [-Pi.smul_apply, -of_apply]; erw [nrm_smul]; rw [mul_pow, sq_abs]; field_simp; /-> i✝ j✝ : Unit  ⊢ √(tc m i 4) ^ 2 = tc m i 4 -/ simp [t4.le]
    --> g : ℕ → ℕ → ℝ
    --> h : ∀ (k : ℕ) (c : ℝ), probes m i (hk m) w t s k c = 1 → Pb (EM w t s) (hk m) k (tc m i 0) c g
    --> ⊢ nrm ((of fun x => (√(tc m i 4) / nrm v) • v) *ᵥ fun p => g ↑p.1 ↑p.2) ^ 2 ≤ tc m i 4 * tc m i 3 ^ 2
    replace h := h _ _ (opn.out o1).1 ρ hρ e.le _ f.sy
    --> h : |(fun p => ↑(gsc m (hk m) s (idx m (pH m (hk m)) s ↑p.1)) / 2199023255552 * g (idx m (pH m (hk m)) s ↑p.1) ↑p.2) ⬝ᵥ rp (pH m (hk m)) (((EM w t s)ᵀ * EM w t s) ^ tp m i (hk m) *ᵥ S.e j)| ≤ ρ ^ tp m i (hk m) * (tc m i 3 * tc m i 0 ^ tp m i (hk m)) * √(S.e j ⬝ᵥ ((EM w t s)ᵀ * EM w t s) ^ tp m i (hk m) *ᵥ S.e j)
    erw [S.pow] at h
    --> h : |… ⬝ᵥ rp (pH m (hk m)) (S.μ j ^ tp m i (hk m) • S.e j)| ≤ … * √(S.e j ⬝ᵥ S.μ j ^ tp m i (hk m) • S.e j)
    rw [show ∀ (c : ℝ) (X : Vx s → ℝ) H, rp H (c • X) = c • rp H X from fun _ _ _ => rfl, dotProduct_smul, ← d fun p => g p.1 p.2] at h
    --> h : |S.μ j ^ tp m i (hk m) • (v ⬝ᵥ fun p => g ↑p.1 ↑p.2)| ≤ …
    simp only [dotProduct_smul, S.orth, hj, if_true, smul_eq_mul, mul_one, pow_right_comm _ 2, abs_mul] at h
    --> h : |((ρ * tc m i 0) ^ tp m i (hk m)) ^ 2| * |v ⬝ᵥ fun p => g ↑p.1 ↑p.2| ≤ … * √(((ρ * tc m i 0) ^ tp m i (hk m)) ^ 2)
    rw [Real.sqrt_sq (by positivity), abs_sq, mul_pow] at h; field_simp at h
    --> h : |v ⬝ᵥ fun p => g ↑p.1 ↑p.2| ≤ tc m i 3
    grw [← h, nrm_sq, Fintype.sum_unique]; erw [mulVec, smul_dotProduct (√(tc m i 4) / nrm v) v]; grw [smul_eq_mul, mul_pow, ← n]; /-> ⊢ (√(tc m i 4) / 1) ^ 2 * (v ⬝ᵥ fun p => g ↑p.1 ↑p.2) ^ 2 ≤ tc m i 4 * |v ⬝ᵥ fun p => g ↑p.1 ↑p.2| ^ 2 -/ simp [t4.le]
  have b (j) : S.μ j ≤ tc m i 0 ^ 2 := by grw [S.le, norm_tr, N, one_mul]
  refine le_of_mul_le_mul_left (le_trans ?_ ((gen (a := fun j => tc m i 7 * S.μ j ^ q + tc m i 8 * S.μ j ^ tp m i 0)
    (fun j => have := S.nonneg j; ⟨by positivity, by grw [b]⟩) (by positivity) fun g h => ?_).le.trans F)) t9
  --> ⊢ tc m i 9 * mom (EM w t s)ᵀ q ≤ ∑ i_1, Real.log (1 + (fun j => tc m i 7 * S.μ j ^ q + tc m i 8 * S.μ j ^ tp m i 0) i_1)
  · rw [S.mom, mul_sum]; gcongr with j
    --> j : Vx s;  a✝ : j ∈ univ
    --> ⊢ tc m i 9 * S.μ j ^ q ≤ Real.log (1 + (fun j => tc m i 7 * S.μ j ^ q + tc m i 8 * S.μ j ^ tp m i 0) j)
    have p := S.nonneg j
    --> p : 0 ≤ S.μ j
    obtain ⟨n, a, c, d⟩ : ∃ n : ℕ, n < 1000 ∧ tc m i 0 ^ 2 * n / 1000 ≤ S.μ j ∧ S.μ j ≤ tc m i 0 ^ 2 * (n + 1 : ℕ) / 1000 := by
      by_contra! h
      --> h : ∀ n < 1000, tc m i 0 ^ 2 * ↑n / 1000 ≤ S.μ j → tc m i 0 ^ 2 * ↑(n + 1) / 1000 < S.μ j  ⊢ False
      have this (n) (a : n < 1000) : tc m i 0 ^ 2 * (n + 1 : ℕ) / 1000 < S.μ j := by
        induction n with | zero => exact h 0 a (by simpa) | succ n r => exact h _ a (r (by omega)).le
      have := this 999 (by simp); push_cast at this; /-> this : tc m i 0 ^ 2 * 1000 / 1000 < S.μ j -/ linarith only [this, b j]
    replace G := G n a
    --> G : Real.exp (tc m i 9 * (tc m i 0 ^ 2 * ↑(n + 1) / 1000) ^ q) ≤ 1 + (tc m i 0 ^ 2 * ↑(n + 1) / 1000) ^ q * (tc m i 7 + tc m i 8 * (tc m i 0 ^ 2 * ↑n / 1000) ^ (tp m i 0 - q))
    have : 0 < tc m i 0 ^ 2 * (n + 1 : ℕ) / 1000 := by positivity
    generalize tc m i 0 ^ 2 * (n + 1 : ℕ) / 1000 = x at *
    --> x : ℝ;  d : S.μ j ≤ x
    --> G : Real.exp (tc m i 9 * x ^ q) ≤ 1 + x ^ q * (tc m i 7 + tc m i 8 * (tc m i 0 ^ 2 * ↑n / 1000) ^ (tp m i 0 - q))
    --> this : 0 < x
    have e := @convexOn_exp.2 (tc m i 9 * x ^ q) trivial 0 trivial (S.μ j ^ q / x ^ q) _ (by positivity)
      (sub_nonneg.2 (by grw [d, div_self_le_one])) (add_sub_cancel ..)
    --> e : Real.exp ((S.μ j ^ q / x ^ q) • (tc m i 9 * x ^ q) + (1 - S.μ j ^ q / x ^ q) • 0) ≤ (S.μ j ^ q / x ^ q) • Real.exp (tc m i 9 * x ^ q) + (1 - S.μ j ^ q / x ^ q) • Real.exp 0
    simp at e; grw [G, c] at e
    --> e : Real.exp (S.μ j ^ q / x ^ q * (tc m i 9 * x ^ q)) ≤ S.μ j ^ q / x ^ q * (1 + x ^ q * (tc m i 7 + tc m i 8 * S.μ j ^ (tp m i 0 - q))) + (1 - S.μ j ^ q / x ^ q)
    beta_reduce; rw [Real.le_log_iff_exp_le (by positivity), ← pow_mul_pow_sub _ hq]; refine le_of_eq_of_le ?_ (e.trans_eq ?_) <;> field_simp; /-> ⊢ S.μ j ^ q * (1 + x ^ q * (tc m i 7 + tc m i 8 * S.μ j ^ (tp m i 0 - q))) + (x ^ q - S.μ j ^ q) = x ^ q * (1 + S.μ j ^ q * (tc m i 7 + tc m i 8 * S.μ j ^ (tp m i 0 - q))) -/ ring
  --> g : Vx s → ℝ
  --> h : ∀ (k : ℕ) (c : ℝ), probes m i 0 w t s k c = 1 → ∀ ρ ≥ 1, ‖EM w t s‖ ≤ ρ * tc m i 0 → ∑ j, S.μ j ^ k * g j ^ 2 ≤ (ρ ^ k * c) ^ 2
  --> ⊢ ∑ j, (tc m i 7 * S.μ j ^ q + tc m i 8 * S.μ j ^ tp m i 0) * g j ^ 2 ≤ tc m i 7 * tc m i 5 ^ 2 + tc m i 8 * tc m i 6 ^ 2
  have a := h _ _ p0 1 le_rfl N; have b := h _ _ p1 1 le_rfl N
  --> a : ∑ j, S.μ j ^ q * g j ^ 2 ≤ (1 ^ q * tc m i 5) ^ 2
  --> b : ∑ j, S.μ j ^ tp m i 0 * g j ^ 2 ≤ (1 ^ tp m i 0 * tc m i 6) ^ 2
  simp only [one_pow, one_mul, add_mul, sum_add_distrib, mul_assoc, ← mul_sum] at a b ⊢; /-> a : ∑ j, S.μ j ^ q * g j ^ 2 ≤ tc m i 5 ^ 2;  b : ∑ j, S.μ j ^ tp m i 0 * g j ^ 2 ≤ tc m i 6 ^ 2  ⊢ tc m i 7 * ∑ i, S.μ i ^ q * g i ^ 2 + tc m i 8 * ∑ i_1, S.μ i_1 ^ tp m i 0 * g i_1 ^ 2 ≤ … -/ gcongr

end Q
end
end

section -- A.Fam

/-! The Gram matrices of the links, and the enclosures of the matrices Φ. -/
noncomputable section
namespace Q
open Matrix Finset
open scoped Matrix.Norms.L2Operator
 set_option autoImplicit false set_option maxHeartbeats 400000
open Numerics hiding dig ds lay tws
variable [Ok] {s t l κ H : ℕ}
open Lean Meta Elab Tactic in
/-- Unfolds `h : F .. = 1`. Each recursive or named local definition `a` becomes a variable, with its equation `a'`, and the others are substituted. -/
elab "peel_lets " h:ident ns:(colGt ident)* : tactic => withMainContext do
  let g ← getMainGoal
  let H ← getFVarId h
  let T := (← instantiateMVars (← H.getType)).consumeMData
  let env ← getEnv
  let rec go (k : ℕ) (e : Expr) (xs vs : Array Expr) : MetaM MVarId := match k with | 0 => failure | k + 1 => do
    let add (n v p) (t b : Expr → Expr) : MetaM MVarId := do
      withLocalDeclD n (← inferType v) fun x => withLocalDeclD (n.appendAfter "'") (t x) fun h =>
        go k (b x) (xs ++ #[x, h]) (vs ++ #[v, p].map (·.replaceFVars xs vs))
    if let some v := (if e.isLet then e.letValue! else e).find? fun v => (``task).isPrefixOf v.getAppFn.constName &&
        (env.find? v.getAppFn.constName).any (·.type.getNumHeadForalls == v.getAppNumArgs + 1) then
      let p := mkAppN (mkConst (← getUnfoldEqnFor? v.getAppFn.constName).get!) v.getAppArgs
      let r (e x : Expr) := e.replace fun e => if e == v then x else none
      return ← add (.mkSimple v.getAppFn.constName.getString!) v p (r (← inferType p)) (r e)
    if let .letE n t v b _ := e then
      return ← if ns.any (·.getId == n) then add n v (← mkEqRefl v) (mkApp3 (mkConst ``Eq [1]) t · v) b.instantiate1 else go k (b.instantiate1 v) xs vs
    let t ← mkForallFVars xs (.forallE h.getId (← mkEq e T.appArg!) (← g.getType) .default)
    let k ← g.withContext <| mkFreshExprSyntheticOpaqueMVar t
    g.assign (mkAppN (mkApp2 (mkConst ``id [0]) t k) (vs.push (.fvar H)))
    return (← (← k.mvarId!.clear H).introNP (xs.size + 1)).2
  let e := T.getArg! 1
  replaceMainGoal [← go 999 ((← getConstInfo e.getAppFn.constName!).value!.beta e.getAppArgs) #[] #[]]
omit [Ok] in lemma ite1 {c d} {x : ℕ} : @ite _ c d x 0 = 1 ↔ c ∧ x = 1 := by split <;> simp [*]
variable {f μ : ℕ} {k : Pt κ}
def Un (s l : ℕ) (k : Pt κ) : Vx s → ℝ := Out (κ := κ) l fun _ n => if n.1 = k then sgn m κ n else 0
lemma Un_eq (p) : Un s l k p = Nv l p.1 k p.2 * sgn m κ k := by simp [Un, Out, Fin.val_inj]
lemma Un_rel (E : En s l κ) (g : Gp) : Rela g (Un s l k) (Un s l (g • k)) := Eqw.rel (fun _ _ => by simp [Fin.val_inj, sgn_smul E]) E
def Bf (s f : ℕ) (k : Pt κ) : Pt s → Pt μ → ℝ := letI I t := Inn (κ := μ) (fend f) (dig 3365422 f) (Un t (min f 1) k)
  if f = 5 then I s else Via (1 - f / 5) (I (fsrc s f))
def Fm (s f κ μ : ℕ) : Prop := f < 7 ∧ kset s (min f 1) = κ ∧ kset s (fend f) = μ
variable [Sd s]
lemma Fm.en (h : Fm s f κ μ) : En s (min f 1) κ ∧ En (fsrc s f) (min f 1) κ ∧ Opk (1 - f / 5) s (fsrc s f) (fend f) μ := by
  obtain ⟨h, rfl, rfl⟩ := h; have : s < 2 := sd s
  --> h : f < 7
  --> ⊢ En s (min f 1) (kset s (min f 1)) ∧ En (fsrc s f) (min f 1) (kset s (min f 1)) ∧ Opk (1 - f / 5) s (fsrc s f) (fend f) (kset s (fend f))
  unfold Opk En Lok; revert f; /-> ⊢ ∀ {f : ℕ}, f < 7 → (s < 4 ∧ min f 1 < 2 ∧ kset s (min f 1) = kset s (min f 1)) ∧ (fsrc s f < 4 ∧ min f 1 < 2 ∧ kset (fsrc s f) (min f 1) = kset s (min f 1)) ∧ (s < 4 ∧ fend f < 2 ∧ kset s (fend f) = kset s (fend f)) ∧ (fsrc s f < 4 ∧ fend f < 2 ∧ kset (fsrc s f) (fend f) = kset s (fend f)) ∧ (1 - f / 5 = 0 ∨ 1 - f / 5 = 1 ∧ s < 2 ∧ fsrc s f < 2) -/ interval_cases s <;> decide
lemma Fm.inv (h : Fm s f κ μ) (g : Gp) : Eqw (κ := μ) g (Bf s f k) (Bf s f (g • k)) := by
  obtain ⟨a, b, c, d, e⟩ := h.en
  --> a : En s (min f 1) κ;  b : En (fsrc s f) (min f 1) κ;  c : En s (fend f) μ
  --> d : En (fsrc s f) (fend f) μ;  e : Lok (1 - f / 5) s (fsrc s f)
  unfold Bf; split; /-> h✝ : f = 5  ⊢ Eqw g ((fun t => Inn (fend f) (dig 3365422 f) (Un t (min f 1) k)) s) ((fun t => Inn (fend f) (dig 3365422 f) (Un t (min f 1) (g • k))) s) -/ exacts [(Un_rel a g).inn c, ((Un_rel b g).inn d).via e]
def Ph (f : ℕ) (x : Pt s) (a b : Bd s) : ℝ := ∑ k : Pt (kset s (min f 1)), Nv (min f 1) x k b * ∑ e, Nv (min f 1) x e a * if f = 5 then if k = e then 1 else 0 else Bf s f k x e
lemma sz_le (h : t < 8) : 0 < sz m t ∧ sz m t ≤ 14000 := ((FA.grp1 m hm).2 t h).imp id (·.1)
section
variable [Job] {γ : ℕ} (S : sides m s γ tk = 1)
def sd_ok := (sides.out S).2.2.2
def sd_job := have e : tsd tk % 2 = s ∧ tsd tk / 2 = γ := by have := (sides.out S).2.2.1; have : s < 2 := sd s; omega
  fun _ : γ < 2 => e.1 ▸ e.2 ▸ job.2.2.resolve_left (by omega)
include S
lemma Fm.start (h : Fm s f κ μ) (hγ : half f = γ) (k : Pt κ) : letI J := fst0 m s f k
    fam m tk s f (jH J) (jp J 0) J (gp 0 k • k).1 = 1 ∧ Hs (jH J) (jp J 0) (Un (fsrc s f) (min f 1) (gp 0 k • k)) ∧ ∀ g ∈ Sub (jH J), g • gp 0 k • k = gp 0 k • k := by
  have E := h.en.2.1; cases h.2.1
  --> h : Fm s f (kset s (min f 1)) μ;  k : Pt (kset s (min f 1))
  --> E : En (fsrc s f) (min f 1) (kset s (min f 1))
  have L := (ls0 _ E.lt.2).at k
  --> L : Ls.At 0 k
  have F := ((sd_ok S).2.2.2.1 f h.1 _ L.lt).neg_resolve_left hγ
  --> F : fam m tk s f (jH (fj m s f (idx m 0 (kset s (min f 1)) ↑k))) (jp (fj m s f (idx m 0 (kset s (min f 1)) ↑k)) 0) (fj m s f (idx m 0 (kset s (min f 1)) ↑k)) (pt m 0 (kset s (min f 1)) (idx m 0 (kset s (min f 1)) ↑k)) = 1
  rw [L.pt] at F; obtain ⟨R, G, -⟩ := fam.out F
  --> F : fam m tk s f … … … ↑(gp 0 k • k) = 1
  --> R : rk1 m tk (jH (fj m s f (idx m 0 (kset s (min f 1)) ↑k))) (jp (fj m s f (idx m 0 (kset s (min f 1)) ↑k)) 0) (fsrc s f) (min f 1) 0 ↑(gp 0 k • k) = 1
  --> G : ∀ j < hn m (jH (fj m s f (idx m 0 (kset s (min f 1)) ↑k))), ap m (kset s (min f 1)) (hg m (jH (fj m s f (idx m 0 (kset s (min f 1)) ↑k))) j) ↑(gp 0 k • k) = ↑(gp 0 k • k)
  have this (g) (h : g ∈ Sub (jH (fst0 m s f k))) : g • gp 0 k • k = gp 0 k • k :=
    sub_ind h (one_smul ..) fun a b i h e r => Fin.ext (by rw [mul_smul, r, ← ap_val E.lt.2, ← e]; /-> g : Gp;  h✝ : g ∈ Sub (jH (fst0 m s f ↑k));  a b : Gp;  i : ℕ;  h : i < hn m (jH (fst0 m s f ↑k));  e : hg m (jH (fst0 m s f ↑k)) i = a.val;  r : b • gp 0 k • k = gp 0 k • k  ⊢ ap m (kset s (min f 1)) (hg m (jH (fst0 m s f ↑k)) i) ↑(gp 0 k • k) = ↑(gp 0 k • k) -/ exact G i h)
  exact ⟨F, ⟨rk1_ok R E.2.2 (by simp [Lk]), fun g h => by simpa only [this g h] using Un_rel (k := gp 0 k • k) E g⟩, this⟩
omit S in lemma act2_eq (z p) : act2 z p = (ata z p) := by unfold act2; /-> ⊢ (have o71 := 0 - 0; have l69 := fun pp => if o71 = 69 ∧ pp = 2 ∧ ZZ pp = 3 ∧ ZZ o71 = 5 then ZZ (ZZ (ZZ (ZZ (ZZ (ZZ (ZZ (ZZ (ZZ (ZZ (ZZ pp)))))))))) else act pp; have l70 := fun pp => if o71 = 70 ∧ pp = 2 ∧ ZZ pp = 3 ∧ ZZ o71 = 5 then ZZ (ZZ (ZZ (ZZ (ZZ (ZZ (ZZ (ZZ (ZZ (ZZ (ZZ pp)))))))))) else act pp; l70 (z % 4294967296 + l69 (z / 4294967296 + p))) = … -/ unwrap []
lemma Fm.get (h : Fm s f κ μ) (hγ : half f = γ) (x : Pt s) (k : Pt κ) (e : Pt μ) : letI y := pt m 0 s (orb x); letI u := lo m (jH (fst0 m s f k)) μ + act2 (ab m μ (grp m 0 κ k)) e
    |sv (tape (if f = 5 then adr (3 * fst0 m s f k + 1) (loa u) + act2 (lob u + so m s * 4294967297) (fpt m s f y k) else fad m s f y k + ata (fab m s f y k) e)) - fnu m s (min f 5) * Bf s f k (gp 0 x • x) e| ≤ fer m s f := by
  obtain ⟨F, X, G⟩ := h.start S hγ k
  --> F : fam m tk s f (jH (fst0 m s f ↑k)) (jp (fst0 m s f ↑k) 0) (fst0 m s f ↑k) ↑(gp 0 k • k) = 1
  --> X : Hs (jH (fst0 m s f ↑k)) (jp (fst0 m s f ↑k) 0) (Un (fsrc s f) (min f 1) (gp 0 k • k))
  --> G : ∀ g ∈ Sub (jH (fst0 m s f ↑k)), g • gp 0 k • k = gp 0 k • k
  obtain ⟨a, -, c, d, -⟩ := h.en
  --> a : En s (min f 1) κ;  c : En s (fend f) μ;  d : En (fsrc s f) (fend f) μ
  obtain ⟨-, -, T, u, r, -⟩ := fam.out F
  --> T : stp m tk (jH (fst0 m s f ↑k)) (jp (fst0 m s f ↑k) 0) (fst0 m s f ↑k) (if f = 5 then 5 else 10) (1 - f / 5) s (fsrc s f) (fend f) (Numerics.dig 3365422 f) = 1
  --> u : (ku (jk (fst0 m s f ↑k)) * if f = 5 then ls m 0 s s else 1) = fnu m s (min f 5)
  --> r : ∀ e < rk m s (fend f), ef (if f = 5 then kea (jk (fst0 m s f ↑k)) else keb (jk (fst0 m s f ↑k))) e ≤ fer m s f
  have L := (fl_ls (stp.out T).1).1
  --> L : Ls (jH (fst0 m s f ↑k)) s
  rw [← h.inv (gp 0 k), ← u]
  --> ⊢ |… - (ku (jk (fst0 m s f ↑k)) * if f = 5 then ls m 0 s s else 1) * Bf s f (gp 0 k • k) (gp 0 k • gp 0 x • x) (gp 0 k • e)| ≤ ↑(fer m s f)
  simp only [fad, fab, fpt, rk, h.2, ((ls0 s (sd s)).at x).pt, ((ls0 _ a.lt.2).at k).val, ap_val (sd s), L.psi (sd s), act2_eq (ab ..), val_mul, act_val c.lt, mul_smul] at r ⊢
  --> r : ∀ e < sz m μ, ef (if f = 5 then kea (jk (fst0 m s f ↑k)) else keb (jk (fst0 m s f ↑k))) e ≤ fer m s f
  --> ⊢ |sv (tape (if f = 5 then adr (3 * fst0 m s f ↑k + 1) (loa (lo m (jH (fst0 m s f ↑k)) μ + ↑(gp 0 k • e))) + act2 (lob (lo m (jH (fst0 m s f ↑k)) μ + ↑(gp 0 k • e)) + so m s * 4294967297) ↑(gp 0 k • gp 0 x • x) else adr (3 * fst0 m s f ↑k + 2) (idx m (jH (fst0 m s f ↑k)) s ↑(gp 0 k • gp 0 x • x)) + ↑(ps (jH (fst0 m s f ↑k)) (gp 0 k • gp 0 x • x) • gp 0 k • e))) - …| ≤ ↑(fer m s f)
  generalize gp 0 k • gp 0 x • x = x, gp 0 k • e = e
  --> ⊢ |sv (tape (if f = 5 then adr (3 * fst0 m s f ↑k + 1) (loa (lo m (jH (fst0 m s f ↑k)) μ + ↑e)) + act2 (lob (lo m (jH (fst0 m s f ↑k)) μ + ↑e) + so m s * 4294967297) ↑x else adr (3 * fst0 m s f ↑k + 2) (idx m (jH (fst0 m s f ↑k)) s ↑x) + ↑(ps (jH (fst0 m s f ↑k)) x • e))) - … * Bf s f (gp 0 k • k) x e| ≤ ↑(fer m s f)
  split_ifs at T r ⊢ with z
  --> z : f = 5
  --> T : stp m tk (jH (fst0 m s f ↑k)) (jp (fst0 m s f ↑k) 0) (fst0 m s f ↑k) 5 (1 - f / 5) s (fsrc s f) (fend f) (Numerics.dig 3365422 f) = 1
  --> r : ∀ e < sz m μ, ef (kea (jk (fst0 m s f ↑k))) e ≤ fer m s f
  --> ⊢ |sv (tape (… + …)) - ku (jk (fst0 m s f ↑k)) * ls m 0 s s * Bf s f (gp 0 k • k) x e| ≤ ↑(fer m s f)
  · subst z; have N : Ls _ μ := ⟨L.1, c.lt.2, d.2.2 ▸ (stp.out T).2.2.2.2.1⟩
    --> h : Fm s 5 κ μ;  hγ : half 5 = γ
    --> F : fam m tk s 5 (jH (fst0 m s 5 ↑k)) (jp (fst0 m s 5 ↑k) 0) (fst0 m s 5 ↑k) ↑(gp 0 k • k) = 1
    --> X : Hs (jH (fst0 m s 5 ↑k)) (jp (fst0 m s 5 ↑k) 0) (Un (fsrc s 5) (min 5 1) (gp 0 k • k))
    --> G : ∀ g ∈ Sub (jH (fst0 m s 5 ↑k)), g • gp 0 k • k = gp 0 k • k;  a : En s (min 5 1) κ
    --> c : En s (fend 5) μ;  d : En (fsrc s 5) (fend 5) μ
    --> u : (ku (jk (fst0 m s 5 ↑k)) * if 5 = 5 then ls m 0 s s else 1) = fnu m s (min 5 5)
    --> L : Ls (jH (fst0 m s 5 ↑k)) s
    --> T : stp m tk (jH (fst0 m s 5 ↑k)) (jp (fst0 m s 5 ↑k) 0) (fst0 m s 5 ↑k) 5 (1 - 5 / 5) s (fsrc s 5) (fend 5) (Numerics.dig 3365422 5) = 1
    --> r : ∀ e < sz m μ, ef (kea (jk (fst0 m s 5 ↑k))) e ≤ fer m s 5;  N : Ls (jH (fst0 m s 5 ↑k)) μ
    --> ⊢ |sv (tape (adr (3 * fst0 m s 5 ↑k + 1) (loa (lo m (jH (fst0 m s 5 ↑k)) μ + ↑e)) + act2 (lob (lo m (jH (fst0 m s 5 ↑k)) μ + ↑e) + so m s * 4294967297) ↑x)) - ku (jk (fst0 m s 5 ↑k)) * ls m 0 s s * Bf s 5 (gp 0 k • k) x e| ≤ ↑(fer m s 5)
    obtain ⟨p, q, w⟩ := (FA.grp10 m hm _ L.1 _ N.2.1).resolve_left N.2.2.ne' e e.2
    --> p : loa (lo m (jH (fst0 m s 5 ↑k)) μ + ↑e) % 4294967296 = idx m (jH (fst0 m s 5 ↑k)) μ ↑e
    --> q : loa (lo m (jH (fst0 m s 5 ↑k)) μ + ↑e) / 4294967296 = if μ < 4 then idx m 0 μ ↑e else 0
    --> w : lob (lo m (jH (fst0 m s 5 ↑k)) μ + ↑e) = gcode (psi m (jH (fst0 m s 5 ↑k)) μ ↑e)
    rw [← Nat.div_add_mod (loa _) B32, p, q, w, psi, if_neg c.lt.1.not_gt, if_neg c.lt.1.not_gt, mul_zero, zero_add, ← ab, (N.at e).val, act2_eq, act_gp (sd s)]
    --> ⊢ |sv (tape (adr (3 * fst0 m s 5 ↑k + 1) (idx m (jH (fst0 m s 5 ↑k)) μ ↑e) + ↑(gp (jH (fst0 m s 5 ↑k)) e • x))) - …| ≤ ↑(fer m s 5)
    exact (X.1.inn X.2 T rfl c x e).trans (mod_cast r _ e.2)
  --> z : ¬f = 5
  --> T : stp m tk (jH (fst0 m s f ↑k)) (jp (fst0 m s f ↑k) 0) (fst0 m s f ↑k) 10 (1 - f / 5) s (fsrc s f) (fend f) (Numerics.dig 3365422 f) = 1
  --> r : ∀ e < sz m μ, ef (keb (jk (fst0 m s f ↑k))) e ≤ fer m s f
  --> ⊢ |sv (tape (… + ↑(ps (jH (fst0 m s f ↑k)) x • e))) - ku (jk (fst0 m s f ↑k)) * 1 * Bf s f (gp 0 k • k) x e| ≤ ↑(fer m s f)
  have := (X.1.half X.2 T d.2.2 (.inr rfl) _ (L.at x).one (gp (jH (fst0 m s f k)) x • e)).trans (Nat.cast_le.2 (r _ (Fin.is_lt _)))
  --> this : |sv (tape (adr (3 * fst0 m s f ↑k + 2) (idx m (jH (fst0 m s f ↑k)) s ↑(gp (jH (fst0 m s f ↑k)) x • x)) + ↑(gp 0 (gp (jH (fst0 m s f ↑k)) x • x) • gp (jH (fst0 m s f ↑k)) x • e))) - ku (jk (fst0 m s f ↑k)) * Via (1 - f / 5) (Inn (fend f) (Numerics.dig 3365422 f) (Un (fsrc s f) (min f 1) (gp 0 k • k))) (gp (jH (fst0 m s f ↑k)) x • x) (gp (jH (fst0 m s f ↑k)) x • e)| ≤ ↑(fer m s f)
  rwa [← h.inv (gp (jH _) x), G _ (L.at x).mem, Bf, if_neg z, ps, mul_smul, mul_one, ← (L.at x).idx _ (L.at x).mem]
lemma phi_ok (hγ : half f = γ ∧ γ < 2) (hf : f < 6) (x : Pt s) (a b) : |Ph f x a b - pcn m s f (orb x) a b| ≤ prd m s f (orb x) a * prd m s f (orb x) b := by
  have h := (((sd_job S hγ.2).2 _ (orb_lt (sd s) x)).1 f hf).neg_resolve_left hγ.1
  --> h : phiF dr tk m (tapeF dr tk m id) s f (orb x) = 1
  have E : En s (min f 1) _ := ⟨sd s, by simp, rfl⟩
  --> E : En s (min f 1) (kset s (min f 1))
  have u : 0 < pun m s f := by have := (sd_ok S).2.1 f hf; unfold pun; /-> this : 0 < fnu m s f  ⊢ 0 < if f = 5 then 2305843009213693952 else fnu m s f -/ positivity
  have K := ((sd_ok S).2.2.1 _ E.2.1).1
  --> K : kout m 64 64 (pge m s (min f 1)) s (min f 1) = 1
  peel_lets h L getB
  --> L : ℕ;  L' : L = len m s (min f 1);  getB : ℕ → ℕ → ℕ;  ph : ℕ → ℕ
  unwrap [ite1] at h getB'
  --> getB' : getB = fun n e => tapeF dr tk m id (fad m s f (pt m 0 s (orb x)) n + act (fab m s f (pt m 0 s (orb x)) n % 4294967296 + act (fab m s f (pt m 0 s (orb x)) n / 4294967296 + e)))
  obtain ⟨p, h, -⟩ := h
  have l := L'; simp only [len, rk] at l p h
  --> l : L = sz m (kset s (min f 1)) + sz m (kset s (min f 1)) + bd m s
  have B (n) (h : n < sz m (kset s (min f 1)) + bd m s) : Blk 64 ph (65536 + n * L) (cir m s (min f 1) 0 (orb x)) (rk m s (min f 1)) (len m s (min f 1)) := fun e a b => by
    --> n : ℕ;  h : n < sz m (kset s (min f 1)) + bd m s;  e : ℕ;  a : e < len m s (min f 1)
    --> b : rk m s (min f 1) ≤ e
    --> ⊢ Nd 64 ph (65536 + n * L) (cir m s (min f 1) 0 (orb x)) e (ph (65536 + n * L + e))
    rw [← L'] at a; refine ⟨?_, by simp, ?_⟩ <;> rw [add_assoc]; swap
    --> a : e < L
    --> ⊢ ph (65536 + (n * L + e)) = rowF 64 ph (65536 + (n * L + e) - 1) (rwd (cir m s (min f 1) 0 (orb x) + e))
    · have k := ph' (65536 + (n * L + e))
      clear * - k a b; pull o i j c l w p q two long at k
      --> o i j c : ℕ;  l : ℕ → ℕ;  w p : ℕ;  q two : ℕ → ℕ → ℕ;  long : ℕ → ℕ
      swap_in q (qb (wx ph p)) by (clear k long two; clear_value p; ext; /-> ⊢ q x✝¹ x✝ = qb (wx ph p) x✝¹ x✝ -/ unwrap [wx_if, qb, qF])
      swap_in long (lng 64 (wx ph p)) by (unfold long; clear k long two; clear_value p; (
        funext w; pull q a b
        --> q : ℕ;  a : ℕ → ℕ;  b : ℕ → ℕ → ℕ  ⊢ (long)
        swap_in a (fun j => e8 (wx ph p) (w % B32 + j * 12)) by unwrap [wx_if, e8, eF]
        --> a : e < L  ⊢ (long)
        swap_in b (fun j y => letI u := w % B32 + j * 12 + 6; fF y (e8 (wx ph p) u) (qk (u % 33554432 + 2) % 2147483648)) by unwrap [wx_if, e8, eF]
        --> b : rk m s (min f 1) ≤ e  ⊢ (long)
        rw [lng, chs]; delta lv4 itm; unwrap [ite_self]))
      exact k.trans (by unwrap [Nat.mul_add_mod_of_lt a, b, Nat.add_sub_cancel_left, rowF, ite_self, min_self])
    --> a : e < L  ⊢ ph (65536 + (n * L + e)) ≠ 0
    have : n * L + e < (sz m (kset s (min f 1)) + bd m s) * L := by nlinarith only [a, h]
    beta_reduce; generalize n * L + e = i, (sz m (kset s (min f 1)) + bd m s) * L = N at this p
    --> i N : ℕ;  this : i < N
    --> p : ∀ i < N / 8 + 1, min (ph (65536 + min (i * 8 + 0) (N - 1))) (min (ph (65536 + min (i * 8 + 1) (N - 1))) (min (ph (65536 + min (i * 8 + 2) (N - 1))) (min (ph (65536 + min (i * 8 + 3) (N - 1))) (min (ph (65536 + min (i * 8 + 4) (N - 1))) (min (ph (65536 + min (i * 8 + 5) (N - 1))) (min (ph (65536 + min (i * 8 + 6) (N - 1))) (ph (65536 + min (i * 8 + 7) (N - 1))))))))) ≠ 0 ∧ True
    --> ⊢ ph (65536 + i) ≠ 0
    replace p := p (i / 8) (by omega)
    --> p : min (ph (65536 + min (i / 8 * 8 + 0) (N - 1))) (min (ph (65536 + min (i / 8 * 8 + 1) (N - 1))) (min (ph (65536 + min (i / 8 * 8 + 2) (N - 1))) (min (ph (65536 + min (i / 8 * 8 + 3) (N - 1))) (min (ph (65536 + min (i / 8 * 8 + 4) (N - 1))) (min (ph (65536 + min (i / 8 * 8 + 5) (N - 1))) (min (ph (65536 + min (i / 8 * 8 + 6) (N - 1))) (ph (65536 + min (i / 8 * 8 + 7) (N - 1))))))))) ≠ 0 ∧ True
    have k : ∀ k < 8, ph (65536 + min (i / 8 * 8 + k) (N - 1)) ≠ 0 := by simp at p; simp only [Nat.forall_lt_succ_left]; /-> p : ¬ph (65536 + min (i / 8 * 8) (N - 1)) = 0 ∧ ¬ph … = 0 ∧ ¬ph … = 0 ∧ ¬ph … = 0 ∧ ¬ph … = 0 ∧ ¬ph … = 0 ∧ ¬ph … = 0 ∧ ¬ph … = 0  ⊢ (long) -/ simp [p]
    simpa [Nat.div_add_mod', Nat.le_sub_one_of_lt this] using k (i % 8) (by omega)
  have I (n) (e : Pt (kset s (min f 1))) := ph' (65536 + (n * L + e))
  have this (n) (e : Pt (kset s (min f 1))) : (n * L + e) / L = n ∧ (n * L + e) % L = e := (Nat.div_mod_unique (by have := e.2; omega)).2 ⟨by ring, by omega⟩
  have nl {n} (e : Fin n) := e.2.not_ge
  --> nl : ∀ {n : ℕ} (e : Fin n), ¬n ≤ ↑e
  conv at I => enter [n, e, 2]; /-> n : ℕ;  e : Pt (kset s (min f 1))  ⊢ (long) -/ tactic => exact if_neg (by simp [this, rk])
  unwrap [this, bk_if, getB', rk, Nat.add_sub_cancel_left] at I; simp only [← add_assoc 65536] at I
  have z (n : ℕ) : 1 ≤ (n + 64 : ℝ) / 64 := by field_simp; /-> ⊢ 64 ≤ ↑n + 64 -/ simp
  have R (k : Pt (kset s (min f 1))) := (B (gp 0 x • k).1 (by omega)).out (W := fun e => pun m s f * if f = 5 then if k = e then 1 else 0 else Bf s f k x e) E K (z (fer m s f)) (fun e => by
    --> k e : Pt (kset s (min f 1))
    --> ⊢ |sv (ph (65536 + ↑(gp 0 x • k) * L + ↑(gp 0 x • e))) - pun m s f * if f = 5 then if k = e then 1 else 0 else Bf s f k x e| ≤ (↑(fer m s f) + 64) / 64 * ↑(ef 64 ↑(gp 0 x • e))
    simp only [I, nl, if_false, pun, Fin.val_inj, smul_left_cancel_iff]; split
    --> h✝ : f = 5
    --> ⊢ |sv (if k = e then 11529215046068469760 else 9223372036854775808) - 2305843009213693952 * if k = e then 1 else 0| ≤ …
    · split <;> norm_num [sv] <;> positivity
    --> h✝ : ¬f = 5
    --> ⊢ |sv (tapeF dr tk m id (fad m s f (pt m 0 s (orb x)) ↑(gp 0 x • k) + act (fab m s f (pt m 0 s (orb x)) ↑(gp 0 x • k) % 4294967296 + act (fab m s f (pt m 0 s (orb x)) ↑(gp 0 x • k) / 4294967296 + ↑(gp 0 x • e))))) - fnu m s f * Bf s f k x e| ≤ …
    have F : Fm s f _ (kset s (min f 1)) := ⟨by omega, rfl, congrArg _ (by unfold fend; /-> ⊢ (if f = 0 ∨ 5 ≤ f then 0 else 1) = min f 1 -/ split <;> omega)⟩
    --> F : Fm s f (kset s (min f 1)) (kset s (min f 1))
    have := F.get S hγ.1 x (gp 0 x • k) (gp 0 x • e)
    rw [if_neg ‹_›, F.inv, min_eq_left (show f ≤ 5 by omega)] at this; exact this.trans (by simp [ef])) a
  --> R : ∀ (k : Pt (kset s (min f 1))), |sv (ph (65536 + ↑(gp 0 x • k) * L + (sz m (kset s (min f 1)) + sz m (kset s (min f 1)) + ↑a))) - (∑ k_1, Nv (min f 1) x k_1 a * (pun m s f * if f = 5 then if k = k_1 then 1 else 0 else Bf s f k x k_1)) / swg m s (orb x) ↑a| ≤ (↑(fer m s f) + 64) / 64 * ↑(eo m (pge m s (min f 1)) s (orb x) ↑a)
  have R := (B (rk m s (min f 1) + a) (by simp [rk])).out E K (one_le_mul_of_one_le_of_one_le (z (fer m s f)) (z (eo m (pge m s (min f 1)) s (orb x) a)))
    (fun k => le_of_eq_of_le (congrArg (|sv · - _|) ?_) ((R k).trans ?_)) b
  rotate_left
  --> k : Pt (kset s (min f 1))
  --> ⊢ ph (65536 + (rk m s (min f 1) + ↑a) * L + ↑(gp 0 x • k)) = ph (65536 + ↑(gp 0 x • k) * L + (sz m (kset s (min f 1)) + sz m (kset s (min f 1)) + ↑a))
  · rw [I, if_pos (by simp [rk]), Nat.add_sub_cancel_left, bk_eq]; unfold rk; /-> ⊢ 65536 + ↑(gp 0 x • k) * L + … < 65536 + (sz m (kset s (min f 1)) + ↑a) * L + ↑(gp 0 x • k) -/ nlinarith only [l, a.2, (gp 0 x • k).2]
  --> k : Pt (kset s (min f 1))
  --> ⊢ (↑(fer m s f) + 64) / 64 * ↑(eo m (pge m s (min f 1)) s (orb x) ↑a) ≤ (↑(fer m s f) + 64) / 64 * ((↑(eo m (pge m s (min f 1)) s (orb x) ↑a) + 64) / 64) * ↑(ef 64 ↑(gp 0 x • k))
  · simp [ef, mul_assoc]; gcongr; /-> ⊢ ↑(eo m (pge m s (min f 1)) s (orb x) ↑a) ≤ ↑(eo m (pge m s (min f 1)) s (orb x) ↑a) + 64 -/ simp
  --> R : |sv (ph (65536 + (rk m s (min f 1) + ↑a) * L + (… + ↑b))) - (∑ k, Nv (min f 1) x k b * (… / swg m s (orb x) ↑a)) / swg m s (orb x) ↑b| ≤ (↑(fer m s f) + 64) / 64 * ((… + 64) / 64) * ↑(eo m (pge m s (min f 1)) s (orb x) ↑b)
  have k := (h a a.2 b b.2).1; clear * - k R u
  have := swg_pos (sd s) x a; have := swg_pos (sd s) x b
  --> this✝ : 0 < swg m s (orb x) ↑a;  this : 0 < swg m s (orb x) ↑b
  have d (a : ℕ) : (a / 4096 - 1 : ℝ) ≤ (a / 4096 : ℕ) := by linarith! [(div_near (b := 4096) a (by simp)).1]
  rw [← Nat.add_one_le_iff, ← Nat.cast_le (α := ℝ), Nat.cast_add, Nat.cast_add, cast_dist] at k; grw [← d] at k
  --> k : |↑(ph (65536 + (sz m (kset s (min f 1)) + ↑a) * L + (sz m (kset s (min f 1)) + sz m (kset s (min f 1)) + ↑b))) - ↑(pce m s f (orb x) (↑a) (↑b) (pst m s f (orb x) ↑a * pst m s f (orb x) ↑b))| + (↑((fer m s f + 64) * (eo m (pge m s (min f 1)) s (orb x) ↑a + 64) * (eo m (pge m s (min f 1)) s (orb x) ↑b + 64)) / 4096 - 1) + ↑1 ≤ ↑(pst m s f (orb x) ↑a * pst m s f (orb x) ↑b)
  simp only [mul_left_comm _ (pun ..), ← mul_div_assoc, ← sum_div, ← mul_sum, ← Ph.eq_1, sv] at R
  --> R : |↑… - 9223372036854775808 - pun m s f * Ph f x a b / swg m s (orb x) ↑a / swg m s (orb x) ↑b| ≤ (↑(fer m s f) + 64) / 64 * … / 64 * …
  have K {y c w v p q r : ℝ} (_ : 0 < w) (_ : 0 < v) (_ : 0 < p) (h : |p * y / w / v - c| ≤ q * r) : |y - c * w * v / p| ≤ q * w / √p * (r * v / √p) := by
    grw [div_mul_div_comm, Real.mul_self_sqrt (by positivity), mul_mul_mul_comm, ← h]; field_simp; simp (disch := positivity) [abs_div, abs_of_pos]; field_simp; /-> ⊢ |p * y - c * w * v| ≤ |p * y - c * w * v| -/ rfl
  refine K ‹_› ‹_› u ?_
  --> ⊢ |pun m s f * Ph f x a b / swg m s (orb x) ↑a / swg m s (orb x) ↑b - (↑(pce m s f (orb x) (↑a) (↑b) (pst m s f (orb x) ↑a * pst m s f (orb x) ↑b)) - 9223372036854775808)| ≤ ↑(pst m s f (orb x) ↑a) * ↑(pst m s f (orb x) ↑b)
  push_cast at k; clear * - k R; /-> k : … + ((↑(fer m s f) + 64) * (↑(eo m (pge m s (min f 1)) s (orb x) ↑a) + 64) * (↑(eo m (pge m s (min f 1)) s (orb x) ↑b) + 64) / 4096 - 1) + 1 ≤ ↑(pst m s f (orb x) ↑a) * ↑(pst m s f (orb x) ↑b) -/ grind [show 0 ≤ (fer m s f + 64 : ℝ) * (eo m (pge m s (min f 1)) s (orb x) a + 64) by positivity]
end
lemma side_job (h : hi m ≠ 0) (s) [Sd s] {γ} (g : γ < 2) : ∃ _ : Job, sides m s γ tk = 1 := by
  have : s < 2 ∧ m < 6 := ⟨sd s, hm⟩
  have S := FA.top1 (2 * m + s) (by omega)
  --> S : hi ((2 * m + s) / 2) = 0 ∨ ∀ g < 2, sides ((2 * m + s) / 2) ((2 * m + s) % 2) g (sT ((2 * m + s) / 2) ((2 * m + s) % 2) g) = 1
  simp [Nat.mul_add_div, Nat.div_eq_of_lt this.1, Nat.mod_eq_of_lt this.1, h] at S; replace S := S γ (by omega)
  --> S : sides m s γ (sT m s γ) = 1
  obtain ⟨d, p⟩ := Likely.exists FA.likely
  --> d : Chance.Draw;  p : Passes d
  exact ⟨⟨d, _, p, (sides.out S).1, (sides.out S).2.1⟩, S⟩

end Q
end
end

section -- A.Mat

/-! Dense fixed-point matrices, and the Schatten 4-norm. -/
noncomputable section
namespace Q
open Matrix Finset
open scoped Matrix.Norms.L2Operator
 set_option autoImplicit false set_option maxHeartbeats 400000
open Numerics hiding dig ds lay tws
variable [Ok] {s t l κ H : ℕ}
section
variable {I J K : Type} [Fintype I] [Fintype J] [Fintype K] (X Y : Matrix I J ℝ)
def s4 : ℝ := √(fro (X * Xᵀ))
@[simp] lemma s4_pos : 0 ≤ s4 X := Real.sqrt_nonneg _
lemma s4_sq : s4 X ^ 2 = fro (X * Xᵀ) := by simp [s4]
lemma s4_tr : s4 Xᵀ = s4 X := congrArg _ (fro_gram _)
lemma s4_add : s4 (X + Y) ≤ s4 X + s4 Y := le_of_sq (hb := by simp [add_nonneg]) (by
  --> ⊢ s4 (X + Y) ^ 2 ≤ (s4 X + s4 Y) ^ 2
  have this (X Y : Matrix I J ℝ) : fro (X * Yᵀ) ≤ s4 X * s4 Y :=
    le_of_sq (by grw [mul_pow, fro_cross, dot_le, s4_sq, s4_sq, fro_gram, fro_gram]) (by simp [mul_nonneg])
  grw [s4_sq, transpose_add, Matrix.add_mul, Matrix.mul_add, Matrix.mul_add, fro_add, fro_add, fro_add, this, this, this, this]; /-> ⊢ s4 X * s4 X + s4 X * s4 Y + (s4 Y * s4 X + s4 Y * s4 Y) ≤ (s4 X + s4 Y) ^ 2 -/ linarith)
lemma s4_smul {a : ℝ} (h : 0 ≤ a) : s4 (a • X) = a * s4 X := by
  rw [s4, transpose_smul, Matrix.smul_mul, Matrix.mul_smul, smul_smul]; erw [nrm_smul (a * a) (flat (X * Xᵀ))]; /-> ⊢ √(|a * a| * fro(X * Xᵀ)) = a * s4 X -/ simp [s4, h, mul_self_nonneg]
lemma fro_cs (Y : Matrix J K ℝ) : fro (X * Y) ≤ fro X * fro Y := le_of_sq (by
  --> ⊢ fro(X * Y) ^ 2 ≤ (fro X * fro Y) ^ 2
  rw [mul_pow, ← fro_tr Y, fro_sq, fro_sq, fro_sq, sum_mul_sum]; gcongr; /-> i : I;  a✝¹ : i ∈ univ;  j : K;  a✝ : j ∈ univ  ⊢ (X * Y) i j ^ 2 ≤ (∑ j, X i j ^ 2) * ∑ j_1, Yᵀ j j_1 ^ 2 -/ apply sum_mul_sq_le_sq_mul_sq)
lemma s4_le : s4 X ≤ fro X := le_of_sq (by grw [s4_sq, fro_cs, fro_tr, sq])
open MatrixOrder in
lemma s4_mono [DecidableEq J] {R : Matrix J J ℝ} {a e : ℝ} (r : ∀ i j, R i j = R j i) (b : Fintype.card J * e ≤ a)
    (h : ∀ i j, |R i j - (Xᵀ * X) i j - if i = j then a else 0| ≤ e) : ∃ P : Matrix J J ℝ, R = Pᵀ * P ∧ ∀ {K} [Fintype K] (Z : Matrix J K ℝ), s4 (X * Z) ≤ s4 (P * Z) := by
  have p : (R - Xᵀ * X).PosSemidef := .of_dotProduct_mulVec_nonneg (.sub (.ext fun _ _ => r ..) (isHermitian_conjTranspose_mul_self X)) fun u => by
    --> u : J → ℝ  ⊢ 0 ≤ star u ⬝ᵥ (R - Xᵀ * X) *ᵥ u
    trans ∑ i, ∑ j, ((if i = j then a else 0) * (u i * u j) - e / 2 * (u i * u i + u j * u j))
    --> ⊢ 0 ≤ ∑ i, ∑ j, ((if i = j then a else 0) * (u i * u j) - e / 2 * (u i * u i + u j * u j))
    · simp [sum_add_distrib, ← mul_sum]; /-> ⊢ e / 2 * (↑(Fintype.card J) * ∑ x, u x * u x + ↑(Fintype.card J) * ∑ x, u x * u x) ≤ a * ∑ x, u x * u x -/ nlinarith only [b, sum_nonneg (s := univ) fun i _ => mul_self_nonneg (u i)]
    --> ⊢ ∑ i, ∑ j, ((if i = j then a else 0) * (u i * u j) - e / 2 * (u i * u i + u j * u j)) ≤ star u ⬝ᵥ (R - Xᵀ * X) *ᵥ u
    simp only [star_trivial, dotProduct, mulVec, mul_sum]; gcongr 2 with i _ j
    --> i : J;  a✝¹ : i ∈ univ;  j : J;  a✝ : j ∈ univ
    --> ⊢ (if i = j then a else 0) * (u i * u j) - e / 2 * (u i * u i + u j * u j) ≤ u i * ((R - Xᵀ * X) i j * u j)
    obtain ⟨a, b⟩ := abs_le.1 (h i j)
    --> b✝ : ↑(Fintype.card J) * e ≤ a✝²
    --> h : ∀ (i j : J), |R i j - (Xᵀ * X) i j - if i = j then a✝² else 0| ≤ e
    --> a : -e ≤ R i j - (Xᵀ * X) i j - if i = j then a✝² else 0
    --> b : (R i j - (Xᵀ * X) i j - if i = j then a✝² else 0) ≤ e
    --> ⊢ (if i = j then a✝² else 0) * (u i * u j) - e / 2 * (u i * u i + u j * u j) ≤ u i * ((R - Xᵀ * X) i j * u j)
    dsimp; /-> ⊢ … ≤ u i * ((R i j - (Xᵀ * X) i j) * u j) -/ linear_combination (u i + u j) ^ 2 / 4 * a + (u i - u j) ^ 2 / 4 * b
  obtain ⟨W, w : _ = Wᵀ * W⟩ := CStarAlgebra.nonneg_iff_eq_star_mul_self.1 p.nonneg
  --> W : Matrix J J ℝ;  w : R - Xᵀ * X = Wᵀ * W
  obtain ⟨P, q : _ + Xᵀ * X = Pᵀ * P⟩ := CStarAlgebra.nonneg_iff_eq_star_mul_self.1 (p.add (posSemidef_conjTranspose_mul_self X)).nonneg
  --> P : Matrix J J ℝ;  q : R - Xᵀ * X + Xᵀ * X = Pᵀ * P
  refine ⟨P, by simp [← q], fun Z => Real.sqrt_le_sqrt (le_of_sq ?_)⟩
  --> Z : Matrix J K✝ ℝ  ⊢ fro(X * Z * (X * Z)ᵀ) ^ 2 ≤ fro(P * Z * (P * Z)ᵀ) ^ 2
  have : flat ((P * Z)ᵀ * (P * Z)) = flat ((W * Z)ᵀ * (W * Z)) + flat ((X * Z)ᵀ * (X * Z)) :=
    congrArg flat (a₂ := (_ + _ : Matrix ..)) (by rw [w] at q; /-> q : Wᵀ * W + Xᵀ * X = Pᵀ * P  ⊢ (P * Z)ᵀ * (P * Z) = (W * Z)ᵀ * (W * Z) + (X * Z)ᵀ * (X * Z) -/ simpa [Matrix.mul_assoc, Matrix.add_mul, Matrix.mul_add] using congrArg (fun M : Matrix J J ℝ => Zᵀ * M * Z) q.symm)
  rw [fro_gram, fro_gram, ← dot_self, ← dot_self, this]; simp only [dotProduct_add, add_dotProduct, ← fro_cross, ← add_assoc]
  --> ⊢ fro(X * Z * (X * Z)ᵀ) ^ 2 ≤ fro(W * Z * (W * Z)ᵀ) ^ 2 + fro(X * Z * (W * Z)ᵀ) ^ 2 + fro(W * Z * (X * Z)ᵀ) ^ 2 + fro(X * Z * (X * Z)ᵀ) ^ 2
  exact le_add_of_nonneg_left (by positivity)
end
variable {r c v n e a : ℕ} {F A C : ℕ → ℕ} {N D : ℕ → ℕ → ℕ} {K : Subgroup Gp} {y ε : ℝ}
notation "Z59" => 576460752303423488
def Lp (c : ℕ) := (sz m c + 3) / 4 * 4
@[simp] lemma lt_Lp (e : Pt c) : e < Lp c := by unfold Lp; /-> ⊢ ↑e < (sz m c + 3) / 4 * 4 -/ omega
lemma divmod (h : e < l) : (n * l + e) / l = n ∧ (n * l + e) % l = e := (Nat.div_mod_unique (by omega)).2 ⟨by ring, h⟩
def mat (r c : ℕ) (F : ℕ → ℕ) : Matrix (Pt r) (Pt c) ℝ := of fun n e => F (n * Lp c + e) - Z59
def Rg (r c : ℕ) (F : ℕ → ℕ) : Prop := ∀ i < sz m r * Lp c / 4, letI y k := F (i * 4 + k)
  min (min (y 0) (y 1)) (min (y 2) (y 3)) ≠ 0 ∧ max (max (y 0) (y 1)) (max (y 2) (y 3)) < 1152921504606846976
def Tb (r c : ℕ) (F : ℕ → ℕ) : Prop := ∀ n : Pt r, ∀ e < Lp c, letI y := F (n * Lp c + e); y ≠ 0 ∧ y < 1152921504606846976 ∧ (¬ e < sz m c → y = Z59)
lemma Rg.tab {X : ℕ → ℕ} (h : Rg r c F) (k : ∀ i, F i = if i % Lp c < sz m c then X i else Z59) : Tb r c F := fun n e a => by
  --> ⊢ F (↑n * Lp c + e) ≠ 0 ∧ F (↑n * Lp c + e) < 1152921504606846976 ∧ (¬e < sz m c → F (↑n * Lp c + e) = 576460752303423488)
  rw [← and_assoc]; refine ⟨?_, fun b => by rw [k, (divmod a).2, if_neg b]⟩
  --> ⊢ F (↑n * Lp c + e) ≠ 0 ∧ F (↑n * Lp c + e) < 1152921504606846976
  have : n * Lp c + e < sz m r * Lp c ∧ 4 ∣ sz m r * Lp c := ⟨by nlinarith [n.2], .mul_left (dvd_mul_left ..) _⟩
  generalize n * Lp c + e = i at this
  --> i : ℕ;  this : i < sz m r * Lp c ∧ 4 ∣ sz m r * Lp c  ⊢ F i ≠ 0 ∧ F i < 1152921504606846976
  have h := h (i / 4) (by omega); have := i.mod_lt four_pos
  --> h : min (min ((fun k => F (i / 4 * 4 + k)) 0) ((fun k => F (i / 4 * 4 + k)) 1)) (min ((fun k => F (i / 4 * 4 + k)) 2) ((fun k => F (i / 4 * 4 + k)) 3)) ≠ 0 ∧ max (max ((fun k => F (i / 4 * 4 + k)) 0) ((fun k => F (i / 4 * 4 + k)) 1)) (max ((fun k => F (i / 4 * 4 + k)) 2) ((fun k => F (i / 4 * 4 + k)) 3)) < 1152921504606846976
  --> this : i % 4 < 4
  rw [← i.div_add_mod' 4]; simp at h; /-> h : (¬F (i / 4 * 4) = 0 ∧ ¬F (i / 4 * 4 + 1) = 0 ∧ ¬F (i / 4 * 4 + 2) = 0 ∧ ¬F (i / 4 * 4 + 3) = 0) ∧ F (i / 4 * 4) < 1152921504606846976 ∧ F (i / 4 * 4 + 1) < 1152921504606846976 ∧ F (i / 4 * 4 + 2) < 1152921504606846976 ∧ F (i / 4 * 4 + 3) < 1152921504606846976  ⊢ F (i / 4 * 4 + i % 4) ≠ 0 ∧ F (i / 4 * 4 + i % 4) < 1152921504606846976 -/ interval_cases i % 4 <;> simp [h]
def Cp (K : Subgroup Gp) (r c : ℕ) (F : ℕ → ℕ) (N : ℕ → ℕ → ℕ) : Prop := Tb r c F ∧ ∀ (n : Pt r) (e : Pt c), ∃ g ∈ K, F (n * Lp c + e) = N (g • n).1 (g • e).1
def Ga (K : Subgroup Gp) (A : ℕ → ℕ) : Prop := ∀ j, ∃ g ∈ K, ∀ r < 8, ∀ n : Pt r, A ((j * 8 + r) * 16384 + n) = (g • n).1
lemma ga_of (k : A = fun v => if v % 16384 < sz m (v / 16384 % 8) then ap m (v / 16384 % 8) (dgl m s a (v / 131072 % 32)) (v % 16384) else 0)
    (h : ∀ j < 32, ∃ p, ⟨dgl m s a j, p⟩ ∈ K) : Ga K A := fun j => (h (j % 32) (by omega)).elim fun _ h => ⟨_, h, fun r h n => by
  --> ⊢ A ((j * 8 + r) * 16384 + ↑n) = ↑({ val := dgl m s a (j % 32), lt := x✝ } • n)
  have := sz_le h
  --> this : 0 < sz m r ∧ sz m r ≤ 14000
  have : letI v := (j * 8 + r) * 16384 + n; v % 16384 = n ∧ v / 16384 % 8 = r ∧ v / 131072 = j := by omega
  simp only [k, this, n.2, if_true, ← ap_val h]⟩
lemma Rg.sym {J : ℕ → ℕ} (h : Rg r c F) (G : Ga K A) (k : ∀ i, letI n := i / Lp c; letI e := i % Lp c
    letI v := A ((J i * 8 + r) * 16384 + n) * Lp c + A ((J i * 8 + c) * 16384 + e)
    F i = if e < sz m c then if v < i then bk F i v else N n e else Z59) (b : r < 8 ∧ c < 8 := by omega) : Cp K r c F N := ⟨h.tab k, fun n e => by
  --> ⊢ ∃ g ∈ K, F (↑n * Lp c + ↑e) = N ↑(g • n) ↑(g • e)
  induction h : n * Lp c + e using Nat.strong_induction_on generalizing n e with | _ i R
  --> i : ℕ;  R : ∀ m < i, ∀ (n : Pt r) (e : Pt c), ↑n * Lp c + ↑e = m → ∃ g ∈ K, F m = N ↑(g • n) ↑(g • e)
  --> h : ↑n * Lp c + ↑e = i  ⊢ ∃ g ∈ K, F i = N ↑(g • n) ↑(g • e)
  obtain ⟨g, a, G⟩ := G (J i)
  --> g : Gp;  a : g ∈ K;  G : ∀ r < 8, ∀ (n : Pt r), A ((J i * 8 + r) * 16384 + ↑n) = ↑(g • n)
  rw [k]; subst h; simp only [divmod, lt_Lp, G, b, e.2, if_true]; split_ifs with h
  --> R : ∀ m < ↑n * Lp c + ↑e, ∀ (n : Pt r) (e : Pt c), ↑n * Lp c + ↑e = m → ∃ g ∈ K, F m = N ↑(g • n) ↑(g • e)
  --> G : ∀ r_1 < 8, ∀ (n_1 : Pt r_1), A ((J (↑n * Lp c + ↑e) * 8 + r_1) * 16384 + ↑n_1) = ↑(g • n_1)
  --> h : ↑(g • n) * Lp c + ↑(g • e) < ↑n * Lp c + ↑e
  --> ⊢ ∃ g_1 ∈ K, bk F (↑n * Lp c + ↑e) (↑(g • n) * Lp c + ↑(g • e)) = N ↑(g_1 • n) ↑(g_1 • e)
  · obtain ⟨f, b, e⟩ := R _ h _ _ rfl
    --> R : ∀ m < ↑n * Lp c + ↑e✝, ∀ (n : Pt r) (e : Pt c), ↑n * Lp c + ↑e = m → ∃ g ∈ K, F m = N ↑(g • n) ↑(g • e)
    --> G : ∀ r_1 < 8, ∀ (n_1 : Pt r_1), A ((J (↑n * Lp c + ↑e✝) * 8 + r_1) * 16384 + ↑n_1) = ↑(g • n_1)
    --> h : ↑(g • n) * Lp c + ↑(g • e✝) < ↑n * Lp c + ↑e✝;  f : Gp;  b : f ∈ K
    --> e : F (↑(g • n) * Lp c + ↑(g • e✝)) = N ↑(f • g • n) ↑(f • g • e✝)
    --> ⊢ ∃ g_1 ∈ K, bk F (↑n * Lp c + ↑e✝) (↑(g • n) * Lp c + ↑(g • e✝)) = N ↑(g_1 • n) ↑(g_1 • e✝)
    exact ⟨_, mul_mem b a, by rw [bk_eq h, e, mul_smul, mul_smul]⟩
  --> R : ∀ m < ↑n * Lp c + ↑e, ∀ (n : Pt r) (e : Pt c), ↑n * Lp c + ↑e = m → ∃ g ∈ K, F m = N ↑(g • n) ↑(g • e)
  --> G : ∀ r_1 < 8, ∀ (n_1 : Pt r_1), A ((J (↑n * Lp c + ↑e) * 8 + r_1) * 16384 + ↑n_1) = ↑(g • n_1)
  --> h : ¬↑(g • n) * Lp c + ↑(g • e) < ↑n * Lp c + ↑e  ⊢ ∃ g ∈ K, N ↑n ↑e = N ↑(g • n) ↑(g • e)
  · use 1; /-> ⊢ 1 ∈ K ∧ N ↑n ↑e = N ↑(1 • n) ↑(1 • e) -/ simp⟩
def Do (v : ℕ) (A C : ℕ → ℕ) (n e r : ℕ) : Prop := ∃ h : ℕ → ℕ → ℕ, True ∧ r = h 0 (Lp v / 4) - 8646911284551352320 ∧ ∃ f : ℕ → ℕ, (∀ q,
  let B := 1073741824; let Y (A : ℕ → ℕ) n k := A ((n * Lp v + q) % 1099511627776 + k) % 1152921504606846976
  let S (f : ℕ → ℕ → ℕ) := letI F k := f (Y A n k) (Y C e k); F 0 + F 1 + F 2 + F 3
  f q = 10376293541461622789 - S (· + ·) / 2 + S (fun y z => y / B * (z / B)) + S (fun y z => y / B * (z % B) + y % B * (z / B)) / B) ∧ Ch 4 6 f h
def Dt (v : ℕ) (A C : ℕ → ℕ) (D : ℕ → ℕ → ℕ) : Prop := ∀ n e, Do v A C n e (D n e)
lemma Dt.err (d : Dt v A C D) (a : Tb r v A) (b : Tb c v C) (k : r < 8 ∧ c < 8 ∧ v < 8) {n : Pt r} {e : Pt c} (z : D n e ≠ 0) :
    D n e - Z59 - mat r v A n ⬝ᵥ mat c v C e / 2 ^ 60 ∈ Set.Icc 0 (Lp v * 2 : ℝ) := by
  obtain ⟨h, -, E, f, F, H⟩ := d n e
  --> h : ℕ → ℕ → ℕ;  E : D ↑n ↑e = h 0 (Lp v / 4) - 8646911284551352320;  f : ℕ → ℕ;  H : Ch 4 6 f h
  have l : Lp v / 4 * 4 = Lp v ∧ Lp v ≤ 14003 ∧ sz m v ≤ Lp v := by have := sz_le k.2.2; unfold Lp; /-> this : 0 < sz m v ∧ sz m v ≤ 14000  ⊢ (sz m v + 3) / 4 * 4 / 4 * 4 = (sz m v + 3) / 4 * 4 ∧ (sz m v + 3) / 4 * 4 ≤ 14003 ∧ sz m v ≤ (sz m v + 3) / 4 * 4 -/ omega
  have := H.err (q := 0) (n := Lp v / 4) (by have := sz_le k.2.2; omega) (by omega) (by omega)
    (fun j => (A (n * Lp v + j) - Z59) * (C (e * Lp v + j) - Z59) / 2 ^ 60) (show 0 ≤ 8 by simp) fun j h _ => ?_
  --> this : sv (h 0 (Lp v / 4)) - ∑ j ∈ range (Lp v / 4 * 4), (↑(A (↑n * Lp v + j)) - 576460752303423488) * (↑(C (↑e * Lp v + j)) - 576460752303423488) / 2 ^ 60 ∈ Set.Icc (↑(Lp v / 4) * 0) (↑(Lp v / 4) * 8)
  · rw [l.1, ← sum_subset (range_mono l.2.2) fun i p q => by simp [(a n i (mem_range.1 p)).2.2 (mt mem_range.2 q)], ← sum_div, Finset.sum_range] at this
    --> this : sv (h 0 (Lp v / 4)) - (∑ i, (↑(A (↑n * Lp v + ↑i)) - 576460752303423488) * (↑(C (↑e * Lp v + ↑i)) - 576460752303423488)) / 2 ^ 60 ∈ …
    rw [E, Nat.cast_sub (by omega)]; have l := congrArg (Nat.cast (R := ℝ)) l.1; simp [dotProduct, mat, sv, -Nat.cast_inj] at l this ⊢; constructor <;> linarith only [this.1, this.2, l]
  --> E : D ↑n ↑e = h✝ 0 (Lp v / 4) - 8646911284551352320;  H : Ch 4 6 f h✝;  j : ℕ;  h : j < Lp v / 4
  --> x✝ : f (0 + 4 * j) ≠ 0
  --> ⊢ sv (f (0 + 4 * j)) - ∑ i ∈ range 4, (↑(A (↑n * Lp v + (j * 4 + i))) - 576460752303423488) * (↑(C (↑e * Lp v + (j * 4 + i))) - 576460752303423488) / 2 ^ 60 ∈ Set.Icc 0 8
  have p {r} (n : Pt r) (h : r < 8) : (n * Lp v + (0 + 4 * j)) % 1099511627776 = n * Lp v + j * 4 := by
    have := Nat.mul_le_mul (n.2.le.trans (sz_le h).2) l.2.1; /-> this : ↑n * Lp v ≤ 14000 * 14003 -/ omega
  have M {r A} (a : Tb r v A) (n i) (_ : i < 4) := Nat.mod_eq_of_lt (add_assoc (_ * Lp v) .. ▸ (a n (j * 4 + i) (by omega)).2.1)
  --> M : ∀ {r : ℕ} {A : ℕ → ℕ}, Tb r v A → ∀ (n : Pt r), ∀ i < 4, A (↑n * Lp v + j * 4 + i) % 1152921504606846976 = A (↑n * Lp v + j * 4 + i)
  have P (y z : ℕ → ℕ) (h : ∀ i < 4, y i + z i ≤ 2 ^ 61) : letI S (f : ℕ → ℕ) := f 0 + f 1 + f 2 + f 3; letI B := 1073741824
      sv (10376293541461622789 - S (fun i => y i + z i) / 2 + S (fun i => y i / B * (z i / B)) + S (fun i => y i / B * (z i % B) + y i % B * (z i / B)) / B) -
        ∑ i ∈ range 4, (y i - Z59 : ℝ) * (z i - Z59) / 2 ^ 60 ∈ Set.Icc 0 8 := by
    have K {a b c : ℕ} {x : ℝ} (d : ℕ) (p : a ≤ 2 ^ 63) (q : d ≤ 2 ^ 62) (h : x = 2 ^ 60 - a / 2 + b + c / 2 ^ 30 + d / 2 ^ 60) :
        sv (10376293541461622789 - a / 2 + b + c / 1073741824) - x ∈ Set.Icc 0 8 := by
      have := div_near a two_pos; have := div_near (b := 1073741824) c (by simp); have := d.cast_nonneg (α := ℝ)
      --> this✝¹ : ↑(a / 2) - ↑a / ↑2 ∈ Set.Icc (-1) 0
      --> this✝ : ↑(c / 1073741824) - ↑c / ↑1073741824 ∈ Set.Icc (-1) 0;  this : 0 ≤ ↑d
      rw [sv, Nat.cast_add, Nat.cast_add, Nat.cast_sub (by omega)]; rify at q; rename_i i j; clear * - this i j q h; push_cast at *; /-> i : ↑(a / 2) - ↑a / 2 ∈ Set.Icc (-1) 0;  j : ↑(c / 1073741824) - ↑c / 1073741824 ∈ Set.Icc (-1) 0;  q : ↑d ≤ 2 ^ 62  ⊢ 10376293541461622789 - ↑(a / 2) + ↑b + ↑(c / 1073741824) - 9223372036854775808 - x ∈ Set.Icc 0 8 -/ grind
    refine K (∑ i ∈ range 4, y i % 1073741824 * (z i % 1073741824)) ?_ ?_ ?_
    --> ⊢ ((fun f => f 0 + f 1 + f 2 + f 3) fun i => y i + z i) ≤ 2 ^ 63
    · beta_reduce; /-> ⊢ y 0 + z 0 + (y 1 + z 1) + (y 2 + z 2) + (y 3 + z 3) ≤ 2 ^ 63 -/ grw [h 0, h 1, h 2, h 3] <;> simp
    --> ⊢ ∑ i ∈ range 4, y i % 1073741824 * (z i % 1073741824) ≤ 2 ^ 62
    · grw [sum_rl (g := fun _ => 2 ^ 30 * 2 ^ 30) fun _ _ => by gcongr <;> omega]; /-> ⊢ ∑ i ∈ range 4, 2 ^ 30 * 2 ^ 30 ≤ 2 ^ 62 -/ simp
    --> ⊢ … = 2 ^ 60 - ↑((fun f => f 0 + f 1 + f 2 + f 3) fun i => y i + z i) / 2 + ↑((fun f => f 0 + f 1 + f 2 + f 3) fun i => y i / 1073741824 * (z i / 1073741824)) + ↑((fun f => f 0 + f 1 + f 2 + f 3) fun i => y i / 1073741824 * (z i % 1073741824) + y i % 1073741824 * (z i / 1073741824)) / 2 ^ 30 + ↑(∑ i ∈ range 4, y i % 1073741824 * (z i % 1073741824)) / 2 ^ 60
    · simp [cast_div, sum_range_succ]; ring
  simp only [F, p, k, M a, M b, Nat.reduceLT]; simp only [← add_assoc (_ * Lp v)]
  have := P (A <| n * Lp v + j * 4 + ·) (C <| e * Lp v + j * 4 + ·) fun i h => by rw [← M a n i h, ← M b e i h]; clear * -; /-> i : ℕ  ⊢ A (↑n * Lp v + j * 4 + i) % 1152921504606846976 + C (↑e * Lp v + j * 4 + i) % 1152921504606846976 ≤ 2 ^ 61 -/ omega
  with_reducible exact this
def Ap (K : Subgroup Gp) (F : ℕ → ℕ) (X : Matrix (Pt r) (Pt c) ℝ) (y : ℝ) : Prop := Tb r c F ∧ (∀ g ∈ K, Eqw g X X) ∧ ∀ n e, |mat r c F n e - X n e| ≤ y
variable {X : Matrix (Pt r) (Pt v) ℝ} {Y : Matrix (Pt c) (Pt v) ℝ}
lemma Ap.mono (h : Ap K F X y) (k : y ≤ ε) : Ap K F X ε := ⟨h.1, h.2.1, (h.2.2 · · |>.trans k)⟩
lemma Cp.ap (h : Cp K r v F N) (i : ∀ g ∈ K, Eqw g X X) (k : ∀ (n : Pt r) (e : Pt v), N n e ≠ 0 → |N n e - Z59 - X n e| ≤ y) : Ap K F X y := ⟨h.1, i, fun n e => by
  --> ⊢ |mat r v F n e - X n e| ≤ y
  obtain ⟨g, a, b⟩ := h.2 n e
  --> g : Gp;  a : g ∈ K;  b : F (↑n * Lp v + ↑e) = N ↑(g • n) ↑(g • e)
  rw [mat, of_apply, b, ← i g a]; /-> ⊢ |↑(N ↑(g • n) ↑(g • e)) - 576460752303423488 - X (g • n) (g • e)| ≤ y -/ exact k _ _ (b ▸ (h.1 n e (lt_Lp e)).1)⟩
lemma Dt.ap (d : Dt v A C D) (a : Ap K A X y) (b : Ap K C Y y) (k : r < 8 ∧ c < 8 ∧ v < 8) {n : Pt r} {e : Pt c} (z : D n e ≠ 0) :
    |D n e - Z59 - (X * Yᵀ) n e / 2 ^ 60| ≤ perr (Lp v) y := by
  obtain ⟨p, q⟩ := d.err a.1 b.1 k z
  --> p : 0 ≤ ↑(D ↑n ↑e) - 576460752303423488 - mat r v A n ⬝ᵥ mat c v C e / 2 ^ 60
  --> q : ↑(D ↑n ↑e) - 576460752303423488 - mat r v A n ⬝ᵥ mat c v C e / 2 ^ 60 ≤ ↑(Lp v) * 2
  have M {r A} (a : Tb r v A) (n e) : |mat r v A n e| ≤ Z59 := by have := (a n e (lt_Lp e)).2.1; simp [mat, abs_le]; /-> this : A (↑n * Lp v + ↑e) < 1152921504606846976  ⊢ ↑(A (↑n * Lp v + ↑e)) ≤ 576460752303423488 + 576460752303423488 -/ exact mod_cast this.le
  have P {a b c d : ℝ} (p : |a| ≤ Z59) (q : |b| ≤ Z59) (h : |a - c| ≤ y) (k : |b - d| ≤ y) : |a * b - c * d| ≤ 2 ^ 60 * y + y ^ 2 := by
    have := (abs_nonneg _).trans h
    --> this : 0 ≤ y
    grw [show a * b - c * d = a * (b - d) + b * (a - c) - (a - c) * (b - d) by ring, abs_sub, abs_add_le, abs_mul, abs_mul, abs_mul, p, q, h, k]; /-> ⊢ 576460752303423488 * y + 576460752303423488 * y + y * y ≤ 2 ^ 60 * y + y ^ 2 -/ linarith
  grw [abs_sub_le _ (mat r v A n ⬝ᵥ mat c v C e / 2 ^ 60), abs_of_nonneg p, q, ← sub_div, dotProduct, mul_apply, ← sum_sub_distrib, abs_div, abs_sum_le_sum_abs,
    sum_le_card_nsmul _ _ _ fun j _ => by exact P (M a.1 n j) (M b.1 e j) (a.2.2 n j) (b.2.2 e j)]
  --> ⊢ ↑(Lp v) * 2 + #univ • (2 ^ 60 * y + y ^ 2) / |2 ^ 60| ≤ perr (Lp v) y
  have := (abs_nonneg _).trans (a.2.2 n ⟨0, (sz_le k.2.2).1⟩)
  --> this : 0 ≤ y
  grw [card_fin, show sz m v ≤ Lp v by unfold Lp; omega]; simp [perr]; /-> ⊢ ↑(Lp v) * 2 + (↑(Lp v) * (2 ^ 60 * y) + ↑(Lp v) * y ^ 2) / 2 ^ 60 ≤ ↑(Lp v) * (2 + y + y ^ 2 / 1152921504606846976) -/ linarith
lemma Cp.mul (h : Cp K r c F N) (E : N = fun n e => scal Z59 (D n e) Z59 (l + 1)) (d : Dt v A C D) (a : Ap K A X y) (b : Ap K C Y y) (k : r < 8 ∧ c < 8 ∧ v < 8 := by omega) :
    Ap K F (((l + 1 : ℕ) / 2 ^ 60 : ℝ) • (X * Yᵀ)) ((l + 1 : ℕ) * perr (Lp v) y) := by
  refine h.ap (fun g i n e => congrArg (_ * ·) ((sum_gp g _).symm.trans (by simp [a.2.1 g i _ _, b.2.1 g i _ _, mul_apply]))) fun n e z => ?_
  --> n : Pt r;  e : Pt c;  z : N ↑n ↑e ≠ 0
  --> ⊢ |↑(N ↑n ↑e) - 576460752303423488 - ((↑(l + 1) / 2 ^ 60) • (X * Yᵀ)) n e| ≤ ↑(l + 1) * perr (Lp v) y
  subst E; grw [scal_eq z, ← d.ap a b k (n := n) (e := e) fun h => z (by simp [scal, h])]
  --> h : Cp K r c F fun n e => scal 576460752303423488 (D n e) 576460752303423488 (l + 1)
  --> z : (fun n e => scal 576460752303423488 (D n e) 576460752303423488 (l + 1)) ↑n ↑e ≠ 0
  --> ⊢ |↑576460752303423488 + (↑(D ↑n ↑e) - ↑576460752303423488) * ↑(l + 1) - 576460752303423488 - …| ≤ ↑(l + 1) * |↑(D ↑n ↑e) - 576460752303423488 - (X * Yᵀ) n e / 2 ^ 60|
  conv_rhs => rw [← Nat.abs_cast, ← abs_mul]
  --> ⊢ … ≤ |↑(l + 1) * (↑(D ↑n ↑e) - 576460752303423488 - (X * Yᵀ) n e / 2 ^ 60)|
  refine (congrArg _ ?_).le; simp; /-> ⊢ (↑(D ↑n ↑e) - 576460752303423488) * (↑l + 1) - (↑l + 1) / 2 ^ 60 * (X * Yᵀ) n e = (↑l + 1) * … -/ ring
lemma Tb.self (h : Tb r c F) (k : K ≤ Sub H) (E : ∀ j < hn m H, ∀ n < sz m r, ∀ e < sz m c, F (ap m r (hg m H j) n * Lp c + ata (ab m c (hg m H j)) e) = F (n * Lp c + e))
    (b : r < 8 ∧ 4 ≤ c ∧ c < 8 := by omega) : Ap K F (mat r c F) 0 := ⟨h, fun g i n e => sub_ind (k i) (by simp) fun f g j h a R => by
  --> ⊢ mat r c F ((f * g) • n) ((f * g) • e) = mat r c F n e
  rw [← R]; simp only [mat, of_apply, ← E j h _ (g • n).2 _ (g • e).2, a, ap_val b.1, act_val b.2, mul_smul], by simp⟩
lemma Ap.tr (a : Ap K A X y) (h : Rg v r F) (k : F = fun i => if i % Lp r < sz m r then A (i % Lp r * Lp v + i / Lp r) else Z59) : Ap K F Xᵀ y :=
  ⟨h.tab (congrFun k), fun g i _ _ => a.2.1 g i .., fun n e => by simp only [mat, k, of_apply, divmod, lt_Lp, e.2]; /-> ⊢ |↑(if True then A (↑e * Lp v + ↑n) else 576460752303423488) - 576460752303423488 - Xᵀ n e| ≤ y -/ exact a.2.2 e n⟩
lemma Cp.gram {I} [Fintype I] {P : Matrix I (Pt c) ℝ} (h : Cp K c c F N) (E : N = fun n e => D n e / 32) (hy : 0 < y) {B} (eq : B = Pᵀ * P)
    (k : (∀ g ∈ K, Eqw g B B) ∧ ∀ n e : Pt c, |sv (D n e) - y * B n e| ≤ a) {R : ℕ → ℕ → ℕ}
    (R' : R = fun n e => F (n * Lp c + e) + F (e * Lp c + n) + if n = e then sz m c * (a / 16 + 3) else 0) :
    ∃ W : Matrix (Pt c) (Pt c) ℝ, (∀ n e : Pt c, R n e - Z59 = (Wᵀ * W) n e) ∧ ∀ {K} [Fintype K] (Z : Matrix (Pt c) K ℝ), s4 (P * Z) ≤ s4 (W * Z) / (√y / 4) := by
  have A := (h.ap (X := of fun n e => y * B n e / 32 - 2 ^ 58) (y := a / 32 + 1) (fun g i _ _ => by simp [k.1 g i _ _]) fun n e _ => ?_).2.2
  swap; have a := k.2 n e; have b := div_near (b := 32) (D n e) (by simp); subst E; clear * - a b; dsimp [sv] at *; /-> n e : Pt c;  a : |↑(D ↑n ↑e) - 9223372036854775808 - y * B n e| ≤ ↑a✝;  b : ↑(D ↑n ↑e / 32) - ↑(D ↑n ↑e) / 32 ∈ Set.Icc (-1) 0  ⊢ |↑(D ↑n ↑e / 32) - 576460752303423488 - (y * B n e / 32 - 2 ^ 58)| ≤ ↑a✝ / 32 + 1 -/ grind
  --> A : ∀ (n e : Pt c), |mat c c F n e - of (fun n e => y * B n e / 32 - 2 ^ 58) n e| ≤ ↑a / 32 + 1
  obtain ⟨W, a, b⟩ := s4_mono ((√y / 4) • P) (R := of fun n e => R n e - Z59) (a := sz m c * ((a / 16 : ℕ) + 3)) (e := a / 16 + 2) (by simp [R', add_comm, eq_comm])
    (by rw [Fintype.card_fin]; gcongr 1; field_simp; norm_cast; omega) fun i j => by
    --> i j : Pt c
    --> ⊢ |of (fun n e => ↑(R ↑n ↑e) - 576460752303423488) i j - (((√y / 4) • P)ᵀ * (√y / 4) • P) i j - if i = j then ↑(sz m c) * (↑(a / 16) + 3) else 0| ≤ ↑a / 16 + 2
    have p := A i j; have q := A j i; have : B j i = B i j := by simp [eq, mul_apply, mul_comm]
    --> p : |mat c c F i j - of (fun n e => y * B n e / 32 - 2 ^ 58) i j| ≤ ↑a / 32 + 1
    --> q : |mat c c F j i - of (fun n e => y * B n e / 32 - 2 ^ 58) j i| ≤ ↑a / 32 + 1
    simp [R', ← eq, mat, ← mul_assoc, div_mul_div_comm, hy.le, this, Fin.val_inj] at p q ⊢; rw [abs_le] at p q ⊢; constructor <;> linarith only [p.1, p.2, q.1, q.2]
  --> k : (∀ g ∈ K, Eqw g B B) ∧ ∀ (n e : Pt c), |sv (D ↑n ↑e) - y * B n e| ≤ ↑a✝
  --> R' : R = fun n e => F (n * Lp c + e) + F (e * Lp c + n) + if n = e then sz m c * (a✝ / 16 + 3) else 0
  --> A : ∀ (n e : Pt c), |mat c c F n e - of (fun n e => y * B n e / 32 - 2 ^ 58) n e| ≤ ↑a✝ / 32 + 1
  --> W : Matrix (Pt c) (Pt c) ℝ;  a : (of fun n e => ↑(R ↑n ↑e) - 576460752303423488) = Wᵀ * W
  --> b : ∀ {K : Type} [inst : Fintype K] (Z : Matrix (Pt c) K ℝ), s4 ((√y / 4) • P * Z) ≤ s4 (W * Z)
  exact ⟨W, fun n e => congr($a n e), fun Z => by grw [← b, Matrix.smul_mul, s4_smul, mul_div_cancel_left₀] <;> positivity⟩

end Q
end
end

section -- A.Dense

/-! The dense checks: a corner's residual, and the classical part of a strip. -/
noncomputable section
namespace Q
open Matrix Finset
open scoped Matrix.Norms.L2Operator
 set_option autoImplicit false set_option maxHeartbeats 400000
open Numerics hiding dig ds lay tws
variable [Ok] {s t l κ H : ℕ}
lemma Lp_eq : (sz m κ + 3) / 4 * 4 = Lp κ := by rw [Lp]
macro "dots" : tactic => `(tactic| and_intros <;> (
  intro n e; beta_reduce; pull r1 r2 h0; have a : Ch 4 0 (h0 · 0) h0 := .base fun _ _ => rfl
  clear_value (e : h0 = _); level b a; level c b; level k c; (iterate 3 level k k)
  pull go
  exact ⟨go, trivial, by rw [Lp], (h0 · 0), fun q => by unwrap [e, Lp], a.go b c k⟩))
lemma dense_fin {I J K L} [Fintype I] [Fintype J] [Fintype K] [Fintype L] {P : Matrix K I ℝ} {R : Matrix L J ℝ} {V D : Matrix I I ℝ} {W E : Matrix J J ℝ}
    {X Y Z : Matrix I J ℝ} {a b p q ν d ε T B C G i j : ℝ} (c : (1 / G) • (D * Z * E) = X) (x : ∀ n e, |X n e - ((ν / d) • Y) n e| ≤ ε)
    (v : ∀ {K} [Fintype K] (Z : Matrix I K ℝ), s4 (P * Z) ≤ s4 (V * Z) / (p / 4)) (w : ∀ {K} [Fintype K] (Z : Matrix J K ℝ), s4 (R * Z) ≤ s4 (W * Z) / (q / 4))
    (t : letI M := (b / 2 ^ 60) • ((a / 2 ^ 60) • (D * (Vᵀ * V) * D * Zᵀᵀ) * ((a / 2 ^ 60) • (Z * (E * (Wᵀ * W) * E)ᵀ))ᵀ); ∑ k, (M * Mᵀᵀ) k k / 2 ^ 60 ≤ T)
    (e : 0 ≤ ε) (h : Dᵀ = D ∧ Eᵀ = E ∧ 0 < a ∧ 0 < b ∧ 0 < p ∧ 0 < q ∧ 0 < ν ∧ 0 < d ∧ 0 < G ∧ 2 ^ 60 = B ∧ C = B ^ 3 ∧ i = Fintype.card I ∧ j = Fintype.card J) :
    s4 (P * Y * Rᵀ) ≤ (√(√(T * B) * C / (b * a ^ 2)) / G + √(∑ k, (Vᵀ * V) k k) * (√(i * j) * ε) * √(∑ k, (Wᵀ * W) k k)) * 16 * d / (p * q * ν) := by
  obtain ⟨f, g, _, _, _, _, _, _, _, h, rfl, i', j'⟩ := h
  --> f : Dᵀ = D;  g : Eᵀ = E;  left✝⁶ : 0 < a;  left✝⁵ : 0 < b;  left✝⁴ : 0 < p;  left✝³ : 0 < q
  --> left✝² : 0 < ν;  left✝¹ : 0 < d;  left✝ : 0 < G;  h : 2 ^ 60 = B;  i' : i = ↑(Fintype.card I)
  --> j' : j = ↑(Fintype.card J)
  --> ⊢ s4 (P * Y * Rᵀ) ≤ (√(√(T * B) * B ^ 3 / (b * a ^ 2)) / G + …) * 16 * d / (p * q * ν)
  have : 0 < B := h ▸ by positivity
  have u {I} [Fintype I] (V : Matrix I I ℝ) : √(∑ k, (Vᵀ * V) k k) = fro V := (congrArg _ (fro_trace Vᵀ).symm).trans (by simp [fro_tr])
  have e : fro ((ν / d) • Y - X) ≤ √(i * j) * ε := le_of_sq (by
    --> ⊢ fro((ν / d) • Y - X) ^ 2 ≤ (√(i * j) * ε) ^ 2
    grw [fro_sq, sum_le_sum fun n _ => sum_le_sum (g := fun _ => ε ^ 2) fun e _ => by grw [← x n e, abs_sub_comm, sq_abs]; rfl]; /-> ⊢ ∑ i, ∑ i, ε ^ 2 ≤ (√(i * j) * ε) ^ 2 -/ simp [i', j', mul_pow, mul_assoc])
  have k := (s4_add (V * X * Wᵀ) (V * ((ν / d) • Y - X) * Wᵀ)).trans (add_le_add le_rfl (s4_le _))
  --> k : s4 (V * X * Wᵀ + V * ((ν / d) • Y - X) * Wᵀ) ≤ s4 (V * X * Wᵀ) + fro(V * ((ν / d) • Y - X) * Wᵀ)
  grw [fro_cs, fro_cs, e, ← Matrix.add_mul, ← Matrix.mul_add, add_sub_cancel, ← c] at k
  --> k : s4 (V * (ν / d) • Y * Wᵀ) ≤ s4 (V * (1 / G) • (D * Z * E) * Wᵀ) + fro V * (√(i * j) * ε) * fro Wᵀ
  simp (disch := positivity) only [Matrix.mul_smul, Matrix.smul_mul, s4_smul] at k
  --> k : ν / d * s4 (V * Y * Wᵀ) ≤ 1 / G * s4 (V * (D * Z * E) * Wᵀ) + fro V * (√(i * j) * ε) * fro Wᵀ
  replace t : (s4 (V * (D * Z * E) * Wᵀ) ^ 2 * (b * a ^ 2) / B ^ 3) ^ 2 / B ≤ T := t.trans_eq' (by
    --> ⊢ ∑ k, ((b / 2 ^ 60) • ((a / 2 ^ 60) • (D * (Vᵀ * V) * D * Zᵀᵀ) * ((a / 2 ^ 60) • (Z * (E * (Wᵀ * W) * E)ᵀ))ᵀ) * ((b / 2 ^ 60) • ((a / 2 ^ 60) • (D * (Vᵀ * V) * D * Zᵀᵀ) * ((a / 2 ^ 60) • (Z * (E * (Wᵀ * W) * E)ᵀ))ᵀ))ᵀᵀ) k k / 2 ^ 60 = (s4 (V * (D * Z * E) * Wᵀ) ^ 2 * (b * a ^ 2) / B ^ 3) ^ 2 / B
    simp only [h, mul_pow, div_pow, s4_sq, fro_trace, transpose_mul, transpose_transpose, transpose_smul, Matrix.mul_assoc, Matrix.mul_smul, Matrix.smul_mul, Matrix.smul_apply,
      smul_eq_mul, ← sum_div, ← mul_sum, show ∀ M : Matrix I I ℝ, ∑ k, M k k = M.trace from fun _ => rfl]
    --> ⊢ b / B * (a / B * (a / B * (b / B * (a / B * (a / B * (D * (Vᵀ * (V * (D * (Z * (E * (Wᵀ * (W * (E * (Zᵀ * (D * (Vᵀ * (V * (D * (Z * (E * (Wᵀ * (W * (E * Zᵀ))))))))))))))))))).trace))))) / B = (V * (D * (Z * (E * (Wᵀ * (W * (Eᵀ * (Zᵀ * (Dᵀ * (Vᵀ * (V * (D * (Z * (E * (Wᵀ * (W * (Eᵀ * (Zᵀ * (Dᵀ * Vᵀ))))))))))))))))))).trace * (b ^ 2 * (a ^ 2) ^ 2) / (B ^ 3) ^ 2 / B
    rw [trace_mul_comm D, Matrix.mul_assoc, trace_mul_comm Vᵀ]; simp only [Matrix.mul_assoc, f, g]; /-> ⊢ b / B * (a / B * (a / B * (b / B * (a / B * (a / B * (V * (D * (Z * (E * (Wᵀ * (W * (E * (Zᵀ * (D * (Vᵀ * (V * (D * (Z * (E * (Wᵀ * (W * (E * (Zᵀ * (D * Vᵀ))))))))))))))))))).trace))))) / B = (V * (D * (Z * (E * (Wᵀ * (W * (E * (Zᵀ * (D * (Vᵀ * (V * (D * (Z * (E * (Wᵀ * (W * (E * (Zᵀ * (D * Vᵀ))))))))))))))))))).trace * (b ^ 2 * (a ^ 2) ^ 2) / (B ^ 3) ^ 2 / B -/ ring)
  have w := w (V * Y)ᵀ; rw [← s4_tr, ← s4_tr (W * _)] at w; simp at w
  --> w : s4 (V * Y * Rᵀ) ≤ s4 (V * Y * Wᵀ) / (q / 4)
  grw [← t, u, u, Matrix.mul_assoc, v, ← Matrix.mul_assoc, w, (le_div_iff₀' (by positivity)).2 k]
  --> ⊢ (1 / G * s4 (V * (D * Z * E) * Wᵀ) + fro V * (√(i * j) * ε) * fro Wᵀ) / (ν / d) / (q / 4) / (p / 4) ≤ (√(√((s4 (V * (D * Z * E) * Wᵀ) ^ 2 * (b * a ^ 2) / B ^ 3) ^ 2 / B * B) * B ^ 3 / (b * a ^ 2)) / G + fro V * (√(i * j) * ε) * fro W) * 16 * d / (p * q * ν)
  rw [div_mul_cancel₀, Real.sqrt_sq, div_mul_cancel₀, mul_div_cancel_right₀, Real.sqrt_sq (s4_pos _), fro_tr]; /-> ⊢ (1 / G * s4 (V * (D * Z * E) * Wᵀ) + fro V * (√(i * j) * ε) * fro W) / (ν / d) / (q / 4) / (p / 4) ≤ (s4 (V * (D * Z * E) * Wᵀ) / G + fro V * (√(i * j) * ε) * fro W) * 16 * d / (p * q * ν) -/ exact le_of_eq (by field_simp; /-> ⊢ (s4 (V * (D * Z * E) * Wᵀ) + G * fro V * √(i * j) * ε * fro W) * 4 ^ 2 = (s4 (V * (D * Z * E) * Wᵀ) + G * fro V * √(i * j) * ε * fro W) * 16 -/ ring)
  --> ⊢ b * a ^ 2 ≠ 0
  all_goals positivity
def Bm (f κ μ : ℕ) (x : Pt s) : Matrix (Pt κ) (Pt μ) ℝ := of (Bf s f · x ·)
def Ym (x : Pt s) : Matrix (Pt (kset s 1)) (Pt 4) ℝ := of fun n e => sgn m (kset s 1) n * sgn m 4 e * (Bf s 6 n x e - Bf s 5 n x e)
variable [Sd s]
lemma enz : En s 1 (kset s 1) := ⟨sd s, by simp⟩
instance : NeZero (bd m s) := ⟨(bd_pos (sd s)).ne'⟩
abbrev Γz (s : ℕ) := Γ 1 (kset s 1) s s
lemma cl_inv (g : Gp) : Eqw g (cl (Γz s)) (cl (Γz s)) := fun x y => (sum_gp g _).symm.trans (by simp [Nv_top enz _ _ _ (Fin.val_zero _), sgn_smul enz, cl, Γ])
variable [Job]
lemma dense_ok (S : sides m s 0 tk = 1) (h2 : hi m = 2) (x : Pt s) {I J} [Fintype I] [Fintype J] {P : Matrix I _ ℝ} {R : Matrix J _ ℝ}
    (p : Bm 1 (kset s 1) _ (gp 0 x • x) = Pᵀ * P) (q : Bm 0 4 _ (gp 0 x • x) = Rᵀ * R) : s4 (P * Ym (gp 0 x • x) * Rᵀ) ≤ dl m s (orb x) := by
  have o := orb_lt (sd s) x
  --> o : orb x < ln m 0 s
  have h := (((sd_job S two_pos).2 _ o).2.resolve_left (by omega)).resolve_left zero_ne_one
  --> h : denseF dr tk m (tapeF dr tk m id) s (orb x) = 1
  obtain ⟨d0, ν, i, -, G⟩ := sd_ok S
  --> d0 : 0 < dv m s;  ν : ∀ f < 6, 0 < fnu m s f
  --> i : ∀ l < 2, kout m 64 64 (pge m s l) s l = 1 ∧ ∀ k < rk m s l, isc m (kset s l) k * (16384 / isc m (kset s l) k) = 16384
  --> G : ∀ j < 32, dgl m s 128 j < nG m ∧ ∀ o < ln m 0 s, dgl m s o j < nG m ∧ 0 < dep m (stb m s o) (dgl m s o j) ∧ ap m s (dgl m s o j) (pt m 0 s o) = pt m 0 s o
  have z := (@enz _ s _).lt
  --> z : 4 ≤ kset s 1 ∧ kset s 1 < 8
  have U (f) (γ : half f = 0) (κ μ) (F : Fm s f κ μ) := And.intro (b := _) (show ∀ g ∈ Sub (stb m s (orb x)) ⊓ MulAction.stabilizer _ (gp 0 x • x), Eqw g (Bm f κ μ (gp 0 x • x)) (Bm f κ μ (gp 0 x • x)) from
    fun g h _ _ => (congrArg (Bf s f _ · _) h.2.symm).trans (F.inv g ..)) (F.get S γ x)
  peel_lets h ga move hint newGz newG4 newGx rawz raw4 Bz B4 Xs Xt dotMp newMp dotMq newMq dotMm newMm Mt dotMt
  --> ga : ℕ → ℕ
  --> ga' : ga = fun v => if v % 16384 < sz m (v / 16384 % 8) then ap m (v / 16384 % 8) (dgl m s (orb x) (v / 131072 % 32)) (v % 16384) else 0
  --> move : ℕ → ℕ → ℕ → ℕ → ℕ;  hint : ℕ → ℕ
  --> hint' : hint = fun v => if v % 16384 < sz m (v / 16384) then move (v / 16384) 7 (v % 16384) 0 else 0
  --> newGz : ℕ → ℕ → ℕ;  Gz : ℕ → ℕ;  newG4 : ℕ → ℕ → ℕ;  G4 : ℕ → ℕ;  newGx : ℕ → ℕ → ℕ;  Gx : ℕ → ℕ
  --> rawz raw4 : ℕ → ℕ → ℕ;  Bz B4 Xs Xt : ℕ → ℕ
  --> Xt' : Xt = fun i => have o297 := 0 - 0; have n := i / ((sz m (kset s 1) + 3) / 4 * 4); have e := i % ((sz m (kset s 1) + 3) / 4 * 4); have l296 := fun pp => if o297 = 296 ∧ pp = 2 ∧ ZZ pp = 3 ∧ ZZ o297 = 5 then ZZ (ZZ (ZZ (ZZ (ZZ (ZZ (ZZ (ZZ (ZZ (ZZ (ZZ pp)))))))))) else Xs pp; if e < sz m (kset s 1) then l296 (e * ((sz m 4 + 3) / 4 * 4) + n) else 576460752303423488
  --> dotMp newMp : ℕ → ℕ → ℕ
  --> newMp' : newMp = fun n e => scal 576460752303423488 (dotMp n e) 576460752303423488 (dam m s (orb x) 0 + 1)
  --> Mp : ℕ → ℕ;  dotMq newMq : ℕ → ℕ → ℕ
  --> newMq' : newMq = fun n e => scal 576460752303423488 (dotMq n e) 576460752303423488 (dam m s (orb x) 0 + 1)
  --> Mq : ℕ → ℕ;  dotMm newMm : ℕ → ℕ → ℕ
  --> newMm' : newMm = fun n e => scal 576460752303423488 (dotMm n e) 576460752303423488 (dam m s (orb x) 1 + 1)
  --> Mm Mt : ℕ → ℕ
  --> Mt' : Mt = fun i => have o367 := 0 - 0; have n := i / ((sz m (kset s 1) + 3) / 4 * 4); have e := i % ((sz m (kset s 1) + 3) / 4 * 4); have l366 := fun pp => if o367 = 366 ∧ pp = 2 ∧ ZZ pp = 3 ∧ ZZ o367 = 5 then ZZ (ZZ (ZZ (ZZ (ZZ (ZZ (ZZ (ZZ (ZZ (ZZ (ZZ pp)))))))))) else Mm pp; if e < sz m (kset s 1) then l366 (e * ((sz m (kset s 1) + 3) / 4 * 4) + n) else 576460752303423488
  --> dotMt : ℕ → ℕ → ℕ
  obtain ⟨d1, d2, d3, d4⟩ : Dt (kset s 1) Bz Xt dotMp ∧ Dt 4 Xs B4 dotMq ∧ Dt 4 Mp Mq dotMm ∧ Dt (kset s 1) Mm Mt dotMt := by rw [dotMp', dotMq', dotMm', dotMt']; clear * -; dots
  unwrap [ite1, and_true, bk_if, Lp_eq] at h newGz' newG4' newGx' Gz' G4' Gx' rawz' raw4' Bz' B4' Xs' Xt' Mp' Mq' Mm' Mt'
  --> newGz' : newGz = fun n e => tapeF dr tk m id (fad m s 1 (pt m 0 s (orb x)) n + act (fab m s 1 (pt m 0 s (orb x)) n % 4294967296 + act (fab m s 1 (pt m 0 s (orb x)) n / 4294967296 + e))) / 32
  --> newG4' : newG4 = fun n e => tapeF dr tk m id (fad m s 0 (pt m 0 s (orb x)) n + act (fab m s 0 (pt m 0 s (orb x)) n % 4294967296 + act (fab m s 0 (pt m 0 s (orb x)) n / 4294967296 + e))) / 32
  --> rawz' : rawz = fun n e => Gz (n * Lp (kset s 1) + e) + Gz (e * Lp (kset s 1) + n) + if n = e then sz m (kset s 1) * (fer m s 1 / 16 + 3) else 0
  --> raw4' : raw4 = fun n e => G4 (n * Lp 4 + e) + G4 (e * Lp 4 + n) + if n = e then sz m 4 * (fer m s 0 / 16 + 3) else 0
  --> Bz' : Bz = fun i => if i % Lp (kset s 1) < sz m (kset s 1) then scal 576460752303423488 (rawz (i / Lp (kset s 1)) (i % Lp (kset s 1))) 576460752303423488 (isc m (kset s 1) (i / Lp (kset s 1)) * isc m (kset s 1) (i % Lp (kset s 1))) else 576460752303423488
  --> B4' : B4 = fun i => if i % Lp 4 < sz m 4 then scal 576460752303423488 (raw4 (i / Lp 4) (i % Lp 4)) 576460752303423488 (isc m 4 (i / Lp 4) * isc m 4 (i % Lp 4)) else 576460752303423488
  --> Xs' : Xs = fun i => if i % Lp 4 < sz m 4 then scal 576460752303423488 (Gx (i / Lp 4 * Lp 4 + i % Lp 4)) 576460752303423488 (16384 / isc m (kset s 1) (i / Lp 4) * (16384 / isc m 4 (i % Lp 4))) else 576460752303423488
  --> Xt' : Xt = fun i => if i % Lp (kset s 1) < sz m (kset s 1) then Xs (i % Lp (kset s 1) * Lp 4 + i / Lp (kset s 1)) else 576460752303423488
  --> Mt' : Mt = fun i => if i % Lp (kset s 1) < sz m (kset s 1) then Mm (i % Lp (kset s 1) * Lp (kset s 1) + i / Lp (kset s 1)) else 576460752303423488
  obtain ⟨r0 : Rg .., r1 : Rg .., r2 : Rg .., r3 : Rg .., r4 : Rg .., r5 : Rg .., r6, r7 : Rg .., r8 : Rg .., r9 : Rg .., r10, e3, e4, e5, nz, h⟩ := h
  --> r0 : Rg (kset s 1) (kset s 1) Gz;  r1 : Rg 4 4 G4;  r2 : Rg (kset s 1) 4 Gx
  --> r3 : Rg (kset s 1) (kset s 1) Bz;  r4 : Rg 4 4 B4;  r5 : Rg (kset s 1) 4 Xs
  --> r6 : ∀ i < sz m 4 * Lp (kset s 1) / 4, min (min (Xt (i * 4 + 0)) (Xt (i * 4 + 1))) (min (Xt (i * 4 + 2)) (Xt (i * 4 + 3))) ≠ 0 ∧ max (max (Xt (i * 4 + 0)) (Xt (i * 4 + 1))) (max (Xt (i * 4 + 2)) (Xt (i * 4 + 3))) < 1152921504606846976
  --> r7 : Rg (kset s 1) 4 Mp;  r8 : Rg (kset s 1) 4 Mq;  r9 : Rg (kset s 1) (kset s 1) Mm
  --> r10 : ∀ i < sz m (kset s 1) * Lp (kset s 1) / 4, min (min (Mt (i * 4 + 0)) (Mt (i * 4 + 1))) (min (Mt (i * 4 + 2)) (Mt (i * 4 + 3))) ≠ 0 ∧ max (max (Mt (i * 4 + 0)) (Mt (i * 4 + 1))) (max (Mt (i * 4 + 2)) (Mt (i * 4 + 3))) < 1152921504606846976
  --> e3 : ∀ j < hn m (stb m s (orb x)), ∀ n < sz m (kset s 1), ∀ e < sz m (kset s 1), Bz (ap m (kset s 1) (hg m (stb m s (orb x)) j) n * Lp (kset s 1) + act (ab m (kset s 1) (hg m (stb m s (orb x)) j) % 4294967296 + act (ab m (kset s 1) (hg m (stb m s (orb x)) j) / 4294967296 + e))) = Bz (n * Lp (kset s 1) + e)
  --> e4 : ∀ j < hn m (stb m s (orb x)), ∀ n < sz m 4, ∀ e < sz m 4, B4 (ap m 4 (hg m (stb m s (orb x)) j) n * Lp 4 + act (ab m 4 (hg m (stb m s (orb x)) j) % 4294967296 + act (ab m 4 (hg m (stb m s (orb x)) j) / 4294967296 + e))) = B4 (n * Lp 4 + e)
  --> e5 : ∀ j < hn m (stb m s (orb x)), ∀ n < sz m (kset s 1), ∀ e < sz m 4, Xs (ap m (kset s 1) (hg m (stb m s (orb x)) j) n * Lp 4 + act (ab m 4 (hg m (stb m s (orb x)) j) % 4294967296 + act (ab m 4 (hg m (stb m s (orb x)) j) / 4294967296 + e))) = Xs (n * Lp 4 + e)
  --> nz : ∀ k < sz m (kset s 1), dotMt k k ≠ 0
  have G := ga_of (K := Sub (stb m s (orb x)) ⊓ MulAction.stabilizer _ (gp 0 x • x)) ga' fun j h =>
    have ⟨a, b, c⟩ := (G j h).2 _ o
    ⟨a, (mem_sub ((FA.grp5 m hm s (sd s)).2 _ o).1).2 b, Fin.ext (by rwa [← ap_val (sd s), ← ((ls0 s (sd s)).at x).pt])⟩
  --> G : Ga (Sub (stb m s (orb x)) ⊓ MulAction.stabilizer Gp (gp 0 x • x)) ga
  obtain ⟨V, v, v'⟩ := (r0.sym G Gz').gram newGz' (ν 1 (by simp)) p (U 1 rfl _ _ ⟨by simp, rfl, rfl⟩) rawz'
  --> V : Matrix (Pt (kset s 1)) (Pt (kset s 1)) ℝ
  --> v : ∀ (n e : Pt (kset s 1)), ↑(rawz ↑n ↑e) - 576460752303423488 = (Vᵀ * V) n e
  --> v' : ∀ {K : Type} [inst : Fintype K] (Z : Matrix (Pt (kset s 1)) K ℝ), s4 (P * Z) ≤ s4 (V * Z) / (√(fnu m s 1) / 4)
  obtain ⟨W, w, w'⟩ := (r1.sym G G4').gram newG4' (ν 0 (by simp)) q (U 0 rfl 4 4 ⟨by simp, rfl, rfl⟩) raw4'
  --> W : Matrix (Pt 4) (Pt 4) ℝ;  w : ∀ (n e : Pt 4), ↑(raw4 ↑n ↑e) - 576460752303423488 = (Wᵀ * W) n e
  --> w' : ∀ {K : Type} [inst : Fintype K] (Z : Matrix (Pt 4) K ℝ), s4 (R * Z) ≤ s4 (W * Z) / (√(fnu m s 0) / 4)
  have u5 := U 5 rfl _ 4 ⟨by simp, rfl, rfl⟩; have u6 := U 6 rfl _ 4 ⟨by simp, rfl, rfl⟩; simp only [↓reduceIte, Nat.reduceEqDiff] at u5 u6
  --> u6 : (∀ g ∈ Sub (stb m s (orb x)) ⊓ MulAction.stabilizer Gp (gp 0 x • x), Eqw g (Bm 6 (kset s (min 6 1)) 4 (gp 0 x • x)) (Bm 6 (kset s (min 6 1)) 4 (gp 0 x • x))) ∧ ∀ (k : Pt (kset s (min 6 1))) (e : Pt 4), |sv (tape (fad m s 6 (pt m 0 s (orb x)) ↑k + act (fab m s 6 (pt m 0 s (orb x)) ↑k % 4294967296 + act (fab m s 6 (pt m 0 s (orb x)) ↑k / 4294967296 + ↑e)))) - fnu m s (min 6 5) * Bf s 6 k (gp 0 x • x) e| ≤ ↑(fer m s 6)
  have X := (r2.sym G Gx').ap (X := (fnu m s 5 / dv m s) • Ym (gp 0 x • x)) (y := (fer m s 5 + fer m s 6) / dv m s + 2)
    (fun g i n e => congr(_ * ($(sgn_smul enz g n) * $(sgn_smul (s := s) ⟨sd s, two_pos, rfl⟩ g e) * ($(u6.1 g i n e) - $(u5.1 g i n e))))) fun n e => by
    --> n : Pt (kset s 1);  e : Pt 4
    --> ⊢ newGx ↑n ↑e ≠ 0 → |↑(newGx ↑n ↑e) - 576460752303423488 - ((fnu m s 5 / ↑(dv m s)) • Ym (gp 0 x • x)) n e| ≤ (↑(fer m s 5) + ↑(fer m s 6)) / ↑(dv m s) + 2
    have K {a b : ℕ} {y c d p q : ℝ} (h : y * y = 1) (e : |sv a - c| ≤ p) (f : |sv b - d| ≤ q) : letI v := sdif y (a / dv m s) (b / dv m s)
        v ≠ 0 → |v - Z59 - y * (c - d) / dv m s| ≤ (q + p) / dv m s + 2 := by
      have i := div_near a d0; have j := div_near b d0
      --> i : ↑(a / dv m s) - ↑a / ↑(dv m s) ∈ Set.Icc (-1) 0
      --> j : ↑(b / dv m s) - ↑b / ↑(dv m s) ∈ Set.Icc (-1) 0
      grw [← e, ← f, ← abs_sub (sv b - d), ← Nat.abs_cast (R := ℝ) (dv m s), ← abs_div, Nat.abs_cast]; clear * - i j h
      --> ⊢ … → … ≤ |(sv b - d - (sv a - c)) / ↑(dv m s)| + 2
      obtain rfl | rfl := mul_self_eq_one_iff.1 h <;> norm_num [sdif, sv] <;> intro z <;> rw [Nat.cast_sub (by omega)] <;> push_cast <;> grind
    rw [newGx']; refine fun z => le_of_eq_of_le (congrArg abs (congrArg _ ?_)) (K (by rw [mul_mul_mul_comm]; simp) (u6.2 n e) (u5.2 n e) z)
    --> ⊢ … = sgn m (kset s 1) ↑n * sgn m 4 ↑e * (fnu m s (min 6 5) * Bf s 6 n (gp 0 x • x) e - fnu m s (min 5 5) * Bf s 5 n (gp 0 x • x) e) / ↑(dv m s)
    simp [Ym]; /-> ⊢ fnu m s 5 / ↑(dv m s) * (sgn m (kset s 1) ↑n * sgn m 4 ↑e * (Bf s 6 n (gp 0 x • x) e - Bf s 5 n (gp 0 x • x) e)) = sgn m (kset s 1) ↑n * sgn m 4 ↑e * (fnu m s 5 * Bf s 6 n (gp 0 x • x) e - fnu m s 5 * Bf s 5 n (gp 0 x • x) e) / ↑(dv m s) -/ ring
  --> X : Ap (Sub (stb m s (orb x)) ⊓ MulAction.stabilizer Gp (gp 0 x • x)) Gx ((fnu m s 5 / ↑(dv m s)) • Ym (gp 0 x • x)) ((↑(fer m s 5) + ↑(fer m s 6)) / ↑(dv m s) + 2)
  have a := (r3.tab (congrFun Bz')).self (K := Sub (stb m s (orb x)) ⊓ MulAction.stabilizer _ (gp 0 x • x)) inf_le_left e3
  --> a : Ap (Sub (stb m s (orb x)) ⊓ MulAction.stabilizer Gp (gp 0 x • x)) Bz (mat (kset s 1) (kset s 1) Bz) 0
  have b {K} (k : K ≤ _) := (r4.tab (congrFun B4')).self k e4; have c {K} (k : K ≤ _) := (r5.tab (congrFun Xs')).self k e5
  --> b : ∀ {K : Subgroup Gp}, K ≤ Sub (stb m s (orb x)) → Ap K B4 (mat 4 4 B4) 0
  --> c : ∀ {K : Subgroup Gp}, K ≤ Sub (stb m s (orb x)) → Ap K Xs (mat (kset s 1) 4 Xs) 0
  have M := (r9.sym G Mm').mul newMm' d3 (((r7.sym G Mp').mul newMp' d1 a ((c inf_le_left).tr r6 Xt')).mono le_sup_left)
    (((r8.sym G Mq').mul newMq' d2 (c inf_le_left) (b inf_le_left)).mono le_sup_right)
  have T := sum_le_card_nsmul univ _ _ fun (k : Pt _) _ => (abs_sub_le_iff.1 (d4.ap M (M.tr r10 Mt') (by omega) (nz k k.2))).2
  let D (c) := dg fun k : Pt c => (isc m c k : ℝ)
  have E {r c F} {f g : ℕ → ℕ} (h : Tb r c F) (k : F = fun i => if i % Lp c < sz m c then scal Z59 (f i) Z59 (g i) else Z59) (n e) : mat r c F n e = mat r c f n e * g (n * Lp c + e) := by
    have := (h n e (lt_Lp e)).1
    --> this : F (↑n * Lp c + ↑e) ≠ 0
    simp only [mat, k, divmod, lt_Lp, e.2, if_true, of_apply] at this ⊢; /-> this : scal 576460752303423488 (f (↑n * Lp c + ↑e)) 576460752303423488 (g (↑n * Lp c + ↑e)) ≠ 0  ⊢ ↑(scal 576460752303423488 (f (↑n * Lp c + ↑e)) 576460752303423488 (g (↑n * Lp c + ↑e))) - 576460752303423488 = (↑(f (↑n * Lp c + ↑e)) - 576460752303423488) * ↑(g (↑n * Lp c + ↑e)) -/ simp [scal_eq this]
  obtain ⟨a, b, c⟩ : mat _ _ Bz = D (kset s 1) * (Vᵀ * V) * D (kset s 1) ∧ mat 4 4 B4 = D 4 * (Wᵀ * W) * D 4 ∧
      (1 / 268435456 : ℝ) • (D (kset s 1) * mat (kset s 1) 4 Xs * D 4) = mat (kset s 1) 4 Gx := by
    have i (l h) (k : Pt (kset s l)) := congrArg (Nat.cast (R := ℝ)) ((i l h).2 k k.2)
    --> i : ∀ l < 2, ∀ (k : Pt (kset s l)), ↑(isc m (kset s l) ↑k * (16384 / isc m (kset s l) ↑k)) = ↑16384
    simp only [Nat.cast_mul] at i
    --> i : ∀ l < 2, ∀ (k : Pt (kset s l)), ↑(isc m (kset s l) ↑k) * ↑(16384 / isc m (kset s l) ↑k) = ↑16384
    and_intros <;> ext n e <;> simp only [D, Matrix.smul_apply, mul_diagonal, diagonal_mul] <;> simp only [E a.1 Bz', E (b le_rfl).1 B4', E (c le_rfl).1 Xs', ← v, ← w] <;>
      simp only [mat, of_apply, divmod, lt_Lp, Nat.cast_mul, smul_eq_mul]
    --> n e : Pt (kset s 1)
    --> ⊢ (↑(rawz ↑n ↑e) - 576460752303423488) * (↑(isc m (kset s 1) ↑n) * ↑(isc m (kset s 1) ↑e)) = ↑(isc m (kset s 1) ↑n) * (↑(rawz ↑n ↑e) - 576460752303423488) * ↑(isc m (kset s 1) ↑e)
    ring1; ring1; /-> n : Pt (kset s 1);  e : Pt 4  ⊢ 1 / 268435456 * (↑(isc m (kset s 1) ↑n) * ((↑(Gx (↑n * Lp 4 + ↑e)) - 576460752303423488) * (↑(16384 / isc m (kset s 1) ↑n) * ↑(16384 / isc m 4 ↑e))) * ↑(isc m 4 ↑e)) = ↑(Gx (↑n * Lp 4 + ↑e)) - 576460752303423488 -/ linear_combination (norm := (ring1)) (Gx (n * Lp 4 + e) - Z59 : ℝ) / 2 ^ 28 * congr($(i 1 one_lt_two n) * $((id (i 0 two_pos) : ∀ e : Pt 4, (isc m 4 e * (16384 / isc m 4 e : ℕ) : ℝ) = (16384 : ℕ)) e))
  --> a : mat (kset s 1) (kset s 1) Bz = D (kset s 1) * (Vᵀ * V) * D (kset s 1)
  --> b : mat 4 4 B4 = D 4 * (Wᵀ * W) * D 4
  --> c : (1 / 268435456) • (D (kset s 1) * mat (kset s 1) 4 Xs * D 4) = mat (kset s 1) 4 Gx
  rw [a, b, sum_sub_distrib, sub_le_iff_le_add', card_fin, nsmul_eq_mul] at T
  simp only [Finset.sum_range, v, w] at h
  have := dense_fin (B := 1152921504606846976) (C := 1532495540865888858358347027150309183618739122183602176) c X.2.2 v' w' T (by positivity)
    (by and_intros <;> first | with_reducible rfl | norm_num [D, ν, d0, Nat.cast_add_one_pos])
  simp only [← mul_max_of_nonneg (R := ℝ) _ _ (Nat.cast_nonneg _), Fintype.card_fin] at this; with_reducible exact this.trans h
lemma clas_ok (S : sides m s 1 tk = 1) {k} (hk : k ≤ uu) : (tw (cl (R0 (LK 1 s s) (Γz s))) (τ 1 ^ k) ^ 4).trace ≤ kcl m s k := by
  have h := (sd_job S one_lt_two).1.resolve_left one_ne_zero
  --> h : clasF dr tk m (tapeF dr tk m id) s 128 = 1
  have z := And.intro (@enz _ s _).lt (sd s le_rfl)
  --> z : (4 ≤ kset s 1 ∧ kset s 1 < 8) ∧ s < 2
  peel_lets h ga move hint Na Nb dotKa newKa dotKb newKb dotKc
  --> ga : ℕ → ℕ
  --> ga' : ga = fun v => if v % 16384 < sz m (v / 16384 % 8) then ap m (v / 16384 % 8) (dgl m s 128 (v / 131072 % 32)) (v % 16384) else 0
  --> move : ℕ → ℕ → ℕ → ℕ → ℕ;  hint : ℕ → ℕ
  --> hint' : hint = fun v => if v % 16384 < sz m (v / 16384) then move (v / 16384) 7 (v % 16384) 0 else 0
  --> Na : ℕ → ℕ
  --> Na' : Na = fun i => have n := i / ((sz m (kset s 1) + 3) / 4 * 4); have e := i % ((sz m (kset s 1) + 3) / 4 * 4); if e < sz m (kset s 1) then tapeF dr tk m id (f0a m s n e) / 16 else 576460752303423488
  --> Nb : ℕ → ℕ
  --> Nb' : Nb = fun i => have n := i / ((sz m (kset s 1) + 3) / 4 * 4); have e := i % ((sz m (kset s 1) + 3) / 4 * 4); if e < sz m (kset s 1) then if Numerics.neg m (kset s 1) e = 0 then Na (n * ((sz m (kset s 1) + 3) / 4 * 4) + e) else 1152921504606846976 - Na (n * ((sz m (kset s 1) + 3) / 4 * 4) + e) else 576460752303423488
  --> dotKa newKa : ℕ → ℕ → ℕ
  --> newKa' : newKa = fun n e => (fun n e v => if v = 0 then 0 else upf (1152921504606846976 * (Lk m 1 s s n e * (w00 m * (|↑v - 576460752303423488| + perr ((sz m (kset s 1) + 3) / 4 * 4) 1048576) / 72057594037927936) ^ 2))) n e (dotKa n e)
  --> Ka : ℕ → ℕ;  dotKb newKb : ℕ → ℕ → ℕ;  newKb' : newKb = fun n e => dotKb n e;  Kb : ℕ → ℕ
  --> dotKc : ℕ → ℕ → ℕ
  obtain ⟨d1, d2, d3⟩ : Dt (kset s 1) Na Nb dotKa ∧ Dt s Ka Ka dotKb ∧ Dt s Kb Kb dotKc := by rw [dotKa', dotKb', dotKc']; clear * -; dots
  unwrap [ite1, and_true, bk_if, Lp_eq] at h newKa' Na' Nb' Ka' Kb'
  --> newKa' : newKa = fun n e => if dotKa n e = 0 then 0 else upf (1152921504606846976 * (Lk m 1 s s n e * (w00 m * (|↑(dotKa n e) - 576460752303423488| + perr (Lp (kset s 1)) 1048576) / 72057594037927936) ^ 2))
  --> Na' : Na = fun i => if i % Lp (kset s 1) < sz m (kset s 1) then tapeF dr tk m id (f0a m s (i / Lp (kset s 1)) (i % Lp (kset s 1))) / 16 else 576460752303423488
  --> Nb' : Nb = fun i => if i % Lp (kset s 1) < sz m (kset s 1) then if Numerics.neg m (kset s 1) (i % Lp (kset s 1)) = 0 then Na (i / Lp (kset s 1) * Lp (kset s 1) + i % Lp (kset s 1)) else 1152921504606846976 - Na (i / Lp (kset s 1) * Lp (kset s 1) + i % Lp (kset s 1)) else 576460752303423488
  obtain ⟨r0 : Rg .., r1 : Rg .., r2 : Rg .., r3 : Rg .., h⟩ := h
  --> r0 : Rg s (kset s 1) Na;  r1 : Rg s (kset s 1) Nb;  r2 : Rg s s Ka;  r3 : Rg s s Kb
  --> h : ∀ k < 2, (∀ n < sz m s, dotKc n (if k = 0 then n else tw4 m s n) ≠ 0) ∧ ∑ x ∈ range (sz m s), (↑(dotKc x (if k = 0 then x else tw4 m s x)) - 576460752303423488) / 1152921504606846976 ≤ kcl m s k
  have G := ga_of (K := ⊤) ga' fun j h => ⟨((sd_ok S).2.2.2.2 j h).1, trivial⟩
  --> G : Ga ⊤ ga
  have w (x : Pt s) : swg m s (orb x) 0 = √(w00 m) := congrArg _ (site_ok (sd s) x).2.1
  have a : Ap ⊥ Na (of fun (x : Pt s) (k : Pt (kset s 1)) => 2 ^ 58 / √(w00 m) * Un s 1 k (x, 0)) 1048576 := ⟨r0.tab (congrFun Na'), by simp [Eqw], fun x k => by
    --> hk : k✝ ≤ uu;  x : Pt s;  k : Pt (kset s 1)
    --> ⊢ |mat s (kset s 1) Na x k - of (fun x k => 2 ^ 58 / √(w00 m) * Un s 1 k (x, 0)) x k| ≤ 1048576
    obtain ⟨F, ⟨X, -⟩, G⟩ := Fm.start (f := 2) S ⟨by simp, rfl, rfl⟩ rfl k
    --> F : fam m tk s 2 (jH (fst0 m s 2 ↑k)) (jp (fst0 m s 2 ↑k) 0) (fst0 m s 2 ↑k) ↑(gp 0 k • k) = 1
    --> G : ∀ g ∈ Sub (jH (fst0 m s 2 ↑k)), g • gp 0 k • k = gp 0 k • k
    --> X : Holds (jH (fst0 m s 2 ↑k)) (jp (fst0 m s 2 ↑k) 0) (Un (fsrc s 2) (min 2 1) (gp 0 k • k))
    obtain ⟨R, -, -, -, -, u⟩ := (fam.out F).imp (rk1.out · |>.1) id
    --> R : flds m tk (jH (fst0 m s 2 ↑k)) (jp (fst0 m s 2 ↑k) 0) 1 0 (fsrc s 2) (fsrc s 2) (min 2 1) = 1
    --> u : 2 ≠ 2 ∨ ku (jk (jp (fst0 m s 2 ↑k) 0)) = 4611686018427387904 ∧ ∀ o < ln m 0 s, eo m (keo (okd (jp (fst0 m s 2 ↑k) 0))) s o 0 ≤ 1048576
    obtain ⟨u, e⟩ := u.neg_resolve_left rfl
    --> u : ku (jk (jp (fst0 m s 2 ↑k) 0)) = 4611686018427387904
    --> e : ∀ o < ln m 0 s, eo m (keo (okd (jp (fst0 m s 2 ↑k) 0))) s o 0 ≤ 1048576
    have L : Ls _ s := (fl_ls R).1
    --> L : Ls (jH (fst0 m s 2 ↑k)) s
    have L := L.at (gp 0 k • x)
    --> L : Ls.At (jH (fst0 m s 2 ↑k)) (gp 0 k • x)
    have X := (X _ L.one (0 : Bd s)).2.trans (Nat.cast_le.2 (e _ (orb_lt (sd s) _)))
    --> X : |sv (tape (src (jp (fst0 m s 2 ↑k) 0) (bd m (fsrc s 2)) (idx m (jH (fst0 m s 2 ↑k)) (fsrc s 2) ↑(gp (jH (fst0 m s 2 ↑k)) (gp 0 k • x) • gp 0 k • x)) ↑0)) - uni m (okd (jp (fst0 m s 2 ↑k) 0)) (fsrc s 2) (orb (gp (jH (fst0 m s 2 ↑k)) (gp 0 k • x) • gp 0 k • x)) ↑0 * Un (fsrc s 2) (min 2 1) (gp 0 k • k) (gp (jH (fst0 m s 2 ↑k)) (gp 0 k • x) • gp 0 k • x, 0)| ≤ ↑1048576
    have d := div_near (b := 16) (tape (f0a m s x k)) (by simp)
    --> d : ↑(tape (f0a m s ↑x ↑k) / 16) - ↑(tape (f0a m s ↑x ↑k)) / ↑16 ∈ Set.Icc (-1) 0
    rw [← G _ L.mem] at X
    --> X : |… - … * Un (fsrc s 2) (min 2 1) (… • gp 0 k • k) (gp (jH (fst0 m s 2 ↑k)) (gp 0 k • x) • gp 0 k • x, 0)| ≤ ↑1048576
    simp [okd, fl_eq R, uni, (fl_kind R).2.1, u, fsrc, w, Un_eq, Nv_top enz _ _ _ (Fin.val_zero _), sgn_smul enz, L.idx _ L.mem] at X
    --> X : |sv (tape (src (jp (fst0 m s 2 ↑k) 0) (bd m s) (idx m (jH (fst0 m s 2 ↑k)) s ↑(gp 0 k • x)) 0)) - 4611686018427387904 / √(w00 m) * (Nv 1 x k 0 * sgn m (kset s 1) ↑k)| ≤ 1048576
    simp only [mat, Na', divmod, lt_Lp, k.2, if_true, of_apply, f0a, fpt, ((ls0 _ z.1.2).at k).val, ap_val (sd s), show min 2 1 = 1 from rfl, Un_eq, sv, tape] at d X ⊢
    --> X : |↑(tapeF dr tk m id …) - 9223372036854775808 - …| ≤ 1048576
    --> d : ↑(tapeF dr tk m id (src (jp (fst0 m s 2 ↑k) 0) (bd m s) (idx m (jH (fst0 m s 2 ↑k)) s ↑(gp 0 k • x)) 0) / 16) - ↑(tapeF dr tk m id (src (jp (fst0 m s 2 ↑k) 0) (bd m s) (idx m (jH (fst0 m s 2 ↑k)) s ↑(gp 0 k • x)) 0)) / ↑16 ∈ Set.Icc (-1) 0
    --> ⊢ |↑(tapeF dr tk m id (src (jp (fst0 m s 2 ↑k) 0) (bd m s) (idx m (jH (fst0 m s 2 ↑k)) s ↑(gp 0 k • x)) 0) / 16) - 576460752303423488 - 2 ^ 58 / √(w00 m) * (Nv 1 x k 0 * sgn m (kset s 1) ↑k)| ≤ 1048576
    clear * - d X; grind⟩
  have b : Ap ⊥ Nb (of fun (x : Pt s) (k : Pt (kset s 1)) => 2 ^ 58 / √(w00 m) * Nv 1 x k 0) 1048576 := ⟨r1.tab (congrFun Nb'), by simp [Eqw], fun x k => (a.2.2 x k).trans_eq' (by
    --> hk : k✝ ≤ uu;  x : Pt s;  k : Pt (kset s 1)
    --> ⊢ |mat s (kset s 1) Na x k - of (fun x k => 2 ^ 58 / √(w00 m) * Un s 1 k (x, 0)) x k| = |mat s (kset s 1) Nb x k - of (fun x k => 2 ^ 58 / √(w00 m) * Nv 1 x k 0) x k|
    simp only [mat, Nb', divmod, lt_Lp, k.2, if_true, of_apply, Un_eq, sgn]; split; /-> h✝ : Numerics.neg m (kset s 1) ↑k = 0  ⊢ |↑(Na (↑x * Lp (kset s 1) + ↑k)) - 576460752303423488 - 2 ^ 58 / √(w00 m) * (Nv 1 x k 0 * 1)| = |↑(Na (↑x * Lp (kset s 1) + ↑k)) - 576460752303423488 - 2 ^ 58 / √(w00 m) * Nv 1 x k 0| -/ simp
    --> h✝ : ¬Numerics.neg m (kset s 1) ↑k = 0
    --> ⊢ |↑(Na (↑x * Lp (kset s 1) + ↑k)) - 576460752303423488 - 2 ^ 58 / √(w00 m) * (Nv 1 x k 0 * -1)| = |↑(1152921504606846976 - Na (↑x * Lp (kset s 1) + ↑k)) - 576460752303423488 - 2 ^ 58 / √(w00 m) * Nv 1 x k 0|
    rw [Nat.cast_sub (a.1 x k (lt_Lp k)).2.1.le, ← abs_neg]; congr 1; /-> ⊢ -(… - …) = ↑1152921504606846976 - ↑(Na (↑x * Lp (kset s 1) + ↑k)) - 576460752303423488 - 2 ^ 58 / √(w00 m) * Nv 1 x k 0 -/ ring)⟩
  set C := cl (R0 (LK 1 s s) (Γz s))
  --> ⊢ (tw C (τ 1 ^ k) ^ 4).trace ≤ kcl m s k
  have c (x y) : C x y = LK 1 s s x y * cl (Γz s) x y ^ 2 := by rw [sq, ← mul_assoc]; /-> ⊢ C x y = LK 1 s s x y * cl (Γz s) x y * cl (Γz s) x y -/ rfl
  have p (n) := pow_apply_nonneg (A := C) (fun x y => c x y ▸ mul_nonneg (LK_le x y).1 (sq_nonneg _)) n
  --> p : ∀ (n : ℕ) (i j : Pt s), 0 ≤ (C ^ n) i j
  have i (n g) : Eqw g (C ^ (n : ℕ) :) (C ^ n :) := by
    induction n with | zero => simp [Eqw, one_apply] | succ n r => intro x y; rw [pow_succ, mul_apply, ← sum_gp g]; /-> r : Eqw g (C ^ n) (C ^ n);  x y : Pt s  ⊢ ∑ i, (C ^ n) (g • x) (g • i) * C (g • i) (g • y) = (C ^ n * C) x y -/ simp [r _ _, c, LK_smul lok1, cl_inv g _ _, mul_apply]
  let Ge (F n) := Tb s s F ∧ ∀ x y, 2 ^ 60 * (C ^ (n : ℕ)) x y ≤ mat s s F x y
  have cp {F N n} (h : Cp ⊤ s s F N) (k : ∀ x y : Pt s, N x y ≠ 0 → 2 ^ 60 * (C ^ n) x y ≤ N x y - Z59) : Ge F n := ⟨h.1, fun x y => by
    --> hk : k✝ ≤ uu;  F : ℕ → ℕ;  N : ℕ → ℕ → ℕ;  n : ℕ;  h : Cp ⊤ s s F N
    --> k : ∀ (x y : Pt s), N ↑x ↑y ≠ 0 → 2 ^ 60 * (C ^ n) x y ≤ ↑(N ↑x ↑y) - 576460752303423488;  x y : Pt s
    --> ⊢ 2 ^ 60 * (C ^ n) x y ≤ mat s s F x y
    obtain ⟨g, a, b⟩ := h.2 x y
    --> g : Gp;  a : g ∈ ⊤;  b : F (↑x * Lp s + ↑y) = N ↑(g • x) ↑(g • y)
    rw [mat, of_apply, b, ← i n g]; /-> ⊢ 2 ^ 60 * (C ^ n) (g • x) (g • y) ≤ ↑(N ↑(g • x) ↑(g • y)) - 576460752303423488 -/ exact k _ _ (b ▸ (h.1 x y (lt_Lp y)).1)⟩
  have mu {F D n} (d : Dt s F F D) (a : Ge F n) (x y : Pt s) (e : D x y ≠ 0) : 2 ^ 60 * (C ^ (n + n)) x y ≤ D x y - Z59 := by
    have : C.IsSymm := (strip_symm LK_tr Γ_tr Γ_tr).submatrix _
    grw [← sub_nonneg.1 (d.err a.1 a.1 (by omega) e).1, pow_add, mul_apply, dotProduct, mul_sum, sum_div]; gcongr with j
    --> j : Pt s;  a✝ : j ∈ univ
    --> ⊢ 2 ^ 60 * ((C ^ n) x j * (C ^ n) j y) ≤ mat s s F x j * mat s s F y j / 2 ^ 60
    rw [(this.pow n).apply y]; have := p n x j; have := p n y j
    --> this✝ : 0 ≤ (C ^ n) x j;  this : 0 ≤ (C ^ n) y j
    --> ⊢ 2 ^ 60 * ((C ^ n) x j * (C ^ n) y j) ≤ mat s s F x j * mat s s F y j / 2 ^ 60
    grw [← mul_le_mul_of_nonneg (a.2 x j) (a.2 y j) (by positivity) ((a.2 y j).trans' (by positivity))]; /-> ⊢ 2 ^ 60 * ((C ^ n) x j * (C ^ n) y j) ≤ 2 ^ 60 * (C ^ n) x j * (2 ^ 60 * (C ^ n) y j) / 2 ^ 60 -/ linarith
  have A := cp (n := 1) (r2.sym G Ka') fun x y e => by
    --> x y : Pt s;  e : newKa ↑x ↑y ≠ 0  ⊢ 2 ^ 60 * (C ^ 1) x y ≤ ↑(newKa ↑x ↑y) - 576460752303423488
    simp only [newKa', upf] at e ⊢; split_ifs at e ⊢ with f g <;> try exact (e rfl).elim
    --> f : ¬dotKa ↑x ↑y = 0
    --> g : 1152921504606846976 * (Lk m 1 s s ↑x ↑y * (w00 m * (|↑(dotKa ↑x ↑y) - 576460752303423488| + perr (Lp (kset s 1)) 1048576) / 72057594037927936) ^ 2) ≤ ↑(fix (1152921504606846976 * (Lk m 1 s s ↑x ↑y * (w00 m * (|↑(dotKa ↑x ↑y) - 576460752303423488| + perr (Lp (kset s 1)) 1048576) / 72057594037927936) ^ 2)) + 1)
    --> e : 576460752303423488 + (fix (1152921504606846976 * (Lk m 1 s s ↑x ↑y * (w00 m * (|↑(dotKa ↑x ↑y) - 576460752303423488| + perr (Lp (kset s 1)) 1048576) / 72057594037927936) ^ 2)) + 1) ≠ 0
    --> ⊢ 2 ^ 60 * (C ^ 1) x y ≤ ↑(576460752303423488 + (fix (1152921504606846976 * (Lk m 1 s s ↑x ↑y * (w00 m * (|↑(dotKa ↑x ↑y) - 576460752303423488| + perr (Lp (kset s 1)) 1048576) / 72057594037927936) ^ 2)) + 1)) - 576460752303423488
    have w := Real.sqrt_pos.1 (w x ▸ swg_pos (sd s) x 0); have : 0 ≤ Lk m 1 s s x y := (LK_le x y).1
    --> w : 0 < w00 m
    grw [Nat.cast_add, ← g, ← d1.ap a b (by omega) f, ← abs_sub, sub_sub_cancel, pow_one, c, mul_apply]
    --> ⊢ 2 ^ 60 * (LK 1 s s x y * cl (Γz s) x y ^ 2) ≤ ↑576460752303423488 + 1152921504606846976 * (Lk m 1 s s ↑x ↑y * (w00 m * |(∑ j, of (fun x k => 2 ^ 58 / √(w00 m) * Un s 1 k (x, 0)) x j * (of fun x k => 2 ^ 58 / √(w00 m) * Nv 1 x k 0)ᵀ j y) / 2 ^ 60| / 72057594037927936) ^ 2) - 576460752303423488
    have : cl (Γz s) x y = ∑ k : Pt (kset s 1), Un s 1 k (x, 0) * Nv 1 y k 0 := by simp only [Un_eq]; /-> ⊢ cl (Γz s) x y = ∑ x_1, Nv 1 x x_1 0 * sgn m (kset s 1) ↑x_1 * Nv 1 y x_1 0 -/ rfl
    simp only [transpose_apply, of_apply, mul_mul_mul_comm _ (Un ..), ← mul_sum, ← this]
    --> ⊢ … ≤ ↑576460752303423488 + 1152921504606846976 * (Lk m 1 s s ↑x ↑y * (w00 m * |2 ^ 58 / √(w00 m) * (2 ^ 58 / √(w00 m)) * cl (Γz s) x y / 2 ^ 60| / 72057594037927936) ^ 2) - 576460752303423488
    simp only [div_pow, mul_pow, sq_abs, Real.sq_sqrt w.le, LK, of_apply, Nat.cast_ofNat]; field_simp; /-> ⊢ 2 ^ 60 * Lk m 1 s s ↑x ↑y * cl (Γz s) x y ^ 2 * 72057594037927936 ^ 2 ≤ 576460752303423488 * 72057594037927936 ^ 2 + 2 ^ 112 * Lk m 1 s s ↑x ↑y * cl (Γz s) x y ^ 2 * 1152921504606846976 - 576460752303423488 * 72057594037927936 ^ 2 -/ linarith
  --> A : Ge Ka 1
  obtain ⟨f, h⟩ := h k (by unfold uu at hk; /-> hk : k ≤ 1 - m / 3  ⊢ k < 2 -/ omega)
  --> f : ∀ n < sz m s, dotKc n (if k = 0 then n else tw4 m s n) ≠ 0
  --> h : ∑ x ∈ range (sz m s), (↑(dotKc x (if k = 0 then x else tw4 m s x)) - 576460752303423488) / 1152921504606846976 ≤ kcl m s k
  have t (x : Pt s) : τ 1 ^ k • x = gw 0 ^ k • x ∧ (if k = 0 then x.1 else tw4 m s x) = ((τ 1 ^ k) ^ 4 • x).1 := by
    obtain rfl | ⟨rfl, e⟩ : k = 0 ∨ k = 1 ∧ uu = 1 := by unfold uu at *; /-> hk : k ≤ 1 - m / 3  ⊢ k = 0 ∨ k = 1 ∧ 1 - m / 3 = 1 -/ omega
    --> ⊢ τ 1 ^ 0 • x = gw 0 ^ 0 • x ∧ (if 0 = 0 then ↑x else tw4 m s ↑x) = ↑((τ 1 ^ 0) ^ 4 • x)
    · simp
    --> ⊢ τ 1 ^ 1 • x = gw 0 ^ 1 • x ∧ (if 1 = 0 then ↑x else tw4 m s ↑x) = ↑((τ 1 ^ 1) ^ 4 • x)
    have this (x : Pt s) := e ▸ (gw_eq x).1
    --> this : ∀ (x : Pt s), τ 1 ^ 1 • x = gw 0 • x
    simp only [pow_one] at this; simp [pow_succ, mul_smul, this, ← ap_val (sd s)]; /-> this : ∀ (x : Pt s), τ 1 • x = gw 0 • x  ⊢ tw4 m s ↑x = ap m s (gw 0).val (ap m s (gw 0).val (ap m s (gw 0).val (ap m s (gw 0).val ↑x))) -/ rfl
  grw [← h, tw_trace fun x y => by simpa [t] using i 1 _ x y, trace_mul_comm, Finset.sum_range]; refine sum_le_sum fun x _ => ?_
  --> x : Pt s;  x✝ : x ∈ univ
  --> ⊢ (C ^ 4 * pm ((τ 1 ^ k) ^ 4)).diag x ≤ (↑(dotKc (↑x) (if k = 0 then ↑x else tw4 m s ↑x)) - 576460752303423488) / 1152921504606846976
  grw [(t x).2, ← mu d3 (cp (r3.sym G Kb') (n := 2) (by rw [newKb']; exact mu d2 A)) _ _ ((t x).2 ▸ f x x.2)]; /-> ⊢ (C ^ 4 * pm ((τ 1 ^ k) ^ 4)).diag x ≤ 2 ^ 60 * (C ^ (2 + 2)) x ((τ 1 ^ k) ^ 4 • x) / 1152921504606846976 -/ norm_num [mul_apply, pm_apply, -map_pow]

end Q
end
end

section -- A.Side

/-! The numerical facts about each side of a model. -/
noncomputable section
namespace Q
open Matrix Finset
open scoped Matrix.Norms.L2Operator
 set_option autoImplicit false set_option maxHeartbeats 400000
open Numerics hiding dig ds lay tws
variable [Ok] {s t l κ H : ℕ}
variable [Sd s] [Sd t] {f i k : ℕ}
lemma cw_ok (p : Vx s) : 0 < cw 1 p ∧ 0 < cw 10 p ∧ 0 < cw 11 p ∧ (cw 9 p = 0 ∨ cw 9 p = 1) := (bond_ok (sd s) p.1 p.2).2.2.2.2
def ctm (s t) [Sd s] [Sd t] : Ctm (Pt s) (Pt t) (Bd s) (Bd t) := ⟨mdl s t, Γ 0 4 s t, Γz s, Γz t, cw 1, cw 1, Γ_tr, Γ_tr, (cw_ok · |>.1), (cw_ok · |>.1)⟩
lemma ctm_rev : (ctm s t).rev = ctm t s := by simp [ctm, Ctm.rev, Mod.flip, mdl, LK_tr]
lemma EM0 : EM 0 s t = (ctm s t).Td - (ctm s t).Bd := by simp [EM, Ctm.Td, Ctm.Gm, Ctm.Bd, Op, ctm, mdl, Matrix.mul_assoc]
lemma EM1 : EM 1 s s = dg (cw 12) * ((ctm s (1 - s)).Tc - (ctm s (1 - s)).Bz) * dg (cw 12) := by
  have : dg (@cw _ s 13) = dg (cw 12) * dg (cw 1) ∧ dg (@cw _ s 13) = dg (cw 1) * dg (cw 12) := by simp [cw, fn, fc, mul_comm]
  --> this : dg (cw 13) = dg (cw 12) * dg (cw 1) ∧ dg (cw 13) = dg (cw 1) * dg (cw 12)
  rw [EM, this.1]; /-> ⊢ dg (cw 12) * Fd s (1 - s) 1 * (Fz (1 - s) 1 * Fd (1 - s) s 12) - dg (cw 12) * dg (cw 1) * Op 0 s s 1 (kset s 1) 13 = … -/ simp [this.2, mul_sub, sub_mul, -diagonal_mul_diagonal, EM, Ctm.Tc, Ctm.Gm, Ctm.Bz, Op, ctm, mdl, Matrix.mul_assoc, ← Ctm.msk_tr, LK_tr]
lemma test1 (T : test m i k t s 1 = 1) (W : Wk k t s := by simp [Wk]) : fro (EM k t s) ^ 2 ≤ tc m i 10 := by
  grw [← test_ok T W, ← fro_tr, fro_trace, mom, pow_one]
lemma undamp (T : test m i 1 s s 1 = 1) (d : Vx s → ℝ) (h : ∀ p, |d p| ≤ 1 - cw 9 p * (1 - damp m)) :
    fro (dg d * ((ctm s (1 - s)).Tc - (ctm s (1 - s)).Bz) * dg d) ^ 2 ≤ tc m i 10 := by
  grw [← test1 T, EM1, fro_sq, fro_sq]; simp only [mul_diagonal, diagonal_mul, mul_pow, ← sq_abs (d _)]; /-> ⊢ ∑ x, ∑ x_1, |d x| ^ 2 * … x x_1 ^ 2 * |d x_1| ^ 2 ≤ ∑ x, ∑ x_1, cw 12 x ^ 2 * ((ctm s (1 - s)).Tc - (ctm s (1 - s)).Bz) x x_1 ^ 2 * cw 12 x_1 ^ 2 -/ gcongr <;> apply h
lemma Ph_eq (h : f < 5) (x : Pt s) : Ph f x = Φ (LK 1 s (fsrc s f)) (Γ (min f 1) (kset s (min f 1)) s _) (cw (dig 3365422 f)) x := by
  have : fend f = min f 1 ∧ f ≠ 5 ∧ 1 - f / 5 = 1 := by revert f; /-> ⊢ ∀ {f : ℕ}, f < 5 → fend f = min f 1 ∧ f ≠ 5 ∧ 1 - f / 5 = 1 -/ decide
  ext; simp only [Ph, Bf, this, if_false, Φ, Via, Inn, dotProduct, Function.curry, Un_eq, Γ, of_apply, mul_sum, sum_mul, nv, cw, fn]
  --> x✝¹ x✝ : Bd s  ⊢ (long)
  resum (k, e, y, b) ((y, b), k, e)
variable (h1 : hi m ≠ 0)
include h1
lemma ph_near (hf : f < 6 ∧ f ≠ 3) (x : Pt s) (a b) : |Ph f x a b - pcn m s f (orb x) a b| ≤ prd m s f (orb x) a * prd m s f (orb x) b :=
  have g : half f < 2 := by obtain ⟨a, b⟩ := hf; revert f; /-> ⊢ ∀ {f : ℕ}, f < 6 → f ≠ 3 → half f < 2 -/ decide
  have ⟨_, S⟩ := side_job h1 s g; phi_ok S ⟨rfl, g⟩ hf.1 ..
lemma ph_psd (hk : k < 3) (x : Pt s) (u : Bd s → ℝ) (z : k = 0 ∨ u 0 = 0) {y} (hy : slm m s k ≤ y) : letI l := min (2 * k) 1
    ∑ q : Vx (fsrc s (2 * k)), LK 1 s _ x q.1 * cw (dig 3365422 (2 * k)) q * (∑ a, u a * Γ l (kset s l) s _ (x, a) q) ^ 2 ≤ y * ∑ a, cw (supR k) (x, a) * u a ^ 2 := by
  have p (a) : 0 < cw (supR k) (x, a) := by have := cw_ok (x, a); interval_cases k; /-> this : 0 < cw 1 (x, a) ∧ 0 < cw 10 (x, a) ∧ 0 < cw 11 (x, a) ∧ (cw 9 (x, a) = 0 ∨ cw 9 (x, a) = 1);  hk : 0 < 3;  z : 0 = 0 ∨ u 0 = 0;  hy : slm m s 0 ≤ y  ⊢ 0 < cw (supR 0) (x, a) -/ exacts [pow_pos this.1 2, this.2.1, this.2.2.1]
  obtain ⟨i, h, e⟩ : ∃ i < 1536, i / 256 = m ∧ i / 128 % 2 = s ∧ i % 128 = orb x := ⟨m * 256 + s * 128 + orb x, by have := hm; have : s < 2 := sd s; have := orb_le (sd s) x; /-> this : orb x < 128  ⊢ m * 256 + s * 128 + orb x < 1536 ∧ (m * 256 + s * 128 + orb x) / 256 = m ∧ (m * 256 + s * 128 + orb x) / 128 % 2 = s ∧ (m * 256 + s * 128 + orb x) % 128 = orb x -/ omega⟩
  have P := FA.fin1 i h; simp only [e] at P
  --> P : ln m 0 s ≤ orb x ∨ hi m = 0 ∨ ∀ k < 3, psd (bd m s) fun a b => (if a = b then sla m s (orb x) k * fn m s (supR k) (orb x) a else 0) - if k = 0 ∨ a ≠ 0 ∧ b ≠ 0 then pcn m s (2 * k) (orb x) a b else 0
  replace P := (P.resolve_left (orb_lt (sd s) x).not_ge).resolve_left h1 k hk (u <| .ofNat _ ·)
  --> P : 0 ≤ ∑ i ∈ range (bd m s), ∑ j ∈ range (bd m s), u (Fin.ofNat (bd m s) i) * (fun a b => …) i j * u (Fin.ofNat (bd m s) j)
  have C := sum_sq_le_sum_mul_sum_of_sq_le_mul univ (r := fun a => |u a| * prd m s (2 * k) (orb x) a) (fun a _ => div_nonneg (sq_nonneg (prd m s (2 * k) (orb x) a)) (p a).le)
    (fun a _ => mul_nonneg (p a).le (sq_nonneg (u a))) fun a _ => by have := p a; field_simp; /-> a : Bd s;  x✝ : a ∈ univ;  this : 0 < cw (supR k) (x, a)  ⊢ |u a| ^ 2 * prd m s (2 * k) (orb x) ↑a ^ 2 ≤ prd m s (2 * k) (orb x) ↑a ^ 2 * u a ^ 2 -/ simp [mul_comm]
  --> C : (∑ i, |u i| * prd m s (2 * k) (orb x) ↑i) ^ 2 ≤ (∑ i, prd m s (2 * k) (orb x) ↑i ^ 2 / cw (supR k) (x, i)) * ∑ i, cw (supR k) (x, i) * u i ^ 2
  refine le_trans ?_ (mul_le_mul_of_nonneg_right hy (sum_nonneg fun a _ => by have := p a; /-> a : Bd s;  x✝ : a ∈ univ;  this : 0 < cw (supR k) (x, a)  ⊢ 0 ≤ cw (supR k) (x, a) * u a ^ 2 -/ positivity))
  --> ⊢ … ≤ slm m s k * ∑ a, cw (supR k) (x, a) * u a ^ 2
  trans ∑ a, ∑ b, u a * Ph (2 * k) x a b * u b
  --> ⊢ … ≤ ∑ a, ∑ b, u a * Ph (2 * k) x a b * u b
  · rw [Ph_eq (by omega)]; apply le_of_eq; simp only [Φ, of_apply, sq, mul_sum, sum_mul]; resum (q, b, a) (a, b, q)
  --> ⊢ ∑ a, ∑ b, u a * Ph (2 * k) x a b * u b ≤ slm m s k * ∑ a, cw (supR k) (x, a) * u a ^ 2
  trans ∑ a : Bd s, ∑ b : Bd s, (u a * (if k = 0 ∨ a.1 ≠ 0 ∧ b.1 ≠ 0 then pcn m s (2 * k) (orb x) a b else 0) * u b + |u a| * prd m s (2 * k) (orb x) a * (|u b| * prd m s (2 * k) (orb x) b))
  --> ⊢ … ≤ ∑ a, ∑ b, ((u a * if k = 0 ∨ ↑a ≠ 0 ∧ ↑b ≠ 0 then pcn m s (2 * k) (orb x) ↑a ↑b else 0) * u b + |u a| * prd m s (2 * k) (orb x) ↑a * (|u b| * prd m s (2 * k) (orb x) ↑b))
  · gcongr with a _ b
    --> a : Bd s;  a✝¹ : a ∈ univ;  b : Bd s;  a✝ : b ∈ univ  ⊢ u a * Ph (2 * k) x a b * u b ≤ … + …
    grw [mul_mul_mul_comm, ← ph_near h1 (by omega), ← abs_mul, ← abs_mul, ← le_abs_self]; simp only [ne_eq, Fin.val_eq_zero_iff]; apply le_of_eq; clear * - z; /-> ⊢ u a * Ph (2 * k) x a b * u b = (u a * if k = 0 ∨ ¬a = 0 ∧ ¬b = 0 then pcn m s (2 * k) (orb x) ↑a ↑b else 0) * u b + u a * u b * (Ph (2 * k) x a b - pcn m s (2 * k) (orb x) ↑a ↑b) -/ grind
  --> ⊢ ∑ a, ∑ b, ((u a * if k = 0 ∨ ↑a ≠ 0 ∧ ↑b ≠ 0 then pcn m s (2 * k) (orb x) ↑a ↑b else 0) * u b + |u a| * prd m s (2 * k) (orb x) ↑a * (|u b| * prd m s (2 * k) (orb x) ↑b)) ≤ …
  simp only [sum_add_distrib, ← sum_mul_sum, ← sq]; grw [C]
  --> ⊢ ∑ x_1, ∑ x_2, (u x_1 * if k = 0 ∨ ↑x_1 ≠ 0 ∧ ↑x_2 ≠ 0 then pcn m s (2 * k) (orb x) ↑x_1 ↑x_2 else 0) * u x_2 + (∑ i, prd m s (2 * k) (orb x) ↑i ^ 2 / cw (supR k) (x, i)) * ∑ i, cw (supR k) (x, i) * u i ^ 2 ≤ …
  simp only [Finset.sum_range, Fin.ofNat_val_eq_self, mul_sub, sub_mul, sum_sub_distrib, sub_nonneg] at P
  --> P : ∑ x_1, ∑ x_2, (u x_1 * if k = 0 ∨ ↑x_1 ≠ 0 ∧ ↑x_2 ≠ 0 then pcn m s (2 * k) (orb x) ↑x_1 ↑x_2 else 0) * u x_2 ≤ ∑ x_1, ∑ x_2, (u x_1 * if ↑x_1 = ↑x_2 then sla m s (orb x) k * fn m s (supR k) (orb x) ↑x_1 else 0) * u x_2
  grw [P, show ∑ a : Bd s, prd m s (2 * k) (orb x) a ^ 2 / cw (supR k) (x, a) = slm m s k - sla m s (orb x) k by rw [sla, if_pos (orb_lt (sd s) x), sub_sub_cancel, Finset.sum_range]; /-> ⊢ … = ∑ i, prd m s (2 * k) (orb x) ↑i ^ 2 / fn m s (supR k) (orb x) ↑i -/ rfl]
  --> ⊢ ∑ x_1, ∑ x_2, (u x_1 * if ↑x_1 = ↑x_2 then sla m s (orb x) k * fn m s (supR k) (orb x) ↑x_1 else 0) * u x_2 + (slm m s k - sla m s (orb x) k) * ∑ i, cw (supR k) (x, i) * u i ^ 2 ≤ …
  simp [Fin.val_inj, cw, mul_sum, ← sum_add_distrib]; gcongr; linarith
lemma pfr_ok (hf : f < 6 ∧ f ≠ 3) (x : Pt s) (c : ℕ) : fro (of (Ph f x) - dg fun a => c * cw 1 (x, a) ^ 2) ^ 2 ≤ pfr m s f (orb x) c := by
  simp only [fro_sq, pfr, Finset.sum_range]; gcongr 2
  --> i : Bd s;  a✝¹ : i ∈ univ;  j : Bd s;  a✝ : j ∈ univ
  --> ⊢ … i j ^ 2 ≤ (|pcn m s f (orb x) ↑i ↑j - if ↑i = ↑j then ↑c * fn m s 2 (orb x) ↑i else 0| + prd m s f (orb x) ↑i * prd m s f (orb x) ↑j) ^ 2
  grw [← ph_near h1 hf, add_comm, ← abs_sub_le, sq_abs]; simp only [Fin.val_inj]; /-> ⊢ … ≤ (Ph f x i j - if i = j then ↑c * fn m s 2 (orb x) ↑i else 0) ^ 2 -/ rfl
lemma xs_eq : xs m s i = ∑ x : Pt s, if i = 6 then pfr m s 1 (orb x) 1 else if i = 7 then pfr m s 5 (orb x) 0 else ∑ a : Bd s, if i < 2 then cw 1 (x, a) ^ 2 * pcn m s i (orb x) a a
    else if i < 4 then cw 1 (x, a) ^ 2 * (prd m s (i - 2) (orb x) a * prd m s (i - 2) (orb x) a) else if i = 5 ∧ a.1 = 0 then 0 else cw 1 (x, a) ^ 4 := by
  simp only [xs, osum, Finset.sum_range]; exact sum_congr rfl fun x _ => if_pos ⟨orb_lt (sd s) x, h1⟩
lemma en_ok (hf : f < 2) : |en (LK 1 s (fsrc s f)) (dg (cw 1) * (Γ (min f 1) (kset s (min f 1)) s (fsrc s f) * dg (cw 1))) - xs m s f| ≤ xs m s (f + 2) := by
  have : f ≠ 6 ∧ f ≠ 7 ∧ f + 2 ≠ 6 ∧ f + 2 ≠ 7 ∧ ¬ f + 2 < 2 ∧ f + 2 < 4 ∧ dig 3365422 f = 2 ∧ f + 2 - 2 = f := by revert f; /-> ⊢ ∀ {f : ℕ}, f < 2 → … -/ decide
  rw [en, Fintype.sum_prod_type]; simp only [xs_eq h1, this, hf, ↓reduceIte, ← sum_sub_distrib]
  --> ⊢ |∑ x, ∑ x_1, (∑ x_2, LK 1 s (fsrc s f) x x_2.1 * … (x, x_1) x_2 ^ 2 - cw 1 (x, x_1) ^ 2 * pcn m s f (orb x) ↑x_1 ↑x_1)| ≤ ∑ x, ∑ x_1, cw 1 (x, x_1) ^ 2 * (prd m s f (orb x) ↑x_1 * prd m s f (orb x) ↑x_1)
  iterate 2 grw [abs_sum_le_sum_abs]; gcongr
  --> i✝ : Pt s;  a✝¹ : i✝ ∈ univ;  i : Bd s;  a✝ : i ∈ univ
  --> ⊢ |∑ x, LK 1 s (fsrc s f) i✝ x.1 * … (i✝, i) x ^ 2 - cw 1 (i✝, i) ^ 2 * pcn m s f (orb i✝) ↑i ↑i| ≤ cw 1 (i✝, i) ^ 2 * (prd m s f (orb i✝) ↑i * prd m s f (orb i✝) ↑i)
  grw [← ph_near h1 (by omega), ← abs_sq, ← abs_mul, abs_sq, Ph_eq (by omega), mul_sub, Φ, of_apply, mul_sum]
  --> ⊢ … ≤ |∑ i_1, cw 1 (i✝, i) ^ 2 * (LK 1 s (fsrc s f) i✝ i_1.1 * cw (dig 3365422 f) i_1 * (Γ (min f 1) (kset s (min f 1)) s (fsrc s f) (i✝, i) i_1 * Γ (min f 1) (kset s (min f 1)) s (fsrc s f) (i✝, i) i_1)) - cw 1 (i✝, i) ^ 2 * pcn m s f (orb i✝) ↑i ↑i|
  refine (congrArg abs (sub_left_inj.2 (sum_congr rfl fun _ _ => ?_))).le; simp [this, cw, fn, fc]; /-> x✝¹ : Pt (fsrc s f) × Bd (fsrc s f);  x✝ : x✝¹ ∈ univ  ⊢ (long) -/ ring
lemma blocks_ok (L : low m i s = 1) : Blocks (LK 1 s s) (Γz s) uu (clm m i s 0) := by
  obtain ⟨a, b, c, d, -⟩ := low.out L
  --> a : ∀ o < ln m 0 s, pcn m s 2 o 0 0 + prd m s 2 o 0 * prd m s 2 o 0 ≤ (fun k1 => Real.exp (clm m i s 0 k1)) 0 ^ 2 * fn m s 10 o 0 ∧ fin m (6 + s) * (pcn m s 1 o 0 0 + prd m s 1 o 0 * prd m s 1 o 0 - (pcn m s 2 o 0 0 - prd m s 2 o 0 * prd m s 2 o 0)) ≤ (fun k1 => Real.exp (clm m i s 0 k1)) 1 ^ 2 * fn m s 10 o 0
  --> b : slm m s 1 ≤ (fun k1 => Real.exp (clm m i s 0 k1)) 1 ^ 2
  --> c : slm m s 2 ≤ (fun k1 => Real.exp (clm m i s 0 k1)) 2 ^ 2
  --> d : ∀ k < 2, kcl m s k ≤ (fun k1 => Real.exp (clm m i s 0 k1)) (3 + k)
  obtain ⟨_, S⟩ := side_job h1 s one_lt_two
  --> w✝ : Job;  S : sides m s 1 tk = 1
  refine ⟨fun k hk => ?_, by constructor <;> intro x y <;> simp only [gw_eq, cl_inv _ x y], fun k h => (clas_ok S h).trans (d k (by unfold uu at h; /-> k : ℕ;  h : k ≤ 1 - m / 3  ⊢ k < 2 -/ omega))⟩
  --> k : ℕ;  hk : k < 3  ⊢ ‖R0 (LK 1 s s) (blk (Γz s) k)‖ ≤ Real.exp (clm m i s 0 k) ^ 2
  refine Sup.norm (P := cw (10 + k / 2)) (fun x u => ?_) (LK_le · · |>.1) LK_tr (blk_symm Γ_tr _) (by interval_cases k <;> simp [cw_ok]) (by positivity)
  --> x : Pt s;  u : Bd s → ℝ
  --> ⊢ ∑ q, LK 1 s s x q.1 * cw (10 + k / 2) q * (∑ α, u α * blk (Γz s) k (x, α) q) ^ 2 ≤ Real.exp (clm m i s 0 k) ^ 2 * ∑ α, cw (10 + k / 2) (x, α) * u α ^ 2
  have z (y : Pt s) (a : Bd s) : cls m s (orb y) a = 0 ↔ a = 0 := ⟨(Fin.ext <| (bond_ok (sd s) y a).2.2.1.neg_resolve_right ·), (· ▸ (site_ok (sd s) y).1)⟩
  have w (p : Vx s) : cw 4 p = (if p.2 = 0 then cw 10 p else 0) ∧ cw 5 p = (if p.2 = 0 then 0 else cw 10 p) ∧ cw 6 p = if p.2 = 0 then 0 else cw 11 p := by simp [cw, fn, fc, z]
  have N (f h) := abs_sub_le_iff.1 (ph_near (f := f) h1 h x 0 0) |>.imp sub_le_iff_le_add'.1 sub_le_comm.1
  --> N : ∀ (f : ℕ), f < 6 ∧ f ≠ 3 → Ph f x 0 0 ≤ pcn m s f (orb x) ↑0 ↑0 + prd m s f (orb x) ↑0 * prd m s f (orb x) ↑0 ∧ pcn m s f (orb x) ↑0 ↑0 - prd m s f (orb x) ↑0 * prd m s f (orb x) ↑0 ≤ Ph f x 0 0
  have a (k) (h : k < 2) : Ph (2 + k) x 0 0 ≤ (clm m i s 0)~k ^ 2 * fn m s 10 (orb x) 0 := by
    obtain ⟨a, b⟩ := a _ (orb_lt (sd s) x); obtain ⟨p, q⟩ := FA.fin8 m hm s (sd s)
    --> a : pcn m s 2 (orb x) 0 0 + prd m s 2 (orb x) 0 * prd m s 2 (orb x) 0 ≤ … * fn m s 10 (orb x) 0
    --> b : fin m (6 + s) * (pcn m s 1 (orb x) 0 0 + prd m s 1 (orb x) 0 * prd m s 1 (orb x) 0 - (pcn m s 2 (orb x) 0 0 - prd m s 2 (orb x) 0 * prd m s 2 (orb x) 0)) ≤ … * fn m s 10 (orb x) 0
    --> p : 0 ≤ fin m (6 + s)
    --> q : ∀ o < ln m 0 s, ∀ a < bd m s, fn m s 5 o a ≤ fin m (6 + s) * (fn m s 2 o a - fn m s 4 o a)
    interval_cases k; /-> h : 0 < 2  ⊢ Ph (2 + 0) x 0 0 ≤ Real.exp (clm m i s 0 0) ^ 2 * fn m s 10 (orb x) 0 -/ exact (N 2 (by simp)).1.trans a
    --> h : 1 < 2  ⊢ Ph (2 + 1) x 0 0 ≤ Real.exp (clm m i s 0 1) ^ 2 * fn m s 10 (orb x) 0
    refine le_trans ?_ ((mul_le_mul_of_nonneg_left (sub_le_sub (N 1 (by simp)).1 (N 2 (by simp)).2) p).trans b)
    --> ⊢ Ph (2 + 1) x 0 0 ≤ fin m (6 + s) * (Ph 1 x 0 0 - Ph 2 x 0 0)
    simp only [Nat.reduceAdd, Nat.reduceLT, Ph_eq, Φ]; erw [← sum_sub_distrib, mul_sum]; refine sum_le_sum fun (y : Vx s) _ => ?_
    --> y : Vx s;  x✝ : y ∈ univ  ⊢ (long)
    have : cw 5 y ≤ _ * (cw 2 y - cw 4 y) := q _ (orb_lt (sd s) y.1) _ y.2.2
    --> this : cw 5 y ≤ fin m (6 + s) * (cw 2 y - cw 4 y)  ⊢ (long)
    have k {l a b c d e : ℝ} (p : 0 ≤ l) (h : a ≤ b * (c - d)) : l * a * (e * e) ≤ b * (l * c * (e * e) - l * d * (e * e)) := by linear_combination l * e ^ 2 * h
    exact k (LK_le x y.1).1 this
  have a (k h) := mul_le_mul_of_nonneg_right (a k h) (sq_nonneg (u 0))
  --> a : ∀ k < 2, Ph (2 + k) x 0 0 * u 0 ^ 2 ≤ Real.exp (clm m i s 0 k) ^ 2 * fn m s 10 (orb x) 0 * u 0 ^ 2
  have P {k y} (h) (e : slm m s k ≤ y) := ph_psd h1 h x (fun a => if a = 0 then 0 else u a) (by simp) e
  --> P : ∀ {k : ℕ} {y : ℝ}, k < 3 → slm m s k ≤ y → ∑ q, LK 1 s (fsrc s (2 * k)) x q.1 * cw (dig 3365422 (2 * k)) q * (∑ a, (if a = 0 then 0 else u a) * Γ (min (2 * k) 1) (kset s (min (2 * k) 1)) s (fsrc s (2 * k)) (x, a) q) ^ 2 ≤ y * ∑ a, cw (supR k) (x, a) * (if a = 0 then 0 else u a) ^ 2
  interval_cases k <;> [have h := a 0 two_pos; have h := add_le_add (a 1 one_lt_two) (P (by simp) b); have h := P (by simp) c] <;>
    refine le_of_eq_of_le ?_ (h.trans (by
      simp [supR, sum_ite, filter_ne', mul_assoc, ← mul_add, cw, -ite_not] <;> gcongr _ * ?_ <;> first
      | exact single_le_sum (fun a _ => mul_nonneg (cw_ok (x, a)).2.1.le (sq_nonneg (u a))) (mem_univ 0)
      | exact sub_le_self _ (mul_nonneg (cw_ok (x, 0)).2.2.1.le (sq_nonneg _))))
  --> hk : 0 < 3
  --> h : Ph (2 + 0) x 0 0 * u 0 ^ 2 ≤ Real.exp (clm m i s 0 0) ^ 2 * fn m s 10 (orb x) 0 * u 0 ^ 2
  --> ⊢ ∑ q, LK 1 s s x q.1 * cw (10 + 0 / 2) q * (∑ α, u α * blk (Γz s) 0 (x, α) q) ^ 2 = Ph (2 + 0) x 0 0 * u 0 ^ 2
  all_goals try rw [Ph_eq (by simp), Φ, of_apply, sum_mul]
  on_goal 2 => refine .trans ?_ sum_add_distrib
  --> ⊢ … = ∑ i, LK 1 s (fsrc s (2 + 0)) x i.1 * cw (dig 3365422 (2 + 0)) i * (Γ (min (2 + 0) 1) (kset s (min (2 + 0) 1)) s (fsrc s (2 + 0)) (x, 0) i * Γ (min (2 + 0) 1) (kset s (min (2 + 0) 1)) s (fsrc s (2 + 0)) (x, 0) i) * u 0 ^ 2
  all_goals refine sum_congr rfl fun q _ => ?_; by_cases e : q.2 = 0 <;> simp [dig, fsrc, w, e, blk, deg, apply_ite Fin.val, ite_eq_iff] <;> ring1
lemma low_ok (L : low m i s = 1) : (ctm s t).Low uu (clm m i s 0) := by
  obtain ⟨-, -, -, -, a, n, b, c, w, e, -⟩ := low.out L
  --> a : (pmx m (s + s) * xs m s 7) ^ 2 ≤ (fun k1 => Real.exp (clm m i s 0 k1)) 5
  --> n : (fun k1 => Real.exp (clm m i s 0 k1)) 6 ≤ xs m s 4 ∧ xs m s 4 ≤ (fun k1 => Real.exp (clm m i s 0 k1)) 7
  --> b : (fun k1 => Real.exp (clm m i s 0 k1)) 8 ≤ xs m s 1 - xs m s 3
  --> c : xs m s 1 + xs m s 3 ≤ (fun k1 => Real.exp (clm m i s 0 k1)) 9
  --> w : xs m s 5 ≤ (fun k1 => Real.exp (clm m i s 0 k1)) 10
  --> e : xs m s 6 ≤ (fun k1 => Real.exp (clm m i s 0 k1)) 11 ^ 2
  have z : |en (ctm s t).o (ctm s t).Bz - _| ≤ xs m s 3 := (en_ok (s := s) (f := 1) h1 (by simp) :)
  --> z : |en (ctm s t).o (ctm s t).Bz - xs m s 1| ≤ xs m s 3
  rw [xs_eq h1] at a n w e
  --> a : (pmx m (s + s) * ∑ x, if 7 = 6 then pfr m s 1 (orb x) 1 else if 7 = 7 then pfr m s 5 (orb x) 0 else ∑ a, if 7 < 2 then cw 1 (x, a) ^ 2 * pcn m s 7 (orb x) ↑a ↑a else if 7 < 4 then cw 1 (x, a) ^ 2 * (prd m s (7 - 2) (orb x) ↑a * prd m s (7 - 2) (orb x) ↑a) else if 7 = 5 ∧ ↑a = 0 then 0 else cw 1 (x, a) ^ 4) ^ 2 ≤ …
  --> w : (∑ x, if 5 = 6 then pfr m s 1 (orb x) 1 else if 5 = 7 then pfr m s 5 (orb x) 0 else ∑ a, if 5 < 2 then cw 1 (x, a) ^ 2 * pcn m s 5 (orb x) ↑a ↑a else if 5 < 4 then cw 1 (x, a) ^ 2 * (prd m s (5 - 2) (orb x) ↑a * prd m s (5 - 2) (orb x) ↑a) else if 5 = 5 ∧ ↑a = 0 then 0 else cw 1 (x, a) ^ 4) ≤ …
  --> e : (∑ x, if 6 = 6 then pfr m s 1 (orb x) 1 else if 6 = 7 then pfr m s 5 (orb x) 0 else ∑ a, if 6 < 2 then cw 1 (x, a) ^ 2 * pcn m s 6 (orb x) ↑a ↑a else if 6 < 4 then cw 1 (x, a) ^ 2 * (prd m s (6 - 2) (orb x) ↑a * prd m s (6 - 2) (orb x) ↑a) else if 6 = 5 ∧ ↑a = 0 then 0 else cw 1 (x, a) ^ 4) ≤ …
  refine ⟨blocks_ok h1 L, a.trans' ?_, ?_, ?_, ?_, le_of_sq (e.trans' ?_)⟩
  swap; /-> ⊢ Real.exp (clm m i s 0 6) ≤ ∑ i, (ctm s t).co i ^ 4 ∧ ∑ i, (ctm s t).co i ^ 4 ≤ Real.exp (clm m i s 0 7) -/ simpa [Fintype.sum_prod_type, ctm] using n
  swap; /-> ⊢ Real.exp (clm m i s 0 8) ≤ en (ctm s t).o (ctm s t).Bz ∧ en (ctm s t).o (ctm s t).Bz ≤ Real.exp (clm m i s 0 9) -/ constructor <;> linarith only [b, c, le_of_abs_le z, neg_le_of_abs_le z]
  swap; /-> ⊢ (∑ i, if i.2 = 0 then 0 else (ctm s t).co i ^ 4) ≤ Real.exp (clm m i s 0 10) -/ simpa [Fintype.sum_prod_type, ctm] using w
  swap; rw [nrm_sq]; /-> ⊢ ∑ i, fro((ctm s t).r0 i) ^ 2 ≤ ∑ x, if 6 = 6 then pfr m s 1 (orb x) 1 else if 6 = 7 then pfr m s 5 (orb x) 0 else ∑ a, if 6 < 2 then cw 1 (x, a) ^ 2 * pcn m s 6 (orb x) ↑a ↑a else if 6 < 4 then cw 1 (x, a) ^ 2 * (prd m s (6 - 2) (orb x) ↑a * prd m s (6 - 2) (orb x) ↑a) else if 6 = 5 ∧ ↑a = 0 then 0 else cw 1 (x, a) ^ 4 -/ exact sum_le_sum fun x _ => (pfr_ok (f := 1) h1 (by simp) x 1).trans' (by rw [Ph_eq (by simp)]; simp only [Nat.cast_one, one_mul]; /-> x : Pt s;  x✝ : x ∈ univ  ⊢ fro((ctm s t).r0 x) ^ 2 ≤ fro(of (Φ (LK 1 s (fsrc s 1)) (Γ (min 1 1) (kset s (min 1 1)) s (fsrc s 1)) (cw (dig 3365422 1)) x) - dg fun a => cw 1 (x, a) ^ 2) ^ 2 -/ rfl)
  --> ⊢ mom (R0 (ctm s t).o (ctm s t).Γo) 1 ≤ (pmx m (s + s) * ∑ x, if 7 = 6 then pfr m s 1 (orb x) 1 else if 7 = 7 then pfr m s 5 (orb x) 0 else ∑ a, if 7 < 2 then cw 1 (x, a) ^ 2 * pcn m s 7 (orb x) ↑a ↑a else if 7 < 4 then cw 1 (x, a) ^ 2 * (prd m s (7 - 2) (orb x) ↑a * prd m s (7 - 2) (orb x) ↑a) else if 7 = 5 ∧ ↑a = 0 then 0 else cw 1 (x, a) ^ 4) ^ 2
  let N (x : Pt s) := of fun a (k : Pt (kset s 1)) => Nv 1 x k a
  let M (x : Pt s) := of fun a (k : Pt (kset s 1)) => Nv 1 x k a * sgn m (kset s 1) k
  have P (x) : fro ((N x)ᵀ * N x) ^ 2 ≤ pfr m s 5 (orb x) 0 ∧ fro ((M x)ᵀ * M x) = fro ((N x)ᵀ * N x) := by
    grw [← pfr_ok h1 (by simp), ← fro_gram, ← fro_gram]
    --> ⊢ fro(N x * (N x)ᵀ) ^ 2 ≤ fro(of (Ph 5 x) - dg fun a => ↑0 * cw 1 (x, a) ^ 2) ^ 2 ∧ fro(M x * (M x)ᵀ) = fro(N x * (N x)ᵀ)
    refine ⟨(congrArg (fro · ^ 2) ?_).le, congrArg (fro ·) ?_⟩ <;> ext <;> simp [mul_apply, M, N, Ph, mul_mul_mul_comm _ (sgn ..)]; simp [mul_comm]; /-> i✝ j✝ : Bd s  ⊢ ∑ j, Nv 1 x j i✝ * Nv 1 x j j✝ = ∑ x_1, Nv 1 x x_1 i✝ * Nv 1 x x_1 j✝ -/ rfl
  trans ∑ x, ∑ y, LK 1 s s x y ^ 2 * (fro (M x * (N y)ᵀ) ^ 2) ^ 2
  --> ⊢ mom (R0 (ctm s t).o (ctm s t).Γo) 1 ≤ ∑ x, ∑ y, LK 1 s s x y ^ 2 * (fro(M x * (N y)ᵀ) ^ 2) ^ 2
  · rw [mom, pow_one, ← fro_trace]; simp only [fro_sq]; simp only [sq, mul_sum, sum_mul, strip, ctm, mdl, show ∀ x y a b, (M x * (N y)ᵀ) a b = Γz s (x, a) (y, b) from fun _ _ _ _ => rfl]
    apply le_of_eq; resum ((x, a, b), y, c, d) (x, y, a, c, b, d)
  --> ⊢ ∑ x, ∑ y, LK 1 s s x y ^ 2 * (fro(M x * (N y)ᵀ) ^ 2) ^ 2 ≤ …
  simp only [↓reduceIte, Nat.reduceEqDiff]; grw [mul_pow, ← sum_le_sum fun x _ => (P x).1, sq (∑ _, _), sum_mul_sum]; simp only [mul_sum]; gcongr 2 with x _ y
  --> x : Pt s;  a✝¹ : x ∈ univ;  y : Pt s;  a✝ : y ∈ univ
  --> ⊢ … ≤ pmx m (s + s) ^ 2 * (fro((N x)ᵀ * N x) ^ 2 * fro((N y)ᵀ * N y) ^ 2)
  exact mul_le_mul (pow_le_pow_left₀ (LK_le x y).1 (LK_le x y).2 2) (by grw [(fro_cross ..).trans_le (dot_le ..), (P x).2, mul_pow]) (sq_nonneg _) (sq_nonneg _)
lemma delta_ok (h2 : hi m = 2) (x : Pt s) : s4 ((ctm s (1 - s)).Δ x - Dg (L := Bd s) (LK 1 s s) x * EM 2 s (1 - s) * Dg (L := Bd (1 - s)) (LK 1 s (1 - s)) x) ≤ dl m s (orb x) := by
  obtain ⟨_, S⟩ := side_job h1 s two_pos
  --> w✝ : Job;  S : sides m s 0 tk = 1
  let P (t l κ) := of fun (p : Vx t) (k : Pt κ) => √(LK 1 s t x p.1) * cw 1 p * Un t l k p
  let π (κ) : Equiv.Perm (Pt κ) := MulAction.toPerm (gp 0 x)⁻¹
  have I (f κ μ) (F : Fm s f κ μ) (k e) : Bf s f k (gp 0 x • x) e = Bf s f (π κ k) x (π μ e) := .trans (by simp [π]) (F.inv (gp 0 x) ..)
  have G (t l κ) [Sd t] (k e) : Via 1 (Inn l 2 (Un t l k)) x e = ∑ p, P t l κ p k * P t l κ p e := by
    simp only [Via, Inn, dotProduct, mul_sum, Fintype.sum_prod_type]; congr! 2 with y
    --> y : Pt t;  a✝¹ : y ∈ univ;  x✝ : Bd t;  a✝ : x✝ ∈ univ
    --> ⊢ LK 1 s t x y * (sgn m κ ↑e * (nv l (fc m t 2 (orb y)) y e x✝ * Function.curry (Un t l k) y x✝)) = P t l κ (y, x✝) k * P t l κ (y, x✝) e
    rw [← Real.sq_sqrt (LK_le x y).1]; simp [P, Un_eq, nv, cw, fn, fc]; /-> ⊢ √(LK 1 s t x y) ^ 2 * (sgn m κ ↑e * (cf 0 (oa m t + orb y * bd m t + cls m t (orb y) ↑x✝) ^ 2 * Nv l y e x✝ * (Nv l y k x✝ * sgn m κ ↑k))) = √(LK 1 s t x y) * cf 0 (oa m t + orb y * bd m t + cls m t (orb y) ↑x✝) * (Nv l y k x✝ * sgn m κ ↑k) * (√(LK 1 s t x y) * cf 0 (oa m t + orb y * bd m t + cls m t (orb y) ↑x✝) * (Nv l y e x✝ * sgn m κ ↑e)) -/ ring
  refine (dense_ok S h2 x (P := (P s 1 _).submatrix id (π _)) (R := (P (1 - s) 0 4).submatrix id (π 4)) ?_ ?_).trans_eq' (congrArg _ ?_)
  --> ⊢ Bm 1 (kset s 1) (kset s 1) (gp 0 x • x) = ((P s 1 (kset s 1)).submatrix id ⇑(π (kset s 1)))ᵀ * (P s 1 (kset s 1)).submatrix id ⇑(π (kset s 1))
  · ext; /-> i✝ j✝ : Pt (kset s 1)  ⊢ Bm 1 (kset s 1) (kset s 1) (gp 0 x • x) i✝ j✝ = (… * …) i✝ j✝ -/ exact (I 1 _ _ ⟨by simp, rfl, rfl⟩ ..).trans (G s 1 ..)
  --> ⊢ Bm 0 4 4 (gp 0 x • x) = ((P (1 - s) 0 4).submatrix id ⇑(π 4))ᵀ * (P (1 - s) 0 4).submatrix id ⇑(π 4)
  · ext; /-> i✝ j✝ : Pt 4  ⊢ Bm 0 4 4 (gp 0 x • x) i✝ j✝ = (… * (P (1 - s) 0 4).submatrix id ⇑(π 4)) i✝ j✝ -/ exact (I 0 4 4 ⟨by simp, rfl, rfl⟩ ..).trans (G (1 - s) 0 ..)
  --> ⊢ (P s 1 (kset s 1)).submatrix id ⇑(π (kset s 1)) * Ym (gp 0 x • x) * ((P (1 - s) 0 4).submatrix id ⇑(π 4))ᵀ = (ctm s (1 - s)).Δ x - …
  let Y {t} (p : Vx t) (n : Pt (kset s 1)) (e : Pt 4) := cw 3 p * Nv 0 p.1 e p.2 * Nv 1 p.1 n p.2
  have : Ym (gp 0 x • x) = ((of fun n e => ∑ p : Vx (s + 2), Y p n e) - of fun n e => ∑ a, Y (x, a) n e).submatrix (π _) (π 4) := by
    ext n e; rw [Ym, of_apply, I 5 (kset s 1) 4 ⟨by simp, rfl, rfl⟩, I 6 (kset s 1) 4 ⟨by simp, rfl, rfl⟩, ← sgn_smul enz (gp 0 x)⁻¹, ← sgn_smul (s := s) (κ := 4) ⟨sd s, two_pos, rfl⟩ (gp 0 x)⁻¹]
    --> n : Pt (kset s 1);  e : Pt 4
    --> ⊢ sgn m (kset s 1) ↑((gp 0 x)⁻¹ • n) * sgn m 4 ↑((gp 0 x)⁻¹ • e) * (Bf s 6 ((π (kset s 1)) n) x ((π 4) e) - Bf s 5 ((π (kset s 1)) n) x ((π 4) e)) = … (⇑(π (kset s 1))) (⇑(π 4)) n e
    simp [Bf, Via, Inn, π, Un_eq, dotProduct, LK, Lk, Fintype.sum_prod_type]; unfold sgn; split_ifs <;> simp [neg_add_eq_sub] <;> rfl
  --> this : Ym (gp 0 x • x) = ((of fun n e => ∑ p, Y p n e) - of fun n e => ∑ a, Y (x, a) n e).submatrix ⇑(π (kset s 1)) ⇑(π 4)
  rw [this, transpose_submatrix, submatrix_mul_equiv, submatrix_mul_equiv, submatrix_id_id, Ctm.Δ]; simp only [EM, Matrix.mul_sub, Matrix.sub_mul]
  --> ⊢ (P s 1 (kset s 1) * of fun n e => ∑ p, Y p n e) * (P (1 - s) 0 4)ᵀ - (P s 1 (kset s 1) * of fun n e => ∑ a, Y (x, a) n e) * (P (1 - s) 0 4)ᵀ = (ctm s (1 - s)).Cx x - ((ctm s (1 - s)).Vz x)ᵀ * (ctm s (1 - s)).Ud x - (Dg (LK 1 s s) x * (Fd s (1 - s) 1 * Fz (1 - s) 0) * Dg (LK 1 s (1 - s)) x - Dg (LK 1 s s) x * (dg (cw 1) * Op 0 s (s + 2) 1 (kset s 1) 3 * Op 0 (s + 2) (1 - s) 0 4 1) * Dg (LK 1 s (1 - s)) x)
  refine (sub_sub_sub_cancel_left _ _ ((ctm s (1 - s)).Cx x)).symm.trans congr(_ - $(?_) - ($(?_) - $(?_)))
  rotate_left; simp [Ctm.Cx, Ctm.Gm, Op]; /-> ⊢ Dg (ctm s (1 - s)).o x * (msk (ctm s (1 - s)).A (ctm s (1 - s)).Γd * dg (ctm s (1 - s)).ce * msk (ctm s (1 - s)).e (ctm s (1 - s)).Γe) * Dg (ctm s (1 - s)).A x = Dg (LK 1 s s) x * (msk (LK 1 s (1 - s)) (Γ 0 4 s (1 - s)) * dg (cw 1) * msk (LK 1 (1 - s) (1 - s)) (Γ 1 (kset (1 - s) 1) (1 - s) (1 - s))) * Dg (LK 1 s (1 - s)) x -/ rfl
  --> ⊢ (P s 1 (kset s 1) * of fun n e => ∑ p, Y p n e) * (P (1 - s) 0 4)ᵀ = Dg (LK 1 s s) x * (dg (cw 1) * Op 0 s (s + 2) 1 (kset s 1) 3 * Op 0 (s + 2) (1 - s) 0 4 1) * Dg (LK 1 s (1 - s)) x
  all_goals
    ext; (try simp only [Dg, mul_diagonal, diagonal_mul, Matrix.mul_assoc (dg (cw 1))]); rw [mul_apply, mul_apply]
    simp only [Op, msk0, Ctm.Ud, Ctm.Vz, Ctm.Vd, row, of_apply, transpose_apply, mul_diagonal, diagonal_mul]
    simp only [mul_apply, ctm, mdl, Γ, P, Y, of_apply, Un_eq, mul_sum, sum_mul, show ∀ p : Vx s, cw 3 p = 1 / cw 1 p from fun _ => rfl]
  --> i✝ : Vx s;  j✝ : Vx (1 - s)  ⊢ (long)
  resum (e, n, p) (p, e, n); /-> i✝ : Vx s;  j✝ : Vx (1 - s)  ⊢ (long) -/ resum (e, n, p) (p, e, n)
omit h1 in lemma col_ok {R} (E : Matrix (Vx s) (Vx (1 - s)) ℝ) (h : ∀ o < ln m 0 (1 - s), col2 m s o ≤ R) : ∑ x, s4 (E * Dg (L := Bd (1 - s)) (LK 1 s (1 - s)) x) ^ 4 ≤ R * mom E 2 := by
  have k (y) : ∑ x, LK 1 s (1 - s) x y ^ 2 ≤ R := by
    have L := (ls0 (1 - s) (sd _)).at y
    --> L : Ls.At 0 y
    grw [← h _ L.lt, col2, if_pos L.lt, L.pt, Finset.sum_range]; refine le_of_eq_of_le ?_ (sum_gp (gp 0 y) _).le
    --> ⊢ ∑ x, LK 1 s (1 - s) x y ^ 2 = ∑ i, Lk m 1 s (1 - s) ↑(gp 0 y • i) ↑(gp 0 y • y) ^ 2
    exact sum_congr rfl fun x _ => congrArg (· ^ 2) (LK_smul lok1 (gp 0 y) x y).symm
  have : mom E 2 = fro (Eᵀ * E) ^ 2 := by rw [← fro_gram, fro_trace]; /-> ⊢ mom E 2 = (E * Eᵀ * (E * Eᵀ)ᵀ).trace -/ simp [mom, sq]
  simp only [show ∀ a : ℝ, a ^ 4 = (a ^ 2) ^ 2 from (pow_mul · 2 2), s4_sq, fro_gram (E * _)]; simp only [this, transpose_mul, Matrix.mul_assoc _ Eᵀ, ← Matrix.mul_assoc Eᵀ]; generalize Eᵀ * E = G
  --> G : Matrix (Vx (1 - s)) (Vx (1 - s)) ℝ
  --> ⊢ ∑ x, fro((Dg (LK 1 s (1 - s)) x)ᵀ * (G * Dg (LK 1 s (1 - s)) x)) ^ 2 ≤ R * fro G ^ 2
  simp only [fro_sq, Dg, diagonal_transpose, mul_diagonal, diagonal_mul, mul_sum]; rw [← sum_comm_cycle]; gcongr with p _ q
  --> p : Pt (1 - s) × Bd (1 - s);  a✝¹ : p ∈ univ;  q : Pt (1 - s) × Bd (1 - s);  a✝ : q ∈ univ
  --> ⊢ ∑ z, (√(LK 1 s (1 - s) z p.1) * (G p q * √(LK 1 s (1 - s) z q.1))) ^ 2 ≤ R * G p q ^ 2
  grw [← add_self_div_two R, ← add_le_add (k p.1) (k q.1), ← sum_add_distrib, sum_div, sum_mul]; gcongr with x
  --> x : Pt s;  a✝ : x ∈ univ
  --> ⊢ (√(LK 1 s (1 - s) x p.1) * (G p q * √(LK 1 s (1 - s) x q.1))) ^ 2 ≤ (LK 1 s (1 - s) x p.1 ^ 2 + LK 1 s (1 - s) x q.1 ^ 2) / 2 * G p q ^ 2
  simp only [mul_pow, Real.sq_sqrt (LK_le ..).1]; /-> ⊢ LK 1 s (1 - s) x p.1 * (G p q ^ 2 * LK 1 s (1 - s) x q.1) ≤ … -/ linarith only [sq_nonneg ((LK 1 s _ x p.1 - LK 1 s _ x q.1) * G p q)]
lemma high_ok (h2 : hi m = 2) (L : high m i s = 1) : (ctm s (1 - s)).High (clm m i s 0) := by
  obtain ⟨a, b, c, d, e, -⟩ := high.out L
  --> a : pmx m (s + s) ≤ (fun k1 => Real.exp (clm m i s 0 k1)) 12
  --> b : slm m s 0 ≤ (fun k1 => Real.exp (clm m i s 0 k1)) 13
  --> c : tc m (1 + s) 10 ≤ (damp m ^ 2 * (fun k1 => Real.exp (clm m i s 0 k1)) 14) ^ 2
  --> d : (1 + fin m (2 + s)) ^ 3 * (∑ x ∈ range (sz m s), dl m s (idx m 0 s x) ^ 4 + pmx m (s + s) ^ 2 * (fin m (4 + s) * tc m (3 + s) 10) / fin m (2 + s) ^ 3) ≤ (fun k1 => Real.exp (clm m i s 0 k1)) 15 ^ 2
  --> e : 0 < fin m (2 + s) ∧ 0 < fin m (4 + s) ∧ ∀ o < ln m 0 (1 - s), col2 m s o ≤ fin m (4 + s)
  obtain ⟨T, U, V⟩ : test m (1 + s) 1 s s 1 = 1 ∧ mom (EM 2 s (1 - s)) 2 ≤ tc m (3 + s) 10 ∧ s + (1 - s) = 1 := by
    have T := FA.fin0 m hm; simp [h2] at T
    --> T : test m 1 1 0 0 1 = 1 ∧ test m 0 0 1 0 1 = 1 ∧ test m 2 1 1 1 1 = 1 ∧ test m 3 3 1 0 2 = 1 ∧ test m 4 2 1 0 2 = 1
    have : s < 2 := sd s
    interval_cases s
    --> L : high m i 0 = 1;  a : pmx m (0 + 0) ≤ (fun k1 => Real.exp (clm m i 0 0 k1)) 12
    --> b : slm m 0 0 ≤ (fun k1 => Real.exp (clm m i 0 0 k1)) 13
    --> c : tc m (1 + 0) 10 ≤ (damp m ^ 2 * (fun k1 => Real.exp (clm m i 0 0 k1)) 14) ^ 2
    --> d : (1 + fin m (2 + 0)) ^ 3 * (∑ x ∈ range (sz m 0), dl m 0 (idx m 0 0 x) ^ 4 + pmx m (0 + 0) ^ 2 * (fin m (4 + 0) * tc m (3 + 0) 10) / fin m (2 + 0) ^ 3) ≤ (fun k1 => Real.exp (clm m i 0 0 k1)) 15 ^ 2
    --> e : 0 < fin m (2 + 0) ∧ 0 < fin m (4 + 0) ∧ ∀ o < ln m 0 (1 - 0), col2 m 0 o ≤ fin m (4 + 0)
    --> this : 0 < 2
    --> ⊢ test m (1 + 0) 1 0 0 1 = 1 ∧ mom (EM 2 0 (1 - 0)) 2 ≤ tc m (3 + 0) 10 ∧ 0 + (1 - 0) = 1
    exacts [⟨T.1, (Wk.tr (w := 3) (t := 1) (s := 0) (by simp [Wk])).2 ▸ test_ok T.2.2.2.1 (by simp [Wk]), rfl⟩, ⟨T.2.2.1, (mom_tr _ two_pos).ge.trans (test_ok T.2.2.2.2 (by simp [Wk])), rfl⟩]
  refine ⟨(LK_le · · |>.2.trans a), fun x u => (ph_psd (k := 0) h1 (by simp) x u (by simp) b :), le_of_sq ?_, le_of_sq (d.trans' ?_)⟩
  --> ⊢ fro((ctm s (1 - s)).Tc - (ctm s (1 - s)).Bz) ^ 2 ≤ Real.exp (clm m i s 0 14) ^ 2
  · obtain ⟨p, q⟩ := FA.fin7 m hm
    --> p : 0 < damp m;  q : damp m ≤ 1
    have := (undamp T (fun _ => damp m) fun x => by obtain h | h := (cw_ok x).2.2.2 <;> simp [h, abs_of_pos p, q]).trans c
    --> this : fro((dg fun x => damp m) * ((ctm s (1 - s)).Tc - (ctm s (1 - s)).Bz) * dg fun x => damp m) ^ 2 ≤ (damp m ^ 2 * (fun k1 => Real.exp (clm m i s 0 k1)) 14) ^ 2
    simp only [fro_sq, mul_diagonal, diagonal_mul, mul_pow, ← sum_mul, ← mul_sum] at this ⊢; field_simp at this; /-> this : ∑ x, ∑ x_1, ((ctm s (1 - s)).Tc - (ctm s (1 - s)).Bz) x x_1 ^ 2 ≤ Real.exp (clm m i s 0 14) ^ 2  ⊢ ∑ i, ∑ j, ((ctm s (1 - s)).Tc - (ctm s (1 - s)).Bz) i j ^ 2 ≤ Real.exp (clm m i s 0 14) ^ 2 -/ exact this
  --> ⊢ (nrm fun x => fro((ctm s (1 - s)).Δ x * ((ctm s (1 - s)).Δ x)ᵀ)) ^ 2 ≤ (1 + fin m (2 + s)) ^ 3 * (∑ x ∈ range (sz m s), dl m s (idx m 0 s x) ^ 4 + pmx m (s + s) ^ 2 * (fin m (4 + s) * tc m (3 + s) 10) / fin m (2 + s) ^ 3)
  have J (a b : ℝ) {t : ℝ} (h : 0 < t) : (a + b) ^ 4 ≤ (1 + t) ^ 3 * (a ^ 4 + b ^ 4 / t ^ 3) := by
    have k (a c) : (a + t * c) ^ 2 ≤ (1 + t) * (a ^ 2 + t * c ^ 2) := by linarith only [mul_nonneg h.le (sq_nonneg (a - c))]
    nth_rw 1 [← mul_div_cancel₀ b h.ne', pow_mul _ 2 2]; grw [k, mul_pow, k]; field_simp; /-> ⊢ t ^ 3 * a ^ 4 + b ^ 4 ≤ t ^ 3 * a ^ 4 + b ^ 4 -/ rfl
  obtain ⟨t0, r0, e⟩ := e
  --> t0 : 0 < fin m (2 + s);  r0 : 0 < fin m (4 + s);  e : ∀ o < ln m 0 (1 - s), col2 m s o ≤ fin m (4 + s)
  grw [← U, ← col_ok _ e, nrm_sq, Finset.sum_range, mul_sum, sum_div, ← sum_add_distrib, mul_sum]; gcongr with x
  --> x : Pt s;  a✝ : x ∈ univ
  --> ⊢ … ^ 2 ≤ (1 + fin m (2 + s)) ^ 3 * (dl m s (idx m 0 s ↑x) ^ 4 + pmx m (s + s) ^ 2 * s4 (EM 2 s (1 - s) * Dg (LK 1 s (1 - s)) x) ^ 4 / fin m (2 + s) ^ 3)
  have D (t) [Sd t] : ‖Dg (L := Bd t) (LK 1 s t) x‖ ≤ √(pmx m (s + t)) := Real.le_sqrt_of_sq_le ((Dg_le x (LK_le · · |>.1)).trans
    ((pi_norm_le_iff_of_nonempty _).2 fun y => (abs_of_nonneg (LK_le x y).1).trans_le (LK_le x y).2))
  have M {s t} (A : Matrix (Vx s) (Vx s) ℝ) (B : Matrix (Vx s) (Vx t) ℝ) : s4 (A * B) ≤ ‖A‖ * s4 B := by grw [s4, gram_mul]; /-> ⊢ √(‖A‖ ^ 2 * fro(B * Bᵀ)) ≤ ‖A‖ * s4 B -/ simp [s4]
  have P : pmx m (s + s) ^ 2 = √(pmx m (s + s)) ^ 4 := by rw [pow_mul _ 2 2, Real.sq_sqrt ((LK_le x x).1.trans (LK_le x x).2)]
  grw [P, ← mul_pow, ← J _ _ t0, ← s4_sq, ← pow_mul]; refine pow_le_pow_left₀ (s4_pos _) ?_ 4
  --> ⊢ s4 ((ctm s (1 - s)).Δ x) ≤ dl m s (idx m 0 s ↑x) + √(pmx m (s + s)) * …
  exact le_trans (by rw [Matrix.mul_assoc, sub_add_cancel]) ((s4_add ..).trans (add_le_add (delta_ok h1 h2 x) ((M _ (_ * _)).trans (mul_le_mul_of_nonneg_right (D s) (s4_pos _)))))

end Q
end
end

section -- A.Start

/-! The partition function of four corners, as a trace over the starts. -/
noncomputable section
namespace Q
open Matrix Finset
open scoped Matrix.Norms.L2Operator
 set_option autoImplicit false set_option maxHeartbeats 400000
open Numerics hiding dig ds lay tws
variable [Ok] {s t l κ H : ℕ}
variable {x : Pt 0} {g : Gp} {f r v : ℕ}
def pv (x : Pt 0) (r : ℕ) (p : Vx 0) : ℝ := if p.1 = x then qv r p.2 / swg m 0 (orb x) p.2 else 0
def pq (x : Pt 0) (r l : ℕ) (F : ℕ → ℝ) (k : ℕ) : ℝ := ∑ a : Bd 0, F (cls m 0 (orb x) a) * (qv r a * Nr 0 (orb x) l a k)
lemma pv_dot (y F) (k : Pt κ) : nv l F y k ⬝ᵥ (pv x r).curry y = if y = x then pq x r l F (gp 0 x • k).1 else 0 := by
  split <;> simp [dotProduct, pv, pq, nv, Nv, *]; congr! 1 with a; have := swg_pos four_pos x a; /-> h✝ : y = x;  a : Bd 0;  a✝ : a ∈ univ;  this : 0 < swg m 0 (orb x) ↑a  ⊢ F (cls m 0 (orb x) ↑a) * (swg m 0 (orb x) ↑a * Nr 0 (orb x) l ↑a ↑(gp 0 x • k)) * (qv r ↑a / swg m 0 (orb x) ↑a) = F (cls m 0 (orb x) ↑a) * (qv r ↑a * Nr 0 (orb x) l ↑a ↑(gp 0 x • k)) -/ field_simp
lemma pv_rel (h : ∀ l κ, En 0 l κ → ∀ F (k : Pt κ), pq x v l F (gp 0 (g • x) • g • k).1 = pq x r l F (gp 0 x • k).1) : Rela g (pv x r) (pv (g • x) v) := fun _ l κ E _ _ => by
  --> ⊢ nv l x✝¹ (g • x✝²) (g • x✝) ⬝ᵥ Function.curry (pv (g • x) v) (g • x✝²) = nv l x✝¹ x✝² x✝ ⬝ᵥ Function.curry (pv x r) x✝²
  simp only [pv_dot, ← h l κ E]; /-> ⊢ (if g • x✝² = g • x then pq (g • x) v l x✝¹ ↑(gp 0 (g • x) • g • x✝) else 0) = if x✝² = x then pq x v l x✝¹ ↑(gp 0 (g • x) • g • x✝) else 0 -/ simp [pq, orb_smul]
def MM (f : ℕ) := dg (cw f) * if f = 0 then Fd 0 1 1 * (Fz 1 1 * (Fd 1 0 7 * Fz 0 1)) else Op 0 0 0 1 (kset 0 1) 8 * Fz 0 1
lemma MM_eqv : Eqv (MM f) := by
  unfold MM; /-> ⊢ Eqv (dg (cw f) * if f = 0 then Fd 0 1 1 * (Fz 1 1 * (Fd 1 0 7 * Fz 0 1)) else Op 0 0 0 1 (kset 0 1) 8 * Fz 0 1) -/ split <;> rw [← Matrix.mul_assoc] <;> (repeat' with_reducible first | apply Opk.eqv' | apply Opk.eqv | apply Eqv.mul) <;> simp [Opk, En, Lok, kset]
lemma pv_rec {T J} (S : start m T H J (orb x) (vbs (ob m 0 + orb x) + v) = 1) (h : v < nst (ob m 0 + orb x)) (e : gp 0 x = 1) (k : r < vnr (vbs (ob m 0 + orb x) + v)) :
    letI R := vr (vbs (ob m 0 + orb x) + v); ∃ g : Gp, g.1 = rg (R + r) ∧ g • x = x ∧ Rela g (pv x (R + r)) (pv x R) := by
  obtain ⟨a, b, c⟩ := (start.out S).2.2.1 r k
  --> a : Numerics.one m 0 (orb x) (rvi (vr (vbs (ob m 0 + orb x) + v) + r)) (rg (vr (vbs (ob m 0 + orb x) + v) + r)) = 1
  --> b : rg (vr (vbs (ob m 0 + orb x) + v) + r) < nG m
  --> c : ap m 0 (rg (vr (vbs (ob m 0 + orb x) + v) + r)) (pt m 0 0 (orb x)) = pt m 0 0 (orb x)
  have c : Gp.mk _ b • x = x := Fin.ext (by rwa [← ap_val (sd 0), ← (ls0 0).rep e])
  --> c : { val := rg (vr (vbs (ob m 0 + orb x) + v) + r), lt := b } • x = x
  refine ⟨⟨_, b⟩, rfl, c, ?_⟩; nth_rw 2 [← congrArg pv c]; refine pv_rel fun l κ E F n => icl_sum four_pos (fun i hi => ?_) F (f := fun a => qv _ a * Nr _ _ _ a _) (g := fun a => qv _ a * Nr _ _ _ a _)
  --> l κ : ℕ;  E : En 0 l κ;  F : ℕ → ℝ;  n : Pt κ;  i : ℕ;  hi : i < bd m 0
  --> ⊢ (icl 0 (orb x) i fun a => qv (vr (vbs (ob m 0 + orb x) + v)) a * Nr 0 (orb x) l a ↑(gp 0 ({ val := …, lt := b } • x) • { val := rg (vr (vbs (ob m 0 + orb x) + v) + r), lt := b } • n)) = icl 0 (orb x) i fun a => qv (vr (vbs (ob m 0 + orb x) + v) + r) a * Nr 0 (orb x) l a ↑(gp 0 x • n)
  by_cases z : i < 128
  --> z : i < 128
  · simpa [EV_zero E, EV_one E (g := ⟨_, b⟩) a, E.2.1, c, e] using ((szo_all E.1 x (Pi.single (2 * (Gp.mk _ b • n).1 + l) 1)).2.2.2 v h r k l E.2.1 i (lt_min hi z)).symm
  --> z : ¬i < 128
  · simp (disch := omega) [icl, qv, if_neg]
lemma pmul_ok {x y e f} {c u v X Y : ℝ} (c0 : 0 < c) (u0 : 0 < u) (v0 : 0 < v) (a : |sv x - u * X| ≤ (e : ℕ)) (b : |sv y - v * Y| ≤ (f : ℕ)) :
    |X * (c * Y) - c / (u * v) * pmul 0 x y e f| ≤ c / (u * v) * pmul 1 x y e f := by
  have : pmul 0 x y e f = sv x * sv y ∧ pmul 1 x y e f = (|sv x| + e) * f + |sv y| * e := by
    simp only [pmul, ↓reduceIte, one_ne_zero, Nat.cast_add _ e, cast_dist, sv, Nat.cast_ofNat, and_self]
  rw [this.1, this.2]; generalize sv x = x, sv y = y at a b; clear this
  --> x y : ℝ;  a : |x - u * X| ≤ ↑e;  b : |y - v * Y| ≤ ↑f
  --> ⊢ |X * (c * Y) - c / (u * v) * (x * y)| ≤ c / (u * v) * ((|x| + ↑e) * ↑f + |y| * ↑e)
  grw [← a, ← b, ← abs_sub, ← abs_mul, ← abs_mul, ← abs_add_le]
  --> ⊢ |X * (c * Y) - c / (u * v) * (x * y)| ≤ c / (u * v) * |(x - (x - u * X)) * (y - v * Y) + y * (x - u * X)|
  conv_rhs => rw [← abs_of_pos (div_pos c0 (mul_pos u0 v0)), ← abs_mul, ← abs_neg]
  --> ⊢ … ≤ |(-(c / (u * v) * ((x - (x - u * X)) * (y - v * Y) + y * (x - u * X))))|
  refine (congrArg _ ?_).le; field_simp; /-> ⊢ X * Y * u * v - x * y = -((x - (x - X * u)) * (y - Y * v) + y * (x - X * u)) -/ ring
lemma start_ok {T J} (S : start m T H J (orb x) (vbs (ob m 0 + orb x) + v) = 1) (h : v < nst (ob m 0 + orb x)) (e : gp 0 x = 1) (hf : f < 2) :
    letI u := pv x (vr (vbs (ob m 0 + orb x) + v)); |u ⬝ᵥ MM f *ᵥ u - jb (J + 3 + f)| ≤ jr (J + 3 + f) := by
  have P (r) := pv_rec (r := r) S h e
  --> P : ∀ r < vnr (vbs (ob m 0 + orb x) + v), ∃ g, g.val = rg (vr (vbs (ob m 0 + orb x) + v) + r) ∧ g • x = x ∧ Rela g (pv x (vr (vbs (ob m 0 + orb x) + v) + r)) (pv x (vr (vbs (ob m 0 + orb x) + v)))
  generalize vbs _ + v = v at S P
  --> h : v✝ < nst (ob m 0 + orb x);  S : start m T H J (orb x) v = 1
  --> P : ∀ r < vnr v, ∃ g, g.val = rg (vr v + r) ∧ g • x = x ∧ Rela g (pv x (vr v + r)) (pv x (vr v))
  --> ⊢ |pv x (vr v) ⬝ᵥ MM f *ᵥ pv x (vr v) - jb (J + 3 + f)| ≤ jr (J + 3 + f)
  obtain ⟨E, o, -, G, R, a, b, c, d, I⟩ := start.out S
  --> E : ∀ l < 2, ∀ n < bd m 0 + rk m 0 l + rk m 0 l, sev3 (2 * v + l) n = if n ≤ bd m 0 - 1 then fn m 0 l (orb x) n * qv (vr v) n else (∑ j ∈ range (rwd (cir m 0 l 1 (orb x) + n) / 4294967296 % 65536 * 4), (↑(wc (rwd (cir m 0 l 1 (orb x) + n) % 4294967296) j) - 268435456.0) * sev3 (2 * v + l) (n - 1 - wi (rwd (cir m 0 l 1 (orb x) + n) % 4294967296) j)) / 134217728
  --> o : vo v = orb x
  --> G : ∀ j < hn m H, j < vnr v ∧ rg (vr v + j) = hg m H j ∧ ∀ a < bd m 0, qv (vr v + j) a = qv (vr v) a
  --> R : rk1 m T H J 0 1 1 (2 * v + 1) = 1;  a : stp m T H J (J + 1) 0 1 1 0 0 7 = 1
  --> b : stp m T H (J + 1) (J + 3) 0 1 1 1 1 1 = 1;  c : rk1 m T H (J + 2) 1 0 1 (2 * v + 0) = 1
  --> d : stp m T H J (J + 4) 0 0 0 0 1 8 = 1;  I : ∀ f < 2, jx (J + 3 + f) = v ∧ jy (J + 3 + f) = f + 1
  obtain ⟨_, ps⟩ := Likely.exists FA.likely
  --> w✝ : Chance.Draw;  ps : Passes w✝
  have F := (rk1.out R).1
  --> F : flds m T H J 1 0 0 0 1 = 1
  let : Job := ⟨_, T, ps, (flds.out F).2.2.1.1, (flds.out F).2.2.1.2.1⟩
  have G (g) (h : g ∈ Sub H) : g • x = x ∧ Rela g (pv x (vr v)) (pv x (vr v)) := sub_ind h (by simp [Rela, Rl]) fun a g j h k r => by
    --> g✝ : Gp;  h✝ : g✝ ∈ Sub H;  a g : Gp;  j : ℕ;  h : j < hn m H;  k : hg m H j = a.val
    --> r : g • x = x ∧ Rela g (pv x (vr v)) (pv x (vr v))
    --> ⊢ (a * g) • x = x ∧ Rela (a * g) (pv x (vr v)) (pv x (vr v))
    obtain ⟨h, i, q⟩ := G j h; obtain ⟨b, c, d, e⟩ := P j h
    --> h : j < vnr v;  i : rg (vr v + j) = hg m H j;  q : ∀ a < bd m 0, qv (vr v + j) a = qv (vr v) a
    --> b : Gp;  c : b.val = rg (vr v + j);  d : b • x = x;  e : Rela b (pv x (vr v + j)) (pv x (vr v))
    cases Gp.ext (c.trans (i.trans k)); rw [show pv x (vr v + j) = pv x (vr v) by ext; simp [pv, q]] at e
    --> b : stp m T H (J + 1) (J + 3) 0 1 1 1 1 1 = 1;  c : a.val = rg (vr v + j);  d : a • x = x
    --> e : Rela a (pv x (vr v)) (pv x (vr v))
    exact ⟨by rw [mul_smul, r.1, d], fun y l κ E _ _ => by rw [mul_smul, mul_smul, e _ l κ E, r.2 y l κ E]⟩
  have X {J t l κ} (R : rk1 m tk H J t l 1 (2 * v + l) = 1) (O : Opk 1 t 0 l κ) : Hs H J (Op 1 t 0 l κ l *ᵥ pv x (vr v)) := ⟨Op_vec ▸ rk1_ok R O.1.2.2 fun y k => by
    --> S : start m T H J✝ (orb x) v = 1;  R✝ : rk1 m T H J✝ 0 1 1 (2 * v + 1) = 1
    --> a : stp m T H J✝ (J✝ + 1) 0 1 1 0 0 7 = 1;  b : stp m T H (J✝ + 1) (J✝ + 3) 0 1 1 1 1 1 = 1
    --> c : rk1 m T H (J✝ + 2) 1 0 1 (2 * v + 0) = 1;  d : stp m T H J✝ (J✝ + 4) 0 0 0 0 1 8 = 1
    --> I : ∀ f < 2, jx (J✝ + 3 + f) = v ∧ jy (J✝ + 3 + f) = f + 1;  F : flds m T H J✝ 1 0 0 0 1 = 1
    --> t l κ : ℕ;  R : rk1 m tk H J t l 1 (2 * v + l) = 1;  O : Opk 1 t 0 l κ;  y : Pt t;  k : Pt κ
    --> ⊢ Via 1 (Inn l l (pv x (vr v))) y k = Lk m 1 t 0 (↑y) (pt m 0 0 (vo (1 * (2 * v + l) / 2))) * if 1 = 1 then svv m (2 * v + l) ↑k else if ↑k = 2 * v + l then sgn m κ ↑k else 0
    have h := O.1.2.1; obtain ⟨-, O, -⟩ := O; cases O.2.2
    --> h : l < 2;  k : Pt (kset 0 l);  O : En 0 l (kset 0 l)
    --> ⊢ Via 1 (Inn l l (pv x (vr v))) y k = … * if 1 = 1 then svv m (2 * v + l) ↑k else if ↑k = 2 * v + l then sgn m (kset 0 l) ↑k else 0
    have d : (2 * v + l) % 2 = l ∧ (2 * v + l) / 2 = v := by clear * - h; /-> F : flds m T H J 1 0 0 0 1 = 1 -/ omega
    rw [svv, d.1, lin_eq (bd_pos four_pos) (E l h) _ (by simp [rk])]
    --> ⊢ Via 1 (Inn l l (pv x (vr v))) y k = … * if 1 = 1 then lin (cir m 0 l 1 (orb x)) (bd m 0) (bd m 0 + rk m 0 l + ↑k) fun x_1 => fn m 0 l (orb x) ↑x_1 * qv (vr v) ↑x_1 else …
    simp [Via, Inn, pv_dot, o, e, d, (ls0 0).rep e, lin, co_tr O, LK, pq, mul_sum, fn]; congr! 1; ring, (O.eqv.fx (G · · |>.2)).sy⟩
  have U := X (κ := 4) c (by simp [Opk, En, Lok, kset])
  --> U : Hs H (J + 2) (Op 1 1 0 0 4 0 *ᵥ pv x (vr v))
  replace X := X R ⟨enz, enz, lok1⟩
  --> X : Hs H J (Op 1 0 0 1 (kset 0 1) 1 *ᵥ pv x (vr v))
  have u {J y a t s l} (F : flds m tk H J y a t s l = 1) (h : y < 2) (x : Pt t) (a : Bd t) : 0 < uni m (okd J) t (orb x) a := by
    have := (fl_kind F).1.1; have := swg_pos (fl_op F rfl).1.1 x a; simp only [okd, fl_eq F, h, if_true, uni]; /-> this✝ : 0 < ku (jk J);  this : 0 < swg m t (orb x) ↑a  ⊢ 0 < if jk J = 0 then 1 else ku (jk J) / swg m t (orb x) ↑a -/ positivity
  have K {a t s l} (F : flds m tk H (J + 3 + f) 0 a t s l = 1) := (ite_one (((fl_job F).2.neg_resolve_left (fl_eq F).2.1).resolve_left (by simp [I f hf]))).imp_right (ite_one · |>.1)
  simp only [I f hf, o, (ls0 0).rep e, Nat.add_sub_cancel, Finset.sum_range] at K
  interval_cases f
  --> hf : 0 < 2  ⊢ |pv x (vr v) ⬝ᵥ MM 0 *ᵥ pv x (vr v) - jb (J + 3 + 0)| ≤ jr (J + 3 + 0)
  · have F := (stp.out b).1; have L := (fl_ls F).1
    --> F : flds m T H (J + 3) 0 1 1 1 1 = 1;  L : Ls H 1
    replace K := (K F).1.neg_resolve_left rfl
    replace X := X.step (κ := 4) a rfl
    --> X : Hs H (J + 1) (Op 1 1 0 0 4 7 *ᵥ Op 1 0 0 1 (kset 0 1) 1 *ᵥ pv x (vr v))
    have M (Y) : pv x (vr v) ⬝ᵥ Fd 0 1 1 *ᵥ Y = Fd 1 0 0 *ᵥ pv x (vr v) ⬝ᵥ dg (cw 1) *ᵥ Y := by
      rw [Fd, Op, ← mulVec_mulVec, dotProduct_mulVec, ← mulVec_transpose]; /-> ⊢ (msk (LK 1 0 1) (Γ 0 4 0 1))ᵀ *ᵥ pv x (vr v) ⬝ᵥ dg (cw 1) *ᵥ Y = Fd 1 0 0 *ᵥ pv x (vr v) ⬝ᵥ dg (cw 1) *ᵥ Y -/ simp [Op, ← Ctm.msk_tr, LK_tr]
    have D := ((fl_op F rfl).eqv' (e := 1) (f := 1) |>.fx X.2).dot L U.2
    --> D : rp H (Op 1 1 0 0 4 0 *ᵥ pv x (vr v)) ⬝ᵥ rp H ((dg (cw 1) * Op 1 1 1 1 (kset 1 1) 1) *ᵥ Op 1 1 0 0 4 7 *ᵥ Op 1 0 0 1 (kset 0 1) 1 *ᵥ pv x (vr v)) = Op 1 1 0 0 4 0 *ᵥ pv x (vr v) ⬝ᵥ (dg (cw 1) * Op 1 1 1 1 (kset 1 1) 1) *ᵥ Op 1 1 0 0 4 7 *ᵥ Op 1 0 0 1 (kset 0 1) 1 *ᵥ pv x (vr v)
    simp only [MM, if_true, cw0, Matrix.one_mul, ← mulVec_mulVec, M, add_zero, fl_eq F] at D K ⊢
    --> D : … ⬝ᵥ rp H (dg (cw 1) *ᵥ Op 1 1 1 1 (kset 1 1) 1 *ᵥ …) = Op 1 1 0 0 4 0 *ᵥ pv x (vr v) ⬝ᵥ dg (cw 1) *ᵥ Op 1 1 1 1 (kset 1 1) 1 *ᵥ …
    --> ⊢ |Fd 1 0 0 *ᵥ pv x (vr v) ⬝ᵥ dg (cw 1) *ᵥ Fz 1 1 *ᵥ Fd 1 0 7 *ᵥ Fz 0 1 *ᵥ pv x (vr v) - jb (J + 3)| ≤ jr (J + 3)
    refine (abs_sub_le ..).trans ((add_comm ..).trans_le ((add_le_add le_rfl ?_).trans K))
    rw [← D, dotProduct, Fintype.sum_prod_type, ← sum_sub_distrib]; refine (abs_sum_le_sum_abs ..).trans (sum_le_sum fun y _ => ?_)
    --> y : Pt 1;  x✝ : y ∈ univ  ⊢ (long)
    rw [← sum_sub_distrib, (L.at y).pt, ← (L.at y).idx _ (L.at y).mem]; refine (abs_sum_le_sum_abs ..).trans (sum_le_sum fun n _ => ?_)
    --> n : Bd 1;  x✝ : n ∈ univ  ⊢ (long)
    rw [rp, rp, mulVec_diagonal]
    exact pmul_ok (cw_ok _).1 (u (rk1.out c).1 one_lt_two ..) (u F two_pos ..) (U.1 _ (L.at y).one n).2 ((X.step b rfl).1 _ (L.at y).one n).2
  --> hf : 1 < 2  ⊢ |pv x (vr v) ⬝ᵥ MM 1 *ᵥ pv x (vr v) - jb (J + 3 + 1)| ≤ jr (J + 3 + 1)
  have F := (stp.out d).1; have y := X.step d rfl
  --> F : flds m T H (J + 4) 0 0 0 0 1 = 1
  --> y : Hs H (J + 4) (Op 0 0 0 1 (kset 0 1) 8 *ᵥ Op 1 0 0 1 (kset 0 1) 1 *ᵥ pv x (vr v))
  replace K := (K F).2.resolve_left one_ne_zero
  --> K : |∑ i, fn m 0 1 (orb x) ↑i * (qv (vr v) ↑i / swg m 0 (orb x) ↑i) / uni m (okd (J + 3 + 1)) 0 (orb x) ↑i * (↑(tapeF dr tk m id (src (J + 3 + 1) (bd m 0) (idx m (jH (J + 3 + 1)) 0 ↑x) ↑i)) - 9223372036854775808) - jb (J + 3 + 1)| + ∑ i, |fn m 0 1 (orb x) ↑i * (qv (vr v) ↑i / swg m 0 (orb x) ↑i) / uni m (okd (J + 3 + 1)) 0 (orb x) ↑i| * ↑(eo m (keo (okd (J + 3 + 1))) 0 (orb x) ↑i) ≤ jr (J + 3 + 1)
  simp only [MM, one_ne_zero, if_false, ← mulVec_mulVec, add_assoc J, Nat.reduceAdd, fl_eq F] at K ⊢
  --> K : |∑ x_1, fn m 0 1 (orb x) ↑x_1 * (qv (vr v) ↑x_1 / swg m 0 (orb x) ↑x_1) / uni m (okd (J + 4)) 0 (orb x) ↑x_1 * (↑(tapeF dr tk m id (src (J + 4) (bd m 0) (idx m H 0 ↑x) ↑x_1)) - 9223372036854775808) - jb (J + 4)| + ∑ x_1, |fn m 0 1 (orb x) ↑x_1 * (qv (vr v) ↑x_1 / swg m 0 (orb x) ↑x_1) / uni m (okd (J + 4)) 0 (orb x) ↑x_1| * ↑(eo m (keo (okd (J + 4))) 0 (orb x) ↑x_1) ≤ jr (J + 4)
  --> ⊢ |pv x (vr v) ⬝ᵥ dg (cw 1) *ᵥ Op 0 0 0 1 (kset 0 1) 8 *ᵥ Fz 0 1 *ᵥ pv x (vr v) - jb (J + 4)| ≤ jr (J + 4)
  refine (abs_sub_le ..).trans ((add_comm ..).trans_le ((add_le_add le_rfl ?_).trans K))
  --> ⊢ |… - ∑ x_1, fn m 0 1 (orb x) ↑x_1 * (qv (vr v) ↑x_1 / swg m 0 (orb x) ↑x_1) / uni m (okd (J + 4)) 0 (orb x) ↑x_1 * (↑(tapeF dr tk m id (src (J + 4) (bd m 0) (idx m H 0 ↑x) ↑x_1)) - 9223372036854775808)| ≤ ∑ x_1, |fn m 0 1 (orb x) ↑x_1 * (qv (vr v) ↑x_1 / swg m 0 (orb x) ↑x_1) / uni m (okd (J + 4)) 0 (orb x) ↑x_1| * ↑(eo m (keo (okd (J + 4))) 0 (orb x) ↑x_1)
  have L := (fl_ls F).1.at x
  --> L : Ls.At H x
  grw [dotProduct, Fintype.sum_prod_type, Fintype.sum_eq_single x (by simp +contextual [pv]), ← sum_sub_distrib, abs_sum_le_sum_abs]; gcongr with a
  --> a : Bd 0;  a✝ : a ∈ univ
  --> ⊢ |pv x (vr v) (x, a) * (dg (cw 1) *ᵥ …) (x, a) - fn m 0 1 (orb x) ↑a * (qv (vr v) ↑a / swg m 0 (orb x) ↑a) / uni m (okd (J + 4)) 0 (orb x) ↑a * (↑(tapeF dr tk m id (src (J + 4) (bd m 0) (idx m H 0 ↑x) ↑a)) - 9223372036854775808)| ≤ |fn m 0 1 (orb x) ↑a * (qv (vr v) ↑a / swg m 0 (orb x) ↑a) / uni m (okd (J + 4)) 0 (orb x) ↑a| * ↑(eo m (keo (okd (J + 4))) 0 (orb x) ↑a)
  grw [← (y.1 x ((G _ L.mem).1 ▸ L.one) a).2, ← abs_mul, abs_sub_comm]
  --> ⊢ |… - pv x (vr v) (x, a) * (dg (cw 1) *ᵥ Op 0 0 0 1 (kset 0 1) 8 *ᵥ Fz 0 1 *ᵥ pv x (vr v)) (x, a)| ≤ |… * (sv (tape (src (J + 4) (bd m 0) (idx m H 0 ↑x) ↑a)) - uni m (okd (J + 4)) 0 (orb x) ↑a * (Op 0 0 0 1 (kset 0 1) 8 *ᵥ Op 1 0 0 1 (kset 0 1) 1 *ᵥ pv x (vr v)) (x, a))|
  have := u F two_pos x a
  --> this : 0 < uni m (okd (J + 4)) 0 (orb x) ↑a
  refine (congrArg _ ?_).le; simp [pv, mulVec_diagonal, cw, sv, tape]; /-> ⊢ … - qv (vr v) ↑a / swg m 0 (orb x) ↑a * (fn m 0 1 (orb x) ↑a * ((Op 0 0 0 1 (kset 0 1) 8 * Fz 0 1) *ᵥ pv x (vr v)) (x, a)) = … * (↑(tapeF dr tk m id …) - 9223372036854775808 - uni m (okd (J + 4)) 0 (orb x) ↑a * ((Op 0 0 0 1 (kset 0 1) 8 * Op 1 0 0 1 (kset 0 1) 1) *ᵥ pv x (vr v)) (x, a)) -/ field_simp
variable (h1 : hi m ≠ 0)
include h1
lemma ys_ok (hf : f < 2) : |∑ p, cw 9 p * MM f p p - ys m f 0| ≤ ys m f 1 := by
  simp only [ys, Finset.sum_range]; grw [Fintype.sum_prod_type, ← sum_sub_distrib, abs_sum_le_sum_abs]; gcongr with x
  --> x : Pt 0;  a✝ : x ∈ univ
  --> ⊢ |∑ y, cw 9 (x, y) * MM f (x, y) (x, y) - vsum m (idx m 0 0 ↑x) f 0| ≤ vsum m (idx m 0 0 ↑x) f 1
  have o := orb_lt four_pos x
  --> o : orb x < ln m 0 0
  obtain ⟨d, S, F⟩ := ((FA.top2 _ (orb_le four_pos x) m hm).resolve_left o.not_ge).resolve_left h1
  --> d : 0 < den m
  --> S : ∀ v < nst (ob m 0 + orb x), start m (vT (vbs (ob m 0 + orb x) + v)) (jH (tJ (vT (vbs (ob m 0 + orb x) + v)))) (tJ (vT (vbs (ob m 0 + orb x) + v))) (orb x) (vbs (ob m 0 + orb x) + v) = 1
  --> F : ∀ a < bd m 0, ∀ b < bd m 0, (if a < 128 ∧ b < 128 then ∑ v ∈ range (nst (ob m 0 + orb x)), ∑ j ∈ range (vnr (vbs (ob m 0 + orb x) + v)), rwt (vr (vbs (ob m 0 + orb x) + v) + j) * (qv (vr (vbs (ob m 0 + orb x) + v) + j) a * qv (vr (vbs (ob m 0 + orb x) + v) + j) b) else 0) = if a = b then den m * wg m 0 (orb x) a * fn m 0 9 (orb x) a else 0
  have : ∑ a, cw 9 (x, a) * MM f (x, a) (x, a) = ∑ v ∈ range (nst (ob m 0 + orb x)), letI v := vbs (ob m 0 + orb x) + v
      ∑ j ∈ range (vnr v), rwt (vr v + j) / den m * pv x (vr v + j) ⬝ᵥ MM f *ᵥ pv x (vr v + j) := by
    refine .trans ?_ ((sum_congr (rfl : univ = _) fun a _ => sum_congr (rfl : univ = _) fun b _ =>
      congr($(F _ (Fin.is_lt a) _ (Fin.is_lt b)) * (MM f (x, a) (x, b) / den m / swg m 0 (orb x) a / swg m 0 (orb x) b))).symm.trans ?_)
    --> ⊢ … = ∑ a, ∑ b, (if ↑a = ↑b then den m * wg m 0 (orb x) ↑a * fn m 0 9 (orb x) ↑a else 0) * (MM f (x, a) (x, b) / den m / swg m 0 (orb x) ↑a / swg m 0 (orb x) ↑b)
    · congr! 1 with a; have := swg_pos four_pos x a; simp [Fin.val_inj, swg_sq, cw]; /-> a : Bd 0;  a✝ : a ∈ univ;  this : 0 < swg m 0 (orb x) ↑a  ⊢ fn m 0 9 (orb x) ↑a * MM f (x, a) (x, a) = den m * swg m 0 (orb x) ↑a ^ 2 * fn m 0 9 (orb x) ↑a * (MM f (x, a) (x, a) / den m / swg m 0 (orb x) ↑a / swg m 0 (orb x) ↑a) -/ field_simp
    --> ⊢ ∑ a, ∑ b, (if ↑a < 128 ∧ ↑b < 128 then ∑ v ∈ range (nst (ob m 0 + orb x)), ∑ j ∈ …, … * (qv (vr (vbs (ob m 0 + orb x) + v) + j) ↑a * qv (vr (vbs (ob m 0 + orb x) + v) + j) ↑b) else 0) * (MM f (x, a) (x, b) / den m / swg m 0 (orb x) ↑a / swg m 0 (orb x) ↑b) = ∑ v ∈ range (nst (ob m 0 + orb x)), ∑ j ∈ range (vnr (vbs (ob m 0 + orb x) + v)), rwt (vr (vbs (ob m 0 + orb x) + v) + j) / den m * …
    simp [dotProduct, mulVec, pv, Fintype.sum_prod_type_right, mul_sum, sum_comm (s := range _) (t := univ)]; congr! 2
    --> x✝¹ : Fin (bd m 0);  a✝¹ : x✝¹ ∈ univ;  x✝ : Fin (bd m 0);  a✝ : x✝ ∈ univ  ⊢ (long)
    split_ifs with h; simp only [sum_mul]; congr! 2; /-> a✝³ : x✝³ ∈ univ;  a✝² : x✝² ∈ univ;  h : ↑x✝³ < 128 ∧ ↑x✝² < 128;  a✝¹ : x✝¹ ∈ range (nst (ob m 0 + orb x));  a✝ : x✝ ∈ range (vnr (vbs (ob m 0 + orb x) + x✝¹))  ⊢ (long) -/ ring
    --> h : ¬(↑x✝¹ < 128 ∧ ↑x✝ < 128)
    --> ⊢ 0 = ∑ x_1 ∈ range (nst (ob m 0 + orb x)), ∑ x_2 ∈ range (vnr (vbs (ob m 0 + orb x) + x_1)), rwt (vr (vbs (ob m 0 + orb x) + x_1) + x_2) / den m * (qv (vr (vbs (ob m 0 + orb x) + x_1) + x_2) ↑x✝¹ / swg m 0 (orb x) ↑x✝¹ * (MM f (x, x✝¹) (x, x✝) * (qv (vr (vbs (ob m 0 + orb x) + x_1) + x_2) ↑x✝ / swg m 0 (orb x) ↑x✝)))
    obtain h | h := not_and_or.1 h <;> simp [qv, h]
  simp [this, vsum, o, ← sum_sub_distrib, ← mul_sub]
  grw [abs_sum_le_sum_abs]; refine sum_rl fun v h => (abs_sum_le_sum_abs ..).trans (sum_rl fun j k => ?_)
  --> v : ℕ;  h : v < nst (ob m 0 + orb x);  j : ℕ;  k : j < vnr (vbs (ob m 0 + orb x) + v)
  --> ⊢ |rwt (vr (vbs (ob m 0 + orb x) + v) + j) / den m * (pv x (vr (vbs (ob m 0 + orb x) + v) + j) ⬝ᵥ MM f *ᵥ pv x (vr (vbs (ob m 0 + orb x) + v) + j) - jb (tJ (vT (vbs (ob m 0 + idx m 0 0 ↑x) + v)) + 3 + f))| ≤ |rwt (vr (vbs (ob m 0 + idx m 0 0 ↑x) + v) + j) / den m| * jr (tJ (vT (vbs (ob m 0 + idx m 0 0 ↑x) + v)) + 3 + f)
  replace S := S v h; have e := ((ls0 0).at x).one
  --> S : start m (vT (vbs (ob m 0 + orb x) + v)) (jH (tJ (vT (vbs (ob m 0 + orb x) + v)))) (tJ (vT (vbs (ob m 0 + orb x) + v))) (orb x) (vbs (ob m 0 + orb x) + v) = 1
  --> e : gp 0 (gp 0 x • x) = 1
  have R : Rela (gp 0 x) (pv x (vr (vbs (ob m 0 + orb x) + v) + j)) _ := pv_rel fun _ _ _ _ _ => by rw [e, one_smul]
  --> R : Rela (gp 0 x) (pv x (vr (vbs (ob m 0 + orb x) + v) + j)) (pv (gp 0 x • x) (vr (vbs (ob m 0 + orb x) + v) + j))
  rw [← (MM_eqv R).dot R, abs_mul]; rw [← orb_smul (sd 0) (gp 0 x) x] at S h k; erw [← orb, ← orb_smul (sd 0) (gp 0 x) x]
  --> h : v < nst (ob m 0 + orb (gp 0 x • x));  k : j < vnr (vbs (ob m 0 + orb (gp 0 x • x)) + v)
  --> S : start m (vT (vbs (ob m 0 + orb (gp 0 x • x)) + v)) (jH (tJ (vT (vbs (ob m 0 + orb (gp 0 x • x)) + v)))) (tJ (vT (vbs (ob m 0 + orb (gp 0 x • x)) + v))) (orb (gp 0 x • x)) (vbs (ob m 0 + orb (gp 0 x • x)) + v) = 1
  --> ⊢ |rwt (vr (vbs (ob m 0 + orb (gp 0 x • x)) + v) + j) / den m| * |pv (gp 0 x • x) (vr (vbs (ob m 0 + orb (gp 0 x • x)) + v) + j) ⬝ᵥ MM f *ᵥ pv (gp 0 x • x) (vr (vbs (ob m 0 + orb (gp 0 x • x)) + v) + j) - jb (tJ (vT (vbs (ob m 0 + orb (gp 0 x • x)) + v)) + 3 + f)| ≤ |rwt (vr (vbs (ob m 0 + orb (gp 0 x • x)) + v) + j) / den m| * jr (tJ (vT (vbs (ob m 0 + orb (gp 0 x • x)) + v)) + 3 + f)
  obtain ⟨g, -, -, R⟩ := pv_rec S h e k
  --> g : Gp
  --> R : Rela g (pv (gp 0 x • x) (vr (vbs (ob m 0 + orb (gp 0 x • x)) + v) + j)) (pv (gp 0 x • x) (vr (vbs (ob m 0 + orb (gp 0 x • x)) + v)))
  grw [← (MM_eqv R).dot R, start_ok S h e hf]
lemma z22_ok : z22 m (-1) ≤ (ctm 0 1).Z22 ∧ (ctm 0 1).Z22 ≤ z22 m 1 := by
  let F := msk (LK 1 0 0) (ctm 0 1).Bz
  let G := of fun p q => (1 - cw 9 p) * (1 - cw 9 q) * F p q
  have b : (ctm 0 1).Bz.IsSymm := by simp [Matrix.IsSymm, Ctm.Bz, ctm, mul_assoc]
  have f : F.IsSymm := congrArg₂ msk LK_tr b
  have K {X M : Matrix (Vx 0) (Vx 0) ℝ} (h : X.IsSymm) (e : M = X * dg (fun p : Vx 0 => 2 - cw 9 p) * F) : ∑ p, cw 9 p * M p p = flat X ⬝ᵥ flat F - flat X ⬝ᵥ flat G := by
    have : ∑ p, ∑ q, cw 9 p * X p q * F p q = ∑ p, ∑ q, cw 9 q * X p q * F p q := by rw [sum_comm]; congr! 2; /-> x✝¹ : Vx 0;  a✝¹ : x✝¹ ∈ univ;  x✝ : Vx 0;  a✝ : x✝ ∈ univ  ⊢ cw 9 x✝ * X x✝ x✝¹ * F x✝ x✝¹ = cw 9 x✝ * X x✝¹ x✝ * F x✝¹ x✝ -/ rw [h.apply, f.apply]
    rw [← add_left_inj, congrArg (_ - _ + ·) this.symm]
    --> ⊢ ∑ p, cw 9 p * M p p + ∑ p, ∑ q, cw 9 q * X p q * F p q = flat X ⬝ᵥ flat F - flat X ⬝ᵥ flat G + ∑ p, ∑ q, cw 9 p * X p q * F p q
    simp only [e, mul_apply (N := F), mul_diagonal, dotProduct, Fintype.sum_prod_type (α₁ := Vx 0), mul_sum, ← sum_sub_distrib, ← sum_add_distrib]
    --> ⊢ ∑ x, ∑ x_1, (cw 9 x * (X x x_1 * (2 - cw 9 x_1) * F x_1 x) + cw 9 x_1 * X x x_1 * F x x_1) = ∑ x, ∑ x_1, (flat X (x, x_1) * flat F (x, x_1) - flat X (x, x_1) * flat G (x, x_1) + cw 9 x * X x x_1 * F x x_1)
    congr! 2; rw [f.apply]; dsimp [flat, G]; /-> x✝¹ : Vx 0;  a✝¹ : x✝¹ ∈ univ;  x✝ : Pt 0 × Bd 0;  a✝ : x✝ ∈ univ  ⊢ cw 9 x✝¹ * (X x✝¹ x✝ * (2 - cw 9 x✝) * F x✝¹ x✝) + cw 9 x✝ * X x✝¹ x✝ * F x✝¹ x✝ = X x✝¹ x✝ * F x✝¹ x✝ - X x✝¹ x✝ * ((1 - cw 9 x✝¹) * (1 - cw 9 x✝) * F x✝¹ x✝) + cw 9 x✝¹ * X x✝¹ x✝ * F x✝¹ x✝ -/ ring
  have c : dg (@cw _ 0 7) = dg (fun p => 2 - cw 9 p) * dg (@cw _ 0 1) ∧ dg (@cw _ 0 8) = dg (@cw _ 0 1) * dg (@cw _ 0 7) := by simp [cw, fn, fc]; grind
  --> c : dg (cw 7) = (dg fun p => 2 - cw 9 p) * dg (cw 1) ∧ dg (cw 8) = dg (cw 1) * dg (cw 7)
  have s0 := ys_ok h1 two_pos; have s1 := ys_ok h1 one_lt_two
  --> s0 : |∑ p, cw 9 p * MM 0 p p - ys m 0 0| ≤ ys m 0 1
  --> s1 : |∑ p, cw 9 p * MM 1 p p - ys m 1 0| ≤ ys m 1 1
  rw [K (X := (ctm 0 1).Tc) (by simp [Matrix.IsSymm, Ctm.Tc, Ctm.Gm, Matrix.mul_assoc])] at s0; rw [K b] at s1
  rotate_left; /-> s0 : |flat (ctm 0 1).Tc ⬝ᵥ flat F - flat (ctm 0 1).Tc ⬝ᵥ flat G - ys m 0 0| ≤ ys m 0 1  ⊢ MM 1 = ((ctm 0 1).Bz * dg fun p => 2 - cw 9 p) * F -/ iterate 2 simp [MM, F, Ctm.Bz, Ctm.Tc, Ctm.Gm, Op, c, ctm, mdl, Matrix.mul_assoc, ← Ctm.msk_tr, LK_tr, -diagonal_mul_diagonal]
  --> s0 : |flat (ctm 0 1).Tc ⬝ᵥ flat F - flat (ctm 0 1).Tc ⬝ᵥ flat G - ys m 0 0| ≤ ys m 0 1
  --> s1 : |flat (ctm 0 1).Bz ⬝ᵥ flat F - flat (ctm 0 1).Bz ⬝ᵥ flat G - ys m 1 0| ≤ ys m 1 1
  have z : |flat (ctm 0 1).Bz ⬝ᵥ flat F - xs m 0 1| ≤ xs m 0 3 := (en_ok (s := 0) (f := 1) h1 (by simp)).trans_eq'
    (congrArg (|· - _|) (by change en (LK 1 0 0) (ctm 0 1).Bz = _; unfold en dotProduct flat F msk; /-> ⊢ ∑ p, ∑ q, LK 1 0 0 p.1 q.1 * (ctm 0 1).Bz p q ^ 2 = ∑ i, (ctm 0 1).Bz i.1 i.2 * of (fun p q => LK 1 0 0 p.1 q.1 * (ctm 0 1).Bz p q) i.1 i.2 -/ resum (p, q) (p, q)))
  rw [abs_le] at s0 s1 z
  --> s0 : -ys m 0 1 ≤ … ∧ flat (ctm 0 1).Tc ⬝ᵥ flat F - flat (ctm 0 1).Tc ⬝ᵥ flat G - ys m 0 0 ≤ ys m 0 1
  --> s1 : -ys m 1 1 ≤ … ∧ flat (ctm 0 1).Bz ⬝ᵥ flat F - flat (ctm 0 1).Bz ⬝ᵥ flat G - ys m 1 0 ≤ ys m 1 1
  --> z : -xs m 0 3 ≤ flat (ctm 0 1).Bz ⬝ᵥ flat F - xs m 0 1 ∧ flat (ctm 0 1).Bz ⬝ᵥ flat F - xs m 0 1 ≤ xs m 0 3
  have e : |flat ((ctm 0 1).Tc - (ctm 0 1).Bz) ⬝ᵥ flat G| ≤ √(tc m 1 10 * (pmx m 0 * (xs m 0 1 - ys m 1 0 + (xs m 0 3 + ys m 1 1)))) := by
    have T := undamp ((FA.fin0 m hm).resolve_left h1).1 (1 - cw 9 ·) fun x => by obtain h | h := (cw_ok x).2.2.2 <;> simp [h, (FA.fin7 m hm).1.le]
    --> T : fro((dg fun x => 1 - cw 9 x) * ((ctm 0 (1 - 0)).Tc - (ctm 0 (1 - 0)).Bz) * dg fun x => 1 - cw 9 x) ^ 2 ≤ tc m 1 10
    have d (X) : flat X ⬝ᵥ flat G = flat (dg (1 - @cw _ 0 9 ·) * X * dg (1 - @cw _ 0 9 ·)) ⬝ᵥ flat G := sum_congr rfl fun p _ => by
      --> X : Matrix (Vx 0) (Vx 0) ℝ;  p : Vx 0 × Vx 0;  x✝ : p ∈ univ
      --> ⊢ flat X p * flat G p = flat ((dg fun x => 1 - cw 9 x) * X * dg fun x => 1 - cw 9 x) p * flat G p
      obtain h | h := (cw_ok p.1).2.2.2 <;> obtain k | k := (cw_ok p.2).2.2.2 <;> simp [flat, G, h, k]
    --> d : ∀ (X : Matrix (Vx 0) (Vx 0) ℝ), flat X ⬝ᵥ flat G = flat ((dg fun x => 1 - cw 9 x) * X * dg fun x => 1 - cw 9 x) ⬝ᵥ flat G
    rw [d]
    --> ⊢ |flat ((dg fun x => 1 - cw 9 x) * ((ctm 0 1).Tc - (ctm 0 1).Bz) * dg fun x => 1 - cw 9 x) ⬝ᵥ flat G| ≤ …
    have ⟨x⟩ : Nonempty (Pt 0) := inferInstance
    have : 0 ≤ pmx m 0 := (LK_le x x).1.trans (LK_le x x).2
    refine (abs_dot ..).trans (Real.le_sqrt_of_sq_le ((mul_pow ..).trans_le (mul_le_mul T ?_ (sq_nonneg _) ((sq_nonneg _).trans T))))
    --> ⊢ fro G ^ 2 ≤ pmx m 0 * (xs m 0 1 - ys m 1 0 + (xs m 0 3 + ys m 1 1))
    trans pmx m 0 * flat (ctm 0 1).Bz ⬝ᵥ flat G; swap; gcongr; /-> ⊢ flat (ctm 0 1).Bz ⬝ᵥ flat G ≤ xs m 0 1 - ys m 1 0 + (xs m 0 3 + ys m 1 1) -/ linarith only [s1.1, z.2]
    --> ⊢ fro G ^ 2 ≤ pmx m 0 * flat (ctm 0 1).Bz ⬝ᵥ flat G
    rw [nrm_sq, dotProduct, mul_sum]; gcongr with p
    --> p : Vx 0 × Vx 0;  a✝ : p ∈ univ  ⊢ flat G p ^ 2 ≤ pmx m 0 * (flat (ctm 0 1).Bz p * flat G p)
    obtain ⟨a, b : _ ≤ pmx m 0⟩ := LK_le p.1.1 p.2.1
    --> a : 0 ≤ LK 1 0 0 p.1.1 p.2.1;  b : LK 1 0 0 p.1.1 p.2.1 ≤ pmx m 0
    obtain h | h := (cw_ok p.1).2.2.2 <;> obtain k | k := (cw_ok p.2).2.2.2 <;> simp [flat, G, F, h, k, msk]
    --> h : cw 9 p.1 = 0;  k : cw 9 p.2 = 0
    --> ⊢ (LK 1 0 0 p.1.1 p.2.1 * (ctm 0 1).Bz p.1 p.2) ^ 2 ≤ pmx m 0 * ((ctm 0 1).Bz p.1 p.2 * (LK 1 0 0 p.1.1 p.2.1 * (ctm 0 1).Bz p.1 p.2))
    linear_combination LK 1 0 0 p.1.1 p.2.1 * (ctm 0 1).Bz p.1 p.2 ^ 2 * b
  rw [abs_le] at e; erw [sub_dotProduct (flat (ctm 0 1).Tc) (flat (ctm 0 1).Bz)] at e
  --> e : -… ≤ flat (ctm 0 1).Tc ⬝ᵥ flat G - flat (ctm 0 1).Bz ⬝ᵥ flat G ∧ flat (ctm 0 1).Tc ⬝ᵥ flat G - flat (ctm 0 1).Bz ⬝ᵥ flat G ≤ √(tc m 1 10 * (pmx m 0 * (xs m 0 1 - ys m 1 0 + (xs m 0 3 + ys m 1 1))))
  rw [show (ctm 0 1).Z22 = flat (ctm 0 1).Tc ⬝ᵥ flat F by rw [flat_dot, f]; rfl, z22, z22]
  --> ⊢ ys m 0 0 + (xs m 0 1 - ys m 1 0) + -1 * (ys m 0 1 + (xs m 0 3 + ys m 1 1) + √(tc m 1 10 * (pmx m 0 * (xs m 0 1 - ys m 1 0 + (xs m 0 3 + ys m 1 1))))) ≤ flat (ctm 0 1).Tc ⬝ᵥ flat F ∧ flat (ctm 0 1).Tc ⬝ᵥ flat F ≤ ys m 0 0 + (xs m 0 1 - ys m 1 0) + 1 * (ys m 0 1 + (xs m 0 3 + ys m 1 1) + √(tc m 1 10 * (pmx m 0 * (xs m 0 1 - ys m 1 0 + (xs m 0 3 + ys m 1 1)))))
  constructor <;> linarith only [e.1, e.2, s0.1, s0.2, s1.1, s1.2, z.1, z.2]

end Q
end
end

section -- A.Mc



/-! The Monte Carlo tests bound the twisted partition functions of the 4 by 4 torus. -/
noncomputable section
namespace Q
open Matrix Finset
open scoped Matrix.Norms.L2Operator
 set_option autoImplicit false set_option maxHeartbeats 400000
namespace Mc
open Numerics hiding dig ds lay tws
attribute [local irreducible] cum
def cc (n : ℕ) : C := ⟨n % 7, by omega⟩
@[simp] lemma val_mod {n} (c : Fin n) : c.1 % n = c := Nat.mod_eq_of_lt c.2
@[simp] lemma cc_val (c : C) : cc c = c := by simp [cc]
lemma cc_add (a b) : cc (a + b) = cc a + cc b := Fin.ext (Nat.add_mod ..)
def code (y : ℕ → C) : ℕ := ∑ k ∈ range 9, y k * 7 ^ k
def pid (y : ℕ → C) : ℕ := canon (code y) / 67108864
def colr (v : ℕ) (X : ℕ → C) (t k : ℕ) : C := X (site (gr v) t k) + cc (off v t k)
def pick (g t w u : ℕ) : C := ⟨∑ k ∈ range 6, if cum g t (w / 67108864 * 8 + (k + 1)) ≤ u then 1 else 0, by grw [← card_filter, card_filter_le]; /-> ⊢ #(range 6) < 7 -/ simp⟩
def step (g t w c : ℕ) : ℕ := lg (cum g t (w / 67108864 * 8 + c + 1) - cum g t (w / 67108864 * 8 + c)) * 8 + perm w c
def next (v t : ℕ) (X : ℕ → C) (u : ℕ) : ℕ := let w := canon (code (colr v X t)); step (gr v) t w (pick (gr v) t w u)
def ext {T} {α : Type} [Zero α] (x : Fin T → α) (j : ℕ) : α := if h : j < T then x ⟨j, h⟩ else 0
def state (v : ℕ) (U : ℕ → Fin 32768) (t : ℕ) : ℕ := next v t (fun j => if j < t then cc (state v U j % 8) else 0) (U t)
def conf (v : ℕ) (U : ℕ → Fin 32768) (t : Fin (nT (gr v))) : C := cc (state v U t % 8)
def fsc (v : ℕ) (X : ℕ → C) (f : ℕ) : ℕ := if colr v X (nT (gr v) + f) 0 = colr v X (nT (gr v) + f) 9 then Numerics.lw (fk (gr v) (f / (4 * (nz (gr v) + 1)))) else 274877906944
def sco (v : ℕ) (U : ℕ → Fin 32768) : ℕ := ∑ t ∈ range (nT (gr v)), state v U t / 8 + ∑ f ∈ range (nF (gr v)), fsc v (ext (conf v U)) f
def F (v : ℕ) (U : Fin (nT (gr v)) → Fin 32768) : ℝ := .exp ((sco v (ext U) - nF (gr v) * 274877906944) / 16777216)
def ud {g} (u : Fin (nq g) → Fin 1152921504606846976) (t : Fin (nT g)) : Fin 32768 := ⟨u t.divNat / 32768 ^ (t.1 % 4) % 32768, by omega⟩
def sv (g s : ℕ) (y : ℕ → C) : ℕ := let x := lam (bas g s + pid fun k => y (pos (lis g s) k)); if s < mate g s then x else 2097152 - x
def Θ (g t : ℕ) (y : ℕ → C) : ℕ := ∑ j ∈ range (sst g (t + 1) - sst g t), sv g (sst g t + j) y
lemma gr_lt (v) : gr v < 3 := by unfold gr; /-> ⊢ (if v < 63 then 1 else if v < 77 then 2 else 0) < 3 -/ split_ifs <;> simp
lemma nT_le (v) : nT (gr v) ≤ 168 := by unfold nT nq; /-> ⊢ (if gr v = 0 then 28 else if gr v = 1 then 32 else 42) * 4 ≤ 168 -/ split_ifs <;> simp
variable (H : Facts)
include H
lemma perm_eq (w) : ∃ π : G, ∀ c : C, perm w c = π c := by
  have e (p) : ∃ π : G, ∀ c : C, PM (p % 8192 * 8 + c) = π c :=
    have h (c : C) := H.mc0.1 _ (p.mod_lt (by simp)) c c.2
    ⟨.ofBijective (fun c => ⟨_, (h c).1⟩) (Finite.injective_iff_bijective.1 fun a b e => Fin.ext (((h a).2 b b.2).neg_resolve_right congr(($e).1))), fun _ => rfl⟩
  choose π e using e
  --> π : ℕ → G;  e : ∀ (p : ℕ) (c : C), PM (p % 8192 * 8 + ↑c) = ↑((π p) c)
  exact ⟨π w * π (w / 8192), fun c => by simp [perm, e]⟩
lemma dec (y) : pid y < 21110 ∧ ∃ π : G, (∀ c : C, perm (canon (code y)) c = π c) ∧ ∀ k < 9, y k = π (cc (rep (pid y) k)) := by
  obtain ⟨a, b⟩ := H.mc0.2.2 (code y) (by simp [code, sum_range_succ]; /-> ⊢ ↑(y 0) + ↑(y 1) * 7 + ↑(y 2) * 49 + ↑(y 3) * 343 + ↑(y 4) * 2401 + ↑(y 5) * 16807 + ↑(y 6) * 117649 + ↑(y 7) * 823543 + ↑(y 8) * 5764801 < 40353607 -/ omega)
  --> a : cn (code y) / 67108864 < 21110
  --> b : ∀ k < 9, perm (cn (code y)) (rep (cn (code y) / 67108864) k) = code y / p7 k % 7
  obtain ⟨π, e⟩ := perm_eq H (canon (code y))
  --> π : G;  e : ∀ (c : C), perm (canon (code y)) ↑c = ↑(π c)
  refine ⟨a, π, e, fun k h => Fin.ext ?_⟩
  --> k : ℕ;  h : k < 9  ⊢ ↑(y k) = ↑(π (cc (rep (pid y) k)))
  simp only [cn, p7, ← e, cc, pid] at a b ⊢
  --> a : canon (code y) / 67108864 < 21110
  --> b : ∀ k < 9, perm (canon (code y)) (rep (canon (code y) / 67108864) k) = code y / 7 ^ k % 7
  --> ⊢ ↑(y k) = perm (canon (code y)) (rep (canon (code y) / 67108864) k % 7)
  rw [Nat.mod_eq_of_lt ((H.mc0.2.1 _ a).1 k h), b k h]
  --> ⊢ ↑(y k) = code y / 7 ^ k % 7
  clear a b; simp [code, sum_range_succ]; /-> ⊢ ↑(y k) = (↑(y 0) + ↑(y 1) * 7 + ↑(y 2) * 49 + ↑(y 3) * 343 + ↑(y 4) * 2401 + ↑(y 5) * 16807 + ↑(y 6) * 117649 + ↑(y 7) * 823543 + ↑(y 8) * 5764801) / 7 ^ k % 7 -/ interval_cases k <;> omega
lemma pid_eq {y z : ℕ → C} (π : G) (h : ∀ k < 9, y k = π (z k)) : pid y = pid z := by
  have e (y) (i j) (hi : i < 9) (hj : j < 9) : rep (pid y) i = rep (pid y) j ↔ y i = y j := by
    obtain ⟨a, π, _, e⟩ := dec H y
    --> h : ∀ k < 9, y✝ k = π✝ (z k);  a : pid y < 21110
    --> left✝ : ∀ (c : C), perm (canon (code y)) ↑c = ↑(π c);  e : ∀ k < 9, y k = π (cc (rep (pid y) k))
    simp [e, hi, hj, cc, Nat.mod_eq_of_lt, (H.mc0.2.1 _ a).1]
  have : hs (pid y) = hs (pid z) := sum_rg fun i a => sum_rg fun j b => by simp [e, h, a, b.trans a]
  exact le_antisymm (not_lt.1 fun a => (H.mc0.2.1 _ (dec H y).1).2 _ a this) (not_lt.1 fun a => (H.mc0.2.1 _ (dec H z).1).2 _ a this.symm)
lemma theta_eq {g t p} {c : C} {y : ℕ → C} (hp : p < 21110) (π : G) (h : ∀ k < 9, y k = π (cc (rep p k))) (e : y 9 = π c) :
    theta g t p c = Θ g t fun k => y (min k 9) := by
  simp [theta]; refine sum_rg fun j _ => ?_
  --> j : ℕ;  x✝ : j < sst g (t + 1) - sst g t
  --> ⊢ (if sst g t + j < mate g (sst g t + j) then lam (bas g (sst g t + j) + cn (pc p (lis g (sst g t + j)) + ↑c * pd (lis g (sst g t + j))) / 67108864) else 2097152 - lam (bas g (sst g t + j) + cn (pc p (lis g (sst g t + j)) + ↑c * pd (lis g (sst g t + j))) / 67108864)) = sv g (sst g t + j) fun k => y (min k 9)
  rw [sv, pid_eq H π (z := fun k => if pos (lis g (sst g t + j)) k < 9 then cc (rep p (pos (lis g (sst g t + j)) k)) else c) (by grind)]
  --> ⊢ … = if sst g t + j < mate g (sst g t + j) then lam (bas g (sst g t + j) + pid fun k => if pos (lis g (sst g t + j)) k < 9 then cc (rep p (pos (lis g (sst g t + j)) k)) else c) else 2097152 - lam (bas g (sst g t + j) + pid fun k => if pos (lis g (sst g t + j)) k < 9 then cc (rep p (pos (lis g (sst g t + j)) k)) else c)
  suffices ∀ l, pc p l + c * pd l = code fun k => if pos l k < 9 then cc (rep p (pos l k)) else c by simp only [this, cn, pid]
  intro l; rw [pc, pd, mul_sum, ← sum_add_distrib]; refine sum_rg fun k _ => ?_
  --> l k : ℕ;  x✝ : k < 9
  --> ⊢ (if pos l k < 9 then rep p (pos l k) else 0) * p7 k + ↑c * ((if pos l k < 9 then 0 else 1) * p7 k) = ↑((fun k => …) k) * 7 ^ k
  have := (H.mc0.2.1 _ hp).1
  --> this : ∀ k < 9, rep p k < 7
  split <;> simp [p7, cc, Nat.mod_eq_of_lt, *]
lemma step_eq (g t w) (c : C) : step g t w c % 8 = perm w c ∧ step g t w c / 8 = lg (cum g t (w / 67108864 * 8 + c + 1) - cum g t (w / 67108864 * 8 + c)) := by
  obtain ⟨π, e⟩ := perm_eq H w
  --> π : G;  e : ∀ (c : C), perm w ↑c = ↑(π c)
  rw [step, e]; /-> ⊢ (… * 8 + ↑(π c)) % 8 = ↑(π c) ∧ (lg (cum g t (w / 67108864 * 8 + ↑c + 1) - cum g t (w / 67108864 * 8 + ↑c)) * 8 + ↑(π c)) / 8 = lg (cum g t (w / 67108864 * 8 + ↑c + 1) - cum g t (w / 67108864 * 8 + ↑c)) -/ omega

variable {v : ℕ} (hv : v < 91)
include hv
lemma cancel (X) : sst (gr v) (nT (gr v) + nF (gr v)) * 1048576 ≤ ∑ t ∈ range (nT (gr v) + nF (gr v)), Θ (gr v) t fun k => colr v X t (min k 9) := by
  obtain ⟨a, b, c⟩ := (H.mc3 v hv).1
  --> a : sst (gr v) 0 = 0
  --> b : ∀ t < nT (gr v) + nF (gr v), sst (gr v) t ≤ sst (gr v) (t + 1) ∧ ∀ j < sst (gr v) (t + 1) - sst (gr v) t, reg (gr v) (sst (gr v) t + j) = t
  let f (s) := sv (gr v) s fun k => colr v X (reg (gr v) s) (min k 9)
  refine le_of_le_of_eq ?_ ((sum_runs a (fun t h => (Nat.add_sub_cancel' (b t h).1).symm) f).trans (sum_rg fun t h => sum_rg fun j k => by simp only [f, (b t h).2 j k]))
  --> ⊢ sst (gr v) (nT (gr v) + nF (gr v)) * 1048576 ≤ ∑ i ∈ range (sst (gr v) (nT (gr v) + nF (gr v))), f i
  generalize sst (gr v) (nT (gr v) + nF (gr v)) = n at c
  --> n : ℕ  ⊢ n * 1048576 ≤ ∑ i ∈ range n, f i
  have d : ∑ s ∈ range n, f (mate (gr v) s) = ∑ s ∈ range n, f s := by
    apply sum_nbij' (mate (gr v)) (mate (gr v)) <;> simp +contextual [fun s h => (c s h).1, fun s h => (c s h).2.1]
  suffices ∑ s ∈ range n, 2097152 ≤ ∑ s ∈ range n, (f (mate (gr v) s) + f s) by
    --> this : ∑ s ∈ range n, 2097152 ≤ ∑ s ∈ range n, (f (mate (gr v) s) + f s)
    rw [sum_add_distrib, d, sum_const, card_range, smul_eq_mul] at this; /-> this : n * 2097152 ≤ ∑ s ∈ range n, f s + ∑ x ∈ range n, f x -/ linarith
  refine sum_rl fun s h => ?_
  --> s : ℕ;  h : s < n  ⊢ 2097152 ≤ f (mate (gr v) s) + f s
  obtain ⟨m, a, b, e, c'⟩ := c s h
  --> m : mate (gr v) s < n;  a : mate (gr v) (mate (gr v) s) = s;  b : mate (gr v) s ≠ s
  --> e : bas (gr v) (mate (gr v) s) = bas (gr v) s
  --> c' : ∀ k < 9, pos (lis (gr v) s) k < 10 ∧ site (gr v) (reg (gr v) (mate (gr v) s)) (pos (lis (gr v) (mate (gr v) s)) k) = site (gr v) (reg (gr v) s) (pos (lis (gr v) s) k) ∧ (off v (reg (gr v) (mate (gr v) s)) (pos (lis (gr v) (mate (gr v) s)) k) + off v (reg (gr v) s) (pos (lis (gr v) s) 0)) % 7 = (off v (reg (gr v) s) (pos (lis (gr v) s) k) + off v (reg (gr v) (mate (gr v) s)) (pos (lis (gr v) (mate (gr v) s)) 0)) % 7
  simp only [f, sv, a, e]
  rw [pid_eq H (τ (cc (off v (reg (gr v) (mate (gr v) s)) (pos (lis (gr v) (mate (gr v) s)) 0)) - cc (off v (reg (gr v) s) (pos (lis (gr v) s) 0))))
    (z := fun k => colr v X (reg (gr v) s) (min (pos (lis (gr v) s) k) 9))]
  · split_ifs <;> omega
  --> ⊢ ∀ k < 9, colr v X (reg (gr v) (mate (gr v) s)) (min (pos (lis (gr v) (mate (gr v) s)) k) 9) = (τ (cc (off v (reg (gr v) (mate (gr v) s)) (pos (lis (gr v) (mate (gr v) s)) 0)) - cc (off v (reg (gr v) s) (pos (lis (gr v) s) 0)))) (colr v X (reg (gr v) s) (min (pos (lis (gr v) s) k) 9))
  intro k h
  --> k : ℕ;  h : k < 9
  have := ((c _ m).2.2.2.2 k h).1
  --> this : pos (lis (gr v) (mate (gr v) s)) k < 10
  obtain ⟨a, b, c⟩ := c' k h
  --> a : pos (lis (gr v) s) k < 10
  --> b : site (gr v) (reg (gr v) (mate (gr v) s)) (pos (lis (gr v) (mate (gr v) s)) k) = site (gr v) (reg (gr v) s) (pos (lis (gr v) s) k)
  --> c : (off v (reg (gr v) (mate (gr v) s)) (pos (lis (gr v) (mate (gr v) s)) k) + off v (reg (gr v) s) (pos (lis (gr v) s) 0)) % 7 = (off v (reg (gr v) s) (pos (lis (gr v) s) k) + off v (reg (gr v) (mate (gr v) s)) (pos (lis (gr v) (mate (gr v) s)) 0)) % 7
  rw [min_eq_left (by omega), min_eq_left (by omega)]; dsimp [colr, τ]
  --> ⊢ X (site (gr v) (reg (gr v) (mate (gr v) s)) …) + cc (off v (reg (gr v) (mate (gr v) s)) (pos (lis (gr v) (mate (gr v) s)) k)) = X (site (gr v) (reg (gr v) s) (pos (lis (gr v) s) k)) + cc (off v (reg (gr v) s) (pos (lis (gr v) s) k)) + …
  have c := congrArg cc c
  --> c : cc (… % 7) = cc (… % 7)
  simp only [show ∀ n, cc (n % 7) = cc n by simp [cc], cc_add] at c
  --> c : cc (off v (reg (gr v) (mate (gr v) s)) …) + cc (off v (reg (gr v) s) (pos (lis (gr v) s) 0)) = cc (off v (reg (gr v) s) (pos (lis (gr v) s) k)) + cc (off v (reg (gr v) (mate (gr v) s)) …)
  rw [b, add_assoc, ← add_sub_assoc, ← c, add_sub_cancel_right]
lemma colr_eq {t} (h : t < nT (gr v)) {X Y : ℕ → C} (e : ∀ j < t, X j = Y j) (f : X 255 = Y 255) : code (colr v X t) = code (colr v Y t) :=
  sum_rg fun k hk => by obtain a | a := ((H.mc3 v hv).2.1 t h).2.2 k hk <;> simp [colr, e, f, a]
lemma state_eq (U) {t} (h : t < nT (gr v)) : state v U t = next v t (ext (conf v U)) (U t) := by
  have := nT_le v
  --> this : nT (gr v) ≤ 168
  rw [state, next, next, colr_eq H hv h] <;> simp only [ext, conf] <;> grind
lemma F_le (U) : F v U ≤ big (v / 7) := by
  refine (H.mc6.1 v hv).trans' ?_
  --> ⊢ F v U ≤ Real.exp ((↑(∑ r ∈ range (nT (gr v) + nF (gr v)), top (gr v) r) - ↑(sst (gr v) (nT (gr v) + nF (gr v)) * 4294967296) - ↑(nF (gr v) * 274877906944)) / 16777216)
  rw [F, Nat.cast_mul (nF _), Nat.cast_ofNat]; gcongr; generalize ext U = U
  --> U : ℕ → Fin 32768  ⊢ ↑(sco v U) ≤ …
  suffices sco v U + 4096 * (sst (gr v) (nT (gr v) + nF (gr v)) * 1048576) ≤ ∑ r ∈ range (nT (gr v) + nF (gr v)), top (gr v) r by
    --> this : sco v U + 4096 * (sst (gr v) (nT (gr v) + nF (gr v)) * 1048576) ≤ ∑ r ∈ range (nT (gr v) + nF (gr v)), top (gr v) r
    rw [le_sub_iff_add_le]; norm_cast; /-> ⊢ sco v U + sst (gr v) (nT (gr v) + nF (gr v)) * 4294967296 ≤ ∑ r ∈ range (nT (gr v) + nF (gr v)), top (gr v) r -/ omega
  grw [cancel H hv (ext (conf v U)), mul_sum, sum_range_add, sum_range_add, sco, add_add_add_comm]
  --> ⊢ (∑ t ∈ range (nT (gr v)), state v U t / 8 + ∑ x ∈ range (nT (gr v)), 4096 * Θ (gr v) x fun k => colr v (ext (conf v U)) x (min k 9)) + (∑ f ∈ range (nF (gr v)), fsc v (ext (conf v U)) f + ∑ x ∈ range (nF (gr v)), 4096 * Θ (gr v) (nT (gr v) + x) fun k => colr v (ext (conf v U)) (nT (gr v) + x) (min k 9)) ≤ ∑ x ∈ range (nT (gr v)), top (gr v) x + ∑ x ∈ range (nF (gr v)), top (gr v) (nT (gr v) + x)
  apply add_le_add <;> rw [← sum_add_distrib] <;> refine sum_rl fun t h => ?_
  --> t : ℕ;  h : t < nT (gr v)
  --> ⊢ (state v U t / 8 + 4096 * Θ (gr v) t fun k => colr v (ext (conf v U)) t (min k 9)) ≤ top (gr v) t
  · obtain ⟨a, π, b, c⟩ := dec H (colr v (ext (conf v U)) t)
    --> a : pid (colr v (ext (conf v U)) t) < 21110;  π : G
    --> b : ∀ (c : C), perm (canon (code (colr v (ext (conf v U)) t))) ↑c = ↑(π c)
    --> c : ∀ k < 9, colr v (ext (conf v U)) t k = π (cc (rep (pid (colr v (ext (conf v U)) t)) k))
    have s := state_eq H hv U h
    --> s : state v U t = next v t (ext (conf v U)) ↑(U t)
    have d := (H.mc3 v hv).2.1 t h
    --> d : site (gr v) t 9 = t ∧ off v t 9 = 0 ∧ ∀ k < 9, site (gr v) t k < t ∨ site (gr v) t k = 255
    rw [← theta_eq H a π c (by simp [colr, d.1, d.2.1, ext, h, conf, s, next, step_eq H, b]; exact add_zero _), s, next, (step_eq H ..).2]
    exact ((H.mc1.2 _ (gr_lt v) t h _ a).2 _ (Fin.is_lt _)).2
  --> t : ℕ;  h : t < nF (gr v)
  --> ⊢ (fsc v (ext (conf v U)) t + 4096 * Θ (gr v) (nT (gr v) + t) fun k => colr v (ext (conf v U)) (nT (gr v) + t) (min k 9)) ≤ top (gr v) (nT (gr v) + t)
  · generalize ext (conf v U) = X
    --> X : ℕ → C
    --> ⊢ (fsc v X t + 4096 * Θ (gr v) (nT (gr v) + t) fun k => colr v X (nT (gr v) + t) (min k 9)) ≤ top (gr v) (nT (gr v) + t)
    refine (H.mc2.2 _ (gr_lt v) t h _ (colr v X (nT (gr v) + t) 9 - colr v X (nT (gr v) + t) 0).2).trans_eq' ?_
    --> ⊢ (if ↑(colr v X (nT (gr v) + t) 9 - colr v X (nT (gr v) + t) 0) = 0 then Numerics.lw (fk (gr v) (t / (4 * (nz (gr v) + 1)))) else 274877906944) + 4096 * theta (gr v) (nT (gr v) + t) 0 ↑(colr v X (nT (gr v) + t) 9 - colr v X (nT (gr v) + t) 0) = fsc v X t + …
    rw [theta_eq H (y := colr v X (nT (gr v) + t)) (by simp) (τ (colr v X (nT (gr v) + t) 0))
      (fun k e => by simp [colr, (H.mc3 v hv).2.2.1 t h k e, H.mc2.1 k e, τ]; rfl) (by simp [τ])]
    --> ⊢ (… + …) = fsc v X t + 4096 * Θ (gr v) (nT (gr v) + t) fun k => colr v X (nT (gr v) + t) (min k 9)
    simp only [fsc, Fin.val_eq_zero_iff, sub_eq_zero]; /-> ⊢ ((if colr v X (nT (gr v) + t) 9 = colr v X (nT (gr v) + t) 0 then … else 274877906944) + …) = (if colr v X (nT (gr v) + t) 0 = colr v X (nT (gr v) + t) 9 then Numerics.lw (fk (gr v) (t / (4 * (nz (gr v) + 1)))) else 274877906944) + … -/ simp only [eq_comm]

omit hv in lemma draws_eq {t} (h : t < nT (gr v)) (X u) : draws (gr v * 168 + t) (canon (code (colr v X t))) u = next v t X u := by
  obtain ⟨a, b⟩ := H.mc5.2 _ (gr_lt v) t h _ (dec H (colr v X t)).1
  --> a : ∀ c < 7, score (((gr v * 168 + t) * 21110 + pid (colr v X t)) * 8 + c) = lg (cum (gr v) t (pid (colr v X t) * 8 + c + 1) - cum (gr v) t (pid (colr v X t) * 8 + c))
  --> b : ∀ k < 6, cq (((gr v * 168 + t) * 21110 + pid (colr v X t)) * 2 + k / 3) / 65536 ^ ((k + 1) % 4) % 65536 = cum (gr v) t (pid (colr v X t) * 8 + (k + 1))
  unfold next pid at *; generalize canon _ = w at a b
  --> w : ℕ
  --> a : ∀ c < 7, score (((gr v * 168 + t) * 21110 + w / 67108864) * 8 + c) = lg (cum (gr v) t (w / 67108864 * 8 + c + 1) - cum (gr v) t (w / 67108864 * 8 + c))
  --> b : ∀ k < 6, cq (((gr v * 168 + t) * 21110 + w / 67108864) * 2 + k / 3) / 65536 ^ ((k + 1) % 4) % 65536 = cum (gr v) t (w / 67108864 * 8 + (k + 1))
  --> ⊢ draws (gr v * 168 + t) w u = have w := w; step (gr v) t w ↑(pick (gr v) t w u)
  simp only [Nat.forall_lt_succ_left, Nat.reduceAdd, Nat.reduceDiv, Nat.reduceMod, Nat.reducePow] at b
  simp only [step, ← a _ (Fin.is_lt _)]
  --> ⊢ draws (gr v * 168 + t) w u = score (((gr v * 168 + t) * 21110 + w / 67108864) * 8 + ↑(pick (gr v) t w u)) * 8 + perm w ↑(pick (gr v) t w u)
  simp only [draws, perm, pick, ↓reduceIte, Nat.reduceEqDiff, Nat.sub_self, false_and, b, sum_range_succ, sum_range_zero, zero_add]
lemma batch_eq (d b) : batch d v b = ∏ n : Fin 8008, (big (v / 7) - F v (ud fun j => rint d (b * 336336 + (j * 8008 + n)))) := by
  simp [batch]; rw [Finset.prod_range]; refine prod_congr rfl fun n _ => ?_
  --> n : Fin 8008;  x✝ : n ∈ univ  ⊢ (long)
  set U := ud fun j : Fin (nq (gr v)) => rint d (b * 336336 + (j * 8008 + n))
  generalize hx : batch.x v _ _ = x
  --> x : ℕ → ℕ;  hx : (batch.x v (gr v) fun i => Chance.randint d (b * 336336 + i) 1152921504606846976) = x
  --> ⊢ (long)
  have a' (j) : cc j = j % 7 := rfl
  have e (t) (h : t < nT (gr v)) : x (t * 8008 + n) = state v (ext U) t := by
    induction t using Nat.strong_induction_on with | _ t e
    --> e : ∀ m < t, m < nT (gr v) → x (m * 8008 + ↑n) = state v (ext U) m
    have := nT_le v
    --> this : nT (gr v) ≤ 168
    have e (j) : (if j < t then x (j * 8008 + n) else 0) = if j < t then state v (ext U) j else 0 := by grind
    have f (j) : (if j < t then cc (state v (ext U) j % 8) else 0) = cc ((if j < t then state v (ext U) j else 0) % 8) := by split <;> rfl
    have g : (t * 8008 + n) / 8008 = t ∧ (t * 8008 + n) % 8008 = n := by omega
    have k (u) : ∀ t < 4, (if t = 0 then u else if t = 1 then u / 32768 else if t = 2 then u / 1073741824 else u / 35184372088832) = u / 32768 ^ t := by
      intro t h; /-> e✝ : ∀ m < t✝, m < nT (gr v) → x (m * 8008 + ↑n) = state v (ext U) m;  h✝ : t✝ < nT (gr v);  e : ∀ (j : ℕ), (if j < t✝ then x (j * 8008 + ↑n) else 0) = if j < t✝ then state v (ext U) j else 0;  f : ∀ (j : ℕ), (if j < t✝ then cc (state v (ext U) j % 8) else 0) = cc ((if j < t✝ then state v (ext U) j else 0) % 8);  g : (t✝ * 8008 + ↑n) / 8008 = t✝ ∧ (t✝ * 8008 + ↑n) % 8008 = ↑n;  h : t < 4 -/ interval_cases t <;> simp
    have u : (ext U t).1 = Chance.randint d (b * 336336 + (t / 4 * 8008 + n)) 1152921504606846976 / 32768 ^ (t % 4) % 32768 := congrArg Fin.val (dif_pos h)
    rw [← hx, batch.x, hx, state, ← draws_eq H h]
    have p := (H.mc5.1 v hv).1 t h
    --> p : (∀ k < 8, sp (gr v * 168 + t) / 256 ^ k % 256 = site (gr v) t k) ∧ op (v * 168 + t) / 4294967296 = site (gr v) t 8 ∧ ∀ k < 9, op (v * 168 + t) / 8 ^ k % 8 = off v t k
    --> ⊢ (long)
    simp only [Nat.forall_lt_succ_left, Nat.reduceAdd, Nat.reducePow] at p
    simp only [↓reduceIte, Nat.reduceEqDiff, Nat.reduceLT, Nat.sub_self, false_and, g, add_lt_add_iff_right, Nat.mul_lt_mul_right (show 0 < 8008 by simp), e, f, k _ _ (t.mod_lt four_pos), u,
      p, code, colr, ← cc_add, a', sum_range_succ, sum_range_zero, zero_add, Nat.reducePow, Nat.reduceAdd]
  rw [F, sco]; push_cast; refine congr(_ - Real.exp (($(.trans (sum_rg fun t h => ?_) (sum_grid _ 4 _).symm) +
    $(.trans (sum_rg fun t h => ?_) ((sum_grid (fs (gr v) 10 * (nz (gr v) + 1)) 4 _).symm.trans (by rw [mul_assoc, mul_comm _ 4]; rfl))) - _) / _))
  --> t : ℕ;  h : t < nq (gr v)
  --> ⊢ ↑(x (t * 4 * 8008 + ↑n) / 8) + ↑(x ((t * 4 + 1) * 8008 + ↑n) / 8) + ↑(x ((t * 4 + 2) * 8008 + ↑n) / 8) + ↑(x ((t * 4 + 3) * 8008 + ↑n) / 8) = ∑ j ∈ range 4, ↑(state v (ext U) (t * 4 + j) / 8)
  · simp (disch := unfold nT; omega) [sum_range_succ, e]
  --> t : ℕ;  h : t < fs (gr v) 10 * (nz (gr v) + 1)  ⊢ (long)
  · trans ∑ j ∈ range 4, let w := fp (v * 1024 + (t * 4 + j))
      274877906944 + (fl (t * 3 + gr v) - 274877906944 : ℝ) * if (x (w % 2097152 + n) % 8 + w / 4398046511104 + x (w / 2097152 % 2097152 + n) % 8 * 6) % 7 = 0 then 1 else 0
    · simp only [sum_range_succ, add_zero]; rw [Nat.cast_sub (by split_ifs <;> simp)]; push_cast; ring
    --> ⊢ (∑ j ∈ range 4, let w := fp (v * 1024 + (t * 4 + j)); 274877906944 + (↑(fl (t * 3 + gr v)) - 274877906944) * if (x (w % 2097152 + ↑n) % 8 + w / 4398046511104 + x (w / 2097152 % 2097152 + ↑n) % 8 * 6) % 7 = 0 then 1 else 0) = ∑ j ∈ range 4, ↑(fsc v (ext (conf v (ext U))) (t * 4 + j))
    refine sum_rg fun j k => ?_
    --> j : ℕ;  k : j < 4  ⊢ (let w := fp (v * 1024 + (t * 4 + j)); …) = …
    have f : t * 4 + j < nF (gr v) := by rw [nF, mul_left_comm]; /-> ⊢ t * 4 + j < 4 * (fs (gr v) 10 * (nz (gr v) + 1)) -/ omega
    have s := (H.mc3 v hv).2.2.2 _ f
    --> s : ∀ k < 10, site (gr v) (nT (gr v) + (t * 4 + j)) k < nT (gr v)
    have p (a b c M : ℕ) (h : a < M ∧ b < M) : let w := a + b * M + c * (M * M)
      w % M = a ∧ w / M % M = b ∧ w / (M * M) = c := by
        simp [← mul_assoc, ← Nat.div_div_eq_div_mul, Nat.add_mul_div_right _ _ (Nat.zero_lt_of_lt h.1), Nat.mod_eq_of_lt, Nat.div_eq_of_lt, h]
    replace p (a b c) (_ : a < nT (gr v)) (_ : b < nT (gr v)) := p (a * 8008) (b * 8008) c 2097152 (by have := nT_le v; /-> hx : (batch.x v (gr v) fun i => Chance.randint d (b✝ * 336336 + i) 1152921504606846976) = x;  a c : ℕ;  x✝¹ : a < nT (gr v);  x✝ : b < nT (gr v);  this : nT (gr v) ≤ 168  ⊢ a * 8008 < 2097152 ∧ b * 8008 < 2097152 -/ constructor <;> linarith only [this, ‹a < _›, ‹b < _›])
    --> p : ∀ (a b c : ℕ), a < nT (gr v) → b < nT (gr v) → let w := a * 8008 + b * 8008 * 2097152 + c * (2097152 * 2097152); w % 2097152 = a * 8008 ∧ w / 2097152 % 2097152 = b * 8008 ∧ w / (2097152 * 2097152) = c
    simp only [Nat.reduceMul] at p
    --> p : ∀ (a b c : ℕ), a < nT (gr v) → b < nT (gr v) → (a * 8008 + b * 8008 * 2097152 + c * 4398046511104) % 2097152 = a * 8008 ∧ (a * 8008 + b * 8008 * 2097152 + c * 4398046511104) / 2097152 % 2097152 = b * 8008 ∧ (a * 8008 + b * 8008 * 2097152 + c * 4398046511104) / 4398046511104 = c
    have q := (H.mc5.1 v hv).2 _ f; rw [show (t * 4 + j) / 4 = t by omega] at q; simp only [q]
    --> q : fp (v * 1024 + (t * 4 + j)) = site (gr v) (nT (gr v) + (t * 4 + j)) 0 * 8008 + site (gr v) (nT (gr v) + (t * 4 + j)) 9 * 8008 * 2097152 + (off v (nT (gr v) + (t * 4 + j)) 0 + 6 * off v (nT (gr v) + (t * 4 + j)) 9) % 7 * 4398046511104 ∧ fl (t * 3 + gr v) = Numerics.lw (fk (gr v) ((t * 4 + j) / (4 * (nz (gr v) + 1))))
    --> ⊢ (long)
    simp [p, s, e, fsc, colr, ext, conf, ← cc_add, Fin.ext_iff, a', add_ite]; congr! 1; omega

def Wt (v : ℕ) (X : ℕ → C) : ℝ := ∏ f ∈ range (nF (gr v)), .exp ((fsc v X f - 274877906944) / 16777216)
def tv (N v : ℕ) : G := τ (cc (Numerics.tws N v))
omit H hv in lemma ds_eq : ∀ m < 6, ∀ k < 6, ∀ f < 4, Numerics.ds m k f = ds m k f := by decide +kernel
lemma Z_le : Z44 wt (3 * (gr v % 2)) (nz (gr v)) (tv 77103210 v) (tv 10000001111 v) (tv 1077010777777 v) ≤ ∑ x : Fin (nT (gr v)) → C, Wt v (ext x) := by
  obtain ⟨a, b, c⟩ := H.mc4
  --> b : ∀ g < 3, ∀ s < 2, ∀ i < 4, ∀ j < nz g + 1, ∀ l < Numerics.lay (3 * (g % 2)) s + 1, sid g s i j l < nT g ∧ uns g (sid g s i j l) 0 = s ∧ uns g (sid g s i j l) 1 = i ∧ uns g (sid g s i j l) 2 = j ∧ uns g (sid g s i j l) 3 = l
  --> c : ∀ t < 10, ↑(wt t) / 1048576 ≤ Real.exp ((↑(Numerics.lw t) - 274877906944) / 16777216)
  obtain ⟨a0, a⟩ := a v hv
  --> a0 : fs (gr v) 0 = 0
  have g := gr_lt v
  --> g : gr v < 3
  let o (X : ℕ → C) (s) (i : Fin 4) (j : Fin (nz (gr v) + 1)) : St (lay (3 * (gr v % 2)) s) := fun l => X (sid (gr v) s i j l)
  have : Function.Surjective fun x : Fin (nT (gr v)) → C => (o (ext x) 0, o (ext x) 1) := by
    refine fun (o, e) => ⟨fun t => let u := uns (gr v) t; if u 0 = 0 then ix (ix (ix o (u 1)) (u 2)) (u 3) else ix (ix (ix e (u 1)) (u 2)) (u 3), ?_⟩
    --> x✝ : (Fin 4 → Fin (nz (gr v) + 1) → St (lay (3 * (gr v % 2)) 0)) × (Fin 4 → Fin (nz (gr v) + 1) → St (lay (3 * (gr v % 2)) 1))
    --> o : Fin 4 → Fin (nz (gr v) + 1) → St (lay (3 * (gr v % 2)) 0)
    --> e : Fin 4 → Fin (nz (gr v) + 1) → St (lay (3 * (gr v % 2)) 1)
    --> ⊢ ((fun x => (o✝ (ext x) 0, o✝ (ext x) 1)) fun t => let u := uns (gr v) ↑t; if u 0 = 0 then ix (ix (ix o (u 1)) (u 2)) (u 3) else ix (ix (ix e (u 1)) (u 2)) (u 3)) = (o, e)
    have b (s h) (i : Fin 4) (j : Fin (nz (gr v) + 1)) (l : Fin (lay (3 * (gr v % 2)) s + 1)) := b _ g s h i i.2 j j.2 l l.2
    --> b : ∀ s < 2, ∀ (i : Fin 4) (j : Fin (nz (gr v) + 1)) (l : Fin (lay (3 * (gr v % 2)) s + 1)), sid (gr v) s ↑i ↑j ↑l < nT (gr v) ∧ uns (gr v) (sid (gr v) s ↑i ↑j ↑l) 0 = s ∧ uns (gr v) (sid (gr v) s ↑i ↑j ↑l) 1 = ↑i ∧ uns (gr v) (sid (gr v) s ↑i ↑j ↑l) 2 = ↑j ∧ uns (gr v) (sid (gr v) s ↑i ↑j ↑l) 3 = ↑l
    ext : 4 <;> simp +zetaDelta [ext, b, ix, Nat.mod_eq_of_lt]
  grw [← sum_fiberwise _ fun x => (o (ext x) 0, o (ext x) 1), Z44, Mod.Z, ← Fintype.sum_prod_type']
  --> ⊢ ∑ x, (model wt (3 * (gr v % 2)) (tv 77103210 v)).wt (tv 10000001111 v) (tv 1077010777777 v) x.1 x.2 ≤ ∑ j, ∑ i with (o (ext i) 0, o (ext i) 1) = j, Wt v (ext i)
  refine sum_le_sum fun y _ => ?_
  --> y : (Fin 4 → Fin (nz (gr v) + 1) → St (lay (3 * (gr v % 2)) 0)) × (Fin 4 → Fin (nz (gr v) + 1) → St (lay (3 * (gr v % 2)) 1))
  --> x✝ : y ∈ univ
  --> ⊢ … (tv 10000001111 v) (tv 1077010777777 v) y.1 y.2 ≤ ∑ i with (o (ext i) 0, o (ext i) 1) = y, Wt v (ext i)
  obtain ⟨x, rfl⟩ := this y
  --> x : Fin (nT (gr v)) → C;  x✝ : (fun x => (o (ext x) 0, o (ext x) 1)) x ∈ univ
  --> ⊢ … (tv 10000001111 v) (tv 1077010777777 v) ((fun x => (o (ext x) 0, o (ext x) 1)) x).1 ((fun x => (o (ext x) 0, o (ext x) 1)) x).2 ≤ ∑ i with (o (ext i) 0, o (ext i) 1) = (fun x => (o (ext x) 0, o (ext x) 1)) x, Wt v (ext i)
  refine (single_le_sum (a := x) (fun _ _ => by unfold Wt; positivity) (by simp)).trans' ?_
  --> ⊢ … ≤ Wt v (ext x)
  dsimp only; generalize ext x = X
  --> X : ℕ → C  ⊢ … (tv 10000001111 v) (tv 1077010777777 v) (o X 0) (o X 1) ≤ Wt v X
  let y (k c) (i : Fin 4) (j : Fin (nz (gr v) + 1)) (e) : C := ix (ix (ix (o X (sde k e)) (i + di k e)) (j + dj k e)) (dig (ds (3 * (gr v % 2)) (kind k) e) c) +
    cc (dj k e * Numerics.tws 1077010777777 v + di k e * Numerics.tws 10000001111 v + «dg» k e * Numerics.tws 77103210 v)
  trans ∏ k ∈ range 10, ∏ c ∈ range (ds (3 * (gr v % 2)) (kind k) 3), ∏ i, ∏ j, fw (wt (dig (ds (3 * (gr v % 2)) (kind k) 2) c)) (y k c i j 0) (y k c i j 1)
  --> ⊢ … ≤ ∏ k ∈ range 10, ∏ c ∈ range (ds (3 * (gr v % 2)) (kind k) 3), ∏ i, ∏ j, fw (wt (dig (ds (3 * (gr v % 2)) (kind k) 2) c)) (y k c i j 0) (y k c i j 1)
  · simp only [prod_comm (s := range _) (t := univ), Mod.wt]; apply le_of_eq; congr! 2
    --> x✝¹ : Fin 4;  a✝¹ : x✝¹ ∈ univ;  x✝ : Fin (nz (gr v) + 1);  a✝ : x✝ ∈ univ  ⊢ (long)
    have p {α n} (x : Fin (n + 1) → α) (i : Fin (n + 1)) : ix x i = x i ∧ ix x (i + 1) = x (nx i) := by constructor <;> apply congrArg x <;> simp [nx, Fin.ext_iff, Fin.val_add]
    have q {p} (x : St p) (t l) : ix (tv t v • x) l = ix x l + cc (Numerics.tws t v) := rfl
    have r : cc 0 = 0 := rfl
    simp [prod_range_succ, y, kind, di, dj, Numerics.«dg», Numerics.dig, p, q, r, model, potts, pair, cpl, cc_add, add_assoc, mul_assoc, -mul_eq_mul_left_iff]; rfl
  --> ⊢ ∏ k ∈ range 10, ∏ c ∈ range (ds (3 * (gr v % 2)) (kind k) 3), ∏ i, ∏ j, fw (wt (dig (ds (3 * (gr v % 2)) (kind k) 2) c)) (y k c i j 0) (y k c i j 1) ≤ Wt v X
  have hk : ∀ k < 10, kind k < 6 := by decide
  have d (k h) := ds_eq (3 * (gr v % 2)) (by omega) _ (hk k h)
  --> d : ∀ k < 10, ∀ f < 4, Numerics.ds (3 * (gr v % 2)) (kind k) f = ds (3 * (gr v % 2)) (kind k) f
  rw [Wt, nF, prod_grid, prod_runs a0 fun k h => (a k h).1]
  --> ⊢ … ≤ ∏ t ∈ range 10, ∏ j ∈ range (Numerics.ds (3 * (gr v % 2)) (kind t) 3), ∏ j_1 ∈ range (4 * (nz (gr v) + 1)), Real.exp ((↑(fsc v X ((fs (gr v) t + j) * (4 * (nz (gr v) + 1)) + j_1)) - 274877906944) / 16777216)
  have P {I : Type} {s : Finset I} {f g : I → ℝ} (h : ∀ i ∈ s, 0 ≤ f i ∧ f i ≤ g i) : 0 ≤ ∏ i ∈ s, f i ∧ ∏ i ∈ s, f i ≤ ∏ i ∈ s, g i :=
    ⟨prod_nonneg (h · · |>.1), prod_le_prod (h · · |>.1) (h · · |>.2)⟩
  refine (P fun k h => ?_).2
  --> k : ℕ;  h : k ∈ range 10
  --> ⊢ 0 ≤ … ∧ ∏ c ∈ range (ds (3 * (gr v % 2)) (kind k) 3), ∏ i, ∏ j, fw (wt (dig (ds (3 * (gr v % 2)) (kind k) 2) c)) (y k c i j 0) (y k c i j 1) ≤ ∏ j ∈ range (Numerics.ds (3 * (gr v % 2)) (kind k) 3), ∏ j_1 ∈ range (4 * (nz (gr v) + 1)), Real.exp ((↑(fsc v X ((fs (gr v) k + j) * (4 * (nz (gr v) + 1)) + j_1)) - 274877906944) / 16777216)
  rw [mem_range] at h; rw [d k h 3 (by simp)]; refine P fun n hn => ?_
  --> h : k < 10;  n : ℕ;  hn : n ∈ range (ds (3 * (gr v % 2)) (kind k) 3)
  --> ⊢ 0 ≤ ∏ i, ∏ j, fw (wt (dig (ds (3 * (gr v % 2)) (kind k) 2) n)) (y k n i j 0) (y k n i j 1) ∧ ∏ i, ∏ j, fw (wt (dig (ds (3 * (gr v % 2)) (kind k) 2) n)) (y k n i j 0) (y k n i j 1) ≤ ∏ j ∈ range (4 * (nz (gr v) + 1)), Real.exp ((↑(fsc v X ((fs (gr v) k + n) * (4 * (nz (gr v) + 1)) + j)) - 274877906944) / 16777216)
  obtain ⟨e, a⟩ := (a k h).2 n (by simpa [d k h] using hn)
  --> e : fk (gr v) (fs (gr v) k + n) = Numerics.dig (Numerics.ds (3 * (gr v % 2)) (kind k) 2) n
  rw [prod_grid 4]; simp only [Finset.prod_range]; refine P fun i _ => P fun j _ => ⟨fw0, ?_⟩
  --> i : Fin 4;  x✝¹ : i ∈ univ;  j : Fin (nz (gr v) + 1);  x✝ : j ∈ univ
  --> ⊢ … ≤ Real.exp ((↑(fsc v X (… + (↑i * (nz (gr v) + 1) + ↑j))) - 274877906944) / 16777216)
  have a (e) (he : e < 2) : colr v X (nT (gr v) + ((fs (gr v) k + n) * (4 * (nz (gr v) + 1)) + (i * (nz (gr v) + 1) + j))) (9 * e) = y k n i j e := by
    simp only [colr, a i i.2 j j.2 e he, d k h e (by omega)]; /-> ⊢ X (sid (gr v) (sde k e) ((↑i + di k e) % 4) ((↑j + dj k e) % (nz (gr v) + 1)) (Numerics.dig (ds (3 * (gr v % 2)) (kind k) e) n % (Numerics.lay (3 * (gr v % 2)) (sde k e) + 1))) + cc (dj k e * Numerics.tws 1077010777777 v + di k e * Numerics.tws 10000001111 v + «dg» k e * Numerics.tws 77103210 v) = y k n i j e -/ rfl
  rw [fsc, a 0 (by simp), a 1 (by simp), fw, show ((fs (gr v) k + n) * (4 * (nz (gr v) + 1)) + (i * (nz (gr v) + 1) + j)) / (4 * (nz (gr v) + 1)) = fs (gr v) k + n from Nat.div_eq_of_lt_le (by omega) (by nlinarith only [i.2, j.2]), e, d k h 2 (by simp)]
  --> ⊢ (if y k n i j 0 = y k n i j 1 then ↑… / 1048576 else 1) ≤ Real.exp ((↑(if y k n i j 0 = y k n i j 1 then Numerics.lw (Numerics.dig (ds (3 * (gr v % 2)) (kind k) 2) n) else 274877906944) - 274877906944) / 16777216)
  split; exact c _ (Nat.mod_lt _ (by simp)); /-> h✝ : ¬y k n i j 0 = y k n i j 1  ⊢ 1 ≤ Real.exp ((↑274877906944 - 274877906944) / 16777216) -/ simp

lemma mean_ge : (∑ x : Fin (nT (gr v)) → C, Wt v (ext x)) * 32768 ^ nT (gr v) ≤ ∑ u, F v u := by
  have s (u) (t : Fin (nT (gr v))) := state_eq H hv (ext (T := nT (gr v)) u) t.2
  --> s : ∀ (u : Fin (nT (gr v)) → Fin 32768) (t : Fin (nT (gr v))), state v (ext u) ↑t = next v (↑t) (ext (conf v (ext u))) ↑(ext u ↑t)
  have e {T} (u : Fin T → Fin 32768) (t : Fin T) : ext u t = u t := dif_pos t.2
  simp only [e] at s
  --> s : ∀ (u : Fin (nT (gr v)) → Fin 32768) (t : Fin (nT (gr v))), state v (ext u) ↑t = next v (↑t) (ext (conf v (ext u))) ↑(u t)
  refine (seq_le (fun t x (u : Fin 32768) => cc (next v t (ext x) u % 8)) (fun t x u => .exp ((next v t (ext x) u / 8 : ℕ) / 16777216)) (fun u => conf v (ext u))
    (by simp) (fun t x y h => ?_) (fun u t => by rw [← s]; rfl) (fun t x => ?_) _ fun _ => by unfold Wt; positivity).trans_eq (sum_congr rfl fun u _ => ?_)
  --> t : Fin (nT (gr v));  x y : Fin (nT (gr v)) → C;  h : ∀ j < t, x j = y j
  --> ⊢ (fun u => cc (next v (↑t) (ext x) ↑u % 8)) = fun u => cc (next v (↑t) (ext y) ↑u % 8)
  · simp only [next, colr_eq H hv t.2 (X := ext x) (Y := ext y) (fun j e => by simp [ext, h ⟨j, _⟩ e]) (by simp [ext, ((nT_le v).trans (show 168 ≤ 255 by simp)).not_gt])]
  --> t : Fin (nT (gr v));  x : Fin (nT (gr v)) → C
  --> ⊢ 32768 ≤ ∑ u, if cc (next v (↑t) (ext x) ↑u % 8) = x t then Real.exp (↑(next v (↑t) (ext x) ↑u / 8) / 16777216) else 0
  · obtain ⟨a, π, b, -⟩ := dec H (colr v (ext x) t)
    --> a : pid (colr v (ext x) ↑t) < 21110;  π : G
    --> b : ∀ (c : C), perm (canon (code (colr v (ext x) ↑t))) ↑c = ↑(π c)
    obtain ⟨m, l⟩ := H.mc1.2 _ (gr_lt v) t t.2 _ a
    --> m : cum (gr v) (↑t) (pid (colr v (ext x) ↑t) * 8 + 7) ≤ 32768
    --> l : ∀ c < 7, cum (gr v) (↑t) (pid (colr v (ext x) ↑t) * 8 + c) < cum (gr v) (↑t) (pid (colr v (ext x) ↑t) * 8 + c + 1) ∧ lg (cum (gr v) (↑t) (pid (colr v (ext x) ↑t) * 8 + c + 1) - cum (gr v) (↑t) (pid (colr v (ext x) ↑t) * 8 + c)) + 4096 * th (gr v) (↑t) (pid (colr v (ext x) ↑t)) c ≤ top (gr v) ↑t
    obtain ⟨c, e⟩ := π.surjective (x t)
    --> c : C;  e : π c = x t
    replace l := fun c h => (l c h).1
    --> l : ∀ c < 7, cum (gr v) (↑t) (pid (colr v (ext x) ↑t) * 8 + c) < cum (gr v) (↑t) (pid (colr v (ext x) ↑t) * 8 + c + 1)
    simp only [next, step_eq H, b, cc_val, ← e, π.injective.eq_iff, pid] at m l ⊢
    --> m : cum (gr v) (↑t) (canon (code (colr v (ext x) ↑t)) / 67108864 * 8 + 7) ≤ 32768
    --> l : ∀ c < 7, cum (gr v) (↑t) (canon (code (colr v (ext x) ↑t)) / 67108864 * 8 + c) < cum (gr v) (↑t) (canon (code (colr v (ext x) ↑t)) / 67108864 * 8 + c + 1)
    --> ⊢ 32768 ≤ ∑ x_1, if pick (gr v) (↑t) (canon (code (colr v (ext x) ↑t))) ↑x_1 = c then Real.exp (↑(lg (cum (gr v) (↑t) (canon (code (colr v (ext x) ↑t)) / 67108864 * 8 + ↑(pick (gr v) (↑t) (canon (code (colr v (ext x) ↑t))) ↑x_1) + 1) - cum (gr v) (↑t) (canon (code (colr v (ext x) ↑t)) / 67108864 * 8 + ↑(pick (gr v) (↑t) (canon (code (colr v (ext x) ↑t))) ↑x_1)))) / 16777216) else 0
    generalize canon _ = w at m l
    --> w : ℕ;  m : cum (gr v) (↑t) (w / 67108864 * 8 + 7) ≤ 32768
    --> l : ∀ c < 7, cum (gr v) (↑t) (w / 67108864 * 8 + c) < cum (gr v) (↑t) (w / 67108864 * 8 + c + 1)
    --> ⊢ 32768 ≤ ∑ x, if pick (gr v) (↑t) w ↑x = c then Real.exp (↑(lg (cum (gr v) (↑t) (w / 67108864 * 8 + ↑(pick (gr v) (↑t) w ↑x) + 1) - cum (gr v) (↑t) (w / 67108864 * 8 + ↑(pick (gr v) (↑t) w ↑x)))) / 16777216) else 0
    have k := l c c.2
    --> k : cum (gr v) (↑t) (w / 67108864 * 8 + ↑c) < cum (gr v) (↑t) (w / 67108864 * 8 + ↑c + 1)
    have p : cum (gr v) t (w / 67108864 * 8 + c + 1) ≤ 32768 ∧ ∀ u ∈ Ico (cum (gr v) t (w / 67108864 * 8 + c)) (cum (gr v) t (w / 67108864 * 8 + c + 1)), pick (gr v) t w u = c := by
      clear * - m l
      simp only [Nat.forall_lt_succ_left, add_assoc, Nat.reduceAdd, add_zero] at l
      simp only [pick, Fin.ext_iff, sum_range_succ]; generalize cum (gr v) t = f at *; /-> f : ℕ → ℕ;  m : f (w / 67108864 * 8 + 7) ≤ 32768  ⊢ (long) -/ fin_cases c <;> simp [add_assoc] <;> lia
    rw [← Finset.sum_range fun u => if pick (gr v) t w u = c then Real.exp (lg (cum (gr v) t (w / 67108864 * 8 + pick (gr v) t w u + 1) - cum (gr v) t (w / 67108864 * 8 + pick (gr v) t w u)) / 16777216) else 0]
    --> ⊢ 32768 ≤ ∑ i ∈ range 32768, if pick (gr v) (↑t) w i = c then Real.exp (↑(lg (cum (gr v) (↑t) (w / 67108864 * 8 + ↑(pick (gr v) (↑t) w i) + 1) - cum (gr v) (↑t) (w / 67108864 * 8 + ↑(pick (gr v) (↑t) w i)))) / 16777216) else 0
    refine le_trans ?_ (sum_le_sum_of_subset_of_nonneg (range_eq_Ico _ ▸ Ico_subset_Ico (Nat.zero_le (cum (gr v) t (w / 67108864 * 8 + c))) p.1) fun _ _ _ => by positivity)
    --> ⊢ 32768 ≤ ∑ i ∈ Ico (cum (gr v) (↑t) (w / 67108864 * 8 + ↑c)) (cum (gr v) (↑t) (w / 67108864 * 8 + ↑c + 1)), …
    rw [sum_eq_card_nsmul fun u h => by rw [p.2 u h]]
    --> ⊢ 32768 ≤ #(Ico … …) • if c = c then Real.exp (↑(lg (cum (gr v) (↑t) (w / 67108864 * 8 + ↑c + 1) - cum (gr v) (↑t) (w / 67108864 * 8 + ↑c))) / 16777216) else 0
    obtain ⟨q, e⟩ := Nat.exists_eq_add_of_le' (Nat.sub_pos_of_lt k)
    --> q : ℕ
    --> e : cum (gr v) (↑t) (w / 67108864 * 8 + ↑c + 1) - cum (gr v) (↑t) (w / 67108864 * 8 + ↑c) = q + Nat.succ 0
    simpa [e] using H.mc1.1 q (by omega)
  --> u : Fin (nT (gr v)) → Fin 32768;  x✝ : u ∈ univ
  --> ⊢ Wt v (ext (conf v (ext u))) * ∏ t, Real.exp (↑(next v (↑t) (ext (conf v (ext u))) ↑(u t) / 8) / 16777216) = F v u
  · simp [← s, Wt, F, sco, ← Real.exp_sum, ← Real.exp_add, ← sum_div, Finset.sum_range]; /-> ⊢ (∑ i, ↑(fsc v (ext (conf v (ext u))) ↑i) - ↑(nF (gr v)) * 274877906944) / 16777216 + (∑ i, ↑(state v (ext u) ↑i / 8)) / 16777216 = (∑ x, ↑(state v (ext u) ↑x / 8) + ∑ x, ↑(fsc v (ext (conf v (ext u))) ↑x) - ↑(nF (gr v)) * 274877906944) / 16777216 -/ ring

omit hv in theorem mc : MC wt mu := fun t ht => by
  --> ⊢ ∑ s, Z44 wt (if t < 9 then 3 else 0) (if t = 9 ∨ t = 10 then 5 else 3) (tws 77103210 t s) (tws 10000001111 t s) (tws 1077010777777 t s) ≤ 7 * mu t
  have hv (s : C) : t * 7 + s < 91 := by omega
  have dv (s : C) : (t * 7 + s) / 7 = t ∧ (t * 7 + s) % 7 = s := by omega
  have g (s : C) : gr (t * 7 + s) = gr (t * 7) := if_congr (by omega) rfl (if_congr (by omega) rfl rfl)
  have p := sub_pos.2 (H.mc6.2 t ht)
  --> p : 0 < big t - mu t
  let f (s : C) (u : Fin (nq (gr (t * 7))) → Fin 1152921504606846976) (j : Fin (nT (gr (t * 7 + s)))) := ud u (j.cast (congrArg nT (g s)))
  have b := Likely.bet (I := Fin (nb t) × C × Fin 8008) (e := fun ((b, s, n), j) => (b * 7 + s) * 336336 + (Fin.val j * 8008 + n)) ?_
    (fun i u => (big t - F (t * 7 + i.2.1) (f i.2.1 u)) / (big t - mu t))
    (fun i u => div_nonneg (by simpa [dv] using F_le H (hv _) _) p.le) (Likely.mono H.likely fun d h => ?_)
  --> b : 0 < ∑ i, ((∑ u, (big t - F (t * 7 + ↑i.2.1) (f i.2.1 u)) / (big t - mu t)) / ↑1152921504606846976 ^ Fintype.card (Fin (nq (gr (t * 7)))) - 1)
  · simp only [Fintype.sum_prod_type, sum_const, nsmul_eq_mul, ← mul_sum] at b
    --> b : 0 < ↑(#univ) * (↑(#univ) * ∑ i, ((∑ x, (big t - F (t * 7 + ↑i) (f i x)) / (big t - mu t)) / … - 1))
    have b := (pos_of_mul_pos_right (pos_of_mul_pos_right b (by simp)) (by simp)).trans_le (sum_le_sum (g := fun s =>
      (mu t - Z44 wt (if t < 9 then 3 else 0) (if t = 9 ∨ t = 10 then 5 else 3) (tws 77103210 t s) (tws 10000001111 t s) (tws 1077010777777 t s)) / (big t - mu t)) fun s _ => ?_)
    --> b : 0 < ∑ i, (mu t - Z44 wt (if t < 9 then 3 else 0) (if t = 9 ∨ t = 10 then 5 else 3) (tws 77103210 t i) (tws 10000001111 t i) (tws 1077010777777 t i)) / (big t - mu t)
    · simp [← sum_div, p] at b; /-> b : ∑ x, Z44 wt (if t < 9 then 3 else 0) (if t = 9 ∨ t = 10 then 5 else 3) (tws 77103210 t x) (tws 10000001111 t x) (tws 1077010777777 t x) < 7 * mu t -/ exact b.le
    --> s : C;  x✝ : s ∈ univ
    --> ⊢ (∑ x, (big t - F (t * 7 + ↑s) (f s x)) / (big t - mu t)) / ↑1152921504606846976 ^ Fintype.card (Fin (nq (gr (t * 7)))) - 1 ≤ (mu t - …) / (big t - mu t)
    have a := (mul_le_mul_of_nonneg_right (Z_le H (hv s)) (by positivity)).trans (mean_ge H (hv s))
    --> a : Z44 wt (3 * (gr (t * 7 + ↑s) % 2)) (nz (gr (t * 7 + ↑s))) (tv 77103210 (t * 7 + ↑s)) (tv 10000001111 (t * 7 + ↑s)) (tv 1077010777777 (t * 7 + ↑s)) * 32768 ^ nT (gr (t * 7 + ↑s)) ≤ ∑ u, F (t * 7 + ↑s) u
    have e (N) : tv N (t * 7 + s) = tws N t s := by
      simp only [tv, Numerics.tws, dv, apply_ite cc, cc_val]; /-> ⊢ τ (if Numerics.dig N t = 7 then s else cc (Numerics.dig N t)) = tws N t s -/ rfl
    have k : 3 * (gr (t * 7 + s) % 2) = if t < 9 then 3 else 0 := by unfold gr; /-> ⊢ 3 * ((if t * 7 + ↑s < 63 then 1 else if t * 7 + ↑s < 77 then 2 else 0) % 2) = if t < 9 then 3 else 0 -/ split_ifs <;> omega
    have z : nz (gr (t * 7 + s)) = if t = 9 ∨ t = 10 then 5 else 3 := if_congr (by unfold gr; split_ifs <;> simp <;> omega) rfl rfl
    have c : 32768 ^ nT (gr (t * 7 + s)) = 1152921504606846976 ^ (nq (gr (t * 7))) := by rw [g, nT, pow_mul']; /-> ⊢ (32768 ^ 4) ^ nq (gr (t * 7)) = 1152921504606846976 ^ nq (gr (t * 7)) -/ rfl
    have : (f s).Bijective := (Fintype.bijective_iff_injective_and_card _).2 ⟨fun x y e => funext fun j => by
      --> x y : Fin (nq (gr (t * 7))) → Fin 1152921504606846976;  e : f s x = f s y;  j : Fin (nq (gr (t * 7)))
      --> ⊢ x j = y j
      have e (k) (h : k < 4) : x j / 32768 ^ k % 32768 = (y j).1 / 32768 ^ k % 32768 := by
        have : (j * 4 + k) / 4 = j ∧ k % 4 = k := by omega
        simpa [f, ud, Fin.divNat, Fin.cast, this] using congrFun e ⟨j * 4 + k, by rw [g, nT]; /-> ⊢ ↑j * 4 + k < nq (gr (t * 7)) * 4 -/ omega⟩
      simp only [Nat.forall_lt_succ_left] at e; omega, by simp [c]⟩
    rify at c
    rw [e, e, e, k, z, ← this.sum_comp, c] at a
    --> a : Z44 wt (if t < 9 then 3 else 0) (if t = 9 ∨ t = 10 then 5 else 3) (tws 77103210 t s) (tws 10000001111 t s) (tws 1077010777777 t s) * 1152921504606846976 ^ nq (gr (t * 7)) ≤ ∑ i, F (t * 7 + ↑s) (f s i)
    grw [← sum_div, sum_sub_distrib, ← a]; simp only [sum_const, card_univ, Fintype.card_fun, Fintype.card_fin, nsmul_eq_mul]
    --> ⊢ (↑(1152921504606846976 ^ nq (gr (t * 7))) * big t - … * 1152921504606846976 ^ nq (gr (t * 7))) / (big t - mu t) / ↑1152921504606846976 ^ nq (gr (t * 7)) - 1 ≤ (mu t - Z44 wt (if t < 9 then 3 else 0) (if t = 9 ∨ t = 10 then 5 else 3) (tws 77103210 t s) (tws 10000001111 t s) (tws 1077010777777 t s)) / (big t - mu t)
    push_cast; field_simp; /-> ⊢ big t - … - (big t - mu t) ≤ mu t - … -/ linarith
  --> ⊢ Function.Injective fun x => match x with | ((b, s, n), j) => (↑b * 7 + ↑s) * 336336 + (↑j * 8008 + ↑n)
  · rintro ⟨⟨_, _, _⟩, _⟩ ⟨⟨_, _, _⟩, _⟩; have := nT_le (t * 7); unfold nT at this; simp only [Prod.mk.injEq, Fin.ext_iff]; /-> snd✝³ : Fin (nq (gr (t * 7)));  fst✝³ : Fin (nb t);  fst✝² : C;  snd✝² : Fin 8008;  snd✝¹ : Fin (nq (gr (t * 7)));  fst✝¹ : Fin (nb t);  fst✝ : C;  snd✝ : Fin 8008;  this : nq (gr (t * 7)) * 4 ≤ 168  ⊢ (↑fst✝³ * 7 + ↑fst✝²) * 336336 + (↑snd✝³ * 8008 + ↑snd✝²) = (↑fst✝¹ * 7 + ↑fst✝) * 336336 + (↑snd✝¹ * 8008 + ↑snd✝) → (↑fst✝³ = ↑fst✝¹ ∧ ↑fst✝² = ↑fst✝ ∧ ↑snd✝² = ↑snd✝) ∧ ↑snd✝³ = ↑snd✝¹ -/ lia
  --> d : Chance.Draw;  h : Passes d
  --> ⊢ 10 ^ 9 ≤ ∏ i, (big t - F (t * 7 + ↑i.2.1) (f i.2.1 fun j => rint d (match (i, j) with | ((b, s, n), j) => (↑b * 7 + ↑s) * 336336 + (↑j * 8008 + ↑n)))) / (big t - mu t)
  · have := mct.out (((Nat.div_add_mod' .. ▸ Passes.run0 h (tgp t % 8000 % 8) (by omega) (tgp t % 8000 / 8) (by omega)).2 t ht).neg_resolve_left rfl)
    --> this : 1000000000 ≤ (∏ b ∈ range (nb t), ∏ s ∈ range 7, batch d (t * 7 + s) (b * 7 + s)) / (big t - mu t) ^ (nb t * 7 * 8008)
    simp only [Finset.prod_range, batch_eq H (hv _), dv] at this
    --> this : 1000000000 ≤ (∏ i, ∏ x, ∏ x_1, (big t - F (t * 7 + ↑x) (ud fun j => rint d ((↑i * 7 + ↑x) * 336336 + (↑j * 8008 + ↑x_1))))) / (big t - mu t) ^ (nb t * 7 * 8008)
    rw [prod_div_distrib, prod_const]; simp only [Fintype.prod_prod_type, card_univ, Fintype.card_prod, Fintype.card_fin, ← mul_assoc]
    --> ⊢ 10 ^ 9 ≤ (∏ x, ∏ x_1, ∏ x_2, (big t - F (t * 7 + ↑x_1) (f x_1 fun j => rint d ((↑x * 7 + ↑x_1) * 336336 + (↑j * 8008 + ↑x_2))))) / (big t - mu t) ^ (nb t * 7 * 8008)
    exact this.trans_eq' (by norm_num)

end Mc
end Q
end
end

section -- A.Final


/-! The bounds. -/
noncomputable section
namespace Q
open Matrix Finset
open scoped Matrix.Norms.L2Operator
 set_option autoImplicit false set_option maxHeartbeats 400000
open Numerics hiding dig ds lay tws
theorem model_ok [Ok] (h1 : hi m ≠ 0) : (model wt m (gm m)).Lo (par 1) (zlo m) ∧ (hi m = 2 → m ≠ 1 → (model wt m (gm m)).Z 1 1 (par 0) (2 * par 1) ≤ zup m) := by
  obtain ⟨a, b, F⟩ := ((FA.fin2 m (hm.trans (by simp))).resolve_left hm.not_ge).resolve_left h1
  --> a : Real.exp (clm m 0 0 3 2) ≤ z22 m (-1);  b : z22 m 1 ≤ Real.exp (clm m 64 0 3 2)
  --> F : ∀ i < 64, lower m i = 1 ∧ (hi m = 1 ∨ upper m i = 1)
  obtain ⟨i, h, a, b⟩ : ∃ i < 64, (clm m i 0 3)~2 ≤ (ctm 0 1).Z22 ∧ (ctm 0 1).Z22 ≤ (clm m i 0 3)~3 := by
    by_contra! h
    --> h : ∀ i < 64, Real.exp (clm m i 0 3 2) ≤ (ctm 0 1).Z22 → Real.exp (clm m i 0 3 3) < (ctm 0 1).Z22
    --> ⊢ False
    have h (i k a) := (lower.out (F i k).1).2.2.2.1 ▸ h i k a
    --> h : ∀ i < 64, Real.exp (clm m i 0 3 2) ≤ (ctm 0 1).Z22 → Real.exp (clm m (i + 1) 0 3 2) < (ctm 0 1).Z22
    refine (h 63 (by simp) ?_).not_ge ((z22_ok h1).2.trans b)
    --> ⊢ Real.exp (clm m 63 0 3 2) ≤ (ctm 0 1).Z22
    have : 63 < 64 := by simp
    generalize 63 = i at this ⊢; /-> i : ℕ;  this : i < 64  ⊢ Real.exp (clm m i 0 3 2) ≤ (ctm 0 1).Z22 -/ induction i with | zero => exact a.trans (z22_ok h1).1 | succ i r => exact (h i (by omega) (r (by omega))).le
  obtain ⟨l, r, e, -, c, z⟩ := lower.out (F i h).1
  --> l : low m i 0 = 1;  r : low m i 1 = 1
  --> e : xs m 0 0 + xs m 0 2 ≤ (fun k1 => Real.exp (clm m i 0 3 k1)) 1
  --> c : (fun k1 => Real.exp (clm m i 0 3 k1)) 9 * (n0 m i 0 (par 1) * n0 m i 1 (par 1)) ≤ ((fun k1 => Real.exp (clm m i 0 3 k1)) 2 / (fun k1 => Real.exp (clm m i 0 3 k1)) 1) ^ (4 * par 1)
  --> z : Real.exp (fin m 0) ≤ (fun k1 => Real.exp (clm m i 0 3 k1)) 9
  obtain ⟨p0, p1, p, μ, ν⟩ := FA.fin3
  --> p0 : 4 ≤ par 0;  p1 : par 2 ≤ par 1
  --> p : ∀ j < 2, 3 ≤ par (j + 1) ∧ 0 ≤ rpar (j + 1) ∧ rpar 0 * rpar (j + 1) ^ (par (j + 1) - 2) ≤ 1
  --> μ : ∀ t < 6, 0 ≤ root t ∧ mu t ≤ root t ^ 2 ∧ mu 8 ≤ rpar 0 * root t ^ 2
  --> ν : ∀ t < 2, 0 ≤ root (9 + t) ∧ mu (9 + t) ≤ root (9 + t) ^ 3 ∧ mu 11 ≤ rpar 0 * root (9 + t) ^ 2
  have p2 : par 1 ≠ 0 ∧ par 2 ≠ 0 := by have : 3 ≤ par 2 := (p 1 one_lt_two).1; omega
  have E : |en (ctm 0 1).A (ctm 0 1).Bd - _| ≤ xs m 0 2 := (en_ok (s := 0) (f := 0) h1 (by simp) :)
  --> E : |en (ctm 0 1).A (ctm 0 1).Bd - xs m 0 0| ≤ xs m 0 2
  replace e := (sub_le_iff_le_add'.1 (le_of_abs_le E)).trans e
  --> e : en (ctm 0 1).A (ctm 0 1).Bd ≤ (fun k1 => Real.exp (clm m i 0 3 k1)) 1
  have s : τ 1 ^ uu ∈ (ctm 0 1).sym ∧ δ ^ uu ∈ (ctm 0 1).sym := by and_intros <;> intro x y <;> simp only [gw_eq] <;> apply LK_smul lok1
  have L := low_ok (t := 1) h1 l; have R := ctm_rev (s := 0) (t := 1) ▸ low_ok h1 r
  --> L : (ctm 0 1).Low uu (clm m i 0 0);  R : (ctm 0 1).rev.Low uu (clm m i 1 0)
  have C : CondLo (clm m i 0) (clm m i 1) (clm m i 0 3) uu (par 1) := ⟨cond1.out (low.out l).2.2.2.2.2.2.2.2.2.2, cond1.out (low.out r).2.2.2.2.2.2.2.2.2.2, c⟩
  have S (n) : 0 < scl m n := by have := ad_pos 0; have := ad_pos 1; have := ad_pos 2; unfold scl; /-> this✝¹ : 0 < ad m 0;  this✝ : 0 < ad m 1;  this : 0 < ad m 2  ⊢ 0 < ((1 / ad m 1) ^ 2 * (1 / ad m 0) * (1 / ad m 2)) ^ n -/ positivity
  have s1 := S (2 * par 1)
  --> s1 : 0 < scl m (2 * par 1)
  refine ⟨⟨mul_pos s1 (Real.exp_pos _), fun n q h k => ?_⟩, fun h2 m1 => ?_⟩
  --> n q : ℕ;  h : n ≠ 0;  k : 0 < q  ⊢ zlo m ^ (q * n) ≤ (model wt m (gm m)).Z 1 1 n (2 * (par 1 * q))
  · rw [model_Z]; refine le_trans ?_ (mul_le_mul_of_nonneg_left ((L.lo (Nat.sub_le ..) s R ⟨e, a⟩ C p2.1).2 n q h k) (S _).le)
    --> ⊢ zlo m ^ (q * n) ≤ scl m (n * (2 * (par 1 * q))) * Real.exp (clm m i 0 3 9) ^ (q * n)
    grw [zlo, z, scl, scl, mul_pow, ← pow_mul]; /-> ⊢ ((1 / ad m 1) ^ 2 * (1 / ad m 0) * (1 / ad m 2)) ^ (2 * par 1 * (q * n)) * (fun k1 => Real.exp (clm m i 0 3 k1)) 9 ^ (q * n) ≤ ((1 / ad m 1) ^ 2 * (1 / ad m 0) * (1 / ad m 2)) ^ (n * (2 * (par 1 * q))) * Real.exp (clm m i 0 3 9) ^ (q * n) -/ exact le_of_eq (by congr 2; /-> ⊢ 2 * par 1 * (q * n) = n * (2 * (par 1 * q)) -/ ring)
  --> h2 : hi m = 2;  m1 : m ≠ 1  ⊢ (model wt m (gm m)).Z 1 1 (par 0) (2 * par 1) ≤ zup m
  obtain ⟨l, r, d, t, x, u, c⟩ := upper.out ((F i h).2.resolve_left (by omega))
  --> l : high m i 0 = 1;  r : high m i 1 = 1
  --> d : (fun k1 => Real.exp (clm m i 0 3 k1)) 0 ≤ xs m 0 0 - xs m 0 2
  --> t : tc m 0 10 ≤ (fun k1 => Real.exp (clm m i 0 3 k1)) 4 ^ 2
  --> x : pmx m 1 ≤ (fun k1 => Real.exp (clm m i 0 3 k1)) 5
  --> u : tail ((fun k1 => Real.exp (clm m i 0 3 k1)) 10) ((fun k1 => Real.exp (clm m i 0 3 k1)) 11) (xlong m 1 0) 4 (par 0) ≤ Real.exp (fin m 1)
  have K (j h k) := (Mc.mc FA).crude (k := k) (p j h) μ ν hm m1
  --> K : ∀ j < 2, ∀ k ≤ 1 - m / 3, (model wt m (gm m)).Z 1 (τ 1 ^ k) 4 4 ≤ short mu m k ∧ (model wt m (gm m)).Z (τ 1 ^ k) 1 4 (2 * par (j + 1)) ≤ long (fun t => Mod.ext (rpar 0) (rpar (j + 1)) (root t) (par (j + 1))) m k
  simp only [model_Z, ← le_div_iff₀' (S _)] at K
  --> K : ∀ j < 2, ∀ k ≤ 1 - m / 3, (mdl 0 1).Z 1 (τ 1 ^ k) 4 4 ≤ short mu m k / scl m (4 * 4) ∧ (mdl 0 1).Z (τ 1 ^ k) 1 4 (2 * par (j + 1)) ≤ … / scl m (4 * (2 * par (j + 1)))
  rw [model_Z]; refine mul_le_mul_of_nonneg_left (le_trans ?_ u) (S _).le
  --> ⊢ (mdl 0 1).Z 1 1 (par 0) (2 * par 1) ≤ tail ((fun k1 => Real.exp (clm m i 0 3 k1)) 10) ((fun k1 => Real.exp (clm m i 0 3 k1)) 11) (xlong m 1 0) 4 (par 0)
  refine L.up (Nat.sub_le ..) s R ⟨e, a⟩ C p2.1 (high_ok h1 h2 l) (by rw [ctm_rev]; exact high_ok h1 h2 r) ⟨by linarith only [d, neg_le_of_abs_le E], b, le_of_sq ?_, (LK_le · · |>.2.trans x)⟩
    (x := xshort m) (g := xlong m 1) (t := xlong m 2 0) ⟨p2.2, p1⟩ p0 (K 0 two_pos) (K 1 one_lt_two 0 (by simp)).2 ⟨cond1.out (high.out l).2.2.2.2.2, cond1.out (high.out r).2.2.2.2.2, c⟩
  --> ⊢ fro((ctm 0 1).Td - (ctm 0 1).Bd) ^ 2 ≤ Real.exp (clm m i 0 3 4) ^ 2
  grw [← t, ← test1 (((FA.fin0 m hm).resolve_left h1).2.resolve_left (by omega)).1, ← EM0, ← fro_tr, ← (Wk.tr (by simp [Wk])).2]; /-> ⊢ fro(EM (if 0 < 2 then 0 else 5 - 0) 1 0) ^ 2 ≤ fro(EM 0 1 0) ^ 2 -/ rfl
theorem upper_ok (H : Facts) {u : ℝ} (h : ubound = u ∧ 0 ≤ u ∧ u ≤ 2) : Upper u := by
  obtain ⟨rfl, u0, u2⟩ := h
  --> u0 : 0 ≤ ubound;  u2 : ubound ≤ 2  ⊢ Upper ubound
  obtain ⟨a, b, c, d, e⟩ := H.fin4.resolve_left u2.not_gt
  --> a : hi 1 = 1;  b : ∀ m < 6, m = 1 ∨ hi m = 2;  c : 0 ≤ rpar 3;  d : rpar 3 ≤ 1
  --> e : (zup 3 + 6 * zup 4 + 14 * zup 5) / 21 ≤ sigma ^ 8 + (rpar 3 * sigma) ^ 8 ∧ zup 2 + sigma * (rpar 3 * sigma) * zup 0 < (sigma + rpar 3 * sigma) * zlo 1 ^ par 0
  have p := H.fin3.1; have q : 3 ≤ par 1 := (H.fin3.2.2.1 0 two_pos).1
  --> p : 4 ≤ par 0
  exact upper_three H.fin6 (by omega) (by omega) (@model_ok ⟨1, by simp, H⟩ (a.trans_ne one_ne_zero)).1
    (fun n h k => have a := (b n h).resolve_left k; (@model_ok ⟨n, h, H⟩ (a.trans_ne two_ne_zero)).2 a k) rfl
    ⟨u0, mul_nonneg c (Real.exp_nonneg _), mul_le_of_le_one_left (Real.exp_nonneg _) d, e⟩
theorem lower_ok (H : Facts) {u : ℝ} (h : lbound = u) : Lower u := by
  obtain ⟨a, b, c⟩ := H.fin5
  --> a : hi 0 = 2;  b : hi 2 ≠ 0
  --> c : Real.exp (lbound * (4 * ↑(par 0) * ↑(par 1))) * zup 0 ≤ zlo 2 ^ par 0
  have p := H.fin3.1; have q : 3 ≤ par 1 := (H.fin3.2.2.1 0 two_pos).1
  --> p : 4 ≤ par 0
  exact h ▸ lower_of H.fin6 (by omega) (by omega) (@model_ok ⟨2, by simp, H⟩ b).1 ((@model_ok ⟨0, by simp, H⟩ (a.trans_ne two_ne_zero)).2 a zero_ne_one) c

end Q
end
end
theorem main : Facts → Lower (1.4983608394284) := fun H => Q.lower_ok H (by unfold Numerics.lbound; /-> ⊢ 1.4983608394284 = 1.4983608394284 -/ norm_num)
```

## Numerical facts for the upper bound

The proof assumes some finite numerical facts, as the proposition `Facts`, with their definitions in the namespace `Numerics`. They were checked in ball arithmetic by a generated program, which isn't shown.

Some assertions are random. `Passes d` says that those hold for a draw `d` of independent uniform numbers, whose law is `Chance.law`. Of them, `Facts` says only that they hold with probability above 10⁻⁹.

## Proof for the upper bound

What is the same as in the lower bound's proof, or nearly so, is left out.

```lean
-- Left out here: 860 repetitive declarations (ite_one, out, mc0, …, lower_ok).
theorem main : Facts → Upper (1.4983608448370) := fun H => Q.upper_ok H (by unfold Numerics.ubound; /-> ⊢ 1.4983608448370 = 1.4983608448370 ∧ 0 ≤ 1.4983608448370 ∧ 1.4983608448370 ≤ 2 -/ norm_num)
```
